# Energy of the molecule C₄H₁₀BN (SMILES BC(=CC)NC): bounds proved in Lean

## Problem

I want rigorous lower and upper bounds on the ground-state energy of the molecule C₄H₁₀BN (SMILES BC(=CC)NC), in hartree. It has 46 electrons, whose total spin is free. The Hamiltonian is the nonrelativistic Coulomb one, with fixed point nuclei, and the energy includes their repulsion. The Lean file below gives their positions in bohr.

## Result

The exact value is between -251.3951 and -236.3485. The bounds differ by 6% of the size of the lower one.

## The claim in Lean 4

```lean
import Mathlib

open MeasureTheory

abbrev Space := EuclideanSpace ℝ (Fin 3)

/-- `N` quantum particles: their masses, their potential energy, and a condition on their wave function. -/
structure Particles (N : ℕ) where
  mass : Fin N → ℝ
  potential : (Fin N → Space) → ℝ
  Allowed : ((Fin N → Space) → ℝ) → Prop

def Particles.IsState {N : ℕ} (S : Particles N) (ψ : (Fin N → Space) → ℝ) : Prop :=
  ContDiff ℝ (⊤ : ℕ∞) ψ ∧ HasCompactSupport ψ ∧ S.Allowed ψ ∧ ∫ x, ψ x ^ 2 = 1

noncomputable def kinetic {N : ℕ} (mass : Fin N → ℝ) (ψ : (Fin N → Space) → ℝ)
    (x : Fin N → Space) : ℝ :=
  ∑ i, ∑ k, fderiv ℝ ψ x (Pi.single i (EuclideanSpace.single k 1)) ^ 2 / (2 * mass i)

noncomputable def Particles.energy {N : ℕ} (S : Particles N) (ψ : (Fin N → Space) → ℝ) : ℝ :=
  ∫ x, (kinetic S.mass ψ x + S.potential x * ψ x ^ 2)

noncomputable def Particles.groundEnergy {N : ℕ} (S : Particles N) : ℝ :=
  sInf (S.energy '' {ψ | S.IsState ψ})

/-- The Pauli principle for electrons, of which the first `up` have spin up and the rest spin down. -/
def Pauli {N : ℕ} (up : ℕ) (ψ : (Fin N → Space) → ℝ) : Prop :=
  ∀ i j : Fin N, i ≠ j → (i.val < up ↔ j.val < up) → ∀ x, ψ (x ∘ Equiv.swap i j) = -ψ x

/-- The Coulomb energy of electrons at `x`, among nuclei given as (charge, position). -/
noncomputable def coulomb {N : ℕ} (nuclei : List (ℝ × Space)) (x : Fin N → Space) : ℝ :=
  ∑ i, ((∑ j ∈ Finset.Iio i, 1 / ‖x i - x j‖) - (nuclei.map fun n => n.1 / ‖x i - n.2‖).sum)

/-- The Coulomb repulsion of the nuclei, with each pair counted once. -/
noncomputable def nuclearRepulsion : List (ℝ × Space) → ℝ
  | [] => 0
  | n :: rest => (rest.map fun m => n.1 * m.1 / ‖n.2 - m.2‖).sum + nuclearRepulsion rest

/-- `N` electrons, `up` of them with spin up, among fixed nuclei. -/
noncomputable def molecule (N up : ℕ) (nuclei : List (ℝ × Space)) : Particles N where
  mass _ := 1
  potential x := coulomb nuclei x + nuclearRepulsion nuclei
  Allowed := Pauli up

/-- The same particles, with a further condition on their wave function. -/
def Particles.restrict {N : ℕ} (S : Particles N) (P : ((Fin N → Space) → ℝ) → Prop) : Particles N :=
  { S with Allowed := fun ψ => S.Allowed ψ ∧ P ψ }

/-- The same particles, with `V` added to their potential energy. -/
def Particles.perturb {N : ℕ} (S : Particles N) (V : (Fin N → Space) → ℝ) : Particles N :=
  { S with potential := fun x => S.potential x + V x }

/-- The energy levels, by the min-max principle. They are counted from 0, with multiplicity. -/
noncomputable def Particles.level {N : ℕ} (S : Particles N) (k : ℕ) : ℝ :=
  sInf {E | ∃ ψ : Fin (k + 1) → (Fin N → Space) → ℝ, ∀ c : Fin (k + 1) → ℝ, ∑ a, c a ^ 2 = 1 →
    S.IsState (∑ a, c a • ψ a) ∧ S.energy (∑ a, c a • ψ a) ≤ E}

noncomputable def mean {N : ℕ} (f ψ : (Fin N → Space) → ℝ) : ℝ :=
  ∫ x, f x * ψ x ^ 2

/-- The value of `A` in the ground state, or its least value if there are several: the lower limit of
`A ψ` as the energy of `ψ` tends to the lowest. -/
noncomputable def Particles.groundValue {N : ℕ} (S : Particles N) (A : ((Fin N → Space) → ℝ) → ℝ) : ℝ :=
  sSup {a | ∃ ε > 0, ∀ ψ, S.IsState ψ → S.energy ψ ≤ S.groundEnergy + ε → a ≤ A ψ}

noncomputable def nuclei : List (ℝ × Space) :=
  [(5, !₂[0.202, 2.831, -3.196]), (6, !₂[-0.08, 1.016, -0.94]), (6, !₂[0.281, 1.885, 1.443]),
   (6, !₂[-0.248, 0.513, 3.845]), (7, !₂[-0.947, -1.483, -1.341]), (6, !₂[0.636, -3.581, -0.57]),
   (1, !₂[1.018, 4.86, -2.891]), (1, !₂[-0.41, 2.192, -5.227]), (1, !₂[0.971, 3.794, 1.654]),
   (1, !₂[-1.615, -0.99, 3.535]), (1, !₂[-0.994, 1.826, 5.244]), (1, !₂[1.476, -0.305, 4.635]),
   (1, !₂[-1.475, -1.713, -3.167]), (1, !₂[-0.478, -5.314, -0.65]), (1, !₂[1.297, -3.312, 1.354]),
   (1, !₂[2.302, -3.818, -1.79])]

noncomputable def quantity : ℝ :=
  (molecule 46 23 nuclei).groundEnergy

def Claim (bound : ℝ) : Prop :=
  bound ≤ quantity
```

## Numerical facts

These assertions were checked in ball arithmetic. The proof assumes them, as the proposition `Facts` about exact real numbers, with their definitions in the namespace `Numerics`. A body of `...` stands for an array in the certificate.

```python
bits = 128

def hm(a: Real, b: Real) -> Real:
    return a * b / (a + b)

def dsq(x: Real, y: Real, z: Real, X: Real, Y: Real, Z: Real) -> Real:
    return (x - X) * (x - X) + (y - Y) * (y - Y) + (z - Z) * (z - Z)

PI = pi

def vol(a: Real) -> Real:
    s = sqrt(PI / a)
    return s * s * s

# A Gaussian c exp(-a |r - (x, y, z)|^2) has the components 0..4 = x, y, z, a, c.
def gmul(k: Nat, x: Real, y: Real, z: Real, a: Real, c: Real, X: Real, Y: Real, Z: Real, b: Real, d: Real) -> Real:
    return (a * x + b * X) / (a + b) if k == 0 else (a * y + b * Y) / (a + b) if k == 1 else (a * z + b * Z) / (a + b) if k == 2 else a + b if k == 3 else c * d * exp(-(hm(a, b) * dsq(x, y, z, X, Y, Z)))

def gconv(k: Nat, x: Real, y: Real, z: Real, a: Real, c: Real, X: Real, Y: Real, Z: Real, b: Real, d: Real) -> Real:
    return x + X if k == 0 else y + Y if k == 1 else z + Z if k == 2 else hm(a, b) if k == 3 else c * d * vol(a + b)

def gov(x: Real, y: Real, z: Real, a: Real, c: Real, X: Real, Y: Real, Z: Real, b: Real, d: Real) -> Real:
    return c * d * exp(-(hm(a, b) * dsq(x, y, z, X, Y, Z))) * vol(a + b)

def cK(p: Real, s: Real) -> Real:
    return 2 / sqrt(PI) * (p * boys(0, p ** 2 * s)) if s < 0.00000000000000000001 else erf(p * sqrt(s)) / sqrt(s)

# Fixed-point arithmetic with 50 binary places.
def bs(x: Real, n: Nat, h: Nat, k: Nat) -> Nat:
    return n if k == 0 else bs(x, n if x < n + h else n + h, h // 2, k - 1)

def toN(x: Real) -> Nat:
    y = x * 1125899906842624 + 0.3183098861837907
    return 0 if y < 1 else bs(y, 0, 35184372088832, 46) if y < 70368744177664 else bs(y, 0, 2305843009213693952, 62)

def fm(a: Nat, b: Nat) -> Nat:
    return (a // 33554432) * (b // 33554432) + ((a // 33554432) * (b % 33554432) + (a % 33554432) * (b // 33554432)) // 33554432

def Fn(s: Nat, n: Nat, x: Real) -> Real:
    return boys(n, x) if s == 0 else exp(-x)

def stp(r: Nat) -> Real:
    return real(16) ** r / 1024

@table(12, 262144)
def TT(r: Nat, i: Nat) -> Nat:
    return toN(Fn(r % 2, i % 4, (i // 4 + 1) * stp(r // 2)) * stp(r // 2) ** (i % 4) / factorial(i % 4))

def horner(r: Nat, j: Nat, l: Nat) -> Nat:
    return TT(r, 4 * j + 0) + fm(l, TT(r, 4 * j + 1) + fm(l, TT(r, 4 * j + 2) + fm(l, TT(r, 4 * j + 3))))

def lookF(s: Nat, x: Nat) -> Nat:
    return horner(0 + s, x // 1099511627776, (1099511627776 - x % 1099511627776) * 1024) if x < 18014398509481984 else horner(2 + s, x // 17592186044416, (17592186044416 - x % 17592186044416) * 64) if x < 288230376151711744 else horner(4 + s, x // 281474976710656, (281474976710656 - x % 281474976710656) * 4)

def lookC(s: Nat, x: Nat) -> Nat:
    return lookF(s, x * 4096) if x < 1125899906842624 else horner(6 + s, x // 1099511627776, (1099511627776 - x % 1099511627776) * 1024) if x < 18014398509481984 else horner(8 + s, x // 17592186044416, (17592186044416 - x % 17592186044416) * 64) if x < 288230376151711744 else horner(10 + s, x // 281474976710656, (281474976710656 - x % 281474976710656) * 4)

def sqd(a: Nat, b: Nat) -> Nat:
    d = max(a, b) - min(a, b)
    return fm(d, d)

def kv(s: Nat, p: Nat, amp: Nat, d: Nat) -> Nat:
    return fm(lookF(s, fm(fm(d, p), p)) if p < 4503599627370500 else lookC(s, fm(fm(d // 4096, p), p)), amp)

def mid(a: Real, d: Real) -> Real:
    return exp(-(a * d ** 2))

def rad(a: Real, d: Real, h: Real) -> Real:
    return min(1, h ** 2 / 8 * max(2 * a, 4 * a ** 2 * (abs(d) + h) ** 2)) * exp(-(a * max(abs(d) - h, 0) ** 2))

def errS(p: Real, amp: Real) -> Real:
    return sqrt((amp + 0.01) * (0.00000000000045 + 0.00000000000001 * (1 + p) ** 2 * (1 if p < 3.99 else 4096)))

def errT(p: Real, amp: Real) -> Real:
    return sqrt(amp + 1) + errS(p, amp)

def errE(s: Real, t: Real, w: Real) -> Real:
    return abs(w) * (s + 0.00000055 * t) + 0.00000001 * t

# Sizes and parameters.
def dn(i: Nat) -> Nat: ...
def dp(i: Nat) -> Real: ...
NX = dn(0)
ns = dn(1)
nt = dn(2)
nH = dn(3)
nE = dn(4)
nN = dn(5)
nf = dn(6)
nl1 = dn(7)
nl2 = dn(8)
nw = dn(9)
NU = dn(10)
ncXX = dn(11)
ncUU = dn(12)
ncFX = dn(13)
ncRW = dn(14)
maxlen = dn(15)
nk2 = dn(16)
gN0 = dn(17)
gN1 = dn(18)
gN2 = dn(19)
gN3 = dn(20)
aw = exp(dp(0))
AA = exp(dp(1))
lam0 = exp(dp(2))
kap = dp(3)
theta = dp(4)
beta1 = exp(dp(5))
beta2 = exp(dp(6))
eps = exp(dp(7))
LL = dp(8)
pS = exp(dp(9))
slo = dp(10)
mu = sqrt(aw)
assert ns <= nt and nt <= NX
assert all((all((Fn(s, 4, 0 if r == 0 else 1024 * stp(r)) * stp(r) ** 4 <= 0.0000000000014 and all((Fn(s, n, 0 if r == 0 else 1024 * stp(r)) * stp(r) ** n <= 2) for n in range(4))) for r in range(6))) for s in range(2))
@table(16)
def ZN(A: Nat) -> Real:
    return real(5) if A == 0 else real(6) if A == 1 else real(6) if A == 2 else real(6) if A == 3 else real(7) if A == 4 else real(6) if A == 5 else real(1) if A == 6 else real(1) if A == 7 else real(1) if A == 8 else real(1) if A == 9 else real(1) if A == 10 else real(1) if A == 11 else real(1) if A == 12 else real(1) if A == 13 else real(1) if A == 14 else real(1)
@table(16, 3)
def RN(A: Nat, k: Nat) -> Real:
    return (0.202 if k == 0 else 2.831 if k == 1 else -3.196) if A == 0 else (-0.08 if k == 0 else 1.016 if k == 1 else -0.94) if A == 1 else (0.281 if k == 0 else 1.885 if k == 1 else 1.443) if A == 2 else (-0.248 if k == 0 else 0.513 if k == 1 else 3.845) if A == 3 else (-0.947 if k == 0 else -1.483 if k == 1 else -1.341) if A == 4 else (0.636 if k == 0 else -3.581 if k == 1 else -0.57) if A == 5 else (1.018 if k == 0 else 4.86 if k == 1 else -2.891) if A == 6 else (-0.41 if k == 0 else 2.192 if k == 1 else -5.227) if A == 7 else (0.971 if k == 0 else 3.794 if k == 1 else 1.654) if A == 8 else (-1.615 if k == 0 else -0.99 if k == 1 else 3.535) if A == 9 else (-0.994 if k == 0 else 1.826 if k == 1 else 5.244) if A == 10 else (1.476 if k == 0 else -0.305 if k == 1 else 4.635) if A == 11 else (-1.475 if k == 0 else -1.713 if k == 1 else -3.167) if A == 12 else (-0.478 if k == 0 else -5.314 if k == 1 else -0.65) if A == 13 else (1.297 if k == 0 else -3.312 if k == 1 else 1.354) if A == 14 else (2.302 if k == 0 else -3.818 if k == 1 else -1.79)
Enn = sum((sum((ZN(B) * ZN(A) / sqrt(dsq(RN(B, 0), RN(B, 1), RN(B, 2), RN(A, 0), RN(A, 1), RN(A, 2)))) for B in range(A))) for A in range(16))

# Inequalities in one variable, on geometric grids.
def dgr(i: Nat, k: Nat) -> Real: ...
def grd(i: Nat, j: Nat) -> Real:
    return dgr(i, 0) * (exp(j * dgr(i, 1)) - 1)
def dnuc(e: Nat, l: Nat, k: Nat) -> Real: ...
def dnup(e: Nat) -> Real: ...
@table(2, nN)
def nua(e: Nat, l: Nat) -> Real:
    return exp(dnuc(e, l, 0))
@table(2, nN)
def nuc(e: Nat, l: Nat) -> Real:
    return abs(dnuc(e, l, 1))
@table(2)
def nup(e: Nat) -> Real:
    return exp(dnup(e))
def gN(e: Nat) -> Nat:
    return gN0 if e == 0 else gN1
assert all((mu <= sqrt(nup(e)) and cK(sqrt(nup(e)), grd(e, gN(e))) - cK(mu, grd(e, gN(e))) <= eps and all((cK(sqrt(nup(e)), grd(e, j)) - cK(mu, grd(e, j)) <= sum((nuc(e, l) * exp(-(nua(e, l) * grd(e, j + 1)))) for l in range(nN)) + eps) for j in range(gN(e)))) for e in range(2))
def dKS(l: Nat, k: Nat) -> Real: ...
@table(3)
def KSa(l: Nat) -> Real:
    return exp(dKS(l, 0))
@table(3)
def KSc(l: Nat) -> Real:
    return exp(dKS(l, 1))
@table(3, 5)
def KS(l: Nat, k: Nat) -> Real:
    return KSa(l) if k == 3 else KSc(l) if k == 4 else real(0)
def dKG(l: Nat, k: Nat) -> Real: ...
@table(3)
def KGa(l: Nat) -> Real:
    return exp(dKG(l, 0))
@table(3)
def KGc(l: Nat) -> Real:
    return exp(dKG(l, 1))
@table(3, 5)
def KG(l: Nat, k: Nat) -> Real:
    return KGa(l) if k == 3 else KGc(l) if k == 4 else real(0)
def KTa(l: Nat) -> Real: ...
def KTc(l: Nat) -> Real: ...
assert mu <= pS and KTa(0) <= 0 and all((KTa(0) <= KTa(l)) for l in range(nk2 + 1)) and 1 <= eps * (sum((min(0, KTc(l + 1)) * exp(-(KTa(l + 1) * grd(2, gN2)))) for l in range(nk2)) + KTc(0) * exp(-(KTa(0) * grd(2, gN2)))) and all((1 <= (cK(pS, grd(2, j + 1)) - cK(mu, grd(2, j + 1)) + eps) * sum((min(KTc(l) * exp(-(KTa(l) * grd(2, j))), KTc(l) * exp(-(KTa(l) * grd(2, j + 1))))) for l in range(nk2 + 1))) for j in range(gN2))
@table(3)
def KGq(l: Nat) -> Real:
    return KGc(l) * vol(KGa(l))
assert 0 < grd(3, gN3) and grd(3, gN3) <= grd(3, gN3 + 1) and all((1 <= (1 / (4 * KGa(l)) - 1 / (4 * aw)) * grd(3, gN3)) for l in range(3)) and all((grd(3, j + 1) * sum((KGq(l) * exp(-((1 / (4 * KGa(l)) - 1 / (4 * aw)) * grd(3, j)))) for l in range(3)) / (4 * PI) + sum((KGq(l) * exp(-(1 / (4 * KGa(l)) * grd(3, j)))) for l in range(3)) / AA <= 1 - 1 / 100000) for j in range(gN3 + 1))

# PART core
# The short-range repulsion of the pairs that include a core electron.
def dCX(A: Nat, n: Nat, k: Nat) -> Real: ...
def dCU(A: Nat, a: Nat, n: Nat) -> Real: ...
def dCP(A: Nat, i: Nat) -> Real: ...
def dCQ(A: Nat, i: Nat, a: Nat) -> Real: ...
def dCE(A: Nat, t: Nat, k: Nat) -> Real: ...
@table(6, 18, 5)
def CX(A: Nat, n: Nat, k: Nat) -> Real:
    return exp(dCX(A, n, k)) if 2 < k else dCX(A, 0 if n < 4 else n, k)
@table(6)
def cn2(A: Nat) -> Real:
    return sum((sum((gov(CX(A, n, 0), CX(A, n, 1), CX(A, n, 2), CX(A, n, 3), CX(A, n, 4), CX(A, m, 0), CX(A, m, 1), CX(A, m, 2), CX(A, m, 3), CX(A, m, 4))) for m in range(4))) for n in range(4))
@table(6, 4, 5)
def CL(A: Nat, n: Nat, k: Nat) -> Real:
    return 1 / sqrt(cn2(A)) * CX(A, n, 4) if k == 4 else CX(A, n, k)
@table(6, 18)
def CU0(A: Nat, n: Nat) -> Real:
    return 1 / sqrt(cn2(A)) if n < 4 else 0
@table(6, 5)
def cs(A: Nat, a: Nat) -> Real:
    return sum((sum((dCU(A, a, n) * gov(CX(A, n, 0), CX(A, n, 1), CX(A, n, 2), CX(A, n, 3), CX(A, n, 4), CX(A, m, 0), CX(A, m, 1), CX(A, m, 2), CX(A, m, 3), CX(A, m, 4)) * CU0(A, m)) for m in range(18))) for n in range(18))
@table(6, 5, 18)
def CU(A: Nat, a: Nat, n: Nat) -> Real:
    return CU0(A, n) if a == 0 else dCU(A, a, n) - cs(A, a) * CU0(A, n)
@table(6, 5)
def cp(A: Nat, i: Nat) -> Real:
    return exp(dCP(A, i))
@table(6, 4, 5)
def cq(A: Nat, i: Nat, a: Nat) -> Real:
    return exp(dCQ(A, i, a))
def cco(A: Nat, t: Nat) -> Real:
    return dCQ(A, 4, t)
@table(6, 6, 5)
def CO(A: Nat, t: Nat, k: Nat) -> Real:
    return ((cco(A, t) + cp(A, 0)) * CL(A, t, 4) if k == 4 else CL(A, t, k)) if t < 4 else dCE(A, t - 4, k)
@table(6, 6, 5)
def COE(A: Nat, t: Nat, k: Nat) -> Real:
    return (cco(A, t) * CL(A, t, 4) if k == 4 else CL(A, t, k)) if t < 4 else dCE(A, t - 4, k)
@table(6, 6, 16, 5)
def CC(B: Nat, A: Nat, t: Nat, k: Nat) -> Real:
    return gmul(k, CL(B, t // 4, 0), CL(B, t // 4, 1), CL(B, t // 4, 2), CL(B, t // 4, 3), CL(B, t // 4, 4), CL(A, t % 4, 0), CL(A, t % 4, 1), CL(A, t % 4, 2), CL(A, t % 4, 3), CL(A, t % 4, 4))
@table(6, 48, 5)
def CJ(A: Nat, t: Nat, k: Nat) -> Real:
    return gconv(k, KS(t // 16, 0), KS(t // 16, 1), KS(t // 16, 2), KS(t // 16, 3), KS(t // 16, 4), CC(A, A, t % 16, 0), CC(A, A, t % 16, 1), CC(A, A, t % 16, 2), CC(A, A, t % 16, 3), CC(A, A, t % 16, 4))
@table(6, 6, 18, 4, 5)
def CCX(B: Nat, A: Nat, n: Nat, t: Nat, k: Nat) -> Real:
    return gmul(k, CL(B, t, 0), CL(B, t, 1), CL(B, t, 2), CL(B, t, 3), CL(B, t, 4), CX(A, n, 0), CX(A, n, 1), CX(A, n, 2), CX(A, n, 3), CX(A, n, 4))
@table(6, 6, 18, 4, 5)
def CXC(B: Nat, A: Nat, m: Nat, t: Nat, k: Nat) -> Real:
    return gmul(k, CX(B, m, 0), CX(B, m, 1), CX(B, m, 2), CX(B, m, 3), CX(B, m, 4), CL(A, t, 0), CL(A, t, 1), CL(A, t, 2), CL(A, t, 3), CL(A, t, 4))
@table(6, 18, 12, 5)
def CKX(A: Nat, n: Nat, t: Nat, k: Nat) -> Real:
    return gconv(k, KS(t // 4, 0), KS(t // 4, 1), KS(t // 4, 2), KS(t // 4, 3), KS(t // 4, 4), CCX(A, A, n, t % 4, 0), CCX(A, A, n, t % 4, 1), CCX(A, A, n, t % 4, 2), CCX(A, A, n, t % 4, 3), CCX(A, A, n, t % 4, 4))
@table(6, 6, 18, 18, 5)
def CXX(B: Nat, A: Nat, m: Nat, n: Nat, k: Nat) -> Real:
    return gmul(k, CX(B, m, 0), CX(B, m, 1), CX(B, m, 2), CX(B, m, 3), CX(B, m, 4), CX(A, n, 0), CX(A, n, 1), CX(A, n, 2), CX(A, n, 3), CX(A, n, 4))
@table(6, 18, 6, 5)
def CR0(A: Nat, n: Nat, t: Nat, k: Nat) -> Real:
    return gmul(k, CO(A, t, 0), CO(A, t, 1), CO(A, t, 2), CO(A, t, 3), CO(A, t, 4), CX(A, n, 0), CX(A, n, 1), CX(A, n, 2), CX(A, n, 3), CX(A, n, 4))
@table(6, 18, 48, 5)
def CR1(A: Nat, n: Nat, t: Nat, k: Nat) -> Real:
    return gmul(k, CL(A, t // 12, 0), CL(A, t // 12, 1), CL(A, t // 12, 2), CL(A, t // 12, 3), CL(A, t // 12, 4), CKX(A, n, t % 12, 0), CKX(A, n, t % 12, 1), CKX(A, n, t % 12, 2), CKX(A, n, t % 12, 3), CKX(A, n, t % 12, 4))
@table(6, 18, 48, 5)
def CR2(A: Nat, n: Nat, t: Nat, k: Nat) -> Real:
    return gmul(k, CJ(A, t, 0), CJ(A, t, 1), CJ(A, t, 2), CJ(A, t, 3), CJ(A, t, 4), CX(A, n, 0), CX(A, n, 1), CX(A, n, 2), CX(A, n, 3), CX(A, n, 4))
def CR(f: Nat, A: Nat, n: Nat, t: Nat, k: Nat) -> Real:
    return CR0(A, n, t, k) if f == 0 else CR1(A, n, t, k) if f == 1 else CR2(A, n, t, k) if f == 2 else CX(A, n, k)
def cln(f: Nat) -> Nat:
    return 6 if f == 0 else 48 if f == 1 else 48 if f == 2 else 1
@table(6, 4, 2, 18, 18)
def CPG(A: Nat, f: Nat, d: Nat, n: Nat, m: Nat) -> Real:
    return sum((sum((gov(CR(f, A, n, t, 0), CR(f, A, n, t, 1), CR(f, A, n, t, 2), CR(f, A, n, t, 3), CR(f, A, n, t, 4), CR(3 if d == 0 else f, A, m, u, 0), CR(3 if d == 0 else f, A, m, u, 1), CR(3 if d == 0 else f, A, m, u, 2), CR(3 if d == 0 else f, A, m, u, 3), CR(3 if d == 0 else f, A, m, u, 4))) for u in range(cln(3 if d == 0 else f)))) for t in range(cln(f)))
@table(6, 4, 2, 5, 5)
def CG(A: Nat, f: Nat, d: Nat, a: Nat, b: Nat) -> Real:
    return sum((sum((CU(A, a, n) * CPG(A, f, d, n, m) * CU(A, b, m)) for m in range(18))) for n in range(18))
@table(6, 18, 18, 3, 5)
def CKP(A: Nat, m: Nat, n: Nat, l: Nat, k: Nat) -> Real:
    return gconv(k, KS(l, 0), KS(l, 1), KS(l, 2), KS(l, 3), KS(l, 4), CXX(A, A, m, n, 0), CXX(A, A, m, n, 1), CXX(A, A, m, n, 2), CXX(A, A, m, n, 3), CXX(A, A, m, n, 4))
@table(6, 18, 18, 12, 5)
def CCKP(A: Nat, m: Nat, n: Nat, t: Nat, k: Nat) -> Real:
    return gmul(k, CL(A, t // 3, 0), CL(A, t // 3, 1), CL(A, t // 3, 2), CL(A, t // 3, 3), CL(A, t // 3, 4), CKP(A, m, n, t % 3, 0), CKP(A, m, n, t % 3, 1), CKP(A, m, n, t % 3, 2), CKP(A, m, n, t % 3, 3), CKP(A, m, n, t % 3, 4))
@table(6)
def cI(A: Nat) -> Real:
    return sum(((CL(A, t, 4) * vol(CL(A, t, 3)))) for t in range(4))
kh = sum(((KS(l, 4) * vol(KS(l, 3)))) for l in range(3))
@table(6, 18, 18)
def CM(A: Nat, m: Nat, n: Nat) -> Real:
    return sum((sum((gov(CL(A, t, 0), CL(A, t, 1), CL(A, t, 2), CL(A, t, 3), CL(A, t, 4), CKP(A, m, n, u, 0), CKP(A, m, n, u, 1), CKP(A, m, n, u, 2), CKP(A, m, n, u, 3), CKP(A, m, n, u, 4))) for u in range(3))) for t in range(4))
@table(6, 18, 18, 18, 18)
def CV0(A: Nat, m: Nat, n: Nat, p: Nat, q: Nat) -> Real:
    return sum((sum((gov(CCKP(A, m, n, t, 0), CCKP(A, m, n, t, 1), CCKP(A, m, n, t, 2), CCKP(A, m, n, t, 3), CCKP(A, m, n, t, 4), CKP(A, p, q, u, 0), CKP(A, p, q, u, 1), CKP(A, p, q, u, 2), CKP(A, p, q, u, 3), CKP(A, p, q, u, 4))) for u in range(3))) for t in range(12)) - CM(A, m, n) * CM(A, p, q) / cI(A)
@table(6, 18, 18, 5, 5)
def CV1(A: Nat, m: Nat, n: Nat, c: Nat, d: Nat) -> Real:
    return sum((sum((CU(A, c, p) * CV0(A, m, n, p, q) * CU(A, d, q)) for q in range(18))) for p in range(18))
@table(6, 5, 5, 5, 5)
def CV(A: Nat, a: Nat, b: Nat, c: Nat, d: Nat) -> Real:
    return sum((sum((CU(A, a, m) * CV1(A, m, n, c, d) * CU(A, b, n)) for n in range(18))) for m in range(18))
@table(9, 5)
def KSS(t: Nat, k: Nat) -> Real:
    return gmul(k, KS(t // 3, 0), KS(t // 3, 1), KS(t // 3, 2), KS(t // 3, 3), KS(t // 3, 4), KS(t % 3, 0), KS(t % 3, 1), KS(t % 3, 2), KS(t % 3, 3), KS(t % 3, 4))
@table(6, 36, 5)
def CKK(A: Nat, t: Nat, k: Nat) -> Real:
    return gconv(k, KSS(t // 4, 0), KSS(t // 4, 1), KSS(t // 4, 2), KSS(t // 4, 3), KSS(t // 4, 4), CL(A, t % 4, 0), CL(A, t % 4, 1), CL(A, t % 4, 2), CL(A, t % 4, 3), CL(A, t % 4, 4))
@table(6, 12, 5)
def CKC(A: Nat, t: Nat, k: Nat) -> Real:
    return gconv(k, KS(t // 4, 0), KS(t // 4, 1), KS(t // 4, 2), KS(t // 4, 3), KS(t // 4, 4), CL(A, t % 4, 0), CL(A, t % 4, 1), CL(A, t % 4, 2), CL(A, t % 4, 3), CL(A, t % 4, 4))
@table(6, 144, 5)
def CKC2(A: Nat, t: Nat, k: Nat) -> Real:
    return gmul(k, CKC(A, t // 12, 0), CKC(A, t // 12, 1), CKC(A, t // 12, 2), CKC(A, t // 12, 3), CKC(A, t // 12, 4), CKC(A, t % 12, 0), CKC(A, t % 12, 1), CKC(A, t % 12, 2), CKC(A, t % 12, 3), CKC(A, t % 12, 4))
@table(6, 18, 18)
def CZ0(A: Nat, m: Nat, n: Nat) -> Real:
    return sum((gov(CKK(A, t, 0), CKK(A, t, 1), CKK(A, t, 2), CKK(A, t, 3), CKK(A, t, 4), CXX(A, A, m, n, 0), CXX(A, A, m, n, 1), CXX(A, A, m, n, 2), CXX(A, A, m, n, 3), CXX(A, A, m, n, 4))) for t in range(36)) - sum((gov(CKC2(A, t, 0), CKC2(A, t, 1), CKC2(A, t, 2), CKC2(A, t, 3), CKC2(A, t, 4), CXX(A, A, m, n, 0), CXX(A, A, m, n, 1), CXX(A, A, m, n, 2), CXX(A, A, m, n, 3), CXX(A, A, m, n, 4))) for t in range(144)) / cI(A)
@table(6, 5, 5)
def CZ(A: Nat, a: Nat, b: Nat) -> Real:
    return sum((sum((CU(A, a, m) * CZ0(A, m, n) * CU(A, b, n)) for n in range(18))) for m in range(18)) - CV(A, 0, a, 0, b)
def dCZ(A: Nat, a: Nat, n: Nat) -> Real: ...
def kca(s: Nat, p: Nat) -> Real:
    return KSa(p) if s == 0 else 0
def kcc(s: Nat, p: Nat) -> Real:
    return KSc(p) if s == 0 else 1
def kcn(s: Nat) -> Nat:
    return 3 if s == 0 else 1
def npr(s: Nat) -> Nat:
    return 18 if s == 0 else 13
def CLC(A: Nat, a: Nat, s: Nat, n: Nat) -> Real:
    return cq(A, 0, a) * CU(A, a, n) if s == 0 else dCZ(A, a, n)
def eris(s: Nat, t: Nat, x: Real, y: Real, z: Real, a: Real, c: Real, X: Real, Y: Real, Z: Real, b: Real, d: Real) -> Real:
    r = dsq(x, y, z, X, Y, Z)
    def one(e: Real) -> Real:
        h = hm(e, b)
        return c * (d * vol(e + b)) * exp(-(hm(a, h) * r)) * vol(a + h)
    return sum((kcc(s, p) * sum((kcc(t, q) * sum((KTc(l) * one(kca(s, p) + kca(t, q) + KTa(l))) for l in range(nk2 + 1))) for q in range(kcn(t)))) for p in range(kcn(s)))
@table(6, 6, 2, 2, 18, 18)
def cg0(A: Nat, B: Nat, s: Nat, t: Nat, m: Nat, n: Nat) -> Real:
    return sum((1 * sum((1 * eris(s, t, CC(B, A, 4 * i + j, 0), CC(B, A, 4 * i + j, 1), CC(B, A, 4 * i + j, 2), CC(B, A, 4 * i + j, 3), CC(B, A, 4 * i + j, 4), CXX(B, A, m, n, 0), CXX(B, A, m, n, 1), CXX(B, A, m, n, 2), CXX(B, A, m, n, 3), CXX(B, A, m, n, 4))) for j in range(4))) for i in range(4)) if m < npr(t) and n < npr(s) else 0
@table(6, 6, 2, 2, 18, 18)
def cx0(A: Nat, B: Nat, s: Nat, t: Nat, m: Nat, n: Nat) -> Real:
    return sum((1 * sum((1 * eris(s, t, CXC(B, A, m, j, 0), CXC(B, A, m, j, 1), CXC(B, A, m, j, 2), CXC(B, A, m, j, 3), CXC(B, A, m, j, 4), CCX(B, A, n, i, 0), CCX(B, A, n, i, 1), CCX(B, A, n, i, 2), CCX(B, A, n, i, 3), CCX(B, A, n, i, 4))) for j in range(4))) for i in range(4)) if m < npr(t) and n < npr(s) else 0
def cg4(A: Nat, B: Nat, a: Nat, b: Nat, s: Nat, t: Nat) -> Real:
    return sum((CLC(B, b, t, m) * sum((CLC(A, a, s, n) * cg0(A, B, s, t, m, n)) for n in range(npr(s)))) for m in range(npr(t)))
def cx4(A: Nat, B: Nat, a: Nat, b: Nat, s: Nat, t: Nat) -> Real:
    return sum((CLC(B, b, t, m) * sum((CLC(A, a, s, n) * cx0(A, B, s, t, m, n)) for n in range(npr(s)))) for m in range(npr(t)))
@table(6, 6, 5, 5)
def cgg(A: Nat, B: Nat, a: Nat, b: Nat) -> Real:
    return sum((sum((cg4(A, B, a, b, s, t)) for t in range(2))) for s in range(2))
@table(6, 6, 5, 5)
def cxx(A: Nat, B: Nat, a: Nat, b: Nat) -> Real:
    return sum((sum((cx4(A, B, a, b, s, t)) for t in range(2))) for s in range(2))
def cw1(A: Nat, a: Nat, b: Nat) -> Real:
    return -1 * cgg(A, A, a, b)
def cw2(A: Nat, a: Nat, b: Nat) -> Real:
    return -1 * (cxx(A, A, a, b) + (2 * cq(A, 0, a) * CG(A, 1, 0, a, 0) if b == 0 else 0))
def ckj(A: Nat, a: Nat) -> Real:
    return 2 * cq(A, 0, a) if a == 0 else cq(A, 0, a)
@table(6, 5, 5)
def cJu(A: Nat, a: Nat, b: Nat) -> Real:
    return ckj(A, a) * CG(A, 2, 0, a, b) + sum((sum((dCZ(A, a, n) * CPG(A, 3, 0, n, m) * CU(A, b, m)) for m in range(18))) for n in range(13))
@table(6, 5)
def cJJ(A: Nat, a: Nat) -> Real:
    return ckj(A, a) ** 2 * CG(A, 2, 1, a, a) + 2 * ckj(A, a) * sum((sum((CU(A, a, n) * CPG(A, 2, 0, n, m) * dCZ(A, a, m)) for m in range(13))) for n in range(18)) + sum((sum((dCZ(A, a, n) * CPG(A, 3, 0, n, m) * dCZ(A, a, m)) for m in range(13))) for n in range(13))
def com(A: Nat) -> Real:
    return 1 / cp(A, 0) + 1 / cp(A, 1)
@table(6)
def cEh(A: Nat) -> Real:
    return (real(2) ** 2 * cJJ(A, 0) + sum(((cw1(A, 0, b) + cw2(A, 0, b) + (cq(A, 2, 0) if b == 0 else 0)) * (2 * real(2) * cJu(A, 0, b) + sum(((cw1(A, 0, d) + cw2(A, 0, d) + (cq(A, 2, 0) if d == 0 else 0)) * CG(A, 3, 0, b, d)) for d in range(5)))) for b in range(5))) / (4 * cq(A, 2, 0)) + sum((2 * ((real(2) ** 2 * cJJ(A, a + 1) + sum(((cw1(A, a + 1, b) + (cq(A, 2, a + 1) if b == a + 1 else 0)) * (2 * real(2) * cJu(A, a + 1, b) + sum(((cw1(A, a + 1, d) + (cq(A, 2, a + 1) if d == a + 1 else 0)) * CG(A, 3, 0, b, d)) for d in range(5)))) for b in range(5))) / (4 * cq(A, 2, a + 1))) + 2 * (((2 * cq(A, 0, a + 1)) ** 2 * CG(A, 1, 1, a + 1, a + 1) + sum(((cw2(A, a + 1, b) - (cq(A, 3, a + 1) if b == a + 1 else 0)) * (2 * (2 * cq(A, 0, a + 1)) * CG(A, 1, 0, a + 1, b) + sum(((cw2(A, a + 1, d) - (cq(A, 3, a + 1) if d == a + 1 else 0)) * CG(A, 3, 0, b, d)) for d in range(5)))) for b in range(5))) / (4 * cq(A, 3, a + 1)))) for a in range(4)) + (cp(A, 1) * sum((sum((sum((CU(A, a + 1, m) * sum((gov(CL(A, t, 0), CL(A, t, 1), CL(A, t, 2), CL(A, t, 3), CL(A, t, 4), CXX(A, A, m, n, 0), CXX(A, A, m, n, 1), CXX(A, A, m, n, 2), CXX(A, A, m, n, 3), CXX(A, A, m, n, 4))) for t in range(4)) * CU(A, a + 1, n)) for n in range(18))) for m in range(18))) for a in range(4)) + com(A) * cp(A, 2) * cq(A, 0, 0) ** 2 * CZ(A, 0, 0))
def cnu(A: Nat, a: Nat) -> Real:
    return 0 if a == 0 else cq(A, 0, a)
def cRF(A: Nat, a: Nat, b: Nat) -> Real:
    return (cq(A, 0, a) * cq(A, 0, b) + cnu(A, a) * cnu(A, b)) * CZ(A, a, b) + (0 if a == 0 or b == 0 else sum((4 * cq(A, 1, d) * cq(A, 0, d + 1) ** 2 * CV(A, a, d + 1, b, d + 1)) for d in range(4)))
def cwv(A: Nat, a: Nat, b: Nat) -> Real:
    return cw1(A, 0, b) + cw2(A, 0, b) + (cEh(A) if b == 0 else 0) if a == 0 else 2 * cw1(A, a, b) - cw2(A, a, b) + (2 * (2 * cq(A, 0, a) * CG(A, 1, 0, a, 0) + cw2(A, a, 0)) - (2 * cJu(A, a, 0) + cw1(A, a, 0)) if b == 0 else 0)
@table(6, 5, 5)
def cwf(A: Nat, a: Nat, b: Nat) -> Real:
    return cwv(A, a, b) - com(A) * cRF(A, a, b) - CG(A, 0, 0, a, b)
@table(6, 5, 4, 18)
def cZC(A: Nat, a: Nat, f: Nat, n: Nat) -> Real:
    return 2 * CU(A, a, n) if f == 0 else (0 if a == 0 else -2 * cq(A, 0, a)) * CU(A, a, n) if f == 1 else 4 * cq(A, 0, a) * CU(A, a, n) if f == 2 else sum((cwf(A, a, b) * CU(A, b, n)) for b in range(5)) + (real(2) if a == 0 else 4) * (dCZ(A, a, n) if n < 13 else 0)
constD = show(sum((sum((2 * cEh(A) if A == B else sum((sum(((abs(cgg(A, B, a, b)) * 6 + abs(cxx(A, B, a, b)) * 6)) for b in range(5))) for a in range(5))) for B in range(6))) for A in range(6)))
@table(6, 5)
def CGA(A: Nat, k: Nat) -> Real:
    return cp(A, 4) if k == 3 else 1 if k == 4 else dCX(A, 0, k)
@table(6)
def cm0(A: Nat) -> Real:
    return sum((CKC(A, t, 4)) for t in range(12))
@table(6, 18, 5)
def CVX(A: Nat, n: Nat, k: Nat) -> Real:
    return gmul(k, CGA(A, 0), CGA(A, 1), CGA(A, 2), CGA(A, 3), CGA(A, 4), CX(A, n, 0), CX(A, n, 1), CX(A, n, 2), CX(A, n, 3), CX(A, n, 4))
@table(6, 4, 18)
def CVU(A: Nat, a: Nat, n: Nat) -> Real:
    return sqrt(4 * com(A) * cp(A, 3) * kh * cm0(A)) * cq(A, 0, a + 1) * CU(A, a + 1, n)
assert all((0 < cn2(A) and 0 < cI(A) and 0 <= 4 * com(A) * cp(A, 3) * kh * cm0(A) and 1 / cp(A, 2) + 1 / cp(A, 3) + sum((1 / cq(A, 1, a)) for a in range(4)) <= 1 and all((0 <= CKC(A, t, 4) and 2 * cp(A, 4) <= CKC(A, t, 3)) for t in range(12)) and all((0 <= CO(A, t, 3)) for t in range(6)) and psd(4, lambda a, b: (real(1) if a == b else 0) - CG(A, 3, 0, a + 1, b + 1)) and all((-KTa(0) < CX(A, n, 3)) for n in range(13)) and all((-KTa(0) <= KSa(p)) for p in range(3))) for A in range(6))
def tclo(A: Nat, b: Nat, k: Nat) -> Real: ...
def tchi(A: Nat, b: Nat, k: Nat) -> Real: ...
def tcnn(A: Nat, b: Nat, k: Nat) -> Nat: ...
def tcN(A: Nat, z: Nat) -> Nat: ...
@table(6, 18)
def tcun(A: Nat, a: Nat) -> Real:
    return sqrt(sum((CVU(A, i, a) ** 2) for i in range(4))) * abs(CVX(A, a, 4))
def tcix(A: Nat, t: Nat) -> Nat: ...
def tcleaf(A: Nat, b: Nat) -> Nat:
    cnt = tcnn(A, b, 5)
    @table(6)
    def low(t: Nat) -> Real:
        return min(0, COE(A, t, 4)) * exp(-(COE(A, t, 3) * sum((max(max(tclo(A, b, k) - COE(A, t, k), COE(A, t, k) - tchi(A, b, k)), 0) ** 2) for k in range(3))))
    @table(cnt + 1, 5)
    def Ts(t: Nat, k: Nat) -> Real:
        return COE(A, tcix(A, tcnn(A, b, 6) + t), k) if t < cnt else (sum((low(u)) for u in range(6)) - sum((low(tcix(A, tcnn(A, b, 6) + u))) for u in range(cnt)) if k == 4 else 0)
    @table(3)
    def h(k: Nat) -> Real:
        return (tchi(A, b, k) - tclo(A, b, k)) / (tcnn(A, b, k) + 1)
    @table(tcnn(A, b, 0) + 2, cnt + 1)
    def mT0(i: Nat, t: Nat) -> Real:
        return mid(Ts(t, 3), tclo(A, b, 0) + i * h(0) - Ts(t, 0))
    @table(tcnn(A, b, 0) + 2, cnt + 1)
    def uT0(i: Nat, t: Nat) -> Real:
        return mT0(i, t) + rad(Ts(t, 3), tclo(A, b, 0) + i * h(0) - Ts(t, 0), h(0))
    @table(tcnn(A, b, 1) + 2, cnt + 1)
    def mT1(i: Nat, t: Nat) -> Real:
        return mid(Ts(t, 3), tclo(A, b, 1) + i * h(1) - Ts(t, 1))
    @table(tcnn(A, b, 1) + 2, cnt + 1)
    def uT1(i: Nat, t: Nat) -> Real:
        return mT1(i, t) + rad(Ts(t, 3), tclo(A, b, 1) + i * h(1) - Ts(t, 1), h(1))
    @table(tcnn(A, b, 2) + 2, cnt + 1)
    def mT2(i: Nat, t: Nat) -> Real:
        return mid(Ts(t, 3), tclo(A, b, 2) + i * h(2) - Ts(t, 2))
    @table(tcnn(A, b, 2) + 2, cnt + 1)
    def uT2(i: Nat, t: Nat) -> Real:
        return mT2(i, t) + rad(Ts(t, 3), tclo(A, b, 2) + i * h(2) - Ts(t, 2), h(2))
    @table(tcnn(A, b, 0) + 2, 18)
    def mX0(i: Nat, t: Nat) -> Real:
        return mid(CVX(A, t, 3), tclo(A, b, 0) + i * h(0) - CVX(A, t, 0))
    @table(tcnn(A, b, 0) + 2, 18)
    def uX0(i: Nat, t: Nat) -> Real:
        return mX0(i, t) + rad(CVX(A, t, 3), tclo(A, b, 0) + i * h(0) - CVX(A, t, 0), h(0))
    @table(tcnn(A, b, 1) + 2, 18)
    def mX1(i: Nat, t: Nat) -> Real:
        return mid(CVX(A, t, 3), tclo(A, b, 1) + i * h(1) - CVX(A, t, 1))
    @table(tcnn(A, b, 1) + 2, 18)
    def uX1(i: Nat, t: Nat) -> Real:
        return mX1(i, t) + rad(CVX(A, t, 3), tclo(A, b, 1) + i * h(1) - CVX(A, t, 1), h(1))
    @table(tcnn(A, b, 2) + 2, 18)
    def mX2(i: Nat, t: Nat) -> Real:
        return mid(CVX(A, t, 3), tclo(A, b, 2) + i * h(2) - CVX(A, t, 2))
    @table(tcnn(A, b, 2) + 2, 18)
    def uX2(i: Nat, t: Nat) -> Real:
        return mX2(i, t) + rad(CVX(A, t, 3), tclo(A, b, 2) + i * h(2) - CVX(A, t, 2), h(2))
    def line(i: Nat, j: Nat) -> Nat:
        @table(cnt + 1)
        def pa(t: Nat) -> Real:
            return (Ts(t, 4) + abs(Ts(t, 4))) * mT0(i, t) * mT1(j, t)
        @table(cnt + 1)
        def pb(t: Nat) -> Real:
            return abs(Ts(t, 4)) * uT0(i, t) * uT1(j, t)
        def node(l: Nat) -> Nat:
            @table(18)
            def v(a: Nat) -> Real:
                return CVX(A, a, 4) * (mX0(i, a) * mX1(j, a) * mX2(l, a))
            return 0 if (sqrt(sum((sum((CVU(A, r, a) * v(a)) for a in range(min(18, r + 18))) ** 2) for r in range(4))) + sum((tcun(A, a) * (uX0(i, a) * uX1(j, a) * uX2(l, a) - mX0(i, a) * mX1(j, a) * mX2(l, a))) for a in range(18))) ** 2 <= sum((pa(t) * mT2(l, t) - pb(t) * uT2(l, t)) for t in range(cnt + 1)) else 1
        return sum((node(l)) for l in range(tcnn(A, b, 2) + 2))
    return sum((sum((line(i, j)) for j in range(tcnn(A, b, 1) + 2))) for i in range(tcnn(A, b, 0) + 2))
assert all((0 < tcN(A, 0) and 0 <= LL and all((tclo(A, 0, k) <= -LL - 30 and LL + 30 <= tchi(A, 0, k)) for k in range(3)) and all((0 <= COE(A, t, 3) and all((abs(COE(A, t, k)) <= 30) for k in range(3))) for t in range(6)) and all((0 <= CVX(A, t, 3) and all((abs(CVX(A, t, k)) <= 30) for k in range(3))) for t in range(18)) and sum((tcun(A, a) * mid(CVX(A, a, 3), LL)) for a in range(18)) ** 2 <= sum((COE(A, t, 4) if COE(A, t, 3) == 0 else -abs(COE(A, t, 4)) * mid(COE(A, t, 3), LL)) for t in range(6)) and all(((b < tcnn(A, b, 4) and tcnn(A, b, 4) + 1 < tcN(A, 0) and tclo(A, tcnn(A, b, 4) + 1, tcnn(A, b, 3)) <= tchi(A, tcnn(A, b, 4), tcnn(A, b, 3)) and all((tclo(A, tcnn(A, b, 4), k) <= tclo(A, b, k) and tchi(A, b, k) <= tchi(A, tcnn(A, b, 4) + 1, k) and (k == tcnn(A, b, 3) or tclo(A, tcnn(A, b, 4) + 1, k) <= tclo(A, b, k) and tchi(A, b, k) <= tchi(A, tcnn(A, b, 4), k))) for k in range(3))) if tcnn(A, b, 3) < 3 else (tcleaf(A, b) == 0 and all((tcix(A, tcnn(A, b, 6) + t) < 6 and all((tcix(A, tcnn(A, b, 6) + u) < tcix(A, tcnn(A, b, 6) + t)) for u in range(t))) for t in range(tcnn(A, b, 5))))) for b in range(tcN(A, 0)))) for A in range(6))
# PART fluct
# The fluctuation of the long-range repulsion.
def dXB(i: Nat, k: Nat) -> Real: ...
@table(NX, 5)
def XB(i: Nat, k: Nat) -> Real:
    return exp(dXB(i, k)) if k == 3 else dXB(i, k)
def dHB(i: Nat, k: Nat) -> Real: ...
@table(nH, 5)
def HB(i: Nat, k: Nat) -> Real:
    return exp(dHB(i, k)) if k == 3 else dHB(i, k)
def dFA(i: Nat, k: Nat) -> Real: ...
@table(nf, 5)
def FA(i: Nat, k: Nat) -> Real:
    return exp(dFA(i, k)) if k == 3 else dFA(i, k)
def VC(i: Nat, a: Nat) -> Real: ...
def TC(j: Nat, n: Nat) -> Real: ...
def pp(i: Nat) -> Real: ...
def dlam(i: Nat) -> Real: ...
def OH(t: Nat) -> Real: ...
def OE(t: Nat, k: Nat) -> Real: ...
def U1(i: Nat, a: Nat) -> Real: ...
def FI(a: Nat, b: Nat) -> Real: ...
@table(NX, NX)
def SX(m: Nat, n: Nat) -> Real:
    return gov(XB(m, 0), XB(m, 1), XB(m, 2), XB(m, 3), XB(m, 4), XB(n, 0), XB(n, 1), XB(n, 2), XB(n, 3), XB(n, 4))
@table(NX, NX)
def TX(m: Nat, n: Nat) -> Real:
    return hm(XB(m, 3), XB(n, 3)) * (3 - 2 * hm(XB(m, 3), XB(n, 3)) * dsq(XB(m, 0), XB(m, 1), XB(m, 2), XB(n, 0), XB(n, 1), XB(n, 2))) * SX(m, n)
@table(ns, ns)
def SV1(j: Nat, a: Nat) -> Real:
    return sum((VC(j, b) * SX(a, b)) for b in range(ns))
@table(ns, ns)
def SV(i: Nat, j: Nat) -> Real:
    return sum((VC(i, a) * SV1(j, a)) for a in range(ns))
gam0 = sum((KGc(l)) for l in range(3))
gamh = sum((KGq(l)) for l in range(3))
@table(ns)
def omg(i: Nat) -> Real:
    return gamh * (2 * pp(i) - slo * pp(i) ** 2) + 2 * AA * pp(i) ** 2 + exp(dlam(i)) + lam0
def li(l: Nat) -> Nat:
    return l if l < 3 else 0 if l < 5 else 1
def lj(l: Nat) -> Nat:
    return l if l < 3 else 1 if l < 4 else 2
@table(6)
def KHa(l: Nat) -> Real:
    return hm(KGa(li(l)), KGa(lj(l)))
@table(6)
def KHc(l: Nat) -> Real:
    return (real(1) if l < 3 else 2) * (KGc(li(l)) * KGc(lj(l)) * vol(KGa(li(l)) + KGa(lj(l))))
@table(nH + nE, 5)
def OM(t: Nat, k: Nat) -> Real:
    return (OH(t) if k == 4 else HB(t, k)) if t < nH else OE(t - nH, k)
assert psd(ns, lambda i, j: (real(1) if i == j else 0) - SV(i, j)) and psd(ns, lambda i, j: SV(i, j) - (slo if i == j else 0)) and all((0 <= 2 * pp(i) - slo * pp(i) ** 2) for i in range(ns)) and all((1 / aw + 1 / 10000 < 2 / HB(t, 3)) for t in range(nH)) and all((KGa(l) <= 1.69) for l in range(3)) and all((KHa(l) <= 1.69) for l in range(6)) and psd(ns, lambda a, b: sum(((U1(i, a) if a < i + 1 else 0) * (U1(i, b) if b < i + 1 else 0) - omg(i) * (VC(i, a) * VC(i, b))) for i in range(ns)))
def hnm(tau: Real) -> Real:
    return sum((sum(((HB(s, 4) * vol(HB(s, 3))) * (HB(t, 4) * vol(HB(t, 3))) / vol(1 / (1 / HB(s, 3) + 1 / HB(t, 3) - tau)) * exp(-(1 / (1 / HB(s, 3) + 1 / HB(t, 3) - tau) * dsq(HB(s, 0), HB(s, 1), HB(s, 2), HB(t, 0), HB(t, 1), HB(t, 2))))) for t in range(nH))) for s in range(nH))
Hn = show(10000 / PI * (hnm(1 / aw + 1 / 10000) - hnm(1 / aw)))
def tglo(b: Nat, k: Nat) -> Real: ...
def tghi(b: Nat, k: Nat) -> Real: ...
def tgnn(b: Nat, k: Nat) -> Nat: ...
def tgN(z: Nat) -> Nat: ...
@table(ns)
def tgun(a: Nat) -> Real:
    return sqrt(sum((U1(i, a) ** 2) for i in range(ns))) * abs(XB(a, 4))
def tgix(t: Nat) -> Nat: ...
def tgleaf(b: Nat) -> Nat:
    cnt = tgnn(b, 5)
    @table(nH + nE)
    def low(t: Nat) -> Real:
        return min(0, OM(t, 4)) * exp(-(OM(t, 3) * sum((max(max(tglo(b, k) - OM(t, k), OM(t, k) - tghi(b, k)), 0) ** 2) for k in range(3))))
    @table(cnt + 1, 5)
    def Ts(t: Nat, k: Nat) -> Real:
        return OM(tgix(tgnn(b, 6) + t), k) if t < cnt else (sum((low(u)) for u in range(nH + nE)) - sum((low(tgix(tgnn(b, 6) + u))) for u in range(cnt)) if k == 4 else 0)
    @table(3)
    def h(k: Nat) -> Real:
        return (tghi(b, k) - tglo(b, k)) / (tgnn(b, k) + 1)
    @table(tgnn(b, 0) + 2, cnt + 1)
    def mT0(i: Nat, t: Nat) -> Real:
        return mid(Ts(t, 3), tglo(b, 0) + i * h(0) - Ts(t, 0))
    @table(tgnn(b, 0) + 2, cnt + 1)
    def uT0(i: Nat, t: Nat) -> Real:
        return mT0(i, t) + rad(Ts(t, 3), tglo(b, 0) + i * h(0) - Ts(t, 0), h(0))
    @table(tgnn(b, 1) + 2, cnt + 1)
    def mT1(i: Nat, t: Nat) -> Real:
        return mid(Ts(t, 3), tglo(b, 1) + i * h(1) - Ts(t, 1))
    @table(tgnn(b, 1) + 2, cnt + 1)
    def uT1(i: Nat, t: Nat) -> Real:
        return mT1(i, t) + rad(Ts(t, 3), tglo(b, 1) + i * h(1) - Ts(t, 1), h(1))
    @table(tgnn(b, 2) + 2, cnt + 1)
    def mT2(i: Nat, t: Nat) -> Real:
        return mid(Ts(t, 3), tglo(b, 2) + i * h(2) - Ts(t, 2))
    @table(tgnn(b, 2) + 2, cnt + 1)
    def uT2(i: Nat, t: Nat) -> Real:
        return mT2(i, t) + rad(Ts(t, 3), tglo(b, 2) + i * h(2) - Ts(t, 2), h(2))
    @table(tgnn(b, 0) + 2, ns)
    def mX0(i: Nat, t: Nat) -> Real:
        return mid(XB(t, 3), tglo(b, 0) + i * h(0) - XB(t, 0))
    @table(tgnn(b, 0) + 2, ns)
    def uX0(i: Nat, t: Nat) -> Real:
        return mX0(i, t) + rad(XB(t, 3), tglo(b, 0) + i * h(0) - XB(t, 0), h(0))
    @table(tgnn(b, 1) + 2, ns)
    def mX1(i: Nat, t: Nat) -> Real:
        return mid(XB(t, 3), tglo(b, 1) + i * h(1) - XB(t, 1))
    @table(tgnn(b, 1) + 2, ns)
    def uX1(i: Nat, t: Nat) -> Real:
        return mX1(i, t) + rad(XB(t, 3), tglo(b, 1) + i * h(1) - XB(t, 1), h(1))
    @table(tgnn(b, 2) + 2, ns)
    def mX2(i: Nat, t: Nat) -> Real:
        return mid(XB(t, 3), tglo(b, 2) + i * h(2) - XB(t, 2))
    @table(tgnn(b, 2) + 2, ns)
    def uX2(i: Nat, t: Nat) -> Real:
        return mX2(i, t) + rad(XB(t, 3), tglo(b, 2) + i * h(2) - XB(t, 2), h(2))
    def line(i: Nat, j: Nat) -> Nat:
        @table(cnt + 1)
        def pa(t: Nat) -> Real:
            return (Ts(t, 4) + abs(Ts(t, 4))) * mT0(i, t) * mT1(j, t)
        @table(cnt + 1)
        def pb(t: Nat) -> Real:
            return abs(Ts(t, 4)) * uT0(i, t) * uT1(j, t)
        def node(l: Nat) -> Nat:
            @table(ns)
            def v(a: Nat) -> Real:
                return XB(a, 4) * (mX0(i, a) * mX1(j, a) * mX2(l, a))
            return 0 if (sqrt(sum((sum((U1(r, a) * v(a)) for a in range(min(ns, r + 1))) ** 2) for r in range(ns))) + sum((tgun(a) * (uX0(i, a) * uX1(j, a) * uX2(l, a) - mX0(i, a) * mX1(j, a) * mX2(l, a))) for a in range(ns))) ** 2 <= sum((pa(t) * mT2(l, t) - pb(t) * uT2(l, t)) for t in range(cnt + 1)) else 1
        return sum((node(l)) for l in range(tgnn(b, 2) + 2))
    return sum((sum((line(i, j)) for j in range(tgnn(b, 1) + 2))) for i in range(tgnn(b, 0) + 2))
assert 0 < tgN(0) and 0 <= LL and all((tglo(0, k) <= -LL - 30 and LL + 30 <= tghi(0, k)) for k in range(3)) and all((0 <= OM(t, 3) and all((abs(OM(t, k)) <= 30) for k in range(3))) for t in range(nH + nE)) and all((0 <= XB(t, 3) and all((abs(XB(t, k)) <= 30) for k in range(3))) for t in range(ns)) and sum((tgun(a) * mid(XB(a, 3), LL)) for a in range(ns)) ** 2 <= sum((OM(t, 4) if OM(t, 3) == 0 else -abs(OM(t, 4)) * mid(OM(t, 3), LL)) for t in range(nH + nE)) and all(((b < tgnn(b, 4) and tgnn(b, 4) + 1 < tgN(0) and tglo(tgnn(b, 4) + 1, tgnn(b, 3)) <= tghi(tgnn(b, 4), tgnn(b, 3)) and all((tglo(tgnn(b, 4), k) <= tglo(b, k) and tghi(b, k) <= tghi(tgnn(b, 4) + 1, k) and (k == tgnn(b, 3) or tglo(tgnn(b, 4) + 1, k) <= tglo(b, k) and tghi(b, k) <= tghi(tgnn(b, 4), k))) for k in range(3))) if tgnn(b, 3) < 3 else (tgleaf(b) == 0 and all((tgix(tgnn(b, 6) + t) < nH + nE and all((tgix(tgnn(b, 6) + u) < tgix(tgnn(b, 6) + t)) for u in range(t))) for t in range(tgnn(b, 5))))) for b in range(tgN(0)))
@table(nt, nt, 5)
def XX(m: Nat, a: Nat, k: Nat) -> Real:
    return gmul(k, XB(m, 0), XB(m, 1), XB(m, 2), XB(m, 3), XB(m, 4), XB(a, 0), XB(a, 1), XB(a, 2), XB(a, 3), XB(a, 4))
def cXX(m: Nat, a: Nat) -> Nat: ...
def rXX(c: Nat, k: Nat) -> Nat: ...
@table(ncXX)
def tXX(c: Nat) -> Real:
    return 1 / XX(rXX(c, 0), rXX(c, 1), 3)
assert all((all((all((abs(XX(m, a, k)) <= 20) for k in range(3)) and 0 < XX(m, a, 3) and XX(m, a, 3) <= 9000000 and abs(tXX(cXX(m, a)) * XX(m, a, 3) - 1) <= 0.0000000000000000000001 and abs((XX(m, a, 4) * vol(XX(m, a, 3)))) <= 3000) for a in range(nt))) for m in range(nt))
@table(nt, nt)
def qXX(m: Nat, a: Nat) -> Real:
    return (XX(m, a, 4) * vol(XX(m, a, 3)))
@table(nt, nt)
def wPXX(m: Nat, a: Nat) -> Nat:
    return toN(qXX(m, a))
@table(nt, nt)
def wMXX(m: Nat, a: Nat) -> Nat:
    return toN(-qXX(m, a))
@table(nt, nt)
def x0XX(m: Nat, a: Nat) -> Nat:
    return toN(XX(m, a, 0) + 20)
@table(nt, nt)
def x1XX(m: Nat, a: Nat) -> Nat:
    return toN(XX(m, a, 1) + 20)
@table(nt, nt)
def x2XX(m: Nat, a: Nat) -> Nat:
    return toN(XX(m, a, 2) + 20)
@table(ns, nt)
def La(m: Nat, n: Nat) -> Real:
    return sum((VC(j, m) * TC(j, n)) for j in range(ns))
@table(nt, nt)
def Lb(m: Nat, n: Nat) -> Real:
    return sum((TC(j, m) * TC(j, n)) for j in range(ns))
eS = errS(1.3, 2.2)
eT = errT(1.3, 2.2)
assert all((all((all((abs(La(m, n) * qXX(b, n)) <= 3000) for n in range(nt))) for b in range(ns))) for m in range(ns))
@table(ns, ns, nt)
def WPLa(m: Nat, b: Nat, n: Nat) -> Nat:
    return toN(La(m, n) * qXX(b, n))
@table(ns, ns, nt)
def WMLa(m: Nat, b: Nat, n: Nat) -> Nat:
    return toN(-(La(m, n) * qXX(b, n)))
@table(ns, ns)
def eLa(m: Nat, b: Nat) -> Real:
    return sum((errE(eS, eT, La(m, n) * qXX(b, n))) for n in range(nt))
@table(nt, ns)
def ELa(a: Nat, b: Nat) -> Real:
    return sum((errE(eS, eT, qXX(m, a)) * eLa(m, b)) for m in range(ns))
assert all((all((all((abs(Lb(m, n) * qXX(b, n)) <= 3000) for n in range(nt))) for b in range(ns))) for m in range(nt))
@table(nt, ns, nt)
def WPLb(m: Nat, b: Nat, n: Nat) -> Nat:
    return toN(Lb(m, n) * qXX(b, n))
@table(nt, ns, nt)
def WMLb(m: Nat, b: Nat, n: Nat) -> Nat:
    return toN(-(Lb(m, n) * qXX(b, n)))
@table(nt, ns)
def eLb(m: Nat, b: Nat) -> Real:
    return sum((errE(eS, eT, Lb(m, n) * qXX(b, n))) for n in range(nt))
@table(ns, ns)
def ELb(a: Nat, b: Nat) -> Real:
    return sum((errE(eS, eT, qXX(m, a)) * eLb(m, b)) for m in range(nt))
@table(3, ncXX, ncXX)
def PKG(l: Nat, c: Nat, j: Nat) -> Nat:
    return toN(sqrt(1 / (tXX(c) + tXX(j) + 1 / KGa(l))))
@table(3, ncXX, ncXX)
def AKG(l: Nat, c: Nat, j: Nat) -> Nat:
    return toN(sqrt(1 / (tXX(c) + tXX(j) + 1 / KGa(l))) ** 3)
@table(6, ncXX, ncXX)
def PKH(l: Nat, c: Nat, j: Nat) -> Nat:
    return toN(sqrt(1 / (tXX(c) + tXX(j) + 1 / KHa(l))))
@table(6, ncXX, ncXX)
def AKH(l: Nat, c: Nat, j: Nat) -> Nat:
    return toN(sqrt(1 / (tXX(c) + tXX(j) + 1 / KHa(l))) ** 3)
@table(ns, nt)
def TH(i: Nat, a: Nat) -> Real:
    return TC(i, a) - pp(i) * (VC(i, a) if a < ns else 0)
def ip1(l: Nat, m: Nat, a: Nat, i: Nat, b: Nat) -> Real:
    c = cXX(m, a)
    x = x0XX(m, a)
    y = x1XX(m, a)
    z = x2XX(m, a)
    def kk(n: Nat, j: Nat) -> Nat:
        return kv(1, PKG(l, c, j), AKG(l, c, j), sqd(x, x0XX(b, n)) + sqd(y, x1XX(b, n)) + sqd(z, x2XX(b, n)))
    def tm(n: Nat, w: Nat) -> Nat:
        return 0 if w == 0 else fm(kk(n, cXX(b, n)), w)
    return 0 if wPXX(m, a) == wMXX(m, a) else (real(wPXX(m, a)) - wMXX(m, a)) * (real(sum((tm(n, WPLa(i, b, n))) for n in range(nt))) - sum((tm(n, WMLa(i, b, n))) for n in range(nt))) / 1267650600228229401496703205376
@table(nt, ns)
def NP1(a: Nat, b: Nat) -> Real:
    return sum((KGc(l) / sqrt(KGa(l)) ** 3 * sum((ip1(l, m, a, m, b)) for m in range(ns))) for l in range(3))
@table(nt, ns)
def EP1(a: Nat, b: Nat) -> Real:
    return sum((abs(KGc(l) / sqrt(KGa(l)) ** 3) * ELa(a, b)) for l in range(3))
@table(nt, ns)
def NQ1(a: Nat, j: Nat) -> Real:
    return sum((VC(j, b) * NP1(a, b)) for b in range(ns))
@table(nt, ns)
def EQ1(a: Nat, j: Nat) -> Real:
    return sum((abs(VC(j, b)) * EP1(a, b)) for b in range(ns))
@table(ns, ns)
def NB1(i: Nat, j: Nat) -> Real:
    return sum((TH(i, a) * NQ1(a, j)) for a in range(nt))
@table(ns, ns)
def EB1(i: Nat, j: Nat) -> Real:
    return sum((abs(TH(i, a)) * EQ1(a, j)) for a in range(nt))
def ip2(l: Nat, m: Nat, a: Nat, i: Nat, b: Nat) -> Real:
    c = cXX(m, a)
    x = x0XX(m, a)
    y = x1XX(m, a)
    z = x2XX(m, a)
    def kk(n: Nat, j: Nat) -> Nat:
        return kv(1, PKG(l, c, j), AKG(l, c, j), sqd(x, x0XX(b, n)) + sqd(y, x1XX(b, n)) + sqd(z, x2XX(b, n)))
    def tm(n: Nat, w: Nat) -> Nat:
        return 0 if w == 0 else fm(kk(n, cXX(b, n)), w)
    return 0 if wPXX(m, a) == wMXX(m, a) else (real(wPXX(m, a)) - wMXX(m, a)) * (real(sum((tm(n, WPLb(i, b, n))) for n in range(nt))) - sum((tm(n, WMLb(i, b, n))) for n in range(nt))) / 1267650600228229401496703205376
@table(ns, ns)
def NP2(a: Nat, b: Nat) -> Real:
    return sum((KGc(l) / sqrt(KGa(l)) ** 3 * sum((ip2(l, m, a, m, b)) for m in range(nt))) for l in range(3)) if b <= a else 0
@table(ns, ns)
def EP2(a: Nat, b: Nat) -> Real:
    return sum((abs(KGc(l) / sqrt(KGa(l)) ** 3) * ELb(a, b)) for l in range(3))
@table(ns, ns)
def NQ2(a: Nat, j: Nat) -> Real:
    return sum((VC(j, b) * NP2(max(a, b), min(a, b))) for b in range(ns))
@table(ns, ns)
def EQ2(a: Nat, j: Nat) -> Real:
    return sum((abs(VC(j, b)) * EP2(max(a, b), min(a, b))) for b in range(ns))
@table(ns, ns)
def NB2(i: Nat, j: Nat) -> Real:
    return sum((VC(i, a) * NQ2(a, j)) for a in range(ns))
@table(ns, ns)
def EB2(i: Nat, j: Nat) -> Real:
    return sum((abs(VC(i, a)) * EQ2(a, j)) for a in range(ns))
def ip3(l: Nat, m: Nat, a: Nat, i: Nat, b: Nat) -> Real:
    c = cXX(m, a)
    x = x0XX(m, a)
    y = x1XX(m, a)
    z = x2XX(m, a)
    def kk(n: Nat, j: Nat) -> Nat:
        return kv(1, PKH(l, c, j), AKH(l, c, j), sqd(x, x0XX(b, n)) + sqd(y, x1XX(b, n)) + sqd(z, x2XX(b, n)))
    def tm(n: Nat, w: Nat) -> Nat:
        return 0 if w == 0 else fm(kk(n, cXX(b, n)), w)
    return 0 if wPXX(m, a) == wMXX(m, a) else (real(wPXX(m, a)) - wMXX(m, a)) * (real(sum((tm(n, WPLb(i, b, n))) for n in range(nt))) - sum((tm(n, WMLb(i, b, n))) for n in range(nt))) / 1267650600228229401496703205376
@table(ns, ns)
def NP3(a: Nat, b: Nat) -> Real:
    return sum((KHc(l) / sqrt(KHa(l)) ** 3 * sum((ip3(l, m, a, m, b)) for m in range(nt))) for l in range(6)) if b <= a else 0
@table(ns, ns)
def EP3(a: Nat, b: Nat) -> Real:
    return sum((abs(KHc(l) / sqrt(KHa(l)) ** 3) * ELb(a, b)) for l in range(6))
@table(ns, ns)
def NQ3(a: Nat, j: Nat) -> Real:
    return sum((VC(j, b) * NP3(max(a, b), min(a, b))) for b in range(ns))
@table(ns, ns)
def EQ3(a: Nat, j: Nat) -> Real:
    return sum((abs(VC(j, b)) * EP3(max(a, b), min(a, b))) for b in range(ns))
@table(ns, ns)
def NB3(i: Nat, j: Nat) -> Real:
    return sum((VC(i, a) * NQ3(a, j)) for a in range(ns))
@table(ns, ns)
def EB3(i: Nat, j: Nat) -> Real:
    return sum((abs(VC(i, a)) * EQ3(a, j)) for a in range(ns))
@table(ns, ns)
def RGa(a: Nat, b: Nat) -> Real:
    return (gam0 * (2 * pp(a) - pp(a) ** 2) if a == b else 0) - pp(b) * (2 * NB1(a, b) + pp(a) * NB2(a, b))
@table(ns, ns)
def RGe(a: Nat, b: Nat) -> Real:
    return abs(pp(b)) * (abs(2) * EB1(a, b) + abs(pp(a)) * EB2(a, b))
@table(ns, nt, 3, 5)
def KXX(b: Nat, n: Nat, l: Nat, k: Nat) -> Real:
    return gconv(k, KG(l, 0), KG(l, 1), KG(l, 2), KG(l, 3), KG(l, 4), XX(n, b, 0), XX(n, b, 1), XX(n, b, 2), XX(n, b, 3), XX(n, b, 4))
@table(nf, ns, nt)
def I30(f: Nat, b: Nat, n: Nat) -> Real:
    return sum((gov(KXX(b, n, l, 0), KXX(b, n, l, 1), KXX(b, n, l, 2), KXX(b, n, l, 3), KXX(b, n, l, 4), FA(f, 0), FA(f, 1), FA(f, 2), FA(f, 3), FA(f, 4))) for l in range(3))
@table(nf, ns, ns)
def I31(f: Nat, j: Nat, b: Nat) -> Real:
    return sum((TC(j, n) * I30(f, b, n)) for n in range(nt))
@table(ns, ns, nf)
def I32(i: Nat, j: Nat, f: Nat) -> Real:
    return sum((VC(i, b) * I31(f, j, b)) for b in range(ns))
@table(ns, ns, nf)
def PH(i: Nat, j: Nat, f: Nat) -> Real:
    return pp(i) * sum((FI(f, g) * I32(i, j, g)) for g in range(nf))
@table(nf, nf)
def SF(f: Nat, g: Nat) -> Real:
    return gov(FA(f, 0), FA(f, 1), FA(f, 2), FA(f, 3), FA(f, 4), FA(g, 0), FA(g, 1), FA(g, 2), FA(g, 3), FA(g, 4))
constG = show(2 * sum(((1 / exp(dlam(i)) + 1 / lam0) * (pp(i) ** 2 * (NB3(i, i) + EB3(i, i)) + sum((sum((PH(i, j, f) * (sum((PH(i, j, g) * SF(f, g)) for g in range(nf)) - 2 * pp(i) * I32(i, j, f))) for f in range(nf))) for j in range(ns)))) for i in range(ns)))
@table(ns, nf, ns)
def PHS(j: Nat, f: Nat, i: Nat) -> Real:
    return PH(i, j, f) + PH(j, i, f)
@table(ns, ns)
def VCT(a: Nat, i: Nat) -> Real:
    return VC(i, a)
@table(ns, nf, ns)
def LZ(j: Nat, f: Nat, a: Nat) -> Real:
    return sum((PHS(j, f, i) * VCT(a, i)) for i in range(ns))
@table(nf, ns, 5)
def FX(f: Nat, a: Nat, k: Nat) -> Real:
    return gmul(k, FA(f, 0), FA(f, 1), FA(f, 2), FA(f, 3), FA(f, 4), XB(a, 0), XB(a, 1), XB(a, 2), XB(a, 3), XB(a, 4))
@table(NX, nf, ns)
def OF(m: Nat, f: Nat, a: Nat) -> Real:
    return gov(FX(f, a, 0), FX(f, a, 1), FX(f, a, 2), FX(f, a, 3), FX(f, a, 4), XB(m, 0), XB(m, 1), XB(m, 2), XB(m, 3), XB(m, 4))
@table(ns, NX)
def OZ(j: Nat, m: Nat) -> Real:
    return sum((sum((LZ(j, f, a) * OF(m, f, a)) for a in range(ns))) for f in range(nf))
def cFX(f: Nat, a: Nat) -> Nat: ...
def rFX(c: Nat, k: Nat) -> Nat: ...
@table(ncFX)
def tFX(c: Nat) -> Real:
    return 1 / FX(rFX(c, 0), rFX(c, 1), 3)
@table(nf, ns)
def qFX(f: Nat, a: Nat) -> Real:
    return (FX(f, a, 4) * vol(FX(f, a, 3)))
assert all((all((all((abs(FX(f, a, k)) <= 20) for k in range(3)) and 0 < FX(f, a, 3) and FX(f, a, 3) <= 9000000 and abs(tFX(cFX(f, a)) * FX(f, a, 3) - 1) <= 0.0000000000000000000001 and abs((FX(f, a, 4) * vol(FX(f, a, 3)))) <= 3000) for a in range(ns))) for f in range(nf)) and all((all((all((abs(LZ(j, f, a) * qFX(f, a)) <= 64) for a in range(ns))) for f in range(nf))) for j in range(ns))
@table(nf, ns, 3)
def xFX(f: Nat, a: Nat, k: Nat) -> Nat:
    return toN(FX(f, a, k) + 20)
@table(ncFX, ncFX)
def PFX(c: Nat, j: Nat) -> Nat:
    return toN(sqrt(1 / (tFX(c) + tFX(j))))
@table(nf, ns, nf, ns)
def KZ(f: Nat, a: Nat, g: Nat, b: Nat) -> Nat:
    return kv(0, PFX(cFX(f, a), cFX(g, b)), PFX(cFX(f, a), cFX(g, b)), sqd(xFX(f, a, 0), xFX(g, b, 0)) + sqd(xFX(f, a, 1), xFX(g, b, 1)) + sqd(xFX(f, a, 2), xFX(g, b, 2))) if g < f + 1 else 0
@table(nf, ns, nf)
def SKZ(f: Nat, a: Nat, g: Nat) -> Nat:
    return sum((KZ(f, a, g, b)) for b in range(ns))
@table(ns, nf, ns)
def WZ(j: Nat, g: Nat, b: Nat) -> Nat:
    return toN(LZ(j, g, b) * qFX(g, b) / 64 + 1)
@table(nf, ns, ns)
def PZ(f: Nat, j: Nat, a: Nat) -> Real:
    return sum(((real(1) if g == f else 2) * (qFX(f, a) * ((real(sum((fm(WZ(j, g, b), KZ(f, a, g, b))) for b in range(ns))) - SKZ(f, a, g)) / 17592186044416))) for g in range(f + 1))
@table(nf, ns)
def sFX(f: Nat, a: Nat) -> Real:
    return errS(sqrt(FX(f, a, 3)), sqrt(FX(f, a, 3)))
@table(nf, ns)
def uFX(f: Nat, a: Nat) -> Real:
    return errT(sqrt(FX(f, a, 3)), sqrt(FX(f, a, 3)))
@table(ns)
def SZ(j: Nat) -> Real:
    return sum((sum((abs(LZ(j, f, a) * qFX(f, a)) * sFX(f, a)) for a in range(ns))) for f in range(nf))
@table(ns)
def TZ(j: Nat) -> Real:
    return sum((sum((abs(LZ(j, f, a) * qFX(f, a)) * uFX(f, a)) for a in range(ns))) for f in range(nf))
TZ0 = sum((0.0000000000002 * sum((uFX(f, a)) for a in range(ns))) for f in range(nf))
@table(ns, ns)
def EZ(i: Nat, j: Nat) -> Real:
    return SZ(i) * (2 * SZ(j)) + TZ(i) * (2 * TZ0)
@table(ns, ns)
def GZ(i: Nat, j: Nat) -> Real:
    return 2 / sqrt(PI) * (sum((sum((LZ(i, f, a) * PZ(f, j, a)) for a in range(ns))) for f in range(nf)) + (1 * sum(((EZ(i, c) + EZ(c, i)) / (2 * real(1))) for c in range(ns)) if i == j else 0))
def DZ(j: Nat, m: Nat) -> Real: ...
def ZF(j: Nat, m: Nat) -> Real: ...
def coul(x: Real, y: Real, z: Real, a: Real, c: Real, X: Real, Y: Real, Z: Real, b: Real, d: Real) -> Real:
    return c * vol(a) * (d * vol(b)) * cK(sqrt(hm(a, b)), dsq(x, y, z, X, Y, Z))
@table(nt, nf, ns)
def DF(m: Nat, f: Nat, a: Nat) -> Real:
    return coul(FX(f, a, 0), FX(f, a, 1), FX(f, a, 2), FX(f, a, 3), FX(f, a, 4), XB(m, 0), XB(m, 1), XB(m, 2), XB(m, 3), XB(m, 4))
@table(nt, nt)
def DX(m: Nat, n: Nat) -> Real:
    return coul(XB(m, 0), XB(m, 1), XB(m, 2), XB(m, 3), XB(m, 4), XB(n, 0), XB(n, 1), XB(n, 2), XB(n, 3), XB(n, 4))
@table(ns, nt)
def DY(j: Nat, m: Nat) -> Real:
    return sum((ZF(j, n) * DX(n, m)) for n in range(nt)) - 2 * sum((sum((LZ(j, f, a) * DF(m, f, a)) for a in range(ns))) for f in range(nf))
@table(ns, ns)
def GY(i: Nat, j: Nat) -> Real:
    return GZ(i, j) + sum((ZF(j, m) * DY(i, m)) for m in range(nt))
@table(ns, NX)
def OY(j: Nat, m: Nat) -> Real:
    return OZ(j, m) - sum((ZF(j, n) * SX(n, m)) for n in range(nt))
@table(ns, NX)
def YZ(i: Nat, m: Nat) -> Real:
    return OY(i, m) + beta2 * sum((DZ(i, n) * TX(m, n)) for n in range(NX))
@table(ns, ns)
def penZ(i: Nat, j: Nat) -> Real:
    return GY(i, j) / (8 * PI * beta2) + sum((YZ(i, m) * DZ(j, m)) for m in range(NX))

# PART onebody
# The one-body operator.
def ety(A: Nat) -> Nat:
    return 0 if A < 6 else 1
def VN(A: Nat, l: Nat, k: Nat) -> Real:
    return nua(ety(A), l) if k == 3 else -ZN(A) * nuc(ety(A), l) if k == 4 else RN(A, k)
def VS(t: Nat, k: Nat) -> Real:
    return (HB(t, 4) - OH(t) / 2 if k == 4 else HB(t, k)) if t < nH else (-1 / 2 * OE(t - nH, 4) if k == 4 else OE(t - nH, k))
def VK(t: Nat, k: Nat) -> Real:
    return (-1 * CO(t // 6, t % 6, 4) if k == 4 else CO(t // 6, t % 6, k)) if t < 36 else (kap - sum((ZN(A) * eps) for A in range(16)) if k == 4 else 0)
nV = 16 * nN + (nH + nE) + 37
@table(nV, 5)
def VV(t: Nat, k: Nat) -> Real:
    return (VN(t // nN, t % nN, k) if t < 16 * nN else VS((t - 16 * nN), k) if t < 16 * nN + (nH + nE) else VK((t - (16 * nN + (nH + nE))), k))
def sel(i: Nat) -> Nat: ...
def dLS(i: Nat) -> Real: ...
def dLG(i: Nat, k: Nat) -> Real: ...
@table(nl2, 5)
def LG(i: Nat, k: Nat) -> Real:
    return exp(dLG(i, k)) if k == 3 else dLG(i, k)
nl = nl1 + nl2
@table(nl, 5)
def LA(i: Nat, k: Nat) -> Real:
    return (dLS(i) if k == 4 else VV(sel(i), k)) if i < nl1 else LG(i - nl1, k)
@table(nV + nl2, 5)
def T1(t: Nat, k: Nat) -> Real:
    return (VV(t, 4) + sum((dLS(i) if sel(i) == t else 0) for i in range(nl1)) if k == 4 else VV(t, k)) if t < nV else LG(t - nV, k)
@table(nl + 1, 5)
def T2(t: Nat, k: Nat) -> Real:
    return (-1 / LA(t, 3) * LA(t, 4) if k == 4 else LA(t, k)) if t < nl else (theta if k == 4 else 0)
assert all((0 <= VV(t, 3)) for t in range(nV)) and all((sel(i) < nV) for i in range(nl1)) and all((0 < LA(i, 3) and 0 < LA(i, 4)) for i in range(nl)) and all((0 <= ZN(A)) for A in range(16)) and beta1 + (beta2 + sum((ZN(A) * (2.52 / sqrt(nup(ety(A))))) for A in range(16))) + theta <= 1
def tulo(b: Nat, k: Nat) -> Real: ...
def tuhi(b: Nat, k: Nat) -> Real: ...
def tunn(b: Nat, k: Nat) -> Nat: ...
def tuN(z: Nat) -> Nat: ...
@table(0)
def tuun(a: Nat) -> Real:
    return sqrt(sum((U1(i, a) ** 2) for i in range(0))) * abs(XB(a, 4))
def tuix(t: Nat) -> Nat: ...
def tuleaf(b: Nat) -> Nat:
    cnt = tunn(b, 5)
    @table(nV + nl2)
    def low(t: Nat) -> Real:
        return min(0, T1(t, 4)) * exp(-(T1(t, 3) * sum((max(max(tulo(b, k) - T1(t, k), T1(t, k) - tuhi(b, k)), 0) ** 2) for k in range(3))))
    @table(cnt + 1, 5)
    def Ts(t: Nat, k: Nat) -> Real:
        return T1(tuix(tunn(b, 6) + t), k) if t < cnt else (sum((low(u)) for u in range(nV + nl2)) - sum((low(tuix(tunn(b, 6) + u))) for u in range(cnt)) if k == 4 else 0)
    @table(3)
    def h(k: Nat) -> Real:
        return (tuhi(b, k) - tulo(b, k)) / (tunn(b, k) + 1)
    @table(tunn(b, 0) + 2, cnt + 1)
    def mT0(i: Nat, t: Nat) -> Real:
        return mid(Ts(t, 3), tulo(b, 0) + i * h(0) - Ts(t, 0))
    @table(tunn(b, 0) + 2, cnt + 1)
    def uT0(i: Nat, t: Nat) -> Real:
        return mT0(i, t) + rad(Ts(t, 3), tulo(b, 0) + i * h(0) - Ts(t, 0), h(0))
    @table(tunn(b, 1) + 2, cnt + 1)
    def mT1(i: Nat, t: Nat) -> Real:
        return mid(Ts(t, 3), tulo(b, 1) + i * h(1) - Ts(t, 1))
    @table(tunn(b, 1) + 2, cnt + 1)
    def uT1(i: Nat, t: Nat) -> Real:
        return mT1(i, t) + rad(Ts(t, 3), tulo(b, 1) + i * h(1) - Ts(t, 1), h(1))
    @table(tunn(b, 2) + 2, cnt + 1)
    def mT2(i: Nat, t: Nat) -> Real:
        return mid(Ts(t, 3), tulo(b, 2) + i * h(2) - Ts(t, 2))
    @table(tunn(b, 2) + 2, cnt + 1)
    def uT2(i: Nat, t: Nat) -> Real:
        return mT2(i, t) + rad(Ts(t, 3), tulo(b, 2) + i * h(2) - Ts(t, 2), h(2))
    @table(tunn(b, 0) + 2, 0)
    def mX0(i: Nat, t: Nat) -> Real:
        return mid(XB(t, 3), tulo(b, 0) + i * h(0) - XB(t, 0))
    @table(tunn(b, 0) + 2, 0)
    def uX0(i: Nat, t: Nat) -> Real:
        return mX0(i, t) + rad(XB(t, 3), tulo(b, 0) + i * h(0) - XB(t, 0), h(0))
    @table(tunn(b, 1) + 2, 0)
    def mX1(i: Nat, t: Nat) -> Real:
        return mid(XB(t, 3), tulo(b, 1) + i * h(1) - XB(t, 1))
    @table(tunn(b, 1) + 2, 0)
    def uX1(i: Nat, t: Nat) -> Real:
        return mX1(i, t) + rad(XB(t, 3), tulo(b, 1) + i * h(1) - XB(t, 1), h(1))
    @table(tunn(b, 2) + 2, 0)
    def mX2(i: Nat, t: Nat) -> Real:
        return mid(XB(t, 3), tulo(b, 2) + i * h(2) - XB(t, 2))
    @table(tunn(b, 2) + 2, 0)
    def uX2(i: Nat, t: Nat) -> Real:
        return mX2(i, t) + rad(XB(t, 3), tulo(b, 2) + i * h(2) - XB(t, 2), h(2))
    def line(i: Nat, j: Nat) -> Nat:
        @table(cnt + 1)
        def pa(t: Nat) -> Real:
            return (Ts(t, 4) + abs(Ts(t, 4))) * mT0(i, t) * mT1(j, t)
        @table(cnt + 1)
        def pb(t: Nat) -> Real:
            return abs(Ts(t, 4)) * uT0(i, t) * uT1(j, t)
        def node(l: Nat) -> Nat:
            @table(0)
            def v(a: Nat) -> Real:
                return XB(a, 4) * (mX0(i, a) * mX1(j, a) * mX2(l, a))
            return 0 if (sqrt(sum((sum((U1(r, a) * v(a)) for a in range(min(0, r + 0))) ** 2) for r in range(0))) + sum((tuun(a) * (uX0(i, a) * uX1(j, a) * uX2(l, a) - mX0(i, a) * mX1(j, a) * mX2(l, a))) for a in range(0))) ** 2 <= sum((pa(t) * mT2(l, t) - pb(t) * uT2(l, t)) for t in range(cnt + 1)) else 1
        return sum((node(l)) for l in range(tunn(b, 2) + 2))
    return sum((sum((line(i, j)) for j in range(tunn(b, 1) + 2))) for i in range(tunn(b, 0) + 2))
assert 0 < tuN(0) and 0 <= LL and all((tulo(0, k) <= -LL - 30 and LL + 30 <= tuhi(0, k)) for k in range(3)) and all((0 <= T1(t, 3) and all((abs(T1(t, k)) <= 30) for k in range(3))) for t in range(nV + nl2)) and all((0 <= XB(t, 3) and all((abs(XB(t, k)) <= 30) for k in range(3))) for t in range(0)) and sum((tuun(a) * mid(XB(a, 3), LL)) for a in range(0)) ** 2 <= sum((T1(t, 4) if T1(t, 3) == 0 else -abs(T1(t, 4)) * mid(T1(t, 3), LL)) for t in range(nV + nl2)) and all(((b < tunn(b, 4) and tunn(b, 4) + 1 < tuN(0) and tulo(tunn(b, 4) + 1, tunn(b, 3)) <= tuhi(tunn(b, 4), tunn(b, 3)) and all((tulo(tunn(b, 4), k) <= tulo(b, k) and tuhi(b, k) <= tuhi(tunn(b, 4) + 1, k) and (k == tunn(b, 3) or tulo(tunn(b, 4) + 1, k) <= tulo(b, k) and tuhi(b, k) <= tuhi(tunn(b, 4), k))) for k in range(3))) if tunn(b, 3) < 3 else (tuleaf(b) == 0 and all((tuix(tunn(b, 6) + t) < nV + nl2 and all((tuix(tunn(b, 6) + u) < tuix(tunn(b, 6) + t)) for u in range(t))) for t in range(tunn(b, 5))))) for b in range(tuN(0)))
def tvlo(b: Nat, k: Nat) -> Real: ...
def tvhi(b: Nat, k: Nat) -> Real: ...
def tvnn(b: Nat, k: Nat) -> Nat: ...
def tvN(z: Nat) -> Nat: ...
@table(0)
def tvun(a: Nat) -> Real:
    return sqrt(sum((U1(i, a) ** 2) for i in range(0))) * abs(XB(a, 4))
def tvix(t: Nat) -> Nat: ...
def tvleaf(b: Nat) -> Nat:
    cnt = tvnn(b, 5)
    @table(nl + 1)
    def low(t: Nat) -> Real:
        return min(0, T2(t, 4)) * exp(-(T2(t, 3) * sum((max(max(tvlo(b, k) - T2(t, k), T2(t, k) - tvhi(b, k)), 0) ** 2) for k in range(3))))
    @table(cnt + 1, 5)
    def Ts(t: Nat, k: Nat) -> Real:
        return T2(tvix(tvnn(b, 6) + t), k) if t < cnt else (sum((low(u)) for u in range(nl + 1)) - sum((low(tvix(tvnn(b, 6) + u))) for u in range(cnt)) if k == 4 else 0)
    @table(3)
    def h(k: Nat) -> Real:
        return (tvhi(b, k) - tvlo(b, k)) / (tvnn(b, k) + 1)
    @table(tvnn(b, 0) + 2, cnt + 1)
    def mT0(i: Nat, t: Nat) -> Real:
        return mid(Ts(t, 3), tvlo(b, 0) + i * h(0) - Ts(t, 0))
    @table(tvnn(b, 0) + 2, cnt + 1)
    def uT0(i: Nat, t: Nat) -> Real:
        return mT0(i, t) + rad(Ts(t, 3), tvlo(b, 0) + i * h(0) - Ts(t, 0), h(0))
    @table(tvnn(b, 1) + 2, cnt + 1)
    def mT1(i: Nat, t: Nat) -> Real:
        return mid(Ts(t, 3), tvlo(b, 1) + i * h(1) - Ts(t, 1))
    @table(tvnn(b, 1) + 2, cnt + 1)
    def uT1(i: Nat, t: Nat) -> Real:
        return mT1(i, t) + rad(Ts(t, 3), tvlo(b, 1) + i * h(1) - Ts(t, 1), h(1))
    @table(tvnn(b, 2) + 2, cnt + 1)
    def mT2(i: Nat, t: Nat) -> Real:
        return mid(Ts(t, 3), tvlo(b, 2) + i * h(2) - Ts(t, 2))
    @table(tvnn(b, 2) + 2, cnt + 1)
    def uT2(i: Nat, t: Nat) -> Real:
        return mT2(i, t) + rad(Ts(t, 3), tvlo(b, 2) + i * h(2) - Ts(t, 2), h(2))
    @table(tvnn(b, 0) + 2, 0)
    def mX0(i: Nat, t: Nat) -> Real:
        return mid(XB(t, 3), tvlo(b, 0) + i * h(0) - XB(t, 0))
    @table(tvnn(b, 0) + 2, 0)
    def uX0(i: Nat, t: Nat) -> Real:
        return mX0(i, t) + rad(XB(t, 3), tvlo(b, 0) + i * h(0) - XB(t, 0), h(0))
    @table(tvnn(b, 1) + 2, 0)
    def mX1(i: Nat, t: Nat) -> Real:
        return mid(XB(t, 3), tvlo(b, 1) + i * h(1) - XB(t, 1))
    @table(tvnn(b, 1) + 2, 0)
    def uX1(i: Nat, t: Nat) -> Real:
        return mX1(i, t) + rad(XB(t, 3), tvlo(b, 1) + i * h(1) - XB(t, 1), h(1))
    @table(tvnn(b, 2) + 2, 0)
    def mX2(i: Nat, t: Nat) -> Real:
        return mid(XB(t, 3), tvlo(b, 2) + i * h(2) - XB(t, 2))
    @table(tvnn(b, 2) + 2, 0)
    def uX2(i: Nat, t: Nat) -> Real:
        return mX2(i, t) + rad(XB(t, 3), tvlo(b, 2) + i * h(2) - XB(t, 2), h(2))
    def line(i: Nat, j: Nat) -> Nat:
        @table(cnt + 1)
        def pa(t: Nat) -> Real:
            return (Ts(t, 4) + abs(Ts(t, 4))) * mT0(i, t) * mT1(j, t)
        @table(cnt + 1)
        def pb(t: Nat) -> Real:
            return abs(Ts(t, 4)) * uT0(i, t) * uT1(j, t)
        def node(l: Nat) -> Nat:
            @table(0)
            def v(a: Nat) -> Real:
                return XB(a, 4) * (mX0(i, a) * mX1(j, a) * mX2(l, a))
            return 0 if (sqrt(sum((sum((U1(r, a) * v(a)) for a in range(min(0, r + 0))) ** 2) for r in range(0))) + sum((tvun(a) * (uX0(i, a) * uX1(j, a) * uX2(l, a) - mX0(i, a) * mX1(j, a) * mX2(l, a))) for a in range(0))) ** 2 <= sum((pa(t) * mT2(l, t) - pb(t) * uT2(l, t)) for t in range(cnt + 1)) else 1
        return sum((node(l)) for l in range(tvnn(b, 2) + 2))
    return sum((sum((line(i, j)) for j in range(tvnn(b, 1) + 2))) for i in range(tvnn(b, 0) + 2))
assert 0 < tvN(0) and 0 <= LL and all((tvlo(0, k) <= -LL - 30 and LL + 30 <= tvhi(0, k)) for k in range(3)) and all((0 <= T2(t, 3) and all((abs(T2(t, k)) <= 30) for k in range(3))) for t in range(nl + 1)) and all((0 <= XB(t, 3) and all((abs(XB(t, k)) <= 30) for k in range(3))) for t in range(0)) and sum((tvun(a) * mid(XB(a, 3), LL)) for a in range(0)) ** 2 <= sum((T2(t, 4) if T2(t, 3) == 0 else -abs(T2(t, 4)) * mid(T2(t, 3), LL)) for t in range(nl + 1)) and all(((b < tvnn(b, 4) and tvnn(b, 4) + 1 < tvN(0) and tvlo(tvnn(b, 4) + 1, tvnn(b, 3)) <= tvhi(tvnn(b, 4), tvnn(b, 3)) and all((tvlo(tvnn(b, 4), k) <= tvlo(b, k) and tvhi(b, k) <= tvhi(tvnn(b, 4) + 1, k) and (k == tvnn(b, 3) or tvlo(tvnn(b, 4) + 1, k) <= tvlo(b, k) and tvhi(b, k) <= tvhi(tvnn(b, 4), k))) for k in range(3))) if tvnn(b, 3) < 3 else (tvleaf(b) == 0 and all((tvix(tvnn(b, 6) + t) < nl + 1 and all((tvix(tvnn(b, 6) + u) < tvix(tvnn(b, 6) + t)) for u in range(t))) for t in range(tvnn(b, 5))))) for b in range(tvN(0)))
n1 = 432 + NX + nt
nR = n1 + NX + nl
@table(nt, nH + nE, 5)
def RO(m: Nat, t: Nat, k: Nat) -> Real:
    return gmul(k, OM(t, 0), OM(t, 1), OM(t, 2), OM(t, 3), OM(t, 4), XB(m, 0), XB(m, 1), XB(m, 2), XB(m, 3), XB(m, 4))
@table(NX, nV, 5)
def RV(m: Nat, t: Nat, k: Nat) -> Real:
    return gmul(k, VV(t, 0), VV(t, 1), VV(t, 2), VV(t, 3), VV(t, 4), XB(m, 0), XB(m, 1), XB(m, 2), XB(m, 3), XB(m, 4))
def RW1(r: Nat, t: Nat, k: Nat) -> Real:
    return (CR(r // 108, r % 108 // 18, r % 108 % 18, t, k) if r < 432 else XB((r - 432), k) if r < 432 + NX else RO((r - (432 + NX)), t, k))
def ln1(r: Nat) -> Nat:
    return (cln(r // 108) if r < 432 else 1 if r < 432 + NX else nH + nE)
def RW(r: Nat, t: Nat, k: Nat) -> Real:
    return (RW1(r, t, k) if r < n1 else RV((r - n1), t, k) if r < n1 + NX else LA((r - (n1 + NX)), k))
@table(nR)
def ln(r: Nat) -> Nat:
    return (ln1(r) if r < n1 else nV if r < n1 + NX else 1)
@table(NX, nR)
def OR(m: Nat, r: Nat) -> Real:
    return sum((gov(RW(r, t, 0), RW(r, t, 1), RW(r, t, 2), RW(r, t, 3), RW(r, t, 4), XB(m, 0), XB(m, 1), XB(m, 2), XB(m, 3), XB(m, 4))) for t in range(ln(r)))
def cRW(r: Nat, t: Nat) -> Nat: ...
def rRW(c: Nat, k: Nat) -> Nat: ...
@table(ncRW)
def tRW(c: Nat) -> Real:
    return 1 / RW(rRW(c, 0), rRW(c, 1), 3)
assert all((all((all((abs(RW(r, t, k)) <= 20) for k in range(3)) and 0 < RW(r, t, 3) and RW(r, t, 3) <= 9000000 and abs(tRW(cRW(r, t)) * RW(r, t, 3) - 1) <= 0.0000000000000000000001 and abs((RW(r, t, 4) * vol(RW(r, t, 3)))) <= 3000) for t in range(ln(r)))) for r in range(nR))
@table(nR, maxlen)
def wPR(r: Nat, t: Nat) -> Nat:
    return toN((RW(r, t, 4) * vol(RW(r, t, 3)))) if t < ln(r) else 0
@table(nR, maxlen)
def wMR(r: Nat, t: Nat) -> Nat:
    return toN(-(RW(r, t, 4) * vol(RW(r, t, 3)))) if t < ln(r) else 0
@table(nR, maxlen)
def x0R(r: Nat, t: Nat) -> Nat:
    return toN(RW(r, t, 0) + 20) if t < ln(r) else 0
@table(nR, maxlen)
def x1R(r: Nat, t: Nat) -> Nat:
    return toN(RW(r, t, 1) + 20) if t < ln(r) else 0
@table(nR, maxlen)
def x2R(r: Nat, t: Nat) -> Nat:
    return toN(RW(r, t, 2) + 20) if t < ln(r) else 0
@table(ncRW, ncRW)
def PR0(c: Nat, j: Nat) -> Nat:
    return toN(sqrt(1 / (tRW(c) + tRW(j)))) if j <= c else 0
@table(ncRW, ncRW)
def PR(c: Nat, j: Nat) -> Nat:
    return PR0(max(c, j), min(c, j))
def ipR(r: Nat, t: Nat, s: Nat) -> Real:
    c = cRW(r, t)
    x = x0R(r, t)
    y = x1R(r, t)
    z = x2R(r, t)
    def kk(u: Nat, p: Nat) -> Nat:
        return kv(0, p, p, sqd(x, x0R(s, u)) + sqd(y, x1R(s, u)) + sqd(z, x2R(s, u)))
    def tm(u: Nat, w: Nat) -> Nat:
        return 0 if w == 0 else fm(kk(u, PR(c, cRW(s, u))), w)
    return 0 if wPR(r, t) == wMR(r, t) else (real(wPR(r, t)) - wMR(r, t)) * (real(sum((tm(u, wPR(s, u))) for u in range(ln(s)))) - sum((tm(u, wMR(s, u))) for u in range(ln(s)))) / 1267650600228229401496703205376
@table(nR)
def key(r: Nat) -> Nat:
    return ln(r) * nR + r
@table(nR, nR)
def GH(r: Nat, s: Nat) -> Real:
    return sum((ipR(r, t, s)) for t in range(ln(r))) if key(r) <= key(s) else 0
@table(nR)
def eR(r: Nat) -> Real:
    return sum((errE(errS(sqrt(RW(r, t, 3)), sqrt(RW(r, t, 3))), errT(sqrt(RW(r, t, 3)), sqrt(RW(r, t, 3))), (RW(r, t, 4) * vol(RW(r, t, 3))))) for t in range(ln(r)))
def dpi(r: Nat) -> Real: ...
@table(nR)
def piR(r: Nat) -> Real:
    return exp(dpi(r))
tosq = 2 / sqrt(PI)
@table(nR, nR)
def GR(r: Nat, s: Nat) -> Real:
    return tosq * ((GH(r, s) if key(r) <= key(s) else GH(s, r)) + (piR(r) * sum(((eR(r) * eR(c) + eR(c) * eR(r)) / (2 * piR(c))) for c in range(nR)) if r == s else 0))
nb = ns + 30
nz = NX + nb + nl
def WC(i: Nat, m: Nat) -> Real: ...
def LM(n: Nat, k: Nat) -> Real: ...
def dK(n: Nat, m: Nat) -> Real: ...
def span(n: Nat, k: Nat) -> Nat: ...
@table(n1, nb)
def EC(r: Nat, k: Nat) -> Real:
    return (real(0) if r < 432 else (VC(k, (r - 432)) if (r - 432) < ns else 0) if r < 432 + NX else real(0)) if k < ns else (((CU((k - ns) // 5, (k - ns) % 5, r % 108 % 18) if r // 108 == 3 else 0) if r % 108 // 18 == (k - ns) // 5 else 0) if r < 432 else real(0) if r < 432 + NX else real(0))
@table(nb, n1)
def ZC(k: Nat, r: Nat) -> Real:
    return (real(0) if r < 432 else (-1 * ZF(k, (r - 432)) if (r - 432) < nt else 0) if r < 432 + NX else TC(k, (r - (432 + NX)))) if k < ns else ((cZC((k - ns) // 5, (k - ns) % 5, r // 108, r % 108 % 18) if r % 108 // 18 == (k - ns) // 5 else 0) if r < 432 else real(0) if r < 432 + NX else real(0))
@table(nw, NX)
def WS(i: Nat, m: Nat) -> Real:
    return sum((WC(i, n) * SX(n, m)) for n in range(NX))
def LW(n: Nat, r: Nat) -> Real:
    return (real(0) if r < 432 else sum((2 * WS(i, n) * WC(i, (r - 432))) for i in range(nw)) if r < 432 + NX else real(0))
@table(nz, n1)
def LP(n: Nat, r: Nat) -> Real:
    return (LW(n, r) if n < NX else ZC((n - NX), r) if n < NX + nb else real(0)) + sum((LM(n, k) * EC(r, k)) for k in range(nb))
@table(nz)
def cf(n: Nat) -> Real:
    return (real(2) if n < NX else real(0) if n < NX + nb else -2)
@table(nz)
def ix(n: Nat) -> Nat:
    return (n1 + n if n < NX else 0 if n < NX + nb else n1 + NX + (n - (NX + nb)))
assert all((ix(n) < nR and span(n, 0) + span(n, 1) <= n1 and all((span(n, 0) <= r and r < span(n, 0) + span(n, 1) or LP(n, r) == 0) for r in range(n1))) for n in range(nz))
def G1f(n: Nat, s: Nat) -> Real:
    o = span(n, 0)
    return sum((LP(n, o + r) * GR(s, o + r)) for r in range(span(n, 1))) + cf(n) * GR(s, ix(n))
def skp(n: Nat, s: Nat) -> Nat:
    return 1 if NX + nb <= n and s < ix(n) and (s < 324 or 432 + ns <= s) else 0
@table(nz, nR)
def G1t(n: Nat, s: Nat) -> Real:
    return G1f(n, s) if skp(n, s) == 0 else 0
def G1(n: Nat, s: Nat) -> Real:
    return G1t(n, s) if skp(n, s) == 0 else G1f(n, s)
@table(nz, nz)
def G2(n: Nat, j: Nat) -> Real:
    o = span(n, 0)
    return (real(1) if j == n else 2) * (sum((LP(n, o + r) * G1(j, o + r)) for r in range(span(n, 1))) + cf(n) * G1(j, ix(n))) if j < n + 1 else 0
@table(nz, NX)
def XO(n: Nat, m: Nat) -> Real:
    o = span(n, 0)
    return sum((LP(n, o + r) * OR(m, o + r)) for r in range(span(n, 1))) + cf(n) * OR(m, ix(n))
@table(NX, NX)
def KK(m: Nat, n: Nat) -> Real:
    return dK(m, n) + dK(n, m)
@table(nz, NX)
def DD(i: Nat, m: Nat) -> Real:
    return sum((XO(i, n) * KK(m, n)) for n in range(NX))
@table(nz, NX)
def YY(i: Nat, m: Nat) -> Real:
    return XO(i, m) + beta1 * sum((DD(i, n) * TX(m, n)) for n in range(NX))
@table(NX, NX)
def HN(m: Nat, n: Nat) -> Real:
    @table(1, 5)
    def g(z: Nat, k: Nat) -> Real:
        return gmul(k, XB(m, 0), XB(m, 1), XB(m, 2), XB(m, 3), XB(m, 4), XB(n, 0), XB(n, 1), XB(n, 2), XB(n, 3), XB(n, 4))
    return sum((ZN(A) * ((g(0, 4) * vol(g(0, 3))) * cK(sqrt(g(0, 3)), dsq(RN(A, 0), RN(A, 1), RN(A, 2), g(0, 0), g(0, 1), g(0, 2))) - (g(0, 4) * vol(g(0, 3))) * cK(sqrt(hm(nup(ety(A)), g(0, 3))), dsq(RN(A, 0), RN(A, 1), RN(A, 2), g(0, 0), g(0, 1), g(0, 2))))) for A in range(16))
@table(ns, nt)
def OT(j: Nat, m: Nat) -> Real:
    return sum((TC(j, n) * OR(n, 432 + NX + m)) for n in range(nt))
@table(ns, ns)
def Hbb0(i: Nat, j: Nat) -> Real:
    return 1 / 2 * (RGa(i, j) - (1 * sum(((RGe(i, c) + RGe(c, i)) / (2 * real(1))) for c in range(ns)) if i == j else 0) - sum((TC(i, m) * OT(j, m)) for m in range(nt))) + sum((TC(j, m) * OZ(i, m)) for m in range(nt)) - penZ(i, j)
def Hbb(i: Nat, j: Nat) -> Real:
    return Hbb0(i, j) if i < ns and j < ns else 0
def Hbc(i: Nat, m: Nat) -> Real:
    return -1 * OY(i, m) if i < ns and m < NX else 0
def HM(n: Nat, j: Nat) -> Real:
    return ((XO(n, j) - cf(n) * OR(j, ix(n)) + ((TX(n, j) + OR(j, n1 + n) - sum((WS(i, n) * WS(i, j)) for i in range(nw)) + -6 * HN(n, j)) if n < NX else Hbc((n - NX), j) if n < NX + nb else real(0))) if j < NX else ((real(0) if n < NX else Hbb((n - NX), (j - NX)) if n < NX + nb else real(0)) - LM(n, (j - NX))) if j < NX + nb else (real(0) if n < NX else real(0) if n < NX + nb else ((LA((n - (NX + nb)), 4) * vol(LA((n - (NX + nb)), 3))) if (n - (NX + nb)) == (j - (NX + nb)) else 0)))
assert psd(nz, lambda n, j: HM(n, j) - (G2(n, j) / (8 * PI * beta1) + ((real(1) if j == n else 2) * sum((YY(n, m) * DD(j, m)) for m in range(NX)) if j < n + 1 else 0)))
lower = Enn - 1035 * eps - 23 * cK(mu, 0) - (sum((sum((ZN(A) * ZN(B) * cK(mu, dsq(RN(A, 0), RN(A, 1), RN(A, 2), RN(B, 0), RN(B, 1), RN(B, 2)))) for B in range(16))) for A in range(16)) + Hn + constG) / 2 - sum((ZN(A) * sum((HB(t, 4) * exp(-(HB(t, 3) * dsq(RN(A, 0), RN(A, 1), RN(A, 2), HB(t, 0), HB(t, 1), HB(t, 2))))) for t in range(nH))) for A in range(16)) - constD - 46 * kap - sum((2 * sum((WC(i, m) * WS(i, m)) for m in range(NX))) for i in range(nw))
assert -251.3951 <= show(lower)

# PART upper
# The Slater determinant.
def dUB(i: Nat, k: Nat) -> Real: ...
@table(NU, 5)
def UB(i: Nat, k: Nat) -> Real:
    return exp(dUB(i, k)) if k == 3 else dUB(i, k)
@table(NU, NU, 5)
def UU(m: Nat, a: Nat, k: Nat) -> Real:
    return gmul(k, UB(m, 0), UB(m, 1), UB(m, 2), UB(m, 3), UB(m, 4), UB(a, 0), UB(a, 1), UB(a, 2), UB(a, 3), UB(a, 4))
def cUU(m: Nat, a: Nat) -> Nat: ...
def rUU(c: Nat, k: Nat) -> Nat: ...
@table(ncUU)
def tUU(c: Nat) -> Real:
    return 1 / UU(rUU(c, 0), rUU(c, 1), 3)
assert all((all((all((abs(UU(m, a, k)) <= 20) for k in range(3)) and 0 < UU(m, a, 3) and UU(m, a, 3) <= 9000000 and abs(tUU(cUU(m, a)) * UU(m, a, 3) - 1) <= 0.0000000000000000000001 and abs((UU(m, a, 4) * vol(UU(m, a, 3)))) <= 3000) for a in range(NU))) for m in range(NU))
@table(NU, NU)
def qUU(m: Nat, a: Nat) -> Real:
    return (UU(m, a, 4) * vol(UU(m, a, 3)))
@table(NU, NU)
def wPUU(m: Nat, a: Nat) -> Nat:
    return toN(qUU(m, a))
@table(NU, NU)
def wMUU(m: Nat, a: Nat) -> Nat:
    return toN(-qUU(m, a))
@table(NU, NU)
def x0UU(m: Nat, a: Nat) -> Nat:
    return toN(UU(m, a, 0) + 20)
@table(NU, NU)
def x1UU(m: Nat, a: Nat) -> Nat:
    return toN(UU(m, a, 1) + 20)
@table(NU, NU)
def x2UU(m: Nat, a: Nat) -> Nat:
    return toN(UU(m, a, 2) + 20)
def dUC(i: Nat, m: Nat) -> Real: ...
@table(NU, NU)
def US(m: Nat, n: Nat) -> Real:
    return gov(UB(m, 0), UB(m, 1), UB(m, 2), UB(m, 3), UB(m, 4), UB(n, 0), UB(n, 1), UB(n, 2), UB(n, 3), UB(n, 4))
@table(23, NU)
def US1(j: Nat, m: Nat) -> Real:
    return sum((dUC(j, n) * US(m, n)) for n in range(NU))
@table(23, 23)
def UG(i: Nat, j: Nat) -> Real:
    return sum((dUC(i, m) * US1(j, m)) for m in range(NU))
@table(23, 23)
def UL(i: Nat, j: Nat) -> Real:
    return ((real(1) if j == i else 0) - sum((sum((UL(k, l) * UG(l, i)) for l in range(23)) * UL(k, j)) for k in range(i))) / sqrt(UG(i, i) - sum((sum((UL(k, l) * UG(l, i)) for l in range(23)) ** 2) for k in range(i)))
assert all((0 < UG(i, i) - sum((sum((UL(k, l) * UG(l, i)) for l in range(23)) ** 2) for k in range(i))) for i in range(23))
@table(23, NU)
def UC(i: Nat, m: Nat) -> Real:
    return sum((UL(i, j) * dUC(j, m)) for j in range(23))
@table(NU, NU)
def UD(m: Nat, n: Nat) -> Real:
    return sum((UC(j, m) * UC(j, n)) for j in range(23))
@table(ncUU, ncUU)
def PUU(c: Nat, j: Nat) -> Nat:
    return toN(sqrt(1 / (tUU(c) + tUU(j))))
assert all((all((all((abs(UD(m, n) * qUU(b, n)) <= 3000) for n in range(NU))) for b in range(NU))) for m in range(NU))
@table(NU, NU, NU)
def WPUD(m: Nat, b: Nat, n: Nat) -> Nat:
    return toN(UD(m, n) * qUU(b, n))
@table(NU, NU, NU)
def WMUD(m: Nat, b: Nat, n: Nat) -> Nat:
    return toN(-(UD(m, n) * qUU(b, n)))
def ipU(m: Nat, a: Nat, i: Nat, b: Nat) -> Real:
    c = cUU(m, a)
    x = x0UU(m, a)
    y = x1UU(m, a)
    z = x2UU(m, a)
    def kk(n: Nat, j: Nat) -> Nat:
        return kv(0, PUU(c, j), PUU(c, j), sqd(x, x0UU(b, n)) + sqd(y, x1UU(b, n)) + sqd(z, x2UU(b, n)))
    def tm(n: Nat, w: Nat) -> Nat:
        return 0 if w == 0 else fm(kk(n, cUU(b, n)), w)
    return 0 if wPUU(m, a) == wMUU(m, a) else (real(wPUU(m, a)) - wMUU(m, a)) * (real(sum((tm(n, WPUD(i, b, n))) for n in range(NU))) - sum((tm(n, WMUD(i, b, n))) for n in range(NU))) / 1267650600228229401496703205376
@table(NU, NU)
def sUU(m: Nat, a: Nat) -> Real:
    return errS(sqrt(UU(m, a, 3)), sqrt(UU(m, a, 3)))
@table(NU, NU)
def uUU(m: Nat, a: Nat) -> Real:
    return errT(sqrt(UU(m, a, 3)), sqrt(UU(m, a, 3)))
@table(NU, NU)
def eUU(m: Nat, a: Nat) -> Real:
    return errE(sUU(m, a), uUU(m, a), qUU(m, a))
@table(NU, NU)
def eUD(m: Nat, b: Nat) -> Real:
    return sum((errE(sUU(b, n), uUU(b, n), UD(m, n) * qUU(b, n))) for n in range(NU))
@table(NU, NU)
def UK(a: Nat, b: Nat) -> Real:
    return sum((ipU(m, a, m, b)) for m in range(NU)) if b <= a else 0
@table(NU, NU)
def UKe(a: Nat, b: Nat) -> Real:
    return sum((eUU(m, a) * eUD(m, b)) for m in range(NU))
@table(NU, NU)
def UJ(m: Nat, b: Nat) -> Real:
    return sum((UD(m, a) * ipU(m, a, b, b)) for a in range(NU)) if b <= m else 0
@table(NU, NU)
def UJe(m: Nat, b: Nat) -> Real:
    return sum((abs(UD(m, a)) * (eUU(m, a) * eUD(b, b))) for a in range(NU))
EJ = sum((sum((UJ(max(a, b), min(a, b))) for b in range(NU))) for a in range(NU)) + show(sum((sum((UJe(max(a, b), min(a, b))) for b in range(NU))) for a in range(NU)))
EK = sum((sum((UD(a, b) * UK(max(a, b), min(a, b))) for b in range(NU))) for a in range(NU)) - show(sum((sum((abs(UD(a, b)) * UKe(max(a, b), min(a, b))) for b in range(NU))) for a in range(NU)))
ET = sum((sum((UD(m, n) * (hm(UB(m, 3), UB(n, 3)) * (3 - 2 * hm(UB(m, 3), UB(n, 3)) * dsq(UB(m, 0), UB(m, 1), UB(m, 2), UB(n, 0), UB(n, 1), UB(n, 2))) * US(m, n))) for n in range(NU))) for m in range(NU))
EV = sum((ZN(A) * (2 * sum((sum((UD(m, n) * (qUU(m, n) * cK(sqrt(UU(m, n, 3)), dsq(RN(A, 0), RN(A, 1), RN(A, 2), UU(m, n, 0), UU(m, n, 1), UU(m, n, 2))))) for n in range(NU))) for m in range(NU)))) for A in range(16))
assert show(2 * ET + (tosq * (2 * EJ - EK) - EV + Enn)) < -236.3485
```

## Proof

Comments that start with `-->` or `/->` are Lean's own output: what is new in the first goal and its hypotheses before the next tactic, apart from very long entries. In them, … is a subterm that hasn't changed since that goal or hypothesis was last shown.

```lean
/- Bounds for the ground-state energy of C4H10BN.
Upper bound: a Slater determinant. Lower bound: the repulsion is split as erf + erfc. The long-range part is bounded by a one-body
operator through commutator inequalities (`gmain`), the short-range part of the core pairs likewise (`dmain`), and the one-body
operator is bounded in the continuum by Poincare inequalities and Coulomb duality (`one_ok`). -/
set_option autoImplicit false

section
open MeasureTheory Real Finset Filter Topology Function
open scoped RealInnerProductSpace BoundedContinuousFunction
noncomputable section
namespace Q
section
variable {α β ι : Type*} [TopologicalSpace α] [TopologicalSpace β]

@[fun_prop] def BC (f : α → ℝ) : Prop := Continuous f ∧ ∃ C, ∀ x, |f x| ≤ C
def Wt (ν f : α → ℝ) : Prop := Continuous f ∧ ∀ k : ℕ, ∃ C, ∀ x, |f x| * (1 + |ν x|) ^ k ≤ C
variable {f g ν ν' : α → ℝ}

@[fun_prop] lemma BC.const (c : ℝ) : BC (fun _ : α => c) := ⟨continuous_const, |c|, fun _ => le_rfl⟩
@[fun_prop] lemma BC.add (hf : BC f) (hg : BC g) : BC (fun x => f x + g x) := …  -- left out, as it's much like another proof
@[fun_prop] lemma BC.mul (hf : BC f) (hg : BC g) : BC (fun x => f x * g x) := …  -- left out, as it's much like another proof
@[fun_prop] lemma BC.neg (hf : BC f) : BC (fun x => - f x) := by simpa using (BC.const (-1)).mul hf
@[fun_prop] lemma BC.sub (hf : BC f) (hg : BC g) : BC (fun x => f x - g x) := hf.add hg.neg
@[fun_prop] lemma BC.pow (hf : BC f) (n : ℕ) : BC (fun x => f x ^ n) := by
  induction n with
  | zero => simpa using BC.const 1
  | succ n h => exact h.mul hf
@[fun_prop] lemma BC.sum (s : Finset ι) {f : ι → α → ℝ} (h : ∀ i, BC (f i)) : BC (fun x => ∑ i ∈ s, f i x) := by
  induction s using Finset.cons_induction with
  | empty => simpa using BC.const 0
  | cons a s ha ih => simpa only [sum_cons] using (h a).add ih
lemma BC.comp (hf : BC f) {p : β → α} (hp : Continuous p) : BC (fun x => f (p x)) := by
  obtain ⟨a, C, b⟩ := hf; exact ⟨a.comp hp, C, fun x => b _⟩
@[fun_prop] lemma BC.cos (hf : Continuous f) : BC (fun x => Real.cos (f x)) :=
  ⟨by fun_prop, 1, fun _ => abs_cos_le_one _⟩
lemma BC.bcf (f : α →ᵇ ℝ) : BC f := ⟨f.continuous, ‖f‖, f.norm_coe_le_norm⟩
def BC.toB (h : BC f) : α →ᵇ ℝ := .ofNormedAddCommGroup f h.1 h.2.choose h.2.choose_spec
@[simp] lemma BC.toB_apply (h : BC f) (x : α) : h.toB x = f x := rfl

lemma Wt.bc (h : Wt ν f) : BC f := ⟨h.1, by simpa using h.2 0⟩
lemma Wt.zero : Wt ν (fun _ => 0) := ⟨continuous_const, fun _ => ⟨0, by simp⟩⟩
lemma Wt.add (hf : Wt ν f) (hg : Wt ν g) : Wt ν (fun x => f x + g x) := by
  refine ⟨hf.1.add hg.1, fun k => ?_⟩
  --> k : ℕ  ⊢ ∃ C, ∀ (x : α), |(fun x => f x + g x) x| * (1 + |ν x|) ^ k ≤ C
  obtain ⟨C, b⟩ := hf.2 k; obtain ⟨D, d⟩ := hg.2 k
  --> C : ℝ;  b : ∀ (x : α), |f x| * (1 + |ν x|) ^ k ≤ C;  D : ℝ
  --> d : ∀ (x : α), |g x| * (1 + |ν x|) ^ k ≤ D
  refine ⟨C + D, fun x => le_trans ?_ (add_le_add (b x) (d x))⟩
  --> x : α
  --> ⊢ |(fun x => f x + g x) x| * (1 + |ν x|) ^ k ≤ |f x| * (1 + |ν x|) ^ k + |g x| * (1 + |ν x|) ^ k
  rw [← add_mul]; gcongr; /-> ⊢ |(fun x => f x + g x) x| ≤ |f x| + |g x| -/ exact abs_add_le _ _
lemma Wt.mul' {μ : α → ℝ} (hf : Wt ν f) (hg : Wt ν' g) (h : ∀ x, |μ x| ≤ 4 * (|ν x| + |ν' x|)) :
    Wt μ (fun x => f x * g x) := by
  refine ⟨hf.1.mul hg.1, fun k => ?_⟩
  --> k : ℕ  ⊢ ∃ C, ∀ (x : α), |(fun x => f x * g x) x| * (1 + |μ x|) ^ k ≤ C
  obtain ⟨C, b⟩ := hf.2 k; obtain ⟨D, d⟩ := hg.2 k
  --> C : ℝ;  b : ∀ (x : α), |f x| * (1 + |ν x|) ^ k ≤ C;  D : ℝ
  --> d : ∀ (x : α), |g x| * (1 + |ν' x|) ^ k ≤ D
  refine ⟨4 ^ k * (C * D), fun x => ?_⟩
  --> x : α  ⊢ |(fun x => f x * g x) x| * (1 + |μ x|) ^ k ≤ 4 ^ k * (C * D)
  calc _ ≤ |f x * g x| * (4 * ((1 + |ν x|) * (1 + |ν' x|))) ^ k := by
        gcongr; /-> ⊢ 1 + |μ x| ≤ 4 * ((1 + |ν x|) * (1 + |ν' x|)) -/ nlinarith [h x, mul_nonneg (abs_nonneg (ν x)) (abs_nonneg (ν' x))]
    _ = 4 ^ k * ((|f x| * (1 + |ν x|) ^ k) * (|g x| * (1 + |ν' x|) ^ k)) := by
        simp only [abs_mul, mul_pow]; /-> ⊢ |f x| * |g x| * (4 ^ k * ((1 + |ν x|) ^ k * (1 + |ν' x|) ^ k)) = … -/ ring
    _ ≤ _ := mul_le_mul_of_nonneg_left (mul_le_mul (b x) (d x) (by positivity)
        (le_trans (by positivity) (b x))) (by positivity)
lemma BC.wt (h : BC f) : Wt (fun _ => 0) f := ⟨h.1, fun k => by simpa using h.2⟩
lemma Wt.mul (hf : Wt ν f) (hg : BC g) : Wt ν (fun x => f x * g x) :=
  hf.mul' hg.wt fun x => by simp; /-> ⊢ |ν x| ≤ 4 * |ν x| -/ linarith [abs_nonneg (ν x)]
lemma Wt.lmul (hf : Wt ν f) (hg : BC g) : Wt ν (fun x => g x * f x) := by
  simpa only [mul_comm] using hf.mul hg
lemma Wt.mono (hf : Wt ν f) (h : ∀ x, |ν' x| ≤ 4 * |ν x|) : Wt ν' f := by
  simpa using hf.mul' (μ := ν') (BC.const 1).wt (by simpa using h)
lemma Wt.sum (s : Finset ι) {f : ι → α → ℝ} (h : ∀ i, Wt ν (f i)) : Wt ν (fun x => ∑ i ∈ s, f i x) := by
  induction s using Finset.cons_induction with
  --> ⊢ Wt ν fun x => ∑ i ∈ ∅, f i x
  | empty => simpa using Wt.zero
  --> a : ι;  ha : a ∉ s;  ih : Wt ν fun x => ∑ i ∈ s, f i x  ⊢ Wt ν fun x => ∑ i ∈ cons a s ha, f i x
  | cons a s ha ih => simpa only [sum_cons] using (h a).add ih
lemma Wt.comp (hf : Wt ν f) {p : β → α} (hp : Continuous p) : Wt (fun x => ν (p x)) (fun x => f (p x)) :=
  ⟨hf.1.comp hp, fun k => let ⟨C, h⟩ := hf.2 k; ⟨C, fun _ => h _⟩⟩
lemma Wt.sq (hf : Wt ν f) : Wt ν (fun x => f x ^ 2) := by simpa only [pow_two] using hf.mul hf.bc
lemma BC.wt_of (h : BC f) (R : ℝ) (hR : ∀ x, f x ≠ 0 → |ν x| ≤ R) : Wt ν f := by
  obtain ⟨a, C, b⟩ := h
  --> a : Continuous[inst✝, _] f;  C : ℝ;  b : ∀ (x : α), |f x| ≤ C
  refine ⟨a, fun k => ⟨|C| * (1 + |R|) ^ k, fun x => ?_⟩⟩
  --> k : ℕ;  x : α  ⊢ |f x| * (1 + |ν x|) ^ k ≤ |C| * (1 + |R|) ^ k
  by_cases h0 : f x = 0
  --> h0 : f x = 0
  · simp only [h0, abs_zero, zero_mul]; /-> ⊢ 0 ≤ |C| * (1 + |R|) ^ k -/ positivity
  --> h0 : ¬f x = 0
  · exact mul_le_mul ((b x).trans (le_abs_self _)) (pow_le_pow_left₀ (by positivity)
      (by linarith [hR x h0, le_abs_self R]) _) (by positivity) (by positivity)
end

section
variable {α ι : Type*} [MeasureSpace α] {f g : α → ℝ} {a b : ℝ}
def HI (f : α → ℝ) (a : ℝ) : Prop := Integrable f ∧ ∫ x, f x = a
lemma hi (h : Integrable f) : HI f (∫ x, f x) := ⟨h, rfl⟩
lemma HI.add (h : HI f a) (k : HI g b) : HI (fun x => f x + g x) (a + b) :=
  ⟨h.1.add k.1, by rw [integral_add h.1 k.1, h.2, k.2]⟩
lemma HI.sub (h : HI f a) (k : HI g b) : HI (fun x => f x - g x) (a - b) :=
  ⟨h.1.sub k.1, by rw [integral_sub h.1 k.1, h.2, k.2]⟩
lemma HI.cm (h : HI f a) (c : ℝ) : HI (fun x => c * f x) (c * a) :=
  ⟨h.1.const_mul c, by rw [integral_const_mul, h.2]⟩
lemma HI.sum (s : Finset ι) {f : ι → α → ℝ} {a : ι → ℝ} (h : ∀ i ∈ s, HI (f i) (a i)) :
    HI (fun x => ∑ i ∈ s, f i x) (∑ i ∈ s, a i) := …  -- left out, as it's much like another proof
lemma HI.cg (h : HI f a) (e : ∀ x, g x = f x) (k : b = a) : HI g b := by rwa [funext e, k]
lemma HI.le (h : HI f a) (k : HI g b) (e : ∀ x, f x ≤ g x) : a ≤ b := by
  rw [← h.2, ← k.2]; exact integral_mono h.1 k.1 e
lemma HI.nn (h : HI f a) (e : ∀ x, 0 ≤ f x) : 0 ≤ a := h.2 ▸ integral_nonneg e
lemma HI.eq (h : HI f a) (k : HI g b) (e : ∀ x, f x = g x) : a = b := by rw [← h.2, ← k.2, funext e]
lemma fatou {F : ℕ → α → ℝ} (h : ∀ n, Integrable (F n)) (p : ∀ n x, 0 ≤ F n x) (c : ∀ n, ∫ x, F n x ≤ a)
    (t : ∀ᵐ x, Tendsto (fun n => F n x) atTop (𝓝 (f x))) : Integrable f ∧ ∫ x, f x ≤ a := …  -- left out, as it's proved elsewhere
lemma BC.int [TopologicalSpace α] [OpensMeasurableSpace α] (h : BC g) (k : Integrable f) :
    Integrable (fun x => f x * g x) :=
  let ⟨c, _, b⟩ := h; k.mul_bdd c.aestronglyMeasurable (ae_of_all _ b)
lemma BC.cs [TopologicalSpace α] [OpensMeasurableSpace α] (h : BC g) (k : Integrable f) (p : ∀ x, 0 ≤ f x) :
    (∫ x, f x * g x) ^ 2 ≤ (∫ x, f x) * ∫ x, f x * g x ^ 2 := by
  have := discrim_le_zero (a := ∫ x, f x) (b := 2 * ∫ x, f x * g x) (c := ∫ x, f x * g x ^ 2) fun t => by
    --> t : ℝ  ⊢ 0 ≤ (∫ (x : α), f x) * (t * t) + (2 * ∫ (x : α), f x * g x) * t + ∫ (x : α), f x * g x ^ 2
    have := ((((hi k).cm (t * t)).add ((hi (h.int k)).cm (2 * t))).add (hi ((h.pow 2).int k))).nn
      fun x => by nlinarith [mul_nonneg (p x) (sq_nonneg (t + g x))]
    --> this : 0 ≤ ((t * t * ∫ (x : α), f x) + 2 * t * ∫ (x : α), f x * g x) + ∫ (x : α), f x * g x ^ 2
    linarith
  --> this : discrim (∫ (x : α), f x) (2 * ∫ (x : α), f x * g x) (∫ (x : α), f x * g x ^ 2) ≤ 0
  unfold discrim at this; /-> this : (2 * ∫ (x : α), f x * g x) ^ 2 - (4 * ∫ (x : α), f x) * ∫ (x : α), f x * g x ^ 2 ≤ 0 -/ linarith
end

class Ok (E : Type*) [NormedAddCommGroup E] [MeasureSpace E] : Prop where
  b : BorelSpace E
  p : (volume : Measure E).IsOpenPosMeasure
  i : ∃ k : ℕ, Integrable (fun x : E => ((1 + ‖x‖) ^ k)⁻¹)
abbrev Cf := Fin 46 → Space
lemma ok_of {E : Type*} [NormedAddCommGroup E] [MeasureSpace E] [NormedSpace ℝ E] [FiniteDimensional ℝ E]
    [BorelSpace E] [(volume : Measure E).IsAddHaarMeasure] : Ok E :=
  ⟨inferInstance, inferInstance, Module.finrank ℝ E + 1, by
    --> ⊢ Integrable (fun x => ((1 + ‖x‖) ^ (Module.finrank ℝ E + 1))⁻¹) volume
    refine (integrable_one_add_norm (E := E) (r := (Module.finrank ℝ E + 1 : ℕ)) (by simp)).congr
      (ae_of_all _ fun x => ?_)
    --> x : E
    --> ⊢ (fun x => (1 + ‖x‖) ^ (-↑(Module.finrank ℝ E + 1))) x = (fun x => ((1 + ‖x‖) ^ (Module.finrank ℝ E + 1))⁻¹) x
    simp only []; /-> ⊢ (1 + ‖x‖) ^ (-↑(Module.finrank ℝ E + 1)) = ((1 + ‖x‖) ^ (Module.finrank ℝ E + 1))⁻¹ -/ rw [rpow_neg (by positivity), rpow_natCast]⟩
instance : Ok Space := ok_of
instance : Ok Cf := ok_of

section
variable {α E : Type*} [NormedAddCommGroup E] [MeasureSpace E] [Ok E]
abbrev Nice (f : E → ℝ) := Wt (fun x => ‖x‖) f
lemma Wt.int {f : E → ℝ} (h : Nice f) : Integrable f := by
  have := Ok.b (E := E)
  --> this : BorelSpace E
  obtain ⟨k, hk⟩ := Ok.i (E := E); obtain ⟨C, b⟩ := h.2 k
  --> k : ℕ;  hk : Integrable (fun x => ((1 + ‖x‖) ^ k)⁻¹) volume;  C : ℝ
  --> b : ∀ (x : E), |f x| * (1 + |(fun x => ‖x‖) x|) ^ k ≤ C
  refine (hk.const_mul C).mono' h.1.aestronglyMeasurable (ae_of_all _ fun x => ?_)
  --> x : E  ⊢ ‖f x‖ ≤ C * ((1 + ‖x‖) ^ k)⁻¹
  rw [le_mul_inv_iff₀ (by positivity)]; /-> ⊢ ‖f x‖ * (1 + ‖x‖) ^ k ≤ C -/ simpa using b x
lemma Wt.integral [TopologicalSpace α] [FirstCountableTopology α] {ν : α → ℝ} {μ F : α × E → ℝ} (h : Wt μ F)
    (h1 : ∀ z, |ν z.1| ≤ |μ z|) (h2 : ∀ z, ‖z.2‖ ≤ |μ z|) : Wt ν (fun p => ∫ y, F (p, y)) := by
  have := Ok.b (E := E)
  --> this : BorelSpace E
  obtain ⟨d, hd⟩ := Ok.i (E := E)
  --> d : ℕ;  hd : Integrable (fun x => ((1 + ‖x‖) ^ d)⁻¹) volume
  have key (k : ℕ) : ∃ C, ∀ p y, ‖F (p, y) * (1 + |ν p|) ^ k‖ ≤ C * ((1 + ‖y‖) ^ d)⁻¹ := by
    obtain ⟨C, b⟩ := h.2 (k + d)
    --> C : ℝ;  b : ∀ (x : α × E), |F x| * (1 + |μ x|) ^ (k + d) ≤ C
    refine ⟨C, fun p y => ?_⟩
    --> p : α;  y : E
    rw [le_mul_inv_iff₀ (by positivity)]; refine le_trans ?_ (b (p, y))
    --> ⊢ ‖F (p, y) * (1 + |ν p|) ^ k‖ * (1 + ‖y‖) ^ d ≤ |F (p, y)| * (1 + |μ (p, y)|) ^ (k + d)
    rw [norm_mul, norm_of_nonneg (r := _ ^ k) (by positivity), pow_add, mul_assoc, norm_eq_abs]
    --> ⊢ |F (p, y)| * ((1 + |ν p|) ^ k * (1 + ‖y‖) ^ d) ≤ |F (p, y)| * ((1 + |μ (p, y)|) ^ k * (1 + |μ (p, y)|) ^ d)
    have := h1 (p, y); have := h2 (p, y)
    --> this✝ : |ν (p, y).1| ≤ |μ (p, y)|;  this : ‖(p, y).2‖ ≤ |μ (p, y)|
    gcongr _ * ((1 + ?_) ^ k * (1 + ?_) ^ d)
  constructor
  --> ⊢ Continuous[inst✝¹, _] fun p => ∫ (y : E), F (p, y)
  · obtain ⟨C, b⟩ := key 0
    --> C : ℝ;  b : ∀ (p : α) (y : E), ‖F (p, y) * (1 + |ν p|) ^ 0‖ ≤ C * ((1 + ‖y‖) ^ d)⁻¹
    exact continuous_of_dominated (fun p => (h.1.comp (by fun_prop)).aestronglyMeasurable)
      (fun p => ae_of_all _ fun y => by simpa using b p y) (hd.const_mul C)
      (ae_of_all _ fun y => h.1.comp (by fun_prop))
  --> ⊢ ∀ (k : ℕ), ∃ C, ∀ (x : α), |(fun p => ∫ (y : E), F (p, y)) x| * (1 + |ν x|) ^ k ≤ C
  · intro k; obtain ⟨C, b⟩ := key k
    --> k : ℕ;  C : ℝ;  b : ∀ (p : α) (y : E), ‖F (p, y) * (1 + |ν p|) ^ k‖ ≤ C * ((1 + ‖y‖) ^ d)⁻¹
    refine ⟨∫ y : E, C * ((1 + ‖y‖) ^ d)⁻¹, fun p => ?_⟩
    --> p : α  ⊢ |(fun p => ∫ (y : E), F (p, y)) p| * (1 + |ν p|) ^ k ≤ ∫ (y : E), C * ((1 + ‖y‖) ^ d)⁻¹
    have := norm_integral_le_of_norm_le (hd.const_mul C) (ae_of_all _ (b p))
    --> this : ‖∫ (x : E), F (p, x) * (1 + |ν p|) ^ k‖ ≤ ∫ (x : E), C * ((1 + ‖x‖) ^ d)⁻¹
    rwa [integral_mul_const, norm_mul, norm_of_nonneg (r := _ ^ k) (by positivity)] at this

variable (E) in
def nsub : NonUnitalSubalgebra ℝ (E → ℝ) where
  carrier := {f | Nice f}
  add_mem' := Wt.add
  zero_mem' := Wt.zero
  mul_mem' a b := Wt.mul a (Wt.bc b)
  smul_mem' c _ h := Wt.lmul h (BC.const c)
variable (E) in
def NS : Type _ := nsub E
instance : NonUnitalCommRing (NS E) := inferInstanceAs (NonUnitalCommRing (nsub E))
instance : Module ℝ (NS E) := inferInstanceAs (Module ℝ (nsub E))
instance : FunLike (NS E) E ℝ := ⟨fun f => f.1, fun _ _ h => Subtype.ext h⟩
def NS.mk (f : E → ℝ) (h : Nice f) : NS E := ⟨f, h⟩
lemma NS.nice (f : NS E) : Nice f := f.2
@[ext] lemma NS.ext {f g : NS E} (h : ∀ x, f x = g x) : f = g := DFunLike.ext _ _ h
@[simp] lemma NS.mk_apply (f : E → ℝ) (h) (x : E) : NS.mk f h x = f x := rfl
@[simp] lemma NS.add_apply (f g : NS E) (x : E) : (f + g) x = f x + g x := rfl
@[simp] lemma NS.sub_apply (f g : NS E) (x : E) : (f - g) x = f x - g x := rfl
@[simp] lemma NS.mul_apply (f g : NS E) (x : E) : (f * g) x = f x * g x := rfl
@[simp] lemma NS.neg_apply (f : NS E) (x : E) : (-f) x = -f x := rfl
@[simp] lemma NS.zero_apply (x : E) : (0 : NS E) x = 0 := rfl
@[simp] lemma NS.smul_apply (c : ℝ) (f : NS E) (x : E) : (c • f) x = c * f x := rfl
@[simp] lemma NS.sum_apply {ι : Type*} (s : Finset ι) (f : ι → NS E) (x : E) : (∑ i ∈ s, f i) x = ∑ i ∈ s, f i x := by
  induction s using Finset.cons_induction <;> simp [*]
instance : IsScalarTower ℝ (NS E) (NS E) := ⟨fun _ _ _ => by ext; /-> x✝ : E  ⊢ ((x✝³ • x✝²) • x✝¹) x✝ = (x✝³ • x✝² • x✝¹) x✝ -/ simp [mul_assoc]⟩
instance : SMulCommClass ℝ (NS E) (NS E) := ⟨fun _ _ _ => by ext; /-> x✝ : E  ⊢ (x✝³ • x✝² • x✝¹) x✝ = (x✝² • x✝³ • x✝¹) x✝ -/ simp [mul_left_comm]⟩
lemma NS.bc (f : NS E) : BC f := f.nice.bc
lemma NS.int (f : NS E) : Integrable f := f.nice.int
@[reducible] def ncore : InnerProductSpace.Core ℝ (NS E) where
  inner f g := ∫ x, f x * g x
  conj_inner_symm f g := by simp [mul_comm]
  re_inner_nonneg f := integral_nonneg fun x => mul_self_nonneg _
  add_left f g h := by simp only [NS.add_apply, add_mul]; /-> ⊢ ∫ (x : E), f x * h x + g x * h x = (∫ (x : E), f x * h x) + ∫ (x : E), g x * h x -/ exact integral_add (f * h).int (g * h).int
  smul_left f g c := by simp [mul_assoc, integral_const_mul]
  definite f h := by
    --> ⊢ f = 0
    have := Ok.p (E := E)
    --> this : volume.IsOpenPosMeasure
    have h1 := (integral_eq_zero_iff_of_nonneg (f := ⇑(f * f)) (fun x => mul_self_nonneg (f x)) (f * f).int).1 h
    --> h1 : ⇑(f * f) =ᵐ[volume] 0
    have h2 := ((f * f).nice.1.ae_eq_iff_eq volume continuous_const).1 h1
    --> h2 : ⇑(f * f) = fun x => Real.zero✝
    ext x; /-> x : E  ⊢ f x = 0 x -/ exact mul_self_eq_zero.1 (congrFun h2 x)
instance : NormedAddCommGroup (NS E) := (ncore (E := E)).toNormedAddCommGroup
instance : InnerProductSpace ℝ (NS E) := InnerProductSpace.ofCore (ncore (E := E)).toCore
lemma idef (f g : NS E) : ⟪f, g⟫ = ∫ x, f x * g x := rfl
lemma hin (f g : NS E) : HI (fun x => f x * g x) ⟪f, g⟫ := ⟨(f * g).int, rfl⟩
lemma icg {f g h k : NS E} (e : ∀ x, f x * g x = h x * k x) : ⟪f, g⟫ = ⟪h, k⟫ := (hin _ _).eq (hin _ _) e
def bm : (E →ᵇ ℝ) →ₗ[ℝ] NS E →ₗ[ℝ] NS E :=
  LinearMap.mk₂ ℝ (fun g f => .mk (fun x => g x * f x) (f.nice.lmul (BC.bcf g)))
    (by intros; ext; simp [add_mul]) (by intros; ext; /-> c✝ : ℝ;  m✝ : E →ᵇ ℝ;  n✝ : NS E;  x✝ : E  ⊢ (NS.mk (fun x => (c✝ • m✝) x * n✝ x) ⋯) x✝ = (c✝ • NS.mk (fun x => m✝ x * n✝ x) ⋯) x✝ -/ simp [mul_assoc])
    (by intros; ext; simp [mul_add]) (by intros; ext; /-> c✝ : ℝ;  m✝ : E →ᵇ ℝ;  n✝ : NS E;  x✝ : E  ⊢ (NS.mk (fun x => m✝ x * (c✝ • n✝) x) ⋯) x✝ = (c✝ • NS.mk (fun x => m✝ x * n✝ x) ⋯) x✝ -/ simp [mul_left_comm])
@[simp] lemma bm_apply (g : E →ᵇ ℝ) (f : NS E) (x : E) : bm g f x = g x * f x := rfl
lemma bm_adj (g : E →ᵇ ℝ) (f h : NS E) : ⟪bm g f, h⟫ = ⟪f, bm g h⟫ := icg fun x => by simp; /-> ⊢ g x * f x * h x = f x * (g x * h x) -/ ring
attribute [irreducible] NS.mk bm

variable [TopologicalSpace α]
@[fun_prop] def PV (f : α → NS E) : Prop := Wt (fun z : α × E => ‖z.2‖) (fun z => f z.1 z.2)
variable {f g : α → NS E}
@[fun_prop] lemma PV.const (c : NS E) : PV (fun _ : α => c) := c.nice.comp continuous_snd
@[fun_prop] lemma PV.add (hf : PV f) (hg : PV g) : PV (fun x => f x + g x) := Wt.add hf hg
@[fun_prop] lemma PV.smul {c : α → ℝ} (hc : BC c) (hg : PV g) : PV (fun x => c x • g x) :=
  Wt.lmul hg (hc.comp continuous_fst)
@[fun_prop] lemma PV.mul (hf : PV f) (hg : PV g) : PV (fun x => f x * g x) := Wt.mul hf (Wt.bc hg)
@[fun_prop] lemma PV.sub (hf : PV f) (hg : PV g) : PV (fun x => f x - g x) := by
  simpa [sub_eq_add_neg] using hf.add (PV.smul (BC.const (-1)) hg)
@[fun_prop] lemma PV.sum {ι : Type*} (s : Finset ι) {f : ι → α → NS E} (h : ∀ i, PV (f i)) :
    PV (fun x => ∑ i ∈ s, f i x) := by
  simpa only [PV, NS.sum_apply] using Wt.sum s h
lemma PV.bm {c : α → E →ᵇ ℝ} (hc : BC (fun z : α × E => c z.1 z.2)) (hg : PV g) : PV (fun x => bm (c x) (g x)) := by
  simpa only [PV, bm_apply] using Wt.lmul hg hc
@[fun_prop] lemma PV.inner [FirstCountableTopology α] (hf : PV f) (hg : PV g) : BC (fun x => ⟪f x, g x⟫) :=
  (Wt.integral (ν := fun _ => 0) (hf.mul hg) (by simp) (by simp)).bc
lemma PV.ev (hf : PV f) {p : α → E} (hp : Continuous p) : BC (fun x => f x (p x)) :=
  (Wt.bc hf).comp (continuous_id.prodMk hp)
end
abbrev V := NS Space
abbrev W := NS Cf

lemma ji {E : Type*} [NormedAddCommGroup E] [MeasureSpace E] [Ok E] [SFinite (volume : Measure E)]
    {m : Space → ℝ} (hm : Integrable m) {F : Space × E → ℝ} (h : Wt (fun z => ‖z.2‖) F) :
    Integrable (fun z : Space × E => m z.1 * F z) (volume.prod volume) := by
  have := Ok.b (E := E)
  --> this : BorelSpace E
  obtain ⟨k, hk⟩ := Ok.i (E := E); obtain ⟨C, b⟩ := h.2 k
  --> k : ℕ;  hk : Integrable (fun x => ((1 + ‖x‖) ^ k)⁻¹) volume;  C : ℝ
  --> b : ∀ (x : Space × E), |F x| * (1 + |(fun z => ‖z.2‖) x|) ^ k ≤ C
  refine (hm.norm.mul_prod (hk.const_mul C)).mono' (hm.1.comp_fst.mul h.1.aestronglyMeasurable)
    (ae_of_all _ fun x => ?_)
  --> x : Space × E  ⊢ ‖m x.1 * F x‖ ≤ ‖m x.1‖ * (C * ((1 + ‖x.2‖) ^ k)⁻¹)
  rw [norm_mul]; gcongr
  --> ⊢ ‖F x‖ ≤ C * ((1 + ‖x.2‖) ^ k)⁻¹
  rw [le_mul_inv_iff₀ (by positivity)]; /-> ⊢ ‖F x‖ * (1 + ‖x.2‖) ^ k ≤ C -/ simpa using b x

lemma fub {α β : Type*} [MeasureSpace α] [MeasureSpace β] [SFinite (volume : Measure α)] [SFinite (volume : Measure β)]
    {F : α × β → ℝ} (h : Integrable F (volume.prod volume)) :
    ∃ v, HI (fun x => ∫ y, F (x, y)) v ∧ HI (fun y => ∫ x, F (x, y)) v :=
  ⟨_, ⟨h.integral_prod_left, (integral_prod _ h).symm⟩, h.integral_prod_right, (integral_prod_symm _ h).symm⟩

lemma fubB {α β : Type*} [MeasureSpace α] [MeasureSpace β] [SFinite (volume : Measure α)] [SFinite (volume : Measure β)]
    [TopologicalSpace α] [TopologicalSpace β] [OpensMeasurableSpace (α × β)]
    {m : α → ℝ} {g : β → ℝ} (hm : Integrable m) (hg : Integrable g) (h : α → β → ℝ) (hh : BC (fun z : α × β => h z.1 z.2)) :
    HI (fun x => m x * ∫ y, g y * h x y) (∫ y, g y * ∫ x, m x * h x y) := by
  obtain ⟨v, a, b⟩ := fub (hh.int (f := fun z => m z.1 * g z.2) (hm.mul_prod hg))
  --> v : ℝ;  a : HI (fun x => ∫ (y : β), m (x, y).1 * g (x, y).2 * h (x, y).1 (x, y).2) v
  --> b : HI (fun y => ∫ (x : α), m (x, y).1 * g (x, y).2 * h (x, y).1 (x, y).2) v
  refine a.cg (fun x => by simp [mul_assoc, integral_const_mul]) ?_
  --> ⊢ ∫ (y : β), g y * ∫ (x : α), m x * h x y = v
  rw [← b.2]; simp only [← integral_const_mul]; congr; ext; congr; ext; /-> x✝¹ : β;  x✝ : α  ⊢ g x✝¹ * (m x✝ * h x✝ x✝¹) = m x✝ * g x✝¹ * h x✝ x✝¹ -/ ring

def sl (j : Fin 46) (X : Cf) : W →ₗ[ℝ] V where
  toFun Ψ := .mk (fun y => Ψ (update X j y)) ((Ψ.nice.comp (p := fun y => update X j y) (by fun_prop)).mono fun y => by
    --> ⊢ |‖y‖| ≤ 4 * |‖update X j y‖|
    have := norm_le_pi_norm (update X j y) j
    --> this : ‖update X j y j‖ ≤ ‖update X j y‖
    simp at this ⊢; /-> this : ‖y‖ ≤ ‖update X j y‖  ⊢ ‖y‖ ≤ 4 * ‖update X j y‖ -/ linarith [norm_nonneg y])
  map_add' _ _ := by ext; /-> x✝ : Space  ⊢ (NS.mk (fun y => (x✝² + x✝¹) (update X j y)) ⋯) x✝ = (NS.mk (fun y => x✝² (update X j y)) ⋯ + NS.mk (fun y => x✝¹ (update X j y)) ⋯) x✝ -/ simp
  map_smul' _ _ := by ext; /-> x✝ : Space  ⊢ (NS.mk (fun y => (x✝² • x✝¹) (update X j y)) ⋯) x✝ = ((RingHom.id ℝ) x✝² • NS.mk (fun y => x✝¹ (update X j y)) ⋯) x✝ -/ simp
@[simp] lemma sl_apply (j X) (Ψ : W) (y) : sl j X Ψ y = Ψ (update X j y) := by simp [sl]
attribute [irreducible] sl
@[simp] lemma sl_up (j X y) (Ψ : W) : sl j (update X j y) Ψ = sl j X Ψ := by ext; /-> ⊢ ((sl j (update X j y)) Ψ) x✝ = ((sl j X) Ψ) x✝ -/ simp
lemma PV.sl {α : Type*} [TopologicalSpace α] (j) (Ψ : W) {p : α → Cf} (hp : Continuous p) : PV (fun x => sl j (p x) Ψ) := by
  simp only [PV, sl_apply]
  --> ⊢ Wt (fun z => ‖z.2‖) fun z => Ψ (update (p z.1) j z.2)
  exact (Ψ.nice.comp (p := fun z : α × Space => update (p z.1) j z.2) (by fun_prop)).mono fun y => by
    --> y : α × Space  ⊢ |‖y.2‖| ≤ 4 * |‖update (p y.1) j y.2‖|
    have := norm_le_pi_norm (update (p y.1) j y.2) j
    --> this : ‖update (p y.1) j y.2 j‖ ≤ ‖update (p y.1) j y.2‖
    simp at this ⊢; /-> this : ‖y.2‖ ≤ ‖update (p y.1) j y.2‖  ⊢ ‖y.2‖ ≤ 4 * ‖update (p y.1) j y.2‖ -/ linarith [norm_nonneg y.2]
lemma nup (X : Cf) (j y) : ‖X‖ ≤ ‖X j‖ + ‖update X j y‖ := by
  refine (pi_norm_le_iff_of_nonneg (by positivity)).2 fun i => ?_
  --> i : Fin 46  ⊢ ‖X i‖ ≤ ‖X j‖ + ‖update X j y‖
  by_cases h : i = j
  --> h : i = j
  · simp [h]
  --> h : ¬i = j
  · have := norm_le_pi_norm (update X j y) i
    --> this : ‖update X j y i‖ ≤ ‖update X j y‖
    rw [update_of_ne h] at this; /-> this : ‖X i‖ ≤ ‖update X j y‖ -/ linarith [norm_nonneg (X j)]
lemma nup' (X : Cf) (j y) : ‖y‖ ≤ ‖update X j y‖ := by simpa using norm_le_pi_norm (update X j y) j

lemma mp_swap (j : Fin 46) : MeasurePreserving (fun z : Space × Cf => (z.2 j, update z.2 j z.1))
    (volume.prod volume) (volume.prod volume) := by
  have e := volume_preserving_piFinSuccAbove (fun _ : Fin 46 => Space) j
  --> e : MeasurePreserving (⇑(MeasurableEquiv.piFinSuccAbove (fun x => Space) j)) volume volume
  have a := measurePreserving_prodAssoc (volume : Measure Space) (volume : Measure Space) (volume : Measure (Fin 45 → Space))
  --> a : MeasurePreserving (⇑MeasurableEquiv.prodAssoc) ((volume.prod volume).prod volume) (volume.prod (volume.prod volume))
  have i := MeasurePreserving.id (volume : Measure Space)
  --> i : MeasurePreserving id volume volume
  have := (i.prod e.symm).comp (a.comp ((Measure.measurePreserving_swap.prod (MeasurePreserving.id _)).comp (a.symm.comp (i.prod e))))
  --> this : MeasurePreserving (Prod.map id ⇑(MeasurableEquiv.piFinSuccAbove (fun x => Space) j).symm ∘ ⇑MeasurableEquiv.prodAssoc ∘ Prod.map Prod.swap id ∘ ⇑MeasurableEquiv.prodAssoc.symm ∘ Prod.map id ⇑(MeasurableEquiv.piFinSuccAbove (fun x => Space) j)) (volume.prod volume) (volume.prod volume)
  convert this using 1
  --> ⊢ … = Prod.map id ⇑(MeasurableEquiv.piFinSuccAbove (fun x => Space) j).symm ∘ ⇑MeasurableEquiv.prodAssoc ∘ Prod.map Prod.swap id ∘ ⇑MeasurableEquiv.prodAssoc.symm ∘ Prod.map id ⇑(MeasurableEquiv.piFinSuccAbove (fun x => Space) j)
  funext z
  --> z : Space × Cf  ⊢ (z.2 j, update z.2 j z.1) = (… ∘ …) z
  refine Prod.ext rfl ?_
  --> ⊢ (z.2 j, update z.2 j z.1).2 = (… z).2
  exact (Fin.insertNth_removeNth j z.1 z.2).symm
lemma int_swap (j : Fin 46) {F : Space × Cf → ℝ} (h : Integrable F (volume.prod volume)) :
    Integrable (fun z : Space × Cf => F (z.2 j, update z.2 j z.1)) (volume.prod volume) ∧
    ∫ z : Space × Cf, F (z.2 j, update z.2 j z.1) ∂(volume.prod volume) = ∫ z, F z ∂(volume.prod volume) := by
  refine ⟨((mp_swap j).integrable_comp h.1).2 h, ?_⟩
  --> ⊢ ∫ (z : Space × Cf), F (z.2 j, update z.2 j z.1) ∂volume.prod volume = ∫ (z : Space × Cf), F z ∂volume.prod volume
  have := integral_map (mp_swap j).aemeasurable (f := F) (by rw [(mp_swap j).map_eq]; /-> ⊢ AEStronglyMeasurable F (volume.prod volume) -/ exact h.1)
  --> this : ∫ (y : Space × (Fin 46 → Space)), F y ∂Measure.map (fun z => (z.2 j, update z.2 j z.1)) (volume.prod volume) = ∫ (x : Space × Cf), F (x.2 j, update x.2 j x.1) ∂volume.prod volume
  rw [(mp_swap j).map_eq] at this; /-> this : ∫ (y : Space × (Fin 46 → Space)), F y ∂volume.prod volume = … -/ exact this.symm

lemma exw : ∃ w : V, (∀ x, 0 ≤ w x) ∧ ∫ x, w x = 1 := by
  let b : ContDiffBump (0 : Space) := ⟨1, 2, by norm_num, by norm_num⟩
  have h : BC (b.normed volume) := ⟨b.continuous_normed, b.continuous_normed.bounded_above_of_compact_support b.hasCompactSupport_normed⟩
  refine ⟨.mk _ (h.wt_of 2 fun x hx => ?_), by simpa using b.nonneg_normed, by simpa using b.integral_normed⟩
  --> x : Space;  hx : b.normed volume x ≠ 0  ⊢ |‖x‖| ≤ 2
  have : x ∈ support (b.normed volume) := hx
  rw [b.support_normed_eq] at this; simp at this ⊢; /-> this : ‖x‖ < b.rOut  ⊢ ‖x‖ ≤ 2 -/ exact this.le
def w0 : V := exw.choose
lemma w0_nn (x) : 0 ≤ w0 x := exw.choose_spec.1 x
lemma slice (j : Fin 46) {F : Cf → ℝ} {v : ℝ} (h : HI F v) : HI (fun X : Cf => w0 (X j) * ∫ y, F (update X j y)) v := by
  obtain ⟨a, b⟩ := int_swap j (w0.int.mul_prod h.1)
  --> a : Integrable (fun z => w0 (z.2 j, update z.2 j z.1).1 * F (z.2 j, update z.2 j z.1).2) (volume.prod volume)
  --> b : ∫ (z : Space × Cf), w0 (z.2 j, update z.2 j z.1).1 * F (z.2 j, update z.2 j z.1).2 ∂volume.prod volume = ∫ (z : Space × Cf), w0 z.1 * F z.2 ∂volume.prod volume
  rw [integral_prod_symm _ a, integral_prod_mul, show ∫ x, w0 x = 1 from exw.choose_spec.2, one_mul, h.2] at b
  --> b : ∫ (y : Cf) (x : Space), w0 ((x, y).2 j, update (x, y).2 j (x, y).1).1 * F ((x, y).2 j, update (x, y).2 j (x, y).1).2 = v
  exact HI.cg ⟨a.integral_prod_right, b⟩ (fun X => by simp [integral_const_mul]) rfl
lemma sl_inner (j : Fin 46) (Φ Ψ : W) : HI (fun X : Cf => w0 (X j) * ⟪sl j X Φ, sl j X Ψ⟫) ⟪Φ, Ψ⟫ :=
  (slice j (hin Φ Ψ)).cg (fun X => by simp [idef]) rfl

def dens (Ψ : W) (q : V → ℝ) (X : Cf) : ℝ := ∑ j, w0 (X j) * q (sl j X Ψ)
def Ex (Ψ : W) (q : V → ℝ) (v : ℝ) := HI (dens Ψ q) v
def Up (Ψ : W) (q : V → ℝ) (v : ℝ) := ∃ F a, HI F a ∧ a ≤ v ∧ ∀ X, dens Ψ q X ≤ F X
section
variable {Ψ : W} {q p : V → ℝ} {a b : ℝ}
lemma dens_add (X) : dens Ψ (fun f => q f + p f) X = dens Ψ q X + dens Ψ p X := by simp [dens, mul_add, sum_add_distrib]
lemma dens_cm (c X) : dens Ψ (fun f => c * q f) X = c * dens Ψ q X := by simp [dens, mul_sum, mul_left_comm]
lemma Ex.add (h : Ex Ψ q a) (k : Ex Ψ p b) : Ex Ψ (fun f => q f + p f) (a + b) := (HI.add h k).cg dens_add rfl
lemma Ex.cm (h : Ex Ψ q a) (c : ℝ) : Ex Ψ (fun f => c * q f) (c * a) := (HI.cm h c).cg (dens_cm c) rfl
lemma Ex.sum {ι : Type*} (s : Finset ι) {f : ι → V → ℝ} {a : ι → ℝ} (h : ∀ i ∈ s, Ex Ψ (f i) (a i)) :
    Ex Ψ (fun x => ∑ i ∈ s, f i x) (∑ i ∈ s, a i) :=
  (HI.sum s h).cg (fun X => by simp only [dens, mul_sum]; exact sum_comm) rfl
lemma Ex.up (h : Ex Ψ q a) : Up Ψ q a := ⟨_, _, h, le_rfl, fun _ => le_rfl⟩
lemma Up.add (h : Up Ψ q a) (k : Up Ψ p b) : Up Ψ (fun f => q f + p f) (a + b) := by
  obtain ⟨F, x, h1, h2, h3⟩ := h; obtain ⟨G, y, k1, k2, k3⟩ := k
  --> F : Cf → ℝ;  x : ℝ;  h1 : HI F x;  h2 : x ≤ a;  h3 : ∀ (X : Cf), dens Ψ q X ≤ F X;  G : Cf → ℝ;  y : ℝ
  --> k1 : HI G y;  k2 : y ≤ b;  k3 : ∀ (X : Cf), dens Ψ p X ≤ G X
  exact ⟨_, _, h1.add k1, by linarith, fun X => by rw [dens_add]; /-> X : Cf  ⊢ dens Ψ q X + dens Ψ p X ≤ F X + G X -/ linarith [h3 X, k3 X]⟩
lemma Up.cm (h : Up Ψ q a) {c : ℝ} (hc : 0 ≤ c) : Up Ψ (fun f => c * q f) (c * a) := by
  obtain ⟨F, x, h1, h2, h3⟩ := h
  --> F : Cf → ℝ;  x : ℝ;  h1 : HI F x;  h2 : x ≤ a;  h3 : ∀ (X : Cf), dens Ψ q X ≤ F X
  exact ⟨_, _, h1.cm c, by gcongr, fun X => by rw [dens_cm]; gcongr; /-> X : Cf  ⊢ dens Ψ q X ≤ F X -/ exact h3 X⟩
lemma Up.mono (h : Up Ψ q a) (k : ∀ f, p f ≤ q f) (l : a ≤ b) : Up Ψ p b := by
  obtain ⟨F, x, h1, h2, h3⟩ := h
  --> F : Cf → ℝ;  x : ℝ;  h1 : HI F x;  h2 : x ≤ a;  h3 : ∀ (X : Cf), dens Ψ q X ≤ F X
  exact ⟨F, x, h1, h2.trans l, fun X => le_trans (sum_le_sum fun j _ => mul_le_mul_of_nonneg_left (k _) (w0_nn _)) (h3 X)⟩
lemma Up.sum {ι : Type*} (s : Finset ι) {f : ι → V → ℝ} {a : ι → ℝ} (h : ∀ i ∈ s, Up Ψ (f i) (a i)) :
    Up Ψ (fun x => ∑ i ∈ s, f i x) (∑ i ∈ s, a i) := by
  induction s using Finset.cons_induction with
  --> h : ∀ i ∈ ∅, Up Ψ (f i) (a i)  ⊢ Up Ψ (fun x => ∑ i ∈ ∅, f i x) (∑ i ∈ ∅, a i)
  | empty => exact (Ex.sum ∅ (by simp)).up
  --> i : ι;  ha : i ∉ s;  ih : (∀ i ∈ s, Up Ψ (f i) (a i)) → Up Ψ (fun x => ∑ i ∈ s, f i x) (∑ i ∈ s, a i)
  --> h : ∀ i_1 ∈ cons i s ha, Up Ψ (f i_1) (a i_1)
  --> ⊢ Up Ψ (fun x => ∑ i ∈ cons i s ha, f i x) (∑ i ∈ cons i s ha, a i)
  | cons i s ha ih => simpa only [sum_cons] using (h i (by simp)).add (ih fun j k => h j (by simp [k]))
lemma Up.nn (h : Up Ψ q a) (k : ∀ j X, 0 ≤ q (sl j X Ψ)) : 0 ≤ a := by
  obtain ⟨F, x, h1, h2, h3⟩ := h
  --> F : Cf → ℝ;  x : ℝ;  h1 : HI F x;  h2 : x ≤ a;  h3 : ∀ (X : Cf), dens Ψ q X ≤ F X
  exact (h1.nn fun X => le_trans (sum_nonneg fun j _ => mul_nonneg (w0_nn _) (k j X)) (h3 X)).trans h2
lemma ex_of (A B : Fin 46 → W) (h : ∀ j X, q (sl j X Ψ) = ⟪sl j X (A j), sl j X (B j)⟫) : Ex Ψ q (∑ j, ⟪A j, B j⟫) :=
  (HI.sum univ fun j _ => sl_inner j (A j) (B j)).cg (fun X => by simp only [dens, h]) rfl
end
end Q
end
end

section
open MeasureTheory Real Finset Filter Topology Function
open scoped RealInnerProductSpace BoundedContinuousFunction
noncomputable section
namespace Q
macro "isimp" "[" ts:Lean.Parser.Tactic.simpLemma,* "]" l:(Lean.Parser.Tactic.location)? : tactic =>
  `(tactic| simp only [inner_add_left, inner_add_right, inner_sub_left, inner_sub_right, real_inner_smul_left,
    real_inner_smul_right, sum_inner, inner_sum, inner_neg_left, inner_neg_right, inner_zero_left, inner_zero_right,
    map_add, map_sub, map_smul, map_sum, map_neg, map_zero, LinearMap.add_apply, LinearMap.sub_apply, LinearMap.smul_apply,
    LinearMap.sum_apply, LinearMap.neg_apply, LinearMap.zero_apply, smul_eq_mul, $ts,*] $[$l]?)

lemma nice_e (j : Fin 46) (f g : V) (Ψ : W) : Nice (fun X : Cf => f (X j) * ⟪g, sl j X Ψ⟫) := by
  have h := ((f.nice.comp (p := fun z : Cf × Space => z.1 j) (by fun_prop)).mul' (μ := fun z => ‖z.1‖ + ‖z.2‖)
    ((Ψ.nice.comp (p := fun z : Cf × Space => update z.1 j z.2) (by fun_prop)).lmul (g.bc.comp continuous_snd)) (fun z => by
      --> z : Cf × Space  ⊢ |‖z.1‖ + ‖z.2‖| ≤ 4 * (|‖z.1 j‖| + |‖update z.1 j z.2‖|)
      rw [abs_of_nonneg (by positivity), abs_norm, abs_norm]
      --> ⊢ ‖z.1‖ + ‖z.2‖ ≤ 4 * (‖z.1 j‖ + ‖update z.1 j z.2‖)
      linarith [nup z.1 j z.2, nup' z.1 j z.2, norm_nonneg z.2, norm_nonneg (z.1 j)])).integral (ν := fun X => ‖X‖)
      (fun z => by rw [abs_norm]; exact le_trans (by simp) (le_abs_self _)) (fun z => le_trans (by simp) (le_abs_self _))
  --> h : Wt (fun X => ‖X‖) fun p => ∫ (y : Space), f ((p, y).1 j) * (g (p, y).2 * Ψ (update (p, y).1 j (p, y).2))
  simpa only [idef, sl_apply, integral_const_mul] using h
def e (j : Fin 46) : V →ₗ[ℝ] V →ₗ[ℝ] W →ₗ[ℝ] W :=
  LinearMap.mk₂ ℝ (fun f g => ⟨⟨fun Ψ => .mk _ (nice_e j f g Ψ), fun _ _ => by ext; /-> x✝ : Cf  ⊢ (NS.mk (fun X => f (X j) * ⟪g, (sl j X) (x✝² + x✝¹)⟫) ⋯) x✝ = (NS.mk (fun X => f (X j) * ⟪g, (sl j X) x✝²⟫) ⋯ + NS.mk (fun X => f (X j) * ⟪g, (sl j X) x✝¹⟫) ⋯) x✝ -/ simp [inner_add_right, mul_add]⟩,
      fun _ _ => by ext; /-> x✝ : Cf  ⊢ ({ toFun := fun Ψ => NS.mk (fun X => f (X j) * ⟪g, (sl j X) Ψ⟫) ⋯, map_add' := ⋯ }.toFun (x✝² • x✝¹)) x✝ = ((RingHom.id ℝ) x✝² • { toFun := fun Ψ => NS.mk (fun X => f (X j) * ⟪g, (sl j X) Ψ⟫) ⋯, map_add' := ⋯ }.toFun x✝¹) x✝ -/ simp [inner_smul_right, mul_left_comm]⟩)
    (by intros; ext; simp [add_mul]) (by intros; ext; /-> c✝ : ℝ;  m✝ n✝ : V;  x✝¹ : W;  x✝ : Cf  ⊢ ({ toFun := fun Ψ => NS.mk (fun X => (c✝ • m✝) (X j) * ⟪n✝, (sl j X) Ψ⟫) ⋯, map_add' := ⋯, map_smul' := ⋯ } x✝¹) x✝ = ((c✝ • { toFun := fun Ψ => NS.mk (fun X => m✝ (X j) * ⟪n✝, (sl j X) Ψ⟫) ⋯, map_add' := ⋯, map_smul' := ⋯ }) x✝¹) x✝ -/ simp [mul_assoc])
    (by intros; ext; simp [inner_add_left, mul_add]) (by intros; ext; /-> c✝ : ℝ;  m✝ n✝ : V;  x✝¹ : W;  x✝ : Cf  ⊢ ({ toFun := fun Ψ => NS.mk (fun X => m✝ (X j) * ⟪c✝ • n✝, (sl j X) Ψ⟫) ⋯, map_add' := ⋯, map_smul' := ⋯ } x✝¹) x✝ = ((c✝ • { toFun := fun Ψ => NS.mk (fun X => m✝ (X j) * ⟪n✝, (sl j X) Ψ⟫) ⋯, map_add' := ⋯, map_smul' := ⋯ }) x✝¹) x✝ -/ simp [inner_smul_left, mul_left_comm])
lemma e_apply (j) (f g : V) (Ψ : W) (X) : e j f g Ψ X = f (X j) * ⟪g, sl j X Ψ⟫ := by simp [e]
attribute [irreducible] e
def ed (j : Fin 46) (f : V) (x : Space) (Ψ : W) : W :=
  .mk (fun X => f (X j) * Ψ (update X j x)) ((f.nice.comp (p := fun X : Cf => X j) (by fun_prop)).mul'
    (Ψ.nice.comp (p := fun X : Cf => update X j x) (by fun_prop)) fun X => by
      --> ⊢ |‖X‖| ≤ 4 * (|‖X j‖| + |‖update X j x‖|)
      simp only [abs_norm]; /-> ⊢ ‖X‖ ≤ 4 * (‖X j‖ + ‖update X j x‖) -/ linarith [nup X j x, norm_nonneg X])
lemma ed_apply (j f x Ψ X) : ed j f x Ψ X = f (X j) * Ψ (update X j x) := by simp [ed]
variable {i j : Fin 46} {Ψ : W}
lemma sl_e (j X) (f g : V) (Ψ : W) : sl j X (e j f g Ψ) = ⟪g, sl j X Ψ⟫ • f := by ext; /-> x✝ : Space  ⊢ ((sl j X) ((((e j) f) g) Ψ)) x✝ = (⟪g, (sl j X) Ψ⟫ • f) x✝ -/ simp [e_apply, mul_comm]
lemma e_adj (j) (f g : V) (Φ Ψ : W) : ⟪e j f g Φ, Ψ⟫ = ⟪Φ, e j g f Ψ⟫ :=
  (sl_inner j _ _).eq (sl_inner j _ _) fun X => by isimp [sl_e, real_inner_comm g]; /-> ⊢ w0 (X j) * (⟪g, (sl j X) Φ⟫ * ⟪f, (sl j X) Ψ⟫) = w0 (X j) * (⟪f, (sl j X) Ψ⟫ * ⟪g, (sl j X) Φ⟫) -/ ring
lemma e_e (j) (f g h k : V) (Ψ : W) : e j f g (e j h k Ψ) = ⟪g, h⟫ • e j f k Ψ := by
  ext; isimp [e_apply, sl_e, NS.smul_apply]; /-> x✝ : Cf  ⊢ f (x✝ j) * (⟪k, (sl j x✝) Ψ⟫ * ⟪g, h⟫) = ⟪g, h⟫ * (f (x✝ j) * ⟪k, (sl j x✝) Ψ⟫) -/ ring
lemma ee_apply (n : i ≠ j) (f g h k : V) (Ψ : W) (X) : e i f g (e j h k Ψ) X =
    f (X i) * h (X j) * ∫ x, g x * ∫ y, k y * Ψ (update (update X i x) j y) := by
  simp only [e_apply, idef, sl_apply, update_of_ne n.symm, mul_assoc, mul_left_comm _ (h (X j)), integral_const_mul]
lemma ee_fub (i j : Fin 46) (g k : V) (Ψ : W) (X) : ∫ x, g x * ∫ y, k y * Ψ (update (update X i x) j y) =
    ∫ y, k y * ∫ x, g x * Ψ (update (update X i x) j y) :=
  (fubB g.int k.int (fun x y => Ψ (update (update X i x) j y)) (Ψ.bc.comp (by fun_prop))).2
lemma e_comm (n : i ≠ j) (f g h k : V) (Ψ : W) : e i f g (e j h k Ψ) = e j h k (e i f g Ψ) := by
  ext X; rw [ee_apply n, ee_apply n.symm, ee_fub, mul_comm (f _)]; /-> X : Cf  ⊢ h (X j) * f (X i) * ∫ (y : Space), k y * ∫ (x : Space), g x * Ψ (update (update X i x) j y) = h (X j) * f (X i) * ∫ (x : Space), k x * ∫ (y : Space), g y * Ψ (update (update X j x) i y) -/ simp only [update_comm n]
def Anti (i j : Fin 46) (Ψ : W) := ∀ X : Cf, Ψ (X ∘ Equiv.swap i j) = -Ψ X
lemma Anti.up (a : Anti i j Ψ) (n : i ≠ j) (X x y) : Ψ (update (update X i x) j y) = -Ψ (update (update X i y) j x) := by
  rw [← a]; congr 1; funext k
  --> k : Fin 46  ⊢ update (update X i x) j y k = (update (update X i y) j x ∘ ⇑(Equiv.swap i j)) k
  by_cases h1 : k = i
  --> h1 : k = i
  · simp [h1, n]
  --> h1 : ¬k = i
  by_cases h2 : k = j
  --> h2 : k = j
  · simp [h2, n]
  --> h2 : ¬k = j
  simp [Equiv.swap_apply_of_ne_of_ne, h1, h2]
lemma Anti.ee (a : Anti i j Ψ) (n : i ≠ j) (f g h k : V) : e i f g (e j h k Ψ) = -e i f k (e j h g Ψ) := by
  ext X; rw [NS.neg_apply, ee_apply n, ee_apply n, ee_fub, ← mul_neg, ← integral_neg]
  --> X : Cf
  --> ⊢ f (X i) * h (X j) * ∫ (y : Space), k y * ∫ (x : Space), g x * Ψ (update (update X i x) j y) = f (X i) * h (X j) * ∫ (a : Space), -(k a * ∫ (y : Space), g y * Ψ (update (update X i a) j y))
  congr 2; ext y; rw [← mul_neg, ← integral_neg]; congr 2; ext x; /-> y x : Space  ⊢ g x * Ψ (update (update X i x) j y) = -(g x * Ψ (update (update X i y) j x)) -/ rw [a.up n, mul_neg]
lemma Anti.ee0 (a : Anti i j Ψ) (n : i ≠ j) (f g h : V) : e i f g (e j h g Ψ) = 0 := by
  ext X; have := congrArg (· X) (a.ee n f g h g); simp at this ⊢; /-> X : Cf;  this : ((((e i) f) g) ((((e j) h) g) Ψ)) X = -((((e i) f) g) ((((e j) h) g) Ψ)) X  ⊢ ((((e i) f) g) ((((e j) h) g) Ψ)) X = 0 -/ linarith
lemma Anti.neg (a : Anti i j Ψ) (n : i ≠ j) (f : V) (l : V → ℝ) (hl : ∀ f, l (-f) = -l f) (G : Fin 46 → W)
    (h : ∀ j X, G j X = f (X j) * l (sl j X Ψ)) : ⟪G i, G j⟫ ≤ 0 := by
  by_cases f0 : f = 0
  --> f0 : f = 0
  · rw [show G i = 0 by ext; simp [h, f0]]; /-> ⊢ ⟪0, G j⟫ ≤ 0 -/ simp
  --> f0 : ¬f = 0
  have p : 0 < ⟪f, f⟫ := real_inner_self_pos.2 f0
  have h1 (i) : e i f f (G i) = ⟪f, f⟫ • G i := by
    ext X; rw [e_apply, show sl i X (G i) = l (sl i X Ψ) • f by ext; /-> X : Cf;  x✝ : Space  ⊢ ((sl i X) (G i)) x✝ = (l ((sl i X) Ψ) • f) x✝ -/ simp [h, mul_comm]]
    --> X : Cf  ⊢ f (X i) * ⟪f, l ((sl i X) Ψ) • f⟫ = (⟪f, f⟫ • G i) X
    isimp [NS.smul_apply, h]; /-> ⊢ f (X i) * (l ((sl i X) Ψ) * ⟪f, f⟫) = ⟪f, f⟫ * (f (X i) * l ((sl i X) Ψ)) -/ ring
  have h2 : e i f f (G j) = -e j f f (G i) := by
    ext X
    --> X : Cf  ⊢ ((((e i) f) f) (G j)) X = (-(((e j) f) f) (G i)) X
    simp only [NS.neg_apply, e_apply, idef, sl_apply, h, ← integral_const_mul, ← integral_neg]
    --> ⊢ ∫ (a : Space), f (X i) * (f a * (f (update X i a j) * l ((sl j (update X i a)) Ψ))) = ∫ (a : Space), -(f (X j) * (f a * (f (update X j a i) * l ((sl i (update X j a)) Ψ))))
    congr 1; ext y
    --> y : Space
    --> ⊢ f (X i) * (f y * (f (update X i y j) * l ((sl j (update X i y)) Ψ))) = -(f (X j) * (f y * (f (update X j y i) * l ((sl i (update X j y)) Ψ))))
    rw [show sl j (update X i y) Ψ = -sl i (update X j y) Ψ by ext z; simp; rw [a.up n, update_comm n], hl,
      update_of_ne n, update_of_ne n.symm]; /-> ⊢ f (X i) * (f y * (f (X j) * -l ((sl i (update X j y)) Ψ))) = -(f (X j) * (f y * (f (X i) * l ((sl i (update X j y)) Ψ)))) -/ ring
  have h3 : ⟪e i f f (G i), e j f f (G j)⟫ = ⟪e j f f (G i), e i f f (G j)⟫ := by
    rw [← e_adj j, ← e_comm n, e_adj i]
  rw [h1, h1, h2] at h3; isimp [] at h3
  --> h3 : ⟪f, f⟫ * (⟪f, f⟫ * ⟪G i, G j⟫) = -⟪(((e j) f) f) (G i), (((e j) f) f) (G i)⟫
  have := real_inner_self_nonneg (x := e j f f (G i))
  --> this : 0 ≤ ⟪(((e j) f) f) (G i), (((e j) f) f) (G i)⟫
  by_contra c; have := mul_pos p (mul_pos p (not_le.1 c)); /-> c : ¬⟪G i, G j⟫ ≤ 0;  this : 0 < ⟪f, f⟫ * (⟪f, f⟫ * ⟪G i, G j⟫)  ⊢ False -/ linarith

def spin (i : Fin 46) : Bool := decide (i.val < 23)
def sp (σ : Bool) : Finset (Fin 46) := univ.filter (spin · = σ)
def AS (Ψ : W) := ∀ i j, i ≠ j → spin i = spin j → Anti i j Ψ
@[simp] lemma mem_sp {σ} : i ∈ sp σ ↔ spin i = σ := by simp [sp]
lemma sum_sp {M : Type*} [AddCommMonoid M] (σ : Bool) (f : Fin 46 → M) : ∑ i, f i = ∑ i ∈ sp σ, f i + ∑ i ∈ sp (!σ), f i := by
  rw [← sum_add_sum_compl (sp σ)]; congr 2; ext i; /-> i : Fin 46  ⊢ i ∈ (sp σ)ᶜ ↔ i ∈ sp !σ -/ simp [Bool.eq_not]
attribute [irreducible] sp
lemma AS.an (a : AS Ψ) {σ} (hi : i ∈ sp σ) (hj : j ∈ sp σ) (n : i ≠ j) : Anti i j Ψ :=
  a i j n ((mem_sp.1 hi).trans (mem_sp.1 hj).symm)
lemma AS.t2 (a : AS Ψ) (σ) (f : V) (l : V → ℝ) (hl : ∀ f, l (-f) = -l f) (G : Fin 46 → W)
    (h : ∀ j X, G j X = f (X j) * l (sl j X Ψ)) : ⟪∑ i ∈ sp σ, G i, ∑ i ∈ sp σ, G i⟫ ≤ ∑ i ∈ sp σ, ⟪G i, G i⟫ := by
  rw [sum_inner]; refine sum_le_sum fun i hi => ?_
  --> i : Fin 46;  hi : i ∈ sp σ  ⊢ ⟪G i, ∑ i ∈ sp σ, G i⟫ ≤ ⟪G i, G i⟫
  rw [inner_sum, ← add_sum_erase _ _ hi, add_le_iff_nonpos_right]
  --> ⊢ ∑ x ∈ (sp σ).erase i, ⟪G i, G x⟫ ≤ 0
  exact sum_nonpos fun j hj => (a.an hi (mem_erase.1 hj).2 (mem_erase.1 hj).1.symm).neg (mem_erase.1 hj).1.symm f l hl G h
def En (σ : Bool) : V →ₗ[ℝ] V →ₗ[ℝ] W →ₗ[ℝ] W := ∑ i ∈ sp σ, e i
def Et : V →ₗ[ℝ] V →ₗ[ℝ] W →ₗ[ℝ] W := ∑ i, e i
lemma En_def (σ) (f g : V) (Ψ : W) : En σ f g Ψ = ∑ i ∈ sp σ, e i f g Ψ := by simp [En]
lemma Et_def (f g : V) (Ψ : W) : Et f g Ψ = ∑ i, e i f g Ψ := by simp [Et]
attribute [irreducible] En Et
lemma Et_sp (σ) (f g : V) (Ψ : W) : Et f g Ψ = En σ f g Ψ + En (!σ) f g Ψ := by rw [Et_def, En_def, En_def, sum_sp σ]
lemma En_adj (σ) (f g : V) (Φ Ψ : W) : ⟪En σ f g Φ, Ψ⟫ = ⟪Φ, En σ g f Ψ⟫ := by isimp [En_def, e_adj]
lemma Et_adj (f g : V) (Φ Ψ : W) : ⟪Et f g Φ, Ψ⟫ = ⟪Φ, Et g f Ψ⟫ := by isimp [Et_def, e_adj]
lemma En_sym (σ) (f g : V) (Ψ : W) : ⟪Ψ, En σ f g Ψ⟫ = ⟪Ψ, En σ g f Ψ⟫ := by rw [← En_adj, real_inner_comm]
def ga (Ψ : W) : V →ₗ[ℝ] V →ₗ[ℝ] ℝ := LinearMap.mk₂ ℝ (fun f g => ⟪Ψ, Et f g Ψ⟫)
  (by intros; isimp []) (by intros; isimp []) (by intros; isimp []) (by intros; /-> c✝ : ℝ;  m✝ n✝ : V  ⊢ ⟪Ψ, ((Et m✝) (c✝ • n✝)) Ψ⟫ = c✝ • ⟪Ψ, ((Et m✝) n✝) Ψ⟫ -/ isimp [])
lemma ga_def (Ψ : W) (f g) : ga Ψ f g = ⟪Ψ, Et f g Ψ⟫ := rfl
lemma ga_sym (Ψ : W) (f g) : ga Ψ f g = ga Ψ g f := by rw [ga_def, ga_def, ← Et_adj, real_inner_comm]
lemma ga_sp (Ψ : W) (f g) : ga Ψ f g = ⟪Ψ, En true f g Ψ⟫ + ⟪Ψ, En false f g Ψ⟫ := by
  rw [ga_def, Et_sp true, inner_add_right]; /-> ⊢ ⟪Ψ, (((En true) f) g) Ψ⟫ + ⟪Ψ, (((En !true) f) g) Ψ⟫ = ⟪Ψ, (((En true) f) g) Ψ⟫ + ⟪Ψ, (((En false) f) g) Ψ⟫ -/ rfl
lemma ex_ga (Ψ : W) (f g : V) : Ex Ψ (fun ψ => ⟪f, ψ⟫ * ⟪g, ψ⟫) (ga Ψ f g) := by
  rw [ga_def, Et_def, inner_sum]
  --> ⊢ Ex Ψ (fun ψ => ⟪f, ψ⟫ * ⟪g, ψ⟫) (∑ i, ⟪Ψ, (((e i) f) g) Ψ⟫)
  exact ex_of _ _ fun j X => by isimp [sl_e, real_inner_comm f]; /-> j : Fin 46;  X : Cf  ⊢ ⟪f, (sl j X) Ψ⟫ * ⟪g, (sl j X) Ψ⟫ = ⟪g, (sl j X) Ψ⟫ * ⟪f, (sl j X) Ψ⟫ -/ ring
lemma ex_one (Ψ : W) : Ex Ψ (fun ψ => ⟪ψ, ψ⟫) (46 * ⟪Ψ, Ψ⟫) := by
  have := ex_of (Ψ := Ψ) (q := fun ψ => ⟪ψ, ψ⟫) (fun _ => Ψ) (fun _ => Ψ) fun _ _ => rfl
  --> this : Ex Ψ (fun ψ => ⟪ψ, ψ⟫) (∑ j, ⟪Ψ, Ψ⟫)
  simpa using this
lemma En_nn (σ) (f : V) (Ψ : W) : 0 ≤ ⟪Ψ, En σ f f Ψ⟫ := by
  rw [En_def, inner_sum]
  --> ⊢ 0 ≤ ∑ i ∈ sp σ, ⟪Ψ, (((e i) f) f) Ψ⟫
  exact sum_nonneg fun j _ => (sl_inner j _ _).nn fun X => mul_nonneg (w0_nn _) (by
    --> j : Fin 46;  x✝ : j ∈ sp σ;  X : Cf  ⊢ 0 ≤ ⟪(sl j X) Ψ, (sl j X) ((((e j) f) f) Ψ)⟫
    isimp [sl_e, real_inner_comm f]; /-> ⊢ 0 ≤ ⟪f, (sl j X) Ψ⟫ * ⟪f, (sl j X) Ψ⟫ -/ exact mul_self_nonneg _)
lemma AS.en2 (a : AS Ψ) (σ) (f g : V) : ⟪En σ f g Ψ, En σ f g Ψ⟫ ≤ ⟪f, f⟫ * ⟪Ψ, En σ g g Ψ⟫ := by
  rw [En_def]; refine (a.t2 σ f (⟪g, ·⟫) (by simp) _ (fun j X => e_apply ..)).trans_eq ?_
  --> ⊢ ∑ i ∈ sp σ, ⟪(((e i) f) g) Ψ, (((e i) f) g) Ψ⟫ = ⟪f, f⟫ * ⟪Ψ, (((En σ) g) g) Ψ⟫
  isimp [En_def, e_adj, e_e, mul_sum]
lemma par {H : Type*} [NormedAddCommGroup H] [InnerProductSpace ℝ H] (x y : H) : ⟪x + y, x + y⟫ ≤ 2 * (⟪x, x⟫ + ⟪y, y⟫) := by
  have := real_inner_self_nonneg (x := x - y); isimp [] at this ⊢; /-> this : 0 ≤ ⟪x, x⟫ - ⟪y, x⟫ - (⟪x, y⟫ - ⟪y, y⟫)  ⊢ ⟪x, x⟫ + ⟪y, x⟫ + (⟪x, y⟫ + ⟪y, y⟫) ≤ 2 * (⟪x, x⟫ + ⟪y, y⟫) -/ linarith
lemma AS.et2 (a : AS Ψ) (f g : V) : ⟪Et f g Ψ, Et f g Ψ⟫ ≤ 2 * ⟪f, f⟫ * ga Ψ g g := by
  rw [Et_sp true, ga_sp, Bool.not_true]; /-> ⊢ ⟪(((En true) f) g) Ψ + (((En false) f) g) Ψ, (((En true) f) g) Ψ + (((En false) f) g) Ψ⟫ ≤ 2 * ⟪f, f⟫ * (⟪Ψ, (((En true) g) g) Ψ⟫ + ⟪Ψ, (((En false) g) g) Ψ⟫) -/ linarith [par (En true f g Ψ) (En false f g Ψ), a.en2 true f g, a.en2 false f g]
lemma AS.le1 (a : AS Ψ) (σ) (f : V) : ⟪Ψ, En σ f f Ψ⟫ ≤ ⟪f, f⟫ * ⟪Ψ, Ψ⟫ := by
  have h := (real_inner_mul_inner_self_le Ψ (En σ f f Ψ)).trans (mul_le_mul_of_nonneg_left (a.en2 σ f f) real_inner_self_nonneg)
  --> h : ⟪Ψ, (((En σ) f) f) Ψ⟫ * ⟪Ψ, (((En σ) f) f) Ψ⟫ ≤ ⟪Ψ, Ψ⟫ * (⟪f, f⟫ * ⟪Ψ, (((En σ) f) f) Ψ⟫)
  have := mul_nonneg (real_inner_self_nonneg (x := f)) (real_inner_self_nonneg (x := Ψ))
  --> this : 0 ≤ ⟪f, f⟫ * ⟪Ψ, Ψ⟫
  by_contra c; /-> c : ¬⟪Ψ, (((En σ) f) f) Ψ⟫ ≤ ⟪f, f⟫ * ⟪Ψ, Ψ⟫  ⊢ False -/ nlinarith
lemma AS.le2 (a : AS Ψ) (h : ⟪Ψ, Ψ⟫ = 1) (f : V) : ga Ψ f f ≤ 2 * ⟪f, f⟫ := by
  have := fun σ => a.le1 σ f; rw [h] at this; rw [ga_sp]; /-> this : ∀ (σ : Bool), ⟪Ψ, (((En σ) f) f) Ψ⟫ ≤ ⟪f, f⟫ * 1  ⊢ ⟪Ψ, (((En true) f) f) Ψ⟫ + ⟪Ψ, (((En false) f) f) Ψ⟫ ≤ 2 * ⟪f, f⟫ -/ linarith [this true, this false]
lemma AS.en (a : AS Ψ) (σ) (f g : V) : AS (En σ f g Ψ) := by
  intro i j n s X
  --> i j : Fin 46;  n : i ≠ j;  s : spin i = spin j;  X : Cf
  --> ⊢ ((((En σ) f) g) Ψ) (X ∘ ⇑(Equiv.swap i j)) = -((((En σ) f) g) Ψ) X
  simp only [En_def, NS.sum_apply, ← sum_neg_distrib]
  --> ⊢ ∑ i_1 ∈ sp σ, ((((e i_1) f) g) Ψ) (X ∘ ⇑(Equiv.swap i j)) = ∑ x ∈ sp σ, -((((e x) f) g) Ψ) X
  refine sum_equiv (Equiv.swap i j) (fun k => ?_) fun k _ => ?_
  --> k : Fin 46  ⊢ k ∈ sp σ ↔ (Equiv.swap i j) k ∈ sp σ
  · simp only [mem_sp, Equiv.swap_apply_def]; /-> ⊢ spin k = σ ↔ spin (if k = i then j else if k = j then i else k) = σ -/ split_ifs <;> simp_all
  --> k : Fin 46;  x✝ : k ∈ sp σ
  --> ⊢ ((((e k) f) g) Ψ) (X ∘ ⇑(Equiv.swap i j)) = -((((e ((Equiv.swap i j) k)) f) g) Ψ) X
  · rw [e_apply, e_apply, show sl k (X ∘ Equiv.swap i j) Ψ = -sl (Equiv.swap i j k) X Ψ by
      ext y; simp only [sl_apply, NS.neg_apply]; /-> y : Space  ⊢ Ψ (update (X ∘ ⇑(Equiv.swap i j)) k y) = -Ψ (update X ((Equiv.swap i j) k) y) -/ rw [← a i j n s, update_comp_eq_of_injective _ (Equiv.injective _)]]
    --> ⊢ f ((X ∘ ⇑(Equiv.swap i j)) k) * ⟪g, -(sl ((Equiv.swap i j) k) X) Ψ⟫ = -(f (X ((Equiv.swap i j) k)) * ⟪g, (sl ((Equiv.swap i j) k) X) Ψ⟫)
    simp
lemma En_comm (σ τ) (f g h k : V) (Ψ : W) : En σ f g (En τ h k Ψ) = En τ h k (En σ f g Ψ) +
    if σ = τ then ⟪g, h⟫ • En σ f k Ψ - ⟪k, f⟫ • En σ h g Ψ else 0 := by
  have (i j : Fin 46) : e i f g (e j h k Ψ) = e j h k (e i f g Ψ) + if i = j then ⟪g, h⟫ • e i f k Ψ - ⟪k, f⟫ • e i h g Ψ else 0 := by
    split_ifs with n
    --> n : i = j
    --> ⊢ (((e i) f) g) ((((e j) h) k) Ψ) = (((e j) h) k) ((((e i) f) g) Ψ) + (⟪g, h⟫ • (((e i) f) k) Ψ - ⟪k, f⟫ • (((e i) h) g) Ψ)
    · subst n; /-> ⊢ (((e i) f) g) ((((e i) h) k) Ψ) = (((e i) h) k) ((((e i) f) g) Ψ) + … -/ simp [e_e]
    --> n : ¬i = j  ⊢ (((e i) f) g) ((((e j) h) k) Ψ) = (((e j) h) k) ((((e i) f) g) Ψ) + 0
    · simp [e_comm n]
  rw [En_def σ, En_def τ, En_def τ, En_def σ]
  --> ⊢ ∑ i ∈ sp σ, (((e i) f) g) (∑ i ∈ sp τ, (((e i) h) k) Ψ) = ∑ i ∈ sp τ, (((e i) h) k) (∑ i ∈ sp σ, (((e i) f) g) Ψ) + …
  simp only [map_sum, this, sum_add_distrib]; rw [sum_comm]; congr 1
  --> ⊢ (∑ x ∈ sp σ, ∑ x_1 ∈ sp τ, if x = x_1 then ⟪g, h⟫ • (((e x) f) k) Ψ - ⟪k, f⟫ • (((e x) h) g) Ψ else 0) = …
  simp only [sum_ite_eq]; split_ifs with n
  --> n : σ = τ  ⊢ (∑ x ∈ sp σ, if x ∈ sp τ then … else 0) = …
  · subst n; rw [sum_ite_of_true (fun _ h => h)]; /-> ⊢ ∑ x ∈ sp σ, (⟪g, h⟫ • (((e x) f) k) Ψ - ⟪k, f⟫ • (((e x) h) g) Ψ) = … -/ simp [En_def, smul_sum]
  --> n : ¬σ = τ
  --> ⊢ (∑ x ∈ sp σ, if x ∈ sp τ then ⟪g, h⟫ • (((e x) f) k) Ψ - ⟪k, f⟫ • (((e x) h) g) Ψ else 0) = 0
  · exact sum_eq_zero fun i hi => by rw [if_neg]; /-> i : Fin 46;  hi : i ∈ sp σ  ⊢ i ∉ sp τ -/ simp_all
lemma AS.r1 (a : AS Ψ) (σ) (f g h : V) : En σ f g (En σ h g Ψ) = ⟪g, h⟫ • En σ f g Ψ := by
  rw [En_def σ f, En_def σ f, smul_sum]; refine sum_congr rfl fun i hi => ?_
  --> i : Fin 46;  hi : i ∈ sp σ  ⊢ (((e i) f) g) ((((En σ) h) g) Ψ) = ⟪g, h⟫ • (((e i) f) g) Ψ
  rw [En_def, map_sum, sum_eq_single_of_mem i hi fun j hj n => (a.an hi hj n.symm).ee0 n.symm .., e_e]
lemma AS.sub {Φ : W} (a : AS Ψ) (b : AS Φ) : AS (Ψ - Φ) := fun i j n s X => by
  --> ⊢ (Ψ - Φ) (X ∘ ⇑(Equiv.swap i j)) = -(Ψ - Φ) X
  simp only [NS.sub_apply, a i j n s X, b i j n s X]; /-> ⊢ -Ψ X - -Φ X = -(Ψ X - Φ X) -/ ring
lemma AS.smul (a : AS Ψ) (c : ℝ) : AS (c • Ψ) := fun i j n s X => by simp [a i j n s X]
lemma AS.r2 (a : AS Ψ) (σ) (f g h : V) : En σ g h (En σ g f Ψ) = ⟪g, h⟫ • En σ g f Ψ := by
  have k (Φ) (b : AS Φ) : ⟪En σ g h (En σ g f Ψ) - ⟪g, h⟫ • En σ g f Ψ, Φ⟫ = 0 := by isimp [En_adj, b.r1]; /-> ⊢ ⟪g, h⟫ * ⟪Ψ, (((En σ) f) g) Φ⟫ - ⟪g, h⟫ * ⟪Ψ, (((En σ) f) g) Φ⟫ = 0 -/ ring
  exact sub_eq_zero.1 (inner_self_eq_zero.1 (k _ (((a.en σ g f).en σ g h).sub ((a.en σ g f).smul _))))

section core
variable {c : V} (a : AS Ψ) (n1 : ⟪Ψ, Ψ⟫ = 1) (hc : ⟪c, c⟫ = 1)
def hv (Ψ : W) (c : V) (σ : Bool) : W := Ψ - En σ c c Ψ
def hn (Ψ : W) (c : V) (σ : Bool) : ℝ := ⟪hv Ψ c σ, hv Ψ c σ⟫
def Nh (Ψ : W) (c : V) : ℝ := hn Ψ c true + hn Ψ c false
lemma Nh_nn (Ψ c) : 0 ≤ Nh Ψ c := add_nonneg real_inner_self_nonneg real_inner_self_nonneg
include a in
lemma AS.hv (σ) : AS (hv Ψ c σ) := a.sub (a.en σ c c)
include a hc
lemma hv0 (σ) (f : V) : En σ f c (hv Ψ c σ) = 0 := by isimp [hv, a.r1, hc]; /-> ⊢ (((En σ) f) c) Ψ - 1 • (((En σ) f) c) Ψ = 0 -/ simp
include n1 in
lemma Nh_eq : Nh Ψ c = 2 - ga Ψ c c := by isimp [Nh, hn, hv, En_adj, a.r1, hc, n1, ga_sp]; /-> ⊢ 1 - ⟪Ψ, (((En true) c) c) Ψ⟫ - (⟪Ψ, (((En true) c) c) Ψ⟫ - 1 * ⟪Ψ, (((En true) c) c) Ψ⟫) + (1 - ⟪Ψ, (((En false) c) c) Ψ⟫ - (⟪Ψ, (((En false) c) c) Ψ⟫ - 1 * ⟪Ψ, (((En false) c) c) Ψ⟫)) = 2 - (⟪Ψ, (((En true) c) c) Ψ⟫ + ⟪Ψ, (((En false) c) c) Ψ⟫) -/ ring
lemma t3 (σ) (z : V) : ⟪En σ c z Ψ - ⟪c, z⟫ • Ψ, En σ c z Ψ - ⟪c, z⟫ • Ψ⟫ ≤ ⟪z, z⟫ * hn Ψ c σ := by
  have h : En σ c z Ψ - ⟪c, z⟫ • Ψ = En σ c (z - ⟪c, z⟫ • c) (hv Ψ c σ) - ⟪c, z⟫ • hv Ψ c σ := by
    isimp [hv, a.r2, hc]; /-> ⊢ (((En σ) c) z) Ψ - ⟪c, z⟫ • Ψ = (((En σ) c) z) Ψ - ⟪c, z⟫ • (((En σ) c) c) Ψ - (⟪c, z⟫ • (((En σ) c) c) Ψ - ⟪c, z⟫ • 1 • (((En σ) c) c) Ψ) - ⟪c, z⟫ • (Ψ - (((En σ) c) c) Ψ) -/ module
  have h1 := (a.hv (c := c) σ).en2 σ c (z - ⟪c, z⟫ • c)
  --> h1 : ⟪(((En σ) c) (z - ⟪c, z⟫ • c)) (hv Ψ c σ), (((En σ) c) (z - ⟪c, z⟫ • c)) (hv Ψ c σ)⟫ ≤ ⟪c, c⟫ * ⟪hv Ψ c σ, (((En σ) (z - ⟪c, z⟫ • c)) (z - ⟪c, z⟫ • c)) (hv Ψ c σ)⟫
  have h2 := (a.hv (c := c) σ).le1 σ (z - ⟪c, z⟫ • c)
  --> h2 : ⟪hv Ψ c σ, (((En σ) (z - ⟪c, z⟫ • c)) (z - ⟪c, z⟫ • c)) (hv Ψ c σ)⟫ ≤ ⟪z - ⟪c, z⟫ • c, z - ⟪c, z⟫ • c⟫ * ⟪hv Ψ c σ, hv Ψ c σ⟫
  have h3 : ⟪En σ c (z - ⟪c, z⟫ • c) (hv Ψ c σ), hv Ψ c σ⟫ = 0 := by rw [En_adj, hv0 a hc]; /-> ⊢ ⟪hv Ψ c σ, 0⟫ = 0 -/ simp
  have h4 : ⟪z - ⟪c, z⟫ • c, z - ⟪c, z⟫ • c⟫ = ⟪z, z⟫ - ⟪c, z⟫ ^ 2 := by isimp [hc, real_inner_comm c z]; /-> ⊢ ⟪z, z⟫ - ⟪c, z⟫ * ⟪c, z⟫ - (⟪c, z⟫ * ⟪c, z⟫ - ⟪c, z⟫ * (⟪c, z⟫ * 1)) = ⟪z, z⟫ - ⟪c, z⟫ ^ 2 -/ ring
  rw [h, real_inner_sub_sub_self, real_inner_smul_right, h3, real_inner_smul_right, real_inner_smul_left, hn]
  --> ⊢ ⟪(((En σ) c) (z - ⟪c, z⟫ • c)) (hv Ψ c σ), (((En σ) c) (z - ⟪c, z⟫ • c)) (hv Ψ c σ)⟫ - 2 * (⟪c, z⟫ * 0) + ⟪c, z⟫ * (⟪c, z⟫ * ⟪hv Ψ c σ, hv Ψ c σ⟫) ≤ ⟪z, z⟫ * ⟪hv Ψ c σ, hv Ψ c σ⟫
  rw [hc] at h1; rw [h4] at h2; /-> h1 : ⟪(((En σ) c) (z - ⟪c, z⟫ • c)) (hv Ψ c σ), (((En σ) c) (z - ⟪c, z⟫ • c)) (hv Ψ c σ)⟫ ≤ 1 * ⟪hv Ψ c σ, (((En σ) (z - ⟪c, z⟫ • c)) (z - ⟪c, z⟫ • c)) (hv Ψ c σ)⟫;  h2 : … ≤ (⟪z, z⟫ - ⟪c, z⟫ ^ 2) * ⟪hv Ψ c σ, hv Ψ c σ⟫ -/ linarith
lemma t3' (z : V) : ⟪Et c z Ψ - (2 * ⟪c, z⟫) • Ψ, Et c z Ψ - (2 * ⟪c, z⟫) • Ψ⟫ ≤ 2 * ⟪z, z⟫ * Nh Ψ c := by
  rw [show Et c z Ψ - (2 * ⟪c, z⟫) • Ψ = (En true c z Ψ - ⟪c, z⟫ • Ψ) + (En false c z Ψ - ⟪c, z⟫ • Ψ) by
    rw [Et_sp true, Bool.not_true]; /-> ⊢ (((En true) c) z) Ψ + (((En false) c) z) Ψ - (2 * ⟪c, z⟫) • Ψ = … -/ module]
  --> ⊢ ⟪(((En true) c) z) Ψ - ⟪c, z⟫ • Ψ + ((((En false) c) z) Ψ - ⟪c, z⟫ • Ψ), (((En true) c) z) Ψ - ⟪c, z⟫ • Ψ + ((((En false) c) z) Ψ - ⟪c, z⟫ • Ψ)⟫ ≤ 2 * ⟪z, z⟫ * Nh Ψ c
  refine (par _ _).trans ?_; unfold Nh; /-> ⊢ 2 * (⟪(((En true) c) z) Ψ - ⟪c, z⟫ • Ψ, (((En true) c) z) Ψ - ⟪c, z⟫ • Ψ⟫ + ⟪(((En false) c) z) Ψ - ⟪c, z⟫ • Ψ, (((En false) c) z) Ψ - ⟪c, z⟫ • Ψ⟫) ≤ 2 * ⟪z, z⟫ * (hn Ψ c true + hn Ψ c false) -/ linarith [t3 a hc true z, t3 a hc false z]
lemma spect (σ τ) (z u : V) (hu : σ = τ → ⟪u, c⟫ = 0) {l : ℝ} (hl : 0 < l) :
    ⟪Ψ, En τ z u Ψ⟫ - ⟪En σ c c Ψ, En τ z u Ψ⟫ ≤ ⟪z + l • u, z + l • u⟫ / (4 * l) * hn Ψ c σ := by
  have k (f Φ) : ⟪hv Ψ c σ, En σ c f Φ⟫ = 0 := by rw [← En_adj, hv0 a hc]; /-> ⊢ ⟪0, Φ⟫ = 0 -/ simp
  have h : ⟪hv Ψ c σ, En τ z u (En σ c c Ψ)⟫ = 0 := by
    rw [En_comm, inner_add_right, k]; split_ifs with n
    --> n : τ = σ  ⊢ 0 + ⟪hv Ψ c σ, ⟪u, c⟫ • (((En τ) z) c) Ψ - ⟪c, z⟫ • (((En τ) c) u) Ψ⟫ = 0
    · subst n; isimp [k, hu rfl]; /-> hu : τ = τ → ⟪u, c⟫ = 0;  k : ∀ (f : V) (Φ : W), ⟪hv Ψ c τ, (((En τ) c) f) Φ⟫ = 0  ⊢ 0 + (0 * ⟪hv Ψ c τ, (((En τ) z) c) Ψ⟫ - ⟪c, z⟫ * 0) = 0 -/ ring
    --> n : ¬τ = σ  ⊢ 0 + ⟪hv Ψ c σ, 0⟫ = 0
    · simp
  have h0 : ⟪Ψ, En τ z u Ψ⟫ - ⟪En σ c c Ψ, En τ z u Ψ⟫ = ⟪hv Ψ c σ, En τ z u (hv Ψ c σ)⟫ := by
    isimp [hv] at h ⊢; /-> h : ⟪Ψ, (((En τ) z) u) ((((En σ) c) c) Ψ)⟫ - ⟪(((En σ) c) c) Ψ, (((En τ) z) u) ((((En σ) c) c) Ψ)⟫ = 0  ⊢ … = ⟪Ψ, (((En τ) z) u) Ψ⟫ - ⟪(((En σ) c) c) Ψ, (((En τ) z) u) Ψ⟫ - (⟪Ψ, (((En τ) z) u) ((((En σ) c) c) Ψ)⟫ - ⟪(((En σ) c) c) Ψ, (((En τ) z) u) ((((En σ) c) c) Ψ)⟫) -/ linarith
  have h1 := (a.hv (c := c) σ).le1 τ (z + l • u)
  --> h1 : ⟪hv Ψ c σ, (((En τ) (z + l • u)) (z + l • u)) (hv Ψ c σ)⟫ ≤ ⟪z + l • u, z + l • u⟫ * ⟪hv Ψ c σ, hv Ψ c σ⟫
  have h2 := En_nn τ (z - l • u) (hv Ψ c σ)
  --> h2 : 0 ≤ ⟪hv Ψ c σ, (((En τ) (z - l • u)) (z - l • u)) (hv Ψ c σ)⟫
  rw [h0, div_mul_eq_mul_div, le_div_iff₀ (by positivity), hn]; refine le_trans ?_ h1
  --> ⊢ ⟪hv Ψ c σ, (((En τ) z) u) (hv Ψ c σ)⟫ * (4 * l) ≤ ⟪hv Ψ c σ, (((En τ) (z + l • u)) (z + l • u)) (hv Ψ c σ)⟫
  isimp [En_sym τ u z] at h2 ⊢; /-> h2 : 0 ≤ ⟪hv Ψ c σ, (((En τ) z) z) (hv Ψ c σ)⟫ - l * ⟪hv Ψ c σ, (((En τ) z) u) (hv Ψ c σ)⟫ - l * (⟪hv Ψ c σ, (((En τ) z) u) (hv Ψ c σ)⟫ - l * ⟪hv Ψ c σ, (((En τ) u) u) (hv Ψ c σ)⟫)  ⊢ … ≤ ⟪hv Ψ c σ, (((En τ) z) z) (hv Ψ c σ)⟫ + l * ⟪hv Ψ c σ, (((En τ) z) u) (hv Ψ c σ)⟫ + l * (⟪hv Ψ c σ, (((En τ) z) u) (hv Ψ c σ)⟫ + l * ⟪hv Ψ c σ, (((En τ) u) u) (hv Ψ c σ)⟫) -/ linarith
end core

def Ga (Ψ : W) (f g z u : V) : ℝ := ⟪Et g f Ψ, Et z u Ψ⟫ - ⟪g, z⟫ * ga Ψ f u
lemma Ga_eq (Ψ : W) (f g z u : V) : ∑ i, ∑ j ∈ univ.erase i, ⟪Ψ, e i f g (e j z u Ψ)⟫ = Ga Ψ f g z u := by
  simp only [sum_erase_eq_sub (mem_univ _), sum_sub_distrib, Ga, ga_def, Et_def, e_e]
  --> ⊢ ∑ x, ∑ j, ⟪Ψ, (((e x) f) g) ((((e j) z) u) Ψ)⟫ - ∑ x, ⟪Ψ, ⟪g, z⟫ • (((e x) f) u) Ψ⟫ = ⟪∑ i, (((e i) g) f) Ψ, ∑ i, (((e i) z) u) Ψ⟫ - ⟪g, z⟫ * ⟪Ψ, ∑ i, (((e i) f) u) Ψ⟫
  rw [sum_inner]; /-> ⊢ … = ∑ i, ⟪(((e i) g) f) Ψ, ∑ i, (((e i) z) u) Ψ⟫ - ⟪g, z⟫ * ⟪Ψ, ∑ i, (((e i) f) u) Ψ⟫ -/ isimp [e_adj, mul_sum]
section core
variable {c : V} (a : AS Ψ) (hc : ⟪c, c⟫ = 1) {l : ℝ} (hl : 0 < l) (z : V)
include a hc hl
lemma Ga0 : ga Ψ z c - ⟪z + l • c, z + l • c⟫ / (4 * l) * Nh Ψ c ≤ Ga Ψ c c z c := by
  have h1 := spect a hc true false z c (by simp) hl
  --> h1 : ⟪Ψ, (((En false) z) c) Ψ⟫ - ⟪(((En true) c) c) Ψ, (((En false) z) c) Ψ⟫ ≤ ⟪z + l • c, z + l • c⟫ / (4 * l) * hn Ψ c true
  have h2 := spect a hc false true z c (by simp) hl
  --> h2 : ⟪Ψ, (((En true) z) c) Ψ⟫ - ⟪(((En false) c) c) Ψ, (((En true) z) c) Ψ⟫ ≤ ⟪z + l • c, z + l • c⟫ / (4 * l) * hn Ψ c false
  have k (σ) : ⟪En σ c c Ψ, En σ z c Ψ⟫ = ⟪c, z⟫ * ⟪Ψ, En σ c c Ψ⟫ := by isimp [En_adj, a.r1]
  generalize ⟪z + l • c, z + l • c⟫ / (4 * l) = t at *
  --> t : ℝ;  h1 : ⟪Ψ, (((En false) z) c) Ψ⟫ - ⟪(((En true) c) c) Ψ, (((En false) z) c) Ψ⟫ ≤ t * hn Ψ c true
  --> h2 : ⟪Ψ, (((En true) z) c) Ψ⟫ - ⟪(((En false) c) c) Ψ, (((En true) z) c) Ψ⟫ ≤ t * hn Ψ c false
  --> ⊢ ((ga Ψ) z) c - t * Nh Ψ c ≤ Ga Ψ c c z c
  isimp [Ga, ga_sp, Et_sp true, Bool.not_true, Nh, k]; /-> ⊢ ⟪Ψ, (((En true) z) c) Ψ⟫ + ⟪Ψ, (((En false) z) c) Ψ⟫ - t * (hn Ψ c true + hn Ψ c false) ≤ ⟪c, z⟫ * ⟪Ψ, (((En true) c) c) Ψ⟫ + ⟪(((En false) c) c) Ψ, (((En true) z) c) Ψ⟫ + (⟪(((En true) c) c) Ψ, (((En false) z) c) Ψ⟫ + ⟪c, z⟫ * ⟪Ψ, (((En false) c) c) Ψ⟫) - ⟪c, z⟫ * (⟪Ψ, (((En true) c) c) Ψ⟫ + ⟪Ψ, (((En false) c) c) Ψ⟫) -/ linarith
lemma Ga1 {u : V} (hu : ⟪u, c⟫ = 0) :
    2 * ga Ψ z u - ⟪c, z⟫ * ga Ψ c u - 2 * (⟪z + l • u, z + l • u⟫ / (4 * l)) * Nh Ψ c ≤ Ga Ψ c c z u := by
  have h := fun σ τ => spect a hc σ τ z u (fun _ => hu) hl
  --> h : ∀ (σ τ : Bool), ⟪Ψ, (((En τ) z) u) Ψ⟫ - ⟪(((En σ) c) c) Ψ, (((En τ) z) u) Ψ⟫ ≤ ⟪z + l • u, z + l • u⟫ / (4 * l) * hn Ψ c σ
  generalize ⟪z + l • u, z + l • u⟫ / (4 * l) = t at *
  --> t : ℝ
  --> h : ∀ (σ τ : Bool), ⟪Ψ, (((En τ) z) u) Ψ⟫ - ⟪(((En σ) c) c) Ψ, (((En τ) z) u) Ψ⟫ ≤ t * hn Ψ c σ
  --> ⊢ 2 * ((ga Ψ) z) u - ⟪c, z⟫ * ((ga Ψ) c) u - 2 * t * Nh Ψ c ≤ Ga Ψ c c z u
  isimp [Ga, ga_sp, Et_sp true, Bool.not_true, Nh]; /-> ⊢ 2 * (⟪Ψ, (((En true) z) u) Ψ⟫ + ⟪Ψ, (((En false) z) u) Ψ⟫) - ⟪c, z⟫ * (⟪Ψ, (((En true) c) u) Ψ⟫ + ⟪Ψ, (((En false) c) u) Ψ⟫) - 2 * t * (hn Ψ c true + hn Ψ c false) ≤ ⟪(((En true) c) c) Ψ, (((En true) z) u) Ψ⟫ + ⟪(((En false) c) c) Ψ, (((En true) z) u) Ψ⟫ + (⟪(((En true) c) c) Ψ, (((En false) z) u) Ψ⟫ + ⟪(((En false) c) c) Ψ, (((En false) z) u) Ψ⟫) - ⟪c, z⟫ * (⟪Ψ, (((En true) c) u) Ψ⟫ + ⟪Ψ, (((En false) c) u) Ψ⟫) -/ linarith [h true true, h true false, h false true, h false false]
lemma Ga2 {u : V} (hu : ⟪u, c⟫ = 0) :
    2 * ⟪c, z⟫ * ga Ψ c u - ga Ψ z u - 2 * (⟪z - l • u, z - l • u⟫ / (4 * l)) * Nh Ψ c ≤ Ga Ψ z c c u := by
  have h := t3' a hc (z - l • u)
  --> h : ⟪((Et c) (z - l • u)) Ψ - (2 * ⟪c, z - l • u⟫) • Ψ, ((Et c) (z - l • u)) Ψ - (2 * ⟪c, z - l • u⟫) • Ψ⟫ ≤ 2 * ⟪z - l • u, z - l • u⟫ * Nh Ψ c
  have k := real_inner_self_nonneg (x := Et c z Ψ - (2 * ⟪c, z⟫) • Ψ + l • Et c u Ψ)
  --> k : 0 ≤ ⟪((Et c) z) Ψ - (2 * ⟪c, z⟫) • Ψ + l • ((Et c) u) Ψ, ((Et c) z) Ψ - (2 * ⟪c, z⟫) • Ψ + l • ((Et c) u) Ψ⟫
  rw [real_inner_comm] at hu
  --> hu : ⟪c, u⟫ = 0
  rw [show ⟪z - l • u, z - l • u⟫ = 4 * l * (⟪z - l • u, z - l • u⟫ / (4 * l)) by field_simp] at h
  --> h : … ≤ 2 * (4 * l * (⟪z - l • u, z - l • u⟫ / (4 * l))) * Nh Ψ c
  generalize ⟪z - l • u, z - l • u⟫ / (4 * l) = t at *
  --> t : ℝ;  h : … ≤ 2 * (4 * l * t) * Nh Ψ c
  --> ⊢ 2 * ⟪c, z⟫ * ((ga Ψ) c) u - ((ga Ψ) z) u - 2 * t * Nh Ψ c ≤ Ga Ψ z c c u
  refine le_of_mul_le_mul_left ?_ hl
  --> ⊢ l * (2 * ⟪c, z⟫ * ((ga Ψ) c) u - ((ga Ψ) z) u - 2 * t * Nh Ψ c) ≤ l * Ga Ψ z c c u
  isimp [Ga, ga_def, hc, hu, real_inner_comm Ψ (Et c u Ψ), real_inner_comm (Et c z Ψ) (Et c u Ψ)] at h k ⊢; linarith
end core

lemma t1 (O O' : Fin 46 → W →ₗ[ℝ] W) (ad : ∀ j Φ Φ', ⟪O j Φ, Φ'⟫ = ⟪Φ, O' j Φ'⟫)
    (cm : ∀ i j, i ≠ j → O' i (O j Ψ) = O j (O' i Ψ)) (s : ℝ) :
    ⟪∑ j, O j Ψ - s • Ψ, ∑ j, O j Ψ - s • Ψ⟫ = ⟪∑ j, O' j Ψ - s • Ψ, ∑ j, O' j Ψ - s • Ψ⟫ +
      ∑ j, ⟪O j Ψ, O j Ψ⟫ - ∑ j, ⟪O' j Ψ, O' j Ψ⟫ := by
  have h : ⟪∑ j, O j Ψ, ∑ j, O j Ψ⟫ - ⟪∑ j, O' j Ψ, ∑ j, O' j Ψ⟫ = ∑ j, ⟪O j Ψ, O j Ψ⟫ - ∑ j, ⟪O' j Ψ, O' j Ψ⟫ := by
    rw [sum_inner, sum_inner]; simp only [inner_sum, ← sum_sub_distrib]
    --> ⊢ ∑ x, ∑ x_1, (⟪(O x) Ψ, (O x_1) Ψ⟫ - ⟪(O' x) Ψ, (O' x_1) Ψ⟫) = ∑ x, (⟪(O x) Ψ, (O x) Ψ⟫ - ⟪(O' x) Ψ, (O' x) Ψ⟫)
    refine sum_congr rfl fun i _ => sum_eq_single_of_mem i (mem_univ _) fun j _ n => ?_
    --> i : Fin 46;  x✝¹ : i ∈ univ;  j : Fin 46;  x✝ : j ∈ univ;  n : j ≠ i
    --> ⊢ ⟪(O i) Ψ, (O j) Ψ⟫ - ⟪(O' i) Ψ, (O' j) Ψ⟫ = 0
    rw [ad, cm i j n.symm, real_inner_comm, ad, real_inner_comm, sub_self]
  have k : ⟪∑ j, O j Ψ, Ψ⟫ = ⟪∑ j, O' j Ψ, Ψ⟫ := by
    rw [sum_inner, sum_inner]; /-> ⊢ ∑ i, ⟪(O i) Ψ, Ψ⟫ = ∑ i, ⟪(O' i) Ψ, Ψ⟫ -/ exact sum_congr rfl fun j _ => by rw [ad, real_inner_comm]
  simp only [real_inner_sub_sub_self, real_inner_smul_right, k]; /-> ⊢ ⟪∑ j, (O j) Ψ, ∑ j, (O j) Ψ⟫ - 2 * (s * ⟪∑ j, (O' j) Ψ, Ψ⟫) + s * ⟪s • Ψ, Ψ⟫ = ⟪∑ j, (O' j) Ψ, ∑ j, (O' j) Ψ⟫ - 2 * (s * ⟪∑ j, (O' j) Ψ, Ψ⟫) + s * ⟪s • Ψ, Ψ⟫ + ∑ j, ⟪(O j) Ψ, (O j) Ψ⟫ - ∑ j, ⟪(O' j) Ψ, (O' j) Ψ⟫ -/ linarith

lemma step (j : Fin 46) (U U' : Cf → ℝ) (f g h k : V) (Φ Φ' : W) (hU : ∀ X, U' X = ∫ y, f y * h y * U (update X j y))
    (i1 : Integrable fun X => e j f g Φ X * e j h k Φ' X * U X) (i2 : BC U') :
    ∫ X, e j f g Φ X * e j h k Φ' X * U X = ∫ X, Φ X * e j g k Φ' X * U' X := by
  refine (slice j (hi i1)).eq (slice j (hi (i2.int (Φ * e j g k Φ').int))) fun X => ?_
  --> X : Cf
  --> ⊢ w0 (X j) * ∫ (y : Space), ((((e j) f) g) Φ) (update X j y) * ((((e j) h) k) Φ') (update X j y) * U (update X j y) = w0 (X j) * ∫ (y : Space), Φ (update X j y) * ((((e j) g) k) Φ') (update X j y) * U' (update X j y)
  congr 1
  --> ⊢ ∫ (y : Space), ((((e j) f) g) Φ) (update X j y) * ((((e j) h) k) Φ') (update X j y) * U (update X j y) = ∫ (y : Space), Φ (update X j y) * ((((e j) g) k) Φ') (update X j y) * U' (update X j y)
  have u (y) : U' (update X j y) = U' X := by simp [hU]
  simp only [NS.mul_apply, e_apply, sl_up, update_self, u]
  --> ⊢ ∫ (y : Space), f y * ⟪g, (sl j X) Φ⟫ * (h y * ⟪k, (sl j X) Φ'⟫) * U (update X j y) = ∫ (y : Space), Φ (update X j y) * (g y * ⟪k, (sl j X) Φ'⟫) * U' X
  trans (⟪g, sl j X Φ⟫ * ⟪k, sl j X Φ'⟫) * U' X
  --> ⊢ … = ⟪g, (sl j X) Φ⟫ * ⟪k, (sl j X) Φ'⟫ * U' X
  · rw [hU, ← integral_const_mul]; congr 1; ext; /-> x✝ : Space  ⊢ f x✝ * ⟪g, (sl j X) Φ⟫ * (h x✝ * ⟪k, (sl j X) Φ'⟫) * U (update X j x✝) = ⟪g, (sl j X) Φ⟫ * ⟪k, (sl j X) Φ'⟫ * (f x✝ * h x✝ * U (update X j x✝)) -/ ring
  --> ⊢ ⟪g, (sl j X) Φ⟫ * ⟪k, (sl j X) Φ'⟫ * U' X = ∫ (y : Space), Φ (update X j y) * (g y * ⟪k, (sl j X) Φ'⟫) * U' X
  · rw [idef g, mul_assoc, ← integral_mul_const]; congr 1; ext; simp; /-> x✝ : Space  ⊢ g x✝ * Φ (update X j x✝) * (⟪k, (sl j X) Φ'⟫ * U' X) = Φ (update X j x✝) * (g x✝ * ⟪k, (sl j X) Φ'⟫) * U' X -/ ring
lemma quart (n : i ≠ j) (v : Space → Space → ℝ) (hv : ∀ F : W, Integrable fun X => F X * v (X i) (X j))
    (f g h k : V) (U : Space → ℝ) (hU : BC U) (eU : ∀ x, U x = ∫ y, g y * k y * v x y) (Ψ : W) :
    HI (fun X => e i f f (e j g g Ψ) X * e i h h (e j k k Ψ) X * v (X i) (X j))
      ((∫ x, f x * h x * U x) * ⟪Ψ, e i f h (e j g k Ψ)⟫) := by
  refine ⟨hv (_ * _), ?_⟩
  --> ⊢ ∫ (x : Cf), … x = (∫ (x : Space), f x * h x * U x) * …
  have b : BC fun X : Cf => U (X i) := hU.comp (by fun_prop)
  rw [e_comm n f, e_comm n h, step j (fun X => v (X i) (X j)) (fun X => U (X i)) _ _ _ _ _ _ (fun X => by simp [eU, n]) (hv (_ * _)) b,
    ← e_comm n, step i (fun X => U (X i)) (fun _ => ∫ x, f x * h x * U x) _ _ _ _ _ _ (fun X => by simp) (b.int (NS.int (_ * _))) (BC.const _),
    integral_mul_const, mul_comm, idef]

lemma riesz (j : Fin 46) (c : V) (Ψ Φ : W) : ∃ t : V, (∀ x, t x = ⟪ed j c x Ψ, Φ⟫) ∧ ∀ f, ⟪e j c f Ψ, Φ⟫ = ⟪f, t⟫ := by
  have h := (((Ψ.nice.comp (p := fun z : Space × Cf => update z.2 j z.1) (by fun_prop)).lmul
    (c.bc.comp (p := fun z : Space × Cf => z.2 j) (by fun_prop))).mul' (μ := fun z => ‖z.1‖ + ‖z.2‖)
    (Φ.nice.comp continuous_snd) (fun z => by
      --> z : Space × Cf  ⊢ |‖z.1‖ + ‖z.2‖| ≤ 4 * (|‖update z.2 j z.1‖| + |‖z.2‖|)
      rw [abs_of_nonneg (by positivity), abs_norm, abs_norm]
      --> ⊢ ‖z.1‖ + ‖z.2‖ ≤ 4 * (‖update z.2 j z.1‖ + ‖z.2‖)
      linarith [nup' z.2 j z.1, norm_nonneg z.2, norm_nonneg z.1])).integral (ν := fun X => ‖X‖)
      (fun z => by rw [abs_norm]; exact le_trans (by simp) (le_abs_self _)) (fun z => le_trans (by simp) (le_abs_self _))
  --> h : Wt (fun X => ‖X‖) fun p => ∫ (y : Cf), c ((p, y).2 j) * Ψ (update (p, y).2 j (p, y).1) * Φ (p, y).2
  refine ⟨.mk _ h, fun x => by simp [idef, ed_apply], fun f => ?_⟩
  --> f : V
  --> ⊢ ⟪(((e j) c) f) Ψ, Φ⟫ = ⟪f, NS.mk (fun p => ∫ (y : Cf), c ((p, y).2 j) * Ψ (update (p, y).2 j (p, y).1) * Φ (p, y).2) h⟫
  have := (fubB Φ.int f.int (fun X x => c (X j) * Ψ (update X j x)) ((c.bc.comp (by fun_prop)).mul (Ψ.bc.comp (by fun_prop)))).2
  --> this : ∫ (x : Cf), (fun x => Φ x * ∫ (y : Space), f y * (c (x j) * Ψ (update x j y))) x = ∫ (y : Space), f y * ∫ (x : Cf), Φ x * (c (x j) * Ψ (update x j y))
  simp only [idef, e_apply, NS.mk_apply, sl_apply, mul_comm _ (Φ _)]
  --> ⊢ ∫ (x : Cf), Φ x * (c (x j) * ∫ (x_1 : Space), f x_1 * Ψ (update x j x_1)) = ∫ (x : Space), f x * ∫ (y : Cf), Φ y * (c (y j) * Ψ (update y j x))
  rw [← this]; /-> ⊢ … = ∫ (x : Cf), (fun x => Φ x * ∫ (y : Space), f y * (c (x j) * Ψ (update x j y))) x -/ simp only [mul_left_comm (f _), integral_const_mul]

def eta (n : ℕ) (u t : ℕ → V) : V →ₗ[ℝ] V where
  toFun ψ := ψ - ∑ b ∈ range n, ⟪u b, ψ⟫ • t b
  map_add' _ _ := by simp only [inner_add_right, add_smul, sum_add_distrib]; /-> ⊢ x✝¹ + x✝ - (∑ x ∈ range n, ⟪u x, x✝¹⟫ • t x + ∑ x ∈ range n, ⟪u x, x✝⟫ • t x) = x✝¹ - ∑ b ∈ range n, ⟪u b, x✝¹⟫ • t b + (x✝ - ∑ b ∈ range n, ⟪u b, x✝⟫ • t b) -/ abel
  map_smul' _ _ := by simp [inner_smul_right, smul_sub, smul_sum, mul_smul]
lemma eta_def (n u t ψ) : eta n u t ψ = ψ - ∑ b ∈ range n, ⟪u b, ψ⟫ • t b := rfl

structure St (Ψ : W) : Prop where
  a : AS Ψ
  n : ⟪Ψ, Ψ⟫ = 1
  c : ∃ R, ∀ X, Ψ X ≠ 0 → ‖X‖ ≤ R
def PQ (q : Space → V → ℝ) := (∀ p, q p 0 = 0) ∧ ∀ ψ : Space × Cf → V, PV ψ → BC (fun z => q z.1 (ψ z))
lemma St.pb (s : St Ψ) {q : Space → V → ℝ} (h : PQ q) : Wt (fun z : Space × Cf => ‖z.2‖) (fun z => dens Ψ (q z.1) z.2) := by
  obtain ⟨R, hR⟩ := s.c
  --> R : ℝ;  hR : ∀ (X : Cf), Ψ X ≠ 0 → ‖X‖ ≤ R
  refine Wt.sum _ fun j => (w0.nice.comp (p := fun z : Space × Cf => z.2 j) (by fun_prop)).mul'
    ((h.2 _ (PV.sl j Ψ continuous_snd)).wt_of (ν := fun z => ‖z.2‖ - ‖z.2 j‖) R fun z hz => ?_) fun z => ?_
  --> j : Fin 46;  z : Space × Cf;  hz : q z.1 ((sl j z.2) Ψ) ≠ 0  ⊢ |‖z.2‖ - ‖z.2 j‖| ≤ R
  · obtain ⟨y, hy⟩ : ∃ y, Ψ (update z.2 j y) ≠ 0 := by
      by_contra! k; /-> k : ∀ (y : Space), Ψ (update z.2 j y) = 0  ⊢ False -/ exact hz (by rw [show sl j z.2 Ψ = 0 by ext; simp [k], h.1])
    rw [abs_of_nonneg (sub_nonneg.2 (norm_le_pi_norm _ _))]; /-> ⊢ ‖z.2‖ - ‖z.2 j‖ ≤ R -/ linarith [hR _ hy, nup z.2 j y]
  --> j : Fin 46;  z : Space × Cf  ⊢ |‖z.2‖| ≤ 4 * (|‖z.2 j‖| + |‖z.2‖ - ‖z.2 j‖|)
  · simp only [abs_norm]; /-> ⊢ ‖z.2‖ ≤ 4 * (‖z.2 j‖ + |‖z.2‖ - ‖z.2 j‖|) -/ linarith [le_abs_self (‖z.2‖ - ‖z.2 j‖), norm_nonneg z.2]
lemma Wt.int1 {F : Space × Cf → ℝ} (h : Wt (fun z => ‖z.2‖) F) (p : Space) : Integrable fun X => F (p, X) :=
  (h.comp (p := fun X => (p, X)) (by fun_prop)).int
lemma dens_hi {q : Space → V → ℝ} {m : Space → ℝ} {r : V → ℝ} (h : ∀ ψ, HI (fun p => m p * q p ψ) (r ψ)) (X) :
    HI (fun p => m p * dens Ψ (q p) X) (dens Ψ r X) :=
  (HI.sum univ fun j _ => (h (sl j X Ψ)).cm (w0 (X j))).cg (fun p => by simp [dens, mul_sum, mul_left_comm]) rfl
section loc
variable (n : ℕ) (u t : ℕ → V)
def Nq (Ψ : W) (x : Space) := ∫ X, dens Ψ (fun ψ => eta n u t ψ x ^ 2) X
lemma pq_eta : PQ fun x ψ => eta n u t ψ x ^ 2 :=
  ⟨by simp, fun ψ h => (PV.ev (by simp only [eta_def]; fun_prop) continuous_fst).pow 2⟩
lemma St.nq (s : St Ψ) (m : V) : ∃ v, HI (fun x => m x * Nq n u t Ψ x) v ∧ Ex Ψ (fun ψ => ⟪m * eta n u t ψ, eta n u t ψ⟫) v := by
  obtain ⟨v, a, b⟩ := fub (ji m.int (s.pb (pq_eta n u t)))
  --> v : ℝ
  --> a : HI (fun x => ∫ (y : Cf), m (x, y).1 * dens Ψ (fun ψ => ((eta n u t) ψ) (x, y).1 ^ 2) (x, y).2) v
  --> b : HI (fun y => ∫ (x : Space), m (x, y).1 * dens Ψ (fun ψ => ((eta n u t) ψ) (x, y).1 ^ 2) (x, y).2) v
  refine ⟨v, a.cg (fun x => (integral_const_mul _ _).symm) rfl, b.cg (fun X => ?_) rfl⟩
  --> X : Cf
  --> ⊢ dens Ψ … X = ∫ (x : Space), m (x, X).1 * dens Ψ (fun ψ => ((eta n u t) ψ) (x, X).1 ^ 2) (x, X).2
  exact (dens_hi (q := fun x ψ => eta n u t ψ x ^ 2) (fun ψ => (hin _ _).cg (fun x => by simp; ring) rfl) X).2.symm
lemma Nq_nn (Ψ x) : 0 ≤ Nq n u t Ψ x := integral_nonneg fun _ => sum_nonneg fun _ _ => mul_nonneg (w0_nn _) (sq_nonneg _)
def eη (j : Fin 46) (f : V) (x : Space) (Ψ : W) : W := ed j f x Ψ - e j f (∑ b ∈ range n, t b x • u b) Ψ
lemma eη_apply (j f x Ψ X) : eη n u t j f x Ψ X = f (X j) * eta n u t (sl j X Ψ) x := by
  rw [eη, NS.sub_apply, e_apply, ed_apply]; /-> ⊢ f (X j) * Ψ (update X j x) - f (X j) * ⟪∑ b ∈ range n, (t b) x • u b, (sl j X) Ψ⟫ = … -/ simp [eta_def, sum_inner, inner_smul_left, mul_comm (t _ _), mul_sub]
lemma St.t2 (s : St Ψ) (f x) : ⟪∑ j ∈ sp true, eη n u t j f x Ψ, ∑ j ∈ sp true, eη n u t j f x Ψ⟫ +
    ⟪∑ j ∈ sp false, eη n u t j f x Ψ, ∑ j ∈ sp false, eη n u t j f x Ψ⟫ ≤ ⟪f, f⟫ * Nq n u t Ψ x := by
  have := fun σ => s.a.t2 σ f (fun ψ => eta n u t ψ x) (by simp) _ (fun j X => eη_apply n u t j f x Ψ X)
  --> this : ∀ (σ : Bool), ⟪∑ i ∈ sp σ, eη n u t i f x Ψ, ∑ i ∈ sp σ, eη n u t i f x Ψ⟫ ≤ ∑ i ∈ sp σ, ⟪eη n u t i f x Ψ, eη n u t i f x Ψ⟫
  refine (add_le_add (this true) (this false)).trans_eq ((sum_sp true _).symm.trans ?_)
  --> ⊢ ∑ i, ⟪eη n u t i f x Ψ, eη n u t i f x Ψ⟫ = ⟪f, f⟫ * Nq n u t Ψ x
  refine (HI.sum univ fun j _ => sl_inner j _ _).eq ((hi ((s.pb (pq_eta n u t)).int1 x)).cm _) fun X => ?_
  --> X : Cf
  --> ⊢ ∑ i, w0 (X i) * ⟪(sl i X) (eη n u t i f x Ψ), (sl i X) (eη n u t i f x Ψ)⟫ = ⟪f, f⟫ * dens Ψ (fun ψ => ((eta n u t) ψ) (x, X).1 ^ 2) (x, X).2
  simp only [dens, mul_sum]; refine sum_congr rfl fun j _ => ?_
  --> j : Fin 46;  x✝ : j ∈ univ
  --> ⊢ w0 (X j) * ⟪(sl j X) (eη n u t j f x Ψ), (sl j X) (eη n u t j f x Ψ)⟫ = ⟪f, f⟫ * (w0 (X j) * ((eta n u t) ((sl j X) Ψ)) x ^ 2)
  rw [show sl j X (eη n u t j f x Ψ) = eta n u t (sl j X Ψ) x • f by ext; /-> ⊢ ((sl j X) (eη n u t j f x Ψ)) x✝ = (((eta n u t) ((sl j X) Ψ)) x • f) x✝ -/ simp [eη_apply, mul_comm]]
  --> ⊢ w0 (X j) * ⟪((eta n u t) ((sl j X) Ψ)) x • f, ((eta n u t) ((sl j X) Ψ)) x • f⟫ = …
  isimp []; /-> ⊢ w0 (X j) * (((eta n u t) ((sl j X) Ψ)) x * (((eta n u t) ((sl j X) Ψ)) x * ⟪f, f⟫)) = … -/ ring
def CV (p : ℕ → ℝ) (Ψ : W) (X : Cf) : V := ∑ j, ∑ i ∈ range n, (p i * u i (X j)) • (u i * eta n u t (sl j X Ψ))
def eta' (g : V) : V := eta n t u g
lemma eta_adj (g ψ : V) : ⟪eta' n u t g, ψ⟫ = ⟪g, eta n u t ψ⟫ := by
  isimp [eta', eta_def, real_inner_comm g, mul_comm]
variable (p : ℕ → ℝ)
lemma CV_op (h : Space →ᵇ ℝ) (Ψ X) :
    (∑ i ∈ range n, p i • Et (u i) (eta' n u t (bm h (u i))) Ψ) X = ∫ y, CV n u t p Ψ X y * h y := by
  refine ((HI.sum univ fun j _ => HI.sum (range n) fun i _ =>
    (hin (bm h (u i)) (eta n u t (sl j X Ψ))).cm (p i * u i (X j))).cg (fun y => ?_) ?_).2.symm
  --> y : Space
  --> ⊢ (CV n u t p Ψ X) y * h y = ∑ i, ∑ i_1 ∈ range n, p i_1 * (u i_1) (X i) * (((bm h) (u i_1)) y * ((eta n u t) ((sl i X) Ψ)) y)
  · simp only [CV, NS.sum_apply, sum_mul]; congr! 2; simp only [NS.smul_apply, NS.mul_apply, bm_apply]; /-> x✝¹ : Fin 46;  a✝¹ : x✝¹ ∈ univ;  a✝ : x✝ ∈ range n  ⊢ p x✝ * (u x✝) (X x✝¹) * ((u x✝) y * ((eta n u t) ((sl x✝¹ X) Ψ)) y) * h y = p x✝ * (u x✝) (X x✝¹) * (h y * (u x✝) y * ((eta n u t) ((sl x✝¹ X) Ψ)) y) -/ ring
  --> ⊢ … = ∑ i, ∑ i_1 ∈ range n, p i_1 * (u i_1) (X i) * ⟪(bm h) (u i_1), (eta n u t) ((sl i X) Ψ)⟫
  · rw [sum_comm]; /-> ⊢ … = ∑ y ∈ range n, ∑ x, p y * (u y) (X x) * ⟪(bm h) (u y), (eta n u t) ((sl x X) Ψ)⟫ -/ simp [Et_def, e_apply, eta_adj, mul_sum, mul_assoc]
lemma CV_wt (Ψ : W) : Wt (fun z : Space × Cf => ‖z.1‖ + ‖z.2‖) (fun z => CV n u t p Ψ z.2 z.1) := by
  simp only [CV, NS.sum_apply]
  --> ⊢ Wt (fun z => ‖z.1‖ + ‖z.2‖) fun z => ∑ x, ∑ i ∈ range n, ((p i * (u i) (z.2 x)) • (u i * (eta n u t) ((sl x z.2) Ψ))) z.1
  refine Wt.sum _ fun j => Wt.sum _ fun i => ?_
  --> j : Fin 46;  i : ℕ
  --> ⊢ Wt (fun z => ‖z.1‖ + ‖z.2‖) fun z => ((p i * (u i) (z.2 j)) • (u i * (eta n u t) ((sl j z.2) Ψ))) z.1
  have h1 : Wt (fun z : Space × Cf => ‖z.2‖) _ := ((u i).nice.comp (p := fun z : Space × Cf => z.2 j) (by fun_prop)).mul'
    (Ψ.nice.comp (p := fun z : Space × Cf => update z.2 j z.1) (by fun_prop)) fun z => by
      --> z : Space × Cf  ⊢ |‖z.2‖| ≤ 4 * (|‖z.2 j‖| + |‖update z.2 j z.1‖|)
      simp only [abs_norm]; /-> ⊢ ‖z.2‖ ≤ 4 * (‖z.2 j‖ + ‖update z.2 j z.1‖) -/ linarith [nup z.2 j z.1, norm_nonneg z.2]
  --> h1 : Wt (fun z => ‖z.2‖) fun x => (u i) (x.2 j) * Ψ (update x.2 j x.1)
  have h2 := h1.add (Wt.sum (range n) fun b => ((nice_e j (u i) (u b) Ψ).comp continuous_snd).mul ((t b).bc.comp continuous_fst).neg)
  --> h2 : Wt (fun z => ‖z.2‖) fun x => (u i) (x.2 j) * Ψ (update x.2 j x.1) + ∑ i_1 ∈ range n, (u i) (x.2 j) * ⟪u i_1, (sl j x.2) Ψ⟫ * -(t i_1) x.1
  convert ((p i • u i).nice.comp continuous_fst).mul' (μ := fun z => ‖z.1‖ + ‖z.2‖) h2 (fun z => by
    --> z : Space × Cf  ⊢ |‖z.1‖ + ‖z.2‖| ≤ 4 * (|‖z.1‖| + |‖z.2‖|)
    rw [abs_of_nonneg (by positivity), abs_norm, abs_norm]; linarith [norm_nonneg z.1, norm_nonneg z.2]) using 2
  --> x✝ : Space × Cf
  --> ⊢ ((p i * (u i) (x✝.2 j)) • (u i * (eta n u t) ((sl j x✝.2) Ψ))) x✝.1 = (p i • u i) x✝.1 * ((u i) (x✝.2 j) * Ψ (update x✝.2 j x✝.1) + ∑ i_1 ∈ range n, (u i) (x✝.2 j) * ⟪u i_1, (sl j x✝.2) Ψ⟫ * -(t i_1) x✝.1)
  simp only [eta_def, NS.smul_apply, NS.mul_apply, NS.sub_apply, NS.sum_apply, sl_apply, mul_assoc, ← mul_sum, mul_neg, sum_neg_distrib]; /-> ⊢ p i * ((u i) (x✝.2 j) * ((u i) x✝.1 * (Ψ (update x✝.2 j x✝.1) - ∑ i ∈ range n, ⟪u i, (sl j x✝.2) Ψ⟫ * (t i) x✝.1))) = p i * ((u i) x✝.1 * (… + -((u i) (x✝.2 j) * ∑ i ∈ range n, ⟪u i, (sl j x✝.2) Ψ⟫ * (t i) x✝.1))) -/ ring
def rho : V := ∑ i ∈ range n, p i • (u i * u i)
def Bes := ∀ c : ℕ → ℝ, ⟪∑ i ∈ range n, c i • u i, ∑ i ∈ range n, c i • u i⟫ ≤ ∑ i ∈ range n, c i ^ 2
instance : Ok (Space × Cf) := by
  have : (volume : Measure (Space × Cf)).IsAddHaarMeasure := Measure.prod.instIsAddHaarMeasure _ _
  exact ok_of
lemma St.loc (s : St Ψ) (b : Bes n u) (m : Space →ᵇ ℝ) (hm : ∀ x, 0 ≤ m x) : ∃ v,
    HI (fun X => ⟪bm m (CV n u t p Ψ X), CV n u t p Ψ X⟫) v ∧
    Up Ψ (fun ψ => -2 * ⟪bm m (rho n u (p · ^ 2)) * eta n u t ψ, eta n u t ψ⟫) (-v) := by
  have h := CV_wt n u t p Ψ
  --> h : Wt (fun z => ‖z.1‖ + ‖z.2‖) fun z => (CV n u t p Ψ z.2) z.1
  have h1 : Nice _ := ((h.lmul ((BC.bcf m).comp continuous_fst)).mul h.bc).mono fun z => by
    --> z : Space × Cf  ⊢ |‖z‖| ≤ 4 * |‖z.1‖ + ‖z.2‖|
    rw [abs_norm, abs_of_nonneg (by positivity), Prod.norm_def]
    --> ⊢ max ‖z.1‖ ‖z.2‖ ≤ 4 * (‖z.1‖ + ‖z.2‖)
    apply max_le <;> linarith [norm_nonneg z.1, norm_nonneg z.2]
  --> h1 : Nice fun x => m x.1 * (CV n u t p Ψ x.2) x.1 * (CV n u t p Ψ x.2) x.1
  obtain ⟨v, v1, v2⟩ := fub h1.int
  --> v : ℝ
  --> v1 : HI (fun x => ∫ (y : Cf), m (x, y).1 * (CV n u t p Ψ (x, y).2) (x, y).1 * (CV n u t p Ψ (x, y).2) (x, y).1) v
  --> v2 : HI (fun y => ∫ (x : Space), m (x, y).1 * (CV n u t p Ψ (x, y).2) (x, y).1 * (CV n u t p Ψ (x, y).2) (x, y).1) v
  obtain ⟨w, w1, w2⟩ := s.nq n u t (bm m (rho n u (p · ^ 2)))
  --> w : ℝ;  w1 : HI (fun x => ((bm m) (rho n u fun x => p x ^ 2)) x * Nq n u t Ψ x) w
  --> w2 : Ex Ψ (fun ψ => ⟪(bm m) (rho n u fun x => p x ^ 2) * (eta n u t) ψ, (eta n u t) ψ⟫) w
  refine ⟨v, v2.cg (fun X => by simp [idef]) rfl, (w2.cm (-2)).up.mono (fun _ => le_rfl) ?_⟩
  --> ⊢ -2 * w ≤ -v
  suffices v ≤ 2 * w by linarith
  refine v1.le (w1.cm 2) fun x => ?_
  --> x : Space
  --> ⊢ ∫ (y : Cf), m (x, y).1 * (CV n u t p Ψ (x, y).2) (x, y).1 * (CV n u t p Ψ (x, y).2) (x, y).1 ≤ 2 * (((bm m) (rho n u fun x => p x ^ 2)) x * Nq n u t Ψ x)
  set f := ∑ i ∈ range n, (p i * u i x) • u i
  have k (X) : CV n u t p Ψ X x = (∑ j, eη n u t j f x Ψ) X := by
    simp only [CV, NS.sum_apply, eη_apply, f, sum_mul]; congr! 2; simp; /-> x✝¹ : Fin 46;  a✝¹ : x✝¹ ∈ univ;  a✝ : x✝ ∈ range n  ⊢ p x✝ * (u x✝) (X x✝¹) * ((u x✝) x * ((eta n u t) ((sl x✝¹ X) Ψ)) x) = p x✝ * (u x✝) x * (u x✝) (X x✝¹) * ((eta n u t) ((sl x✝¹ X) Ψ)) x -/ ring
  simp only [mul_assoc, integral_const_mul, k, bm_apply]; rw [← idef, mul_left_comm, sum_sp true, Bool.not_true]
  --> ⊢ m x * ⟪∑ i ∈ sp true, eη n u t i f x Ψ + ∑ i ∈ sp false, eη n u t i f x Ψ, ∑ i ∈ sp true, eη n u t i f x Ψ + ∑ i ∈ sp false, eη n u t i f x Ψ⟫ ≤ m x * (2 * ((rho n u fun x => p x ^ 2) x * Nq n u t Ψ x))
  refine mul_le_mul_of_nonneg_left ((par _ _).trans (mul_le_mul_of_nonneg_left ((s.t2 n u t f x).trans
    (mul_le_mul_of_nonneg_right ((b _).trans_eq ?_) (Nq_nn ..))) (by norm_num))) (hm x)
  --> ⊢ ∑ i ∈ range n, (p i * (u i) x) ^ 2 = (rho n u fun x => p x ^ 2) x
  simp only [rho, NS.sum_apply]; congr! 1; simp; /-> a✝ : x✝ ∈ range n  ⊢ (p x✝ * (u x✝) x) ^ 2 = p x✝ ^ 2 * ((u x✝) x * (u x✝) x) -/ ring
lemma CV_pb (Ψ : W) {h : Space → Space → ℝ} (hh : BC fun z : Space × Space => h z.1 z.2) :
    Wt (fun z : Space × Cf => ‖z.2‖) (fun z => ∫ y, CV n u t p Ψ z.2 y * h z.1 y) :=
  by
  have k := CV_wt n u t p Ψ
  --> k : Wt (fun z => ‖z.1‖ + ‖z.2‖) fun z => (CV n u t p Ψ z.2) z.1
  generalize CV n u t p Ψ = C at k
  --> C : Cf → V;  k : Wt (fun z => ‖z.1‖ + ‖z.2‖) fun z => (C z.2) z.1
  --> ⊢ Wt (fun z => ‖z.2‖) fun z => ∫ (y : Space), (C z.2) y * h z.1 y
  have := ((k.comp (p := fun z : (Space × Cf) × Space => (z.2, z.1.2)) (by fun_prop)).mul
    (hh.comp (p := fun z : (Space × Cf) × Space => (z.1.1, z.2)) (by fun_prop))).integral (ν := fun z : Space × Cf => ‖z.2‖)
    (fun z => by rw [abs_norm]; exact le_trans (by simp) (le_abs_self _)) (fun z => le_trans (by simp) (le_abs_self _))
  --> this : Wt (fun z => ‖z.2‖) fun p => ∫ (y : Space), (C ((p, y).2, (p, y).1.2).2) ((p, y).2, (p, y).1.2).1 * h ((p, y).1.1, (p, y).2).1 ((p, y).1.1, (p, y).2).2
  exact this
end loc
end Q
end
end

section
open MeasureTheory Real Finset Filter Topology Function
open scoped RealInnerProductSpace BoundedContinuousFunction
noncomputable section
namespace Q
structure G where
  (x y z a c : ℝ)
def G.p (g : G) : Space := !₂[g.x, g.y, g.z]
def G.f (g : G) (x : Space) : ℝ := g.c * exp (-(g.a * ‖x - g.p‖ ^ 2))
def hm (a b : ℝ) := a * b / (a + b)
def d2 (g h : G) := (g.x - h.x) ^ 2 + (g.y - h.y) ^ 2 + (g.z - h.z) ^ 2
def gm (g h : G) : G := ⟨(g.a * g.x + h.a * h.x) / (g.a + h.a), (g.a * g.y + h.a * h.y) / (g.a + h.a),
  (g.a * g.z + h.a * h.z) / (g.a + h.a), g.a + h.a, g.c * h.c * exp (-(hm g.a h.a * d2 g h))⟩
def G.q (g : G) := g.c * √(π / g.a) ^ 3
def ov (g h : G) := (gm g h).q
def gc (k g : G) : G := ⟨k.x + g.x, k.y + g.y, k.z + g.z, hm k.a g.a, k.c * g.c * √(π / (k.a + g.a)) ^ 3⟩
lemma hm_pos {a b : ℝ} (h : 0 < a) (k : 0 < b) : 0 < hm a b := by unfold hm; positivity
lemma nsq (x : Space) : ‖x‖ ^ 2 = x 0 ^ 2 + x 1 ^ 2 + x 2 ^ 2 := by simp [EuclideanSpace.norm_sq_eq, Fin.sum_univ_three]
lemma G.ns (g : G) (x : Space) : ‖x - g.p‖ ^ 2 = (x 0 - g.x) ^ 2 + (x 1 - g.y) ^ 2 + (x 2 - g.z) ^ 2 := by simp [nsq, G.p]
lemma d2_eq (g h : G) : ‖g.p - h.p‖ ^ 2 = d2 g h := by simp [nsq, G.p, d2]
lemma gm_f {g h : G} (p : 0 < g.a + h.a) (x) : (gm g h).f x = g.f x * h.f x := by
  simp only [G.f, G.ns]; simp only [gm, hm, d2]
  rw [mul_mul_mul_comm, mul_assoc (g.c * h.c), ← exp_add, ← exp_add]; congr 2; field_simp; /-> ⊢ -(g.a * h.a * ((g.x - h.x) ^ 2 + (g.y - h.y) ^ 2 + (g.z - h.z) ^ 2)) + -(((g.a + h.a) * x.ofLp 0 - (g.a * g.x + h.a * h.x)) ^ 2 + ((g.a + h.a) * x.ofLp 1 - (g.a * g.y + h.a * h.y)) ^ 2 + ((g.a + h.a) * x.ofLp 2 - (g.a * g.z + h.a * h.z)) ^ 2) = (g.a + h.a) * (-(g.a * ((x.ofLp 0 - g.x) ^ 2 + (x.ofLp 1 - g.y) ^ 2 + (x.ofLp 2 - g.z) ^ 2)) + -(h.a * ((x.ofLp 0 - h.x) ^ 2 + (x.ofLp 1 - h.y) ^ 2 + (x.ofLp 2 - h.z) ^ 2))) -/ ring
lemma G.bc {g : G} (p : 0 ≤ g.a) : BC g.f :=
  (BC.const _).mul ⟨by fun_prop, 1, fun x => by rw [abs_exp, exp_le_one_iff, neg_nonpos]; /-> ⊢ 0 ≤ g.a * ‖x - g.p‖ ^ 2 -/ positivity⟩
lemma G.nice {g : G} (p : 0 < g.a) : Nice g.f := by
  refine Wt.lmul ⟨by fun_prop, fun k => ⟨exp (k * ‖g.p‖ + k ^ 2 / (4 * g.a)), fun x => ?_⟩⟩ (BC.const _)
  --> k : ℕ;  x : Space
  --> ⊢ |(fun x => rexp (-(g.a * ‖x - g.p‖ ^ 2))) x| * (1 + |(fun x => ‖x‖) x|) ^ k ≤ rexp (↑k * ‖g.p‖ + ↑k ^ 2 / (4 * g.a))
  rw [abs_exp, abs_norm]
  --> ⊢ rexp (-(g.a * ‖x - g.p‖ ^ 2)) * (1 + ‖x‖) ^ k ≤ rexp (↑k * ‖g.p‖ + ↑k ^ 2 / (4 * g.a))
  calc _ ≤ exp (-(g.a * ‖x - g.p‖ ^ 2)) * exp (‖x - g.p‖ + ‖g.p‖) ^ k := by
        gcongr; /-> ⊢ 1 + ‖x‖ ≤ rexp (‖x - g.p‖ + ‖g.p‖) -/ linarith [add_one_le_exp (‖x - g.p‖ + ‖g.p‖), norm_sub_norm_le x g.p]
    _ ≤ _ := by
        rw [← exp_nat_mul, ← exp_add, exp_le_exp, ← sub_le_iff_le_add', le_div_iff₀ (by positivity)]
        --> ⊢ (-(g.a * ‖x - g.p‖ ^ 2) + ↑k * (‖x - g.p‖ + ‖g.p‖) - ↑k * ‖g.p‖) * (4 * g.a) ≤ ↑k ^ 2
        nlinarith [sq_nonneg (k - 2 * g.a * ‖x - g.p‖)]
def gv (g : G) : V := if h : 0 < g.a then .mk _ (G.nice h) else 0
def bg (g : G) : Space →ᵇ ℝ := if h : 0 ≤ g.a then (G.bc h).toB else 0
variable {g h : G} {a b : ℝ}
lemma gv_apply (p : 0 < g.a) (x) : gv g x = g.f x := by simp [gv, p]
lemma bg_apply (p : 0 ≤ g.a) (x) : bg g x = g.f x := by simp [bg, p]
attribute [irreducible] gv bg
lemma gm_pos (p : 0 < g.a) (q : 0 < h.a) : 0 < (gm g h).a := add_pos p q
lemma gc_pos (p : 0 < g.a) (q : 0 < h.a) : 0 < (gc g h).a := hm_pos p q
lemma gv_mul (p : 0 < g.a) (q : 0 < h.a) : gv g * gv h = gv (gm g h) := by
  ext; /-> x✝ : Space  ⊢ (gv g * gv h) x✝ = (gv (gm g h)) x✝ -/ simp [gv_apply, p, q, gm_pos, gm_f (add_pos p q)]
lemma bg_mul (p : 0 ≤ g.a) (q : 0 < h.a) : bm (bg g) (gv h) = gv (gm g h) := by
  have : 0 < (gm g h).a := add_pos_of_nonneg_of_pos p q
  ext; /-> x✝ : Space  ⊢ ((bm (bg g)) (gv h)) x✝ = (gv (gm g h)) x✝ -/ simp [gv_apply, bg_apply, p, q, this, gm_f this]
def hq (a : ℝ) (q : Space) := exp (-(‖q‖ ^ 2 / (4 * a)))
lemma hq_mul (p : 0 < a) (r : 0 < b) (q) : hq (hm a b) q = hq a q * hq b q := by
  simp only [hq, hm, ← exp_add]; congr 1; field_simp; /-> ⊢ -(‖q‖ ^ 2 * (a + b)) = ‖q‖ ^ 2 * (-b + -a) -/ ring
lemma gcos (p : 0 < a) (q : Space) (φ : ℝ) :
    ∫ x : Space, exp (-(a * ‖x‖ ^ 2)) * cos (⟪q, x⟫ + φ) = √(π / a) ^ 3 * hq a q * cos φ := by
  have i := (GaussianFourier.integrable_cexp_neg_mul_sq_norm_add (b := a) (by simpa) Complex.I q).mul_const (Complex.exp (φ * Complex.I))
  --> i : Integrable (fun x => Complex.exp (-↑a * ↑‖x‖ ^ 2 + Complex.I * ↑⟪q, x⟫) * Complex.exp (↑φ * Complex.I)) volume
  have h := integral_re i
  --> h : ∫ (x : Space), RCLike.re (Complex.exp (-↑a * ↑‖x‖ ^ 2 + Complex.I * ↑⟪q, x⟫) * Complex.exp (↑φ * Complex.I)) = RCLike.re (∫ (x : Space), Complex.exp (-↑a * ↑‖x‖ ^ 2 + Complex.I * ↑⟪q, x⟫) * Complex.exp (↑φ * Complex.I))
  rw [integral_mul_const, GaussianFourier.integral_cexp_neg_mul_sq_norm_add (by simpa)] at h
  --> h : … = RCLike.re ((↑π / ↑a) ^ (↑(Module.finrank ℝ Space) / 2) * Complex.exp (Complex.I ^ 2 * ↑‖q‖ ^ 2 / (4 * ↑a)) * Complex.exp (↑φ * Complex.I))
  have e1 : ((π : ℂ) / a) ^ ((Module.finrank ℝ Space : ℂ) / 2) = ((√(π / a) ^ 3 : ℝ) : ℂ) := by
    rw [sqrt_eq_rpow, ← rpow_natCast, ← rpow_mul (by positivity), Complex.ofReal_cpow (by positivity)]; simp; /-> ⊢ (↑π / ↑a) ^ (3 / 2) = (↑π / ↑a) ^ (2⁻¹ * 3) -/ norm_num
  have e2 : Complex.exp (Complex.I ^ 2 * (‖q‖ : ℂ) ^ 2 / (4 * a)) = (hq a q : ℝ) := by simp [hq, neg_div]
  rw [e1, e2, ← Complex.ofReal_mul, RCLike.re_to_complex, Complex.re_ofReal_mul, Complex.exp_ofReal_mul_I_re] at h
  --> h : … = √(π / a) ^ 3 * hq a q * cos φ
  rw [← h]; congr 1; ext x
  --> x : Space
  --> ⊢ … = RCLike.re (Complex.exp (-↑a * ↑‖x‖ ^ 2 + Complex.I * ↑⟪q, x⟫) * Complex.exp (↑φ * Complex.I))
  rw [← Complex.exp_add, RCLike.re_to_complex, Complex.exp_re]; /-> ⊢ … = rexp (-↑a * ↑‖x‖ ^ 2 + Complex.I * ↑⟪q, x⟫ + ↑φ * Complex.I).re * cos (-↑a * ↑‖x‖ ^ 2 + Complex.I * ↑⟪q, x⟫ + ↑φ * Complex.I).im -/ simp [pow_two]
lemma gv_cos (p : 0 < g.a) (q : Space) (φ : ℝ) : ∫ x, gv g x * cos (⟪q, x⟫ + φ) = g.q * hq g.a q * cos (⟪q, g.p⟫ + φ) := by
  rw [← integral_add_right_eq_self _ g.p]
  --> ⊢ ∫ (x : Space), (gv g) (x + g.p) * cos (⟪q, x + g.p⟫ + φ) ∂volume = g.q * hq g.a q * cos (⟪q, g.p⟫ + φ)
  simp only [gv_apply p, G.f, add_sub_cancel_right, inner_add_right, add_assoc, mul_assoc, integral_const_mul, gcos p, G.q]
lemma gv_int (p : 0 < g.a) : ∫ x, gv g x = g.q := by simpa [hq] using gv_cos p 0 0
lemma gv_ov (p : 0 < g.a) (q : 0 < h.a) : ⟪gv g, gv h⟫ = ov g h := by
  rw [ov, ← gv_int (gm_pos p q), ← gv_mul p q]; /-> ⊢ ⟪gv g, gv h⟫ = ∫ (x : Space), (gv g * gv h) x -/ rfl
def gat (x : Space) (a c : ℝ) : G := ⟨x 0, x 1, x 2, a, c⟩
@[simp] lemma gat_p (x a c) : (gat x a c).p = x := by ext i; /-> i : Fin 3  ⊢ (gat x a c).p.ofLp i = x.ofLp i -/ fin_cases i <;> rfl
@[simp] lemma gat_a (x a c) : (gat x a c).a = a := rfl
@[simp] lemma gat_c (x a c) : (gat x a c).c = c := rfl

def sh (k : V) (x : Space) : Space →ᵇ ℝ := (k.bc.comp (p := fun y => x - y) (by fun_prop)).toB
@[simp] lemma sh_apply (k x y) : sh k x y = k (x - y) := rfl
lemma nice_cv (k f : V) : Nice fun x => ∫ y, f y * k (x - y) :=
  ((f.nice.comp continuous_snd).mul' (μ := fun z => ‖z.1‖ + ‖z.2‖) (k.nice.comp (p := fun z : Space × Space => z.1 - z.2) (by fun_prop)) (fun z => by
      --> ⊢ |‖z.1‖ + ‖z.2‖| ≤ 4 * (|‖z.2‖| + |‖z.1 - z.2‖|)
      rw [abs_of_nonneg (by positivity), abs_norm, abs_norm]
      --> ⊢ ‖z.1‖ + ‖z.2‖ ≤ 4 * (‖z.2‖ + ‖z.1 - z.2‖)
      linarith [norm_sub_norm_le z.1 z.2, norm_nonneg z.2, norm_nonneg (z.1 - z.2)])).integral (ν := fun X => ‖X‖)
      (fun z => by rw [abs_norm]; exact le_trans (by simp) (le_abs_self _)) (fun z => le_trans (by simp) (le_abs_self _))
lemma cv_int (k f : V) (x) : Integrable fun y => f y * k (x - y) := (BC.bcf (sh k x)).int f.int
def cv : V →ₗ[ℝ] V →ₗ[ℝ] V := LinearMap.mk₂ ℝ (fun k f => .mk _ (nice_cv k f))
  (by intros; ext; simp [mul_add, integral_add, cv_int]) (by intro c _ _; ext; /-> c : ℝ;  m✝ n✝ : V;  x✝ : Space  ⊢ (NS.mk (fun x => ∫ (y : Space), n✝ y * (c • m✝) (x - y)) ⋯) x✝ = (c • NS.mk (fun x => ∫ (y : Space), n✝ y * m✝ (x - y)) ⋯) x✝ -/ simp [mul_left_comm _ c, integral_const_mul])
  (by intros; ext; simp [add_mul, integral_add, cv_int]) (by intros; ext; /-> m✝ n✝ : V;  x✝ : Space  ⊢ (NS.mk (fun x => ∫ (y : Space), (c✝ • n✝) y * m✝ (x - y)) ⋯) x✝ = (c✝ • NS.mk (fun x => ∫ (y : Space), n✝ y * m✝ (x - y)) ⋯) x✝ -/ simp [mul_assoc, integral_const_mul])
lemma cv_apply (k f : V) (x) : cv k f x = ∫ y, f y * k (x - y) := by simp [cv]
attribute [irreducible] cv
lemma cv_hi (k f : V) (x) : HI (fun y => f y * k (x - y)) (cv k f x) := ⟨cv_int .., (cv_apply ..).symm⟩
lemma gv_cv (p : 0 < g.a) (q : 0 < h.a) : cv (gv g) (gv h) = gv (gc g h) := by
  ext x
  --> x : Space  ⊢ ((cv (gv g)) (gv h)) x = (gv (gc g h)) x
  rw [(cv_hi _ _ _).eq (hin (gv (gat (x - g.p) g.a g.c)) (gv h)) fun y => by
    --> y : Space  ⊢ (gv h) y * (gv g) (x - y) = (gv (gat (x - g.p) g.a g.c)) y * (gv h) y
    rw [gv_apply p, gv_apply (g := gat ..) p, mul_comm]; simp only [G.f, gat_p, gat_a, gat_c]
    --> ⊢ g.c * rexp (-(g.a * ‖x - y - g.p‖ ^ 2)) * (gv h) y = g.c * rexp (-(g.4 * ‖y - (x - g.p)‖ ^ 2)) * (gv h) y
    rw [norm_sub_rev y, sub_right_comm], gv_ov (g := gat ..) p q, gv_apply (gc_pos p q), G.f, G.ns]
  --> ⊢ ov (gat (x - g.p) g.4 g.c) h = (gc g h).c * rexp (-((gc g h).a * ((x.ofLp 0 - (gc g h).x) ^ 2 + (x.ofLp 1 - (gc g h).y) ^ 2 + (x.ofLp 2 - (gc g h).z) ^ 2)))
  simp only [ov, G.q, gm, gc, d2, gat]; simp [G.p, sub_sub]; /-> ⊢ g.c * h.c * rexp (-(hm g.4 h.a * ((x.ofLp 0 - (g.x + h.x)) ^ 2 + (x.ofLp 1 - (g.y + h.y)) ^ 2 + (x.ofLp 2 - (g.z + h.z)) ^ 2))) * √(π / (g.4 + h.a)) ^ 3 = g.c * h.c * √(π / (g.a + h.a)) ^ 3 * rexp (-(hm g.a h.a * ((x.ofLp 0 - (g.x + h.x)) ^ 2 + (x.ofLp 1 - (g.y + h.y)) ^ 2 + (x.ofLp 2 - (g.z + h.z)) ^ 2))) -/ ring
def Ev (k : V) := ∀ x y, k (x - y) = k (y - x)
lemma Ev.adj {k : V} (h : Ev k) (f g : V) : ⟪f, cv k g⟫ = ⟪g, cv k f⟫ := by
  simp only [idef, cv_apply]
  --> ⊢ ∫ (x : Space), f x * ∫ (y : Space), g y * k (x - y) = ∫ (x : Space), g x * ∫ (y : Space), f y * k (x - y)
  rw [(fubB f.int g.int (fun x y => k (x - y)) (k.bc.comp (by fun_prop))).2]; congr! 5; /-> x✝¹ x✝ : Space  ⊢ f x✝ * k (x✝ - x✝¹) = f x✝ * k (x✝¹ - x✝) -/ exact congrArg _ (h _ _)
lemma schur {k : V} (h : ∀ x, 0 ≤ k x) (f : V) (x) : cv k f x ^ 2 ≤ (∫ y, k y) * cv k (f * f) x := by
  have := f.bc.cs (k.int.comp_sub_left x) fun _ => h _
  --> this : (∫ (x_1 : Space), k (x - x_1) * f x_1) ^ 2 ≤ (∫ (x_1 : Space), k (x - x_1)) * ∫ (x_1 : Space), k (x - x_1) * f x_1 ^ 2
  rw [integral_sub_left_eq_self k] at this
  --> this : … ≤ (∫ (x : Space), k x ∂volume) * …
  simpa only [cv_apply, NS.mul_apply, mul_comm (k _), pow_two] using this

def tr (b : Bool) (q : Space) : Space →ᵇ ℝ := (BC.cos (f := fun x => ⟪q, x⟫ + if b then 0 else π / 2) (by fun_prop)).toB
lemma tr_apply (b q x) : tr b q x = cos (⟪q, x⟫ + if b then 0 else π / 2) := rfl
attribute [irreducible] tr
lemma tr_sum (q x y) : ∑ b, tr b q x * tr b q y = cos ⟪q, x - y⟫ := by
  simp [tr_apply, inner_sub_right, cos_sub, cos_add_pi_div_two]
lemma tr_bc {α : Type*} [TopologicalSpace α] (b) {q x : α → Space} (h : Continuous q) (k : Continuous x) :
    BC fun z => tr b (q z) (x z) := by simp only [tr_apply]; /-> ⊢ BC fun z => cos (⟪q z, x z⟫ + if b = true then 0 else π / 2) -/ exact BC.cos (by fun_prop)
def FT (b : Bool) (q : Space) : V →ₗ[ℝ] ℝ where
  toFun f := ∫ y, f y * tr b q y
  map_add' f g := by simp only [NS.add_apply, add_mul]; /-> ⊢ ∫ (y : Space), f y * (tr b q) y + g y * (tr b q) y = (∫ (y : Space), f y * (tr b q) y) + ∫ (y : Space), g y * (tr b q) y -/ exact integral_add ((BC.bcf _).int f.int) ((BC.bcf _).int g.int)
  map_smul' _ _ := by simp [mul_assoc, integral_const_mul]
lemma FT_def (b q f) : FT b q f = ∫ y, f y * tr b q y := rfl
attribute [irreducible] FT
lemma FT_hi (b q) (f : V) : HI (fun y => f y * tr b q y) (FT b q f) := ⟨(BC.bcf _).int f.int, (FT_def ..).symm⟩
lemma FT_bc (b) (f : V) : BC fun q => FT b q f := by
  simp only [FT_def]
  --> ⊢ BC fun q => ∫ (y : Space), f y * (tr b q) y
  exact (((f.nice.comp continuous_snd).mul (tr_bc b continuous_fst continuous_snd)).integral (ν := fun _ => 0) (by simp) (by simp)).bc
lemma FT_gv (p : 0 < g.a) (b q) : FT b q (gv g) = g.q * hq g.a q * tr b q g.p := by simp only [FT_def, tr_apply, gv_cos p]
def FF (q : Space) (f g : V) := ∑ b, FT b q f * FT b q g
lemma FF_bc (f g) : BC fun q => FF q f g := BC.sum _ fun b => (FT_bc b f).mul (FT_bc b g)
lemma FF_nn (q f) : 0 ≤ FF q f f := sum_nonneg fun _ _ => mul_self_nonneg _
def Ker (m k : Space → ℝ) := ∀ r, HI (fun q => m q * cos ⟪q, r⟫) (k r)
section
variable {m k : Space → ℝ} (K : Ker m k)
include K
lemma Ker.hi : HI m (k 0) := (K 0).cg (by simp) rfl
lemma Ker.one (f : V) (x) : HI (fun q => m q * ∑ b, tr b q x * FT b q f) (∫ y, f y * k (x - y)) :=
  (fubB K.hi.1 f.int (fun q y => cos ⟪q, x - y⟫) (BC.cos (by fun_prop))).cg
    (fun q => congrArg _ ((HI.sum univ fun b _ => (FT_hi b q f).cm (tr b q x)).cg
      (fun y => by rw [← tr_sum, mul_sum]; congr! 1; ring) rfl).2.symm) (by simp only [(K _).2])
lemma Ker.two (f g : V) : HI (fun q => m q * FF q f g) (∫ x, f x * ∫ y, g y * k (x - y)) :=
  (fubB K.hi.1 f.int (fun q x => ∑ b, tr b q x * FT b q g)
    (BC.sum _ fun b => (tr_bc b continuous_fst continuous_snd).mul ((FT_bc b g).comp continuous_fst))).cg
    (fun q => congrArg _ ((HI.sum univ fun b _ => (FT_hi b q f).cm (FT b q g)).cg
      (fun y => by rw [mul_sum]; congr! 1; ring) (by unfold FF; congr! 1; ring)).2.symm) (by simp only [(K.one _ _).2])
end
lemma Ker.cv {m : Space → ℝ} {k : V} (h : Ker m k) (f g : V) : HI (fun q => m q * FF q f g) ⟪f, cv k g⟫ := by
  simpa only [idef, cv_apply] using h.two f g
def c0 : ℝ := ((2 * π) ^ 3)⁻¹
lemma c0_pos : 0 < c0 := by unfold c0; positivity
lemma hq_pos (a q) : 0 < hq a q := exp_pos _
lemma hq_le (p : 0 < a) (q) : hq a q ≤ 1 := by rw [hq, exp_le_one_iff, neg_nonpos]; /-> ⊢ 0 ≤ ‖q‖ ^ 2 / (4 * a) -/ positivity
lemma ker_g (p : 0 < a) : Ker (fun q => c0 * √(π / a) ^ 3 * hq a q) (fun r => exp (-(a * ‖r‖ ^ 2))) := by
  intro r
  --> r : Space
  --> ⊢ HI (fun q => (fun q => c0 * √(π / a) ^ 3 * hq a q) q * cos ⟪q, r⟫) ((fun r => rexp (-(a * ‖r‖ ^ 2))) r)
  have p' : 0 < 1 / (4 * a) := by positivity
  have := (hi ((BC.cos (f := fun q => ⟪r, q⟫ + 0) (by fun_prop)).int (gv (gat 0 (1 / (4 * a)) 1)).int)).cm (c0 * √(π / a) ^ 3)
  --> this : HI (fun x => c0 * √(π / a) ^ 3 * ((gv (gat 0 (1 / (4 * a)) 1)) x * cos (⟪r, x⟫ + 0))) (c0 * √(π / a) ^ 3 * ∫ (x : Space), (gv (gat 0 (1 / (4 * a)) 1)) x * cos (⟪r, x⟫ + 0))
  refine this.cg (fun q => ?_) ?_
  --> q : Space  ⊢ … = c0 * √(π / a) ^ 3 * ((gv (gat 0 (1 / (4 * a)) 1)) q * cos (⟪r, q⟫ + 0))
  · rw [gv_apply p']; simp only [G.f, gat_p, gat_a, gat_c, hq, real_inner_comm q, sub_zero]; /-> ⊢ c0 * √(π / a) ^ 3 * rexp (-(‖q‖ ^ 2 / (4 * a))) * cos ⟪q, r⟫ = c0 * √(π / a) ^ 3 * (1 * rexp (-(1 / (4 * a) * ‖q‖ ^ 2)) * cos (⟪q, r⟫ + 0)) -/ ring_nf
  --> ⊢ (fun r => rexp (-(a * ‖r‖ ^ 2))) r = c0 * √(π / a) ^ 3 * ∫ (x : Space), (gv (gat 0 (1 / (4 * a)) 1)) x * cos (⟪r, x⟫ + 0)
  · rw [gv_cos p']
    --> ⊢ (fun r => rexp (-(a * ‖r‖ ^ 2))) r = c0 * √(π / a) ^ 3 * ((gat 0 (1 / (4 * a)) 1).q * hq (gat 0 (1 / (4 * a)) 1).a r * cos (⟪r, (gat 0 (1 / (4 * a)) 1).p⟫ + 0))
    have e : √(π / a) * √(π / (1 / (4 * a))) = 2 * π := by
      rw [← sqrt_mul (by positivity), sqrt_eq_iff_mul_self_eq (by positivity) (by positivity)]; field_simp; /-> ⊢ 4 = 2 ^ 2 -/ ring
    have e1 : c0 * (√(π / a) * √(π / (1 / (4 * a)))) ^ 3 = 1 := by rw [e, c0]; /-> ⊢ ((2 * π) ^ 3)⁻¹ * (2 * π) ^ 3 = 1 -/ field_simp
    have e2 : ‖r‖ ^ 2 / (4 * (1 / (4 * a))) = a * ‖r‖ ^ 2 := by field_simp
    simp only [G.q, gat_p, gat_a, gat_c, hq, e2, inner_zero_right, add_zero, cos_zero]
    --> ⊢ rexp (-(a * ‖r‖ ^ 2)) = c0 * √(π / a) ^ 3 * (1 * √(π / (1 / (4 * a))) ^ 3 * rexp (-(a * ‖r‖ ^ 2)) * 1)
    linear_combination (-exp (-(a * ‖r‖ ^ 2))) * e1
lemma parse (p : 0 < g.a) (f : V) : HI (fun q => c0 * FF q (gv g) f) ⟪gv g, f⟫ := by
  refine (((ker_g p).one f g.p).cm g.c).cg (fun q => ?_) ?_
  --> q : Space
  --> ⊢ c0 * FF q (gv g) f = g.c * (c0 * √(π / g.a) ^ 3 * hq g.a q * ∑ b, (tr b q) g.p * (FT b q) f)
  · simp only [FF, FT_gv p, G.q, mul_sum]; congr! 1; /-> x✝ : Bool;  a✝ : x✝ ∈ univ  ⊢ c0 * (g.c * √(π / g.a) ^ 3 * hq g.a q * (tr x✝ q) g.p * (FT x✝ q) f) = g.c * (c0 * √(π / g.a) ^ 3 * hq g.a q * ((tr x✝ q) g.p * (FT x✝ q) f)) -/ ring
  --> ⊢ ⟪gv g, f⟫ = g.c * ∫ (y : Space), f y * rexp (-(g.a * ‖g.p - y‖ ^ 2))
  · rw [idef, ← integral_const_mul]; congr 1; ext x; rw [gv_apply p, G.f, norm_sub_rev]; /-> x : Space  ⊢ g.c * rexp (-(g.a * ‖g.p - x‖ ^ 2)) * f x = g.c * (f x * rexp (-(g.a * ‖g.p - x‖ ^ 2))) -/ ring
lemma hq_lim (q) : Tendsto (fun n : ℕ => hq (n + 1) q) atTop (𝓝 1) := by
  have := ((tendsto_one_div_add_atTop_nhds_zero_nat (𝕜 := ℝ)).const_mul (-(‖q‖ ^ 2 / 4))).rexp
  --> this : Tendsto (fun x => rexp (-(‖q‖ ^ 2 / 4) * (1 / (↑x + 1)))) atTop (𝓝 (rexp (-(‖q‖ ^ 2 / 4) * 0)))
  simp only [mul_zero, exp_zero] at this
  --> this : Tendsto (fun x => rexp (-(‖q‖ ^ 2 / 4) * (1 / (↑x + 1)))) atTop (𝓝 1)
  exact this.congr fun n => by unfold hq; congr 1; /-> n : ℕ  ⊢ -(‖q‖ ^ 2 / 4) * (1 / (↑n + 1)) = -(‖q‖ ^ 2 / (4 * (↑n + 1))) -/ field_simp
lemma bessel (f : V) : ∃ v, HI (fun q => c0 * FF q f f) v ∧ v ≤ ⟪f, f⟫ := by
  have key (a : ℝ) (p : 0 < a) : ∃ v, HI (fun q => c0 * hq a q * FF q f f) v ∧ v ≤ ⟪f, f⟫ := by
    have s : 0 < √(π / a) ^ 3 := by positivity
    set k := gv (gat 0 a (√(π / a) ^ 3)⁻¹)
    have ka (x) : k x = (√(π / a) ^ 3)⁻¹ * exp (-(a * ‖x‖ ^ 2)) := by rw [gv_apply p]; /-> ⊢ (gat 0 a (√(π / a) ^ 3)⁻¹).f x = (√(π / a) ^ 3)⁻¹ * rexp (-(a * ‖x‖ ^ 2)) -/ simp [G.f]
    have k1 : ∫ x, k x = 1 := by rw [gv_int p]; /-> ⊢ (gat 0 a (√(π / a) ^ 3)⁻¹).q = 1 -/ exact inv_mul_cancel₀ s.ne'
    have K : Ker (fun q => c0 * hq a q) k := fun r => ((ker_g p r).cm _).cg (fun q => by field_simp) (ka r)
    refine ⟨_, K.cv f f, ?_⟩
    --> ⊢ ⟪f, (cv k) f⟫ ≤ ⟪f, f⟫
    have h2 : HI (cv k (f * f)) ⟪f, f⟫ := by
      refine ⟨NS.int _, ?_⟩
      --> ⊢ ∫ (x : Space), ((cv k) (f * f)) x = ⟪f, f⟫
      have := integral_convolution (ContinuousLinearMap.mul ℝ ℝ) (f * f).int k.int
      --> this : ∫ (x : Space), MeasureTheory.convolution (⇑(f * f)) (⇑k) (ContinuousLinearMap.mul ℝ ℝ) volume x = ((ContinuousLinearMap.mul ℝ ℝ) (∫ (x : Space), (f * f) x)) (∫ (x : Space), k x)
      rw [idef]; /-> ⊢ ∫ (x : Space), ((cv k) (f * f)) x = ∫ (x : Space), f x * f x -/ simpa [convolution_def, k1, cv_apply] using this
    have := ((hin f (cv k f)).cm 2).le ((hin f f).add h2) fun x => by
      --> x : Space  ⊢ 2 * (f x * ((cv k) f) x) ≤ f x * f x + ((cv k) (f * f)) x
      have := schur (k := k) (fun x => by rw [ka]; positivity) f x
      --> this : ((cv k) f) x ^ 2 ≤ (∫ (y : Space), k y) * ((cv k) (f * f)) x
      rw [k1] at this; /-> this : ((cv k) f) x ^ 2 ≤ 1 * ((cv k) (f * f)) x -/ nlinarith [sq_nonneg (f x - cv k f x)]
    --> this : 2 * ⟪f, (cv k) f⟫ ≤ ⟪f, f⟫ + ⟪f, f⟫
    linarith
  choose v h1 h2 using fun n : ℕ => key (n + 1) (by positivity)
  --> v : ℕ → ℝ;  h1 : ∀ (n : ℕ), HI (fun q => c0 * hq (↑n + 1) q * FF q f f) (v n)
  --> h2 : ∀ (n : ℕ), v n ≤ ⟪f, f⟫
  have := fatou (f := fun q => c0 * FF q f f) (fun n => (h1 n).1) (fun n q => mul_nonneg (mul_pos c0_pos (hq_pos ..)).le (FF_nn ..))
    (fun n => (h1 n).2.trans_le (h2 n)) (ae_of_all _ fun q => by simpa using ((hq_lim q).const_mul c0).mul_const (FF q f f))
  --> this : Integrable (fun q => c0 * FF q f f) volume ∧ ∫ (x : Space), c0 * FF x f f ≤ ⟪f, f⟫
  exact ⟨_, hi this.1, this.2⟩

def cK (p s : ℝ) := 2 / √π * ∫ t in (0 : ℝ)..p, exp (-(t ^ 2 * s))
def vq (q : Space) := c0 * (4 * π) / ‖q‖ ^ 2
lemma vq_nn (q) : 0 ≤ vq q := by have := c0_pos; unfold vq; /-> this : 0 < c0  ⊢ 0 ≤ c0 * (4 * π) / ‖q‖ ^ 2 -/ positivity
lemma ae_ne (x : Space) : ∀ᵐ q : Space, q ≠ x := by simp [ae_iff]
lemma ker_c (p : 0 < a) : Ker (fun q => vq q * hq a q) (fun r => cK √a (‖r‖ ^ 2)) := by
  intro r
  --> r : Space  ⊢ HI (fun q => (fun q => vq q * hq a q) q * cos ⟪q, r⟫) ((fun r => cK (√a) (‖r‖ ^ 2)) r)
  have p' := sqrt_pos.2 p; have := c0_pos
  --> p' : 0 < √a;  this : 0 < c0
  set μ := volume.restrict (Set.Ioc 0 √a)
  have am : ∀ᵐ t ∂μ, 0 < t ^ 2 := (ae_restrict_mem measurableSet_Ioc).mono fun t h => pow_pos h.1 2
  have i0 : Integrable (fun z : ℝ × Space => c0 * √(π / z.1 ^ 2) ^ 3 * hq (z.1 ^ 2) z.2) (μ.prod volume) := by
    refine (integrable_prod_iff (Measurable.aestronglyMeasurable (by unfold hq; fun_prop))).2
      ⟨am.mono fun t h => (ker_g h).hi.1, (integrable_const (1 : ℝ)).congr (am.mono fun t h => ?_)⟩
    --> t : ℝ;  h : 0 < t ^ 2
    --> ⊢ (fun x => 1) t = (fun x => ∫ (y : Space), ‖c0 * √(π / (x, y).1 ^ 2) ^ 3 * hq ((x, y).1 ^ 2) (x, y).2‖) t
    refine ((ker_g h).hi.cg (fun q => norm_of_nonneg ?_) (by simp)).2.symm
    --> q : Space  ⊢ 0 ≤ c0 * √(π / t ^ 2) ^ 3 * hq (t ^ 2) q
    unfold hq; /-> ⊢ 0 ≤ c0 * √(π / t ^ 2) ^ 3 * rexp (-(‖q‖ ^ 2 / (4 * t ^ 2))) -/ positivity
  have i1 := i0.mul_bdd (g := fun z => cos ⟪z.2, r⟫) (c := 1) (Continuous.aestronglyMeasurable (by fun_prop)) (ae_of_all _ fun _ => abs_cos_le_one _)
  --> i1 : Integrable (fun x => c0 * √(π / x.1 ^ 2) ^ 3 * hq (x.1 ^ 2) x.2 * cos ⟪x.2, r⟫) (μ.prod volume)
  have e : (fun q => 2 / √π * ∫ t, c0 * √(π / t ^ 2) ^ 3 * hq (t ^ 2) q * cos ⟪q, r⟫ ∂μ) =ᵐ[volume] fun q => vq q * hq a q * cos ⟪q, r⟫ := by
    filter_upwards [ae_ne 0, i0.prod_left_ae] with q q0 iq
    --> q : Space;  q0 : q ≠ 0;  iq : Integrable (fun x => c0 * √(π / x ^ 2) ^ 3 * hq (x ^ 2) q) μ
    --> ⊢ 2 / √π * ∫ (t : ℝ), c0 * √(π / t ^ 2) ^ 3 * hq (t ^ 2) q * cos ⟪q, r⟫ ∂μ = vq q * hq a q * cos ⟪q, r⟫
    have q1 := norm_pos_iff.2 q0
    --> q1 : 0 < ‖q‖
    have gl (t : ℝ) (h : 0 < t) : expNegInvGlue (4 * t ^ 2 / ‖q‖ ^ 2) = hq (t ^ 2) q := by
      rw [expNegInvGlue, if_neg (not_le.2 (by positivity)), inv_div, hq]
    rw [integral_mul_const, ← intervalIntegral.integral_of_le p'.le, intervalIntegral.integral_eq_sub_of_hasDerivAt_of_le
      (f := fun t => c0 * √π ^ 3 * 2 / ‖q‖ ^ 2 * expNegInvGlue (4 * t ^ 2 / ‖q‖ ^ 2)) p'.le
      (continuous_const.mul ((expNegInvGlue.contDiff (n := 0)).continuous.comp (by fun_prop))).continuousOn ?_
      ((intervalIntegrable_iff_integrableOn_Ioc_of_le p'.le).2 iq)]
    --> ⊢ 2 / √π * ((c0 * √π ^ 3 * 2 / ‖q‖ ^ 2 * expNegInvGlue (4 * √a ^ 2 / ‖q‖ ^ 2) - c0 * √π ^ 3 * 2 / ‖q‖ ^ 2 * expNegInvGlue (4 * 0 ^ 2 / ‖q‖ ^ 2)) * cos ⟪q, r⟫) = vq q * hq a q * cos ⟪q, r⟫
    · rw [gl _ p', sq_sqrt p.le, pow_succ √π, sq_sqrt pi_pos.le]; simp [vq]; field_simp; /-> ⊢ 2 ^ 2 * hq a q * cos ⟪q, r⟫ = hq a q * cos ⟪q, r⟫ * 4 -/ ring
    --> ⊢ ∀ x ∈ Set.Ioo 0 √a, HasDerivAt (fun t => c0 * √π ^ 3 * 2 / ‖q‖ ^ 2 * expNegInvGlue (4 * t ^ 2 / ‖q‖ ^ 2)) (c0 * √(π / x ^ 2) ^ 3 * hq (x ^ 2) q) x
    · intro t ht; have t0 := ht.1
      --> t : ℝ;  ht : t ∈ Set.Ioo 0 √a;  t0 : 0 < t  ⊢ HasDerivAt … (c0 * √(π / t ^ 2) ^ 3 * hq (t ^ 2) q) t
      have := ((((hasDerivAt_const t (‖q‖ ^ 2)).fun_div ((hasDerivAt_pow 2 t).const_mul 4) (by positivity)).fun_neg).exp).const_mul (c0 * √π ^ 3 * 2 / ‖q‖ ^ 2)
      --> this : HasDerivAt (fun y => c0 * √π ^ 3 * 2 / ‖q‖ ^ 2 * rexp (-(‖q‖ ^ 2 / (4 * y ^ 2)))) (c0 * √π ^ 3 * 2 / ‖q‖ ^ 2 * (rexp (-(‖q‖ ^ 2 / (4 * t ^ 2))) * -((0 * (4 * t ^ 2) - ‖q‖ ^ 2 * (4 * (↑2 * t ^ (2 - 1)))) / (4 * t ^ 2) ^ 2))) t
      refine (this.congr_of_eventuallyEq ((lt_mem_nhds t0).mono fun s hs => by simp only [gl s hs, hq])).congr_deriv ?_
      --> ⊢ c0 * √π ^ 3 * 2 / ‖q‖ ^ 2 * (rexp (-(‖q‖ ^ 2 / (4 * t ^ 2))) * -((0 * (4 * t ^ 2) - ‖q‖ ^ 2 * (4 * (↑2 * t ^ (2 - 1)))) / (4 * t ^ 2) ^ 2)) = c0 * √(π / t ^ 2) ^ 3 * hq (t ^ 2) q
      simp only [sqrt_div pi_pos.le, sqrt_sq t0.le, hq]; field_simp; /-> ⊢ -(2 * (t ^ 2 * 0 - ‖q‖ ^ 2 * ↑2 * t ^ (2 - 1))) = ‖q‖ ^ 2 * 4 * t -/ ring
  refine ⟨(i1.integral_prod_right.const_mul _).congr e, ?_⟩
  --> ⊢ ∫ (x : Space), (fun q => (fun q => vq q * hq a q) q * cos ⟪q, r⟫) x = (fun r => cK (√a) (‖r‖ ^ 2)) r
  rw [← integral_congr_ae e, integral_const_mul, ← integral_integral_swap i1]
  --> ⊢ 2 / √π * ∫ (x : ℝ), ∫ (y : Space), c0 * √(π / x ^ 2) ^ 3 * hq (x ^ 2) y * cos ⟪y, r⟫ ∂μ = (fun r => cK (√a) (‖r‖ ^ 2)) r
  simp only [cK, intervalIntegral.integral_of_le p'.le]; congr 1
  --> ⊢ … = ∫ (t : ℝ) in Set.Ioc 0 √a, rexp (-(t ^ 2 * ‖r‖ ^ 2)) ∂volume
  exact integral_congr_ae (am.mono fun t h => (ker_g h r).2)
lemma gv_cK (p : 0 < g.a) (r : 0 < a) (x) : ∫ y, gv g y * cK √a (‖x - y‖ ^ 2) = g.q * cK √(hm a g.a) (‖x - g.p‖ ^ 2) :=
  ((ker_c r).one _ x).eq ((ker_c (hm_pos r p) (x - g.p)).cm _) fun q => by
    --> ⊢ vq q * hq a q * ∑ b, (tr b q) x * (FT b q) (gv g) = g.q * ((fun q => vq q * hq (hm a g.a) q) q * cos ⟪q, x - g.p⟫)
    simp only [FT_gv p, ← tr_sum, hq_mul r p, mul_sum]; congr! 1; /-> x✝ : Bool;  a✝ : x✝ ∈ univ  ⊢ vq q * hq a q * ((tr x✝ q) x * (g.q * hq g.a q * (tr x✝ q) g.p)) = g.q * (vq q * (hq a q * hq g.a q) * ((tr x✝ q) x * (tr x✝ q) g.p)) -/ ring
lemma D_int (f g : V) : Integrable fun q => vq q * FF q f g := by
  have k (f : V) : Integrable fun q => vq q * FF q f f := by
    obtain ⟨v, h, -⟩ := bessel f
    --> v : ℝ;  h : HI (fun q => c0 * FF q f f) v
    refine (((ker_c one_pos).two f f).1.add (h.1.const_mul π)).mono'
      ((Measurable.aestronglyMeasurable (by unfold vq; fun_prop)).mul (FF_bc f f).1.aestronglyMeasurable) ((ae_ne 0).mono fun q q0 => ?_)
    --> q : Space;  q0 : q ≠ 0
    --> ⊢ ‖vq q * FF q f f‖ ≤ ((fun q => vq q * hq 1 q * FF q f f) + fun x => π * (c0 * FF x f f)) q
    have q1 := norm_pos_iff.2 q0
    --> q1 : 0 < ‖q‖
    rw [norm_of_nonneg (mul_nonneg (vq_nn _) (FF_nn ..)), Pi.add_apply, ← mul_assoc, ← add_mul]
    --> ⊢ vq q * FF q f f ≤ (vq q * hq 1 q + π * c0) * FF q f f
    refine mul_le_mul_of_nonneg_right ?_ (FF_nn ..)
    --> ⊢ vq q ≤ vq q * hq 1 q + π * c0
    have := mul_le_mul_of_nonneg_left (add_one_le_exp (-(‖q‖ ^ 2 / (4 * 1)))) (vq_nn q)
    --> this : vq q * (-(‖q‖ ^ 2 / (4 * 1)) + 1) ≤ vq q * rexp (-(‖q‖ ^ 2 / (4 * 1)))
    have e : vq q * (‖q‖ ^ 2 / (4 * 1)) = π * c0 := by unfold vq; /-> ⊢ c0 * (4 * π) / ‖q‖ ^ 2 * (‖q‖ ^ 2 / (4 * 1)) = π * c0 -/ field_simp
    unfold hq; /-> ⊢ vq q ≤ vq q * rexp (-(‖q‖ ^ 2 / (4 * 1))) + π * c0 -/ linarith
  refine ((((k (f + g)).sub (k f)).sub (k g)).const_mul (1 / 2)).congr (ae_of_all _ fun q => ?_)
  --> q : Space
  --> ⊢ (fun x => 1 / 2 * (((fun q => vq q * FF q (f + g) (f + g)) - fun q => vq q * FF q f f) - fun q => vq q * FF q g g) x) q = (fun q => vq q * FF q f g) q
  simp [FF]; /-> ⊢ 2⁻¹ * (vq q * (((FT true q) f + (FT true q) g) * ((FT true q) f + (FT true q) g) + ((FT false q) f + (FT false q) g) * ((FT false q) f + (FT false q) g)) - vq q * ((FT true q) f * (FT true q) f + (FT false q) f * (FT false q) f) - vq q * ((FT true q) g * (FT true q) g + (FT false q) g * (FT false q) g)) = vq q * ((FT true q) f * (FT true q) g + (FT false q) f * (FT false q) g) -/ ring
def Dc : V →ₗ[ℝ] V →ₗ[ℝ] ℝ := LinearMap.mk₂ ℝ (fun f g => ∫ q, vq q * FF q f g)
  (fun _ _ _ => by rw [← integral_add (D_int ..) (D_int ..)]; congr 1; ext; simp [FF]; /-> x✝ : Space  ⊢ vq x✝ * (((FT true x✝) x✝³ + (FT true x✝) x✝²) * (FT true x✝) x✝¹ + ((FT false x✝) x✝³ + (FT false x✝) x✝²) * (FT false x✝) x✝¹) = vq x✝ * ((FT true x✝) x✝³ * (FT true x✝) x✝¹ + (FT false x✝) x✝³ * (FT false x✝) x✝¹) + vq x✝ * ((FT true x✝) x✝² * (FT true x✝) x✝¹ + (FT false x✝) x✝² * (FT false x✝) x✝¹) -/ ring)
  (fun _ _ _ => by rw [← integral_smul]; congr 1; ext; simp [FF]; /-> x✝ : Space  ⊢ vq x✝ * (x✝³ * (FT true x✝) x✝² * (FT true x✝) x✝¹ + x✝³ * (FT false x✝) x✝² * (FT false x✝) x✝¹) = x✝³ * (vq x✝ * ((FT true x✝) x✝² * (FT true x✝) x✝¹ + (FT false x✝) x✝² * (FT false x✝) x✝¹)) -/ ring)
  (fun _ _ _ => by rw [← integral_add (D_int ..) (D_int ..)]; congr 1; ext; simp [FF]; /-> x✝ : Space  ⊢ vq x✝ * ((FT true x✝) x✝³ * ((FT true x✝) x✝² + (FT true x✝) x✝¹) + (FT false x✝) x✝³ * ((FT false x✝) x✝² + (FT false x✝) x✝¹)) = vq x✝ * ((FT true x✝) x✝³ * (FT true x✝) x✝² + (FT false x✝) x✝³ * (FT false x✝) x✝²) + vq x✝ * ((FT true x✝) x✝³ * (FT true x✝) x✝¹ + (FT false x✝) x✝³ * (FT false x✝) x✝¹) -/ ring)
  (fun _ _ _ => by rw [← integral_smul]; congr 1; ext; simp [FF]; /-> x✝ : Space  ⊢ vq x✝ * ((FT true x✝) x✝² * (x✝³ * (FT true x✝) x✝¹) + (FT false x✝) x✝² * (x✝³ * (FT false x✝) x✝¹)) = x✝³ * (vq x✝ * ((FT true x✝) x✝² * (FT true x✝) x✝¹ + (FT false x✝) x✝² * (FT false x✝) x✝¹)) -/ ring)
lemma Dc_hi (f g) : HI (fun q => vq q * FF q f g) (Dc f g) := hi (D_int f g)
attribute [irreducible] Dc
lemma Dc_sym (f g) : Dc f g = Dc g f := (Dc_hi ..).eq (Dc_hi ..) fun q => by simp only [FF, mul_comm]
lemma Dc_gv (p : 0 < g.a) (r : 0 < h.a) : Dc (gv g) (gv h) = g.q * h.q * cK √(hm g.a h.a) (d2 g h) := by
  rw [← d2_eq]
  --> ⊢ (Dc (gv g)) (gv h) = g.q * h.q * cK (√(hm g.a h.a)) (‖g.p - h.p‖ ^ 2)
  exact (Dc_hi ..).eq ((ker_c (hm_pos p r) (g.p - h.p)).cm _) fun q => by
    --> q : Space
    --> ⊢ vq q * FF q (gv g) (gv h) = g.q * h.q * ((fun q => vq q * hq (hm g.a h.a) q) q * cos ⟪q, g.p - h.p⟫)
    simp only [FF, FT_gv p, FT_gv r, ← tr_sum, hq_mul p r, mul_sum]; congr! 1; /-> x✝ : Bool;  a✝ : x✝ ∈ univ  ⊢ vq q * (g.q * hq g.a q * (tr x✝ q) g.p * (h.q * hq h.a q * (tr x✝ q) h.p)) = g.q * h.q * (vq q * (hq g.a q * hq h.a q) * ((tr x✝ q) g.p * (tr x✝ q) h.p)) -/ ring
end Q
end
end

section
open MeasureTheory Real Finset Filter Topology Function
open scoped RealInnerProductSpace BoundedContinuousFunction
noncomputable section
namespace Q
variable {g : G} {a : ℝ}
def ek (k : Fin 3) : Space := EuclideanSpace.single k 1
def HD (k : Fin 3) (f f' : Space → ℝ) := ∀ x, HasDerivAt (fun t : ℝ => f (x + t • ek k)) (f' x) 0
open Classical in
def dv (k : Fin 3) (f : V) : V := if h : ∃ f' : V, HD k f f' then h.choose else 0
lemma HD.dv {k} {f f' : V} (h : HD k f f') : dv k f = f' := by
  have e : ∃ f' : V, HD k f f' := ⟨_, h⟩
  rw [Q.dv, dif_pos e]; ext x; /-> x : Space  ⊢ e.choose x = f' x -/ exact (e.choose_spec x).unique (h x)
attribute [irreducible] dv
lemma HD.add {k} {f f' g g' : V} (h : HD k f f') (l : HD k g g') : HD k (f + g : V) (f' + g' : V) := fun x => (h x).add (l x)
lemma HD.smul {k} {f f' : V} (h : HD k f f') (c : ℝ) : HD k (c • f : V) (c • f' : V) := fun x => (h x).const_mul c
def C1 : Submodule ℝ V where
  carrier := {f | ∀ k, ∃ f' : V, HD k f f'}
  add_mem' a b k := let ⟨_, x⟩ := a k; let ⟨_, y⟩ := b k; ⟨_, x.add y⟩
  zero_mem' _ := ⟨0, fun _ => hasDerivAt_const _ (0 : ℝ)⟩
  smul_mem' c _ a k := let ⟨_, x⟩ := a k; ⟨_, x.smul c⟩
lemma hd {f : V} (h : f ∈ C1) (k) : HD k f (dv k f) := by obtain ⟨_, x⟩ := h k; /-> x : HD k ⇑f ⇑w✝ -/ rwa [x.dv]
def dvl (k : Fin 3) : C1 →ₗ[ℝ] V := ⟨⟨fun f => dv k f, fun f g => ((hd f.2 k).add (hd g.2 k)).dv⟩, fun c f => ((hd f.2 k).smul c).dv⟩
def dl (k : Fin 3) : V →ₗ[ℝ] V := (dvl k).exists_extend.choose
lemma dl_eq {f : V} (h : f ∈ C1) (k) : dl k f = dv k f := LinearMap.congr_fun (dvl k).exists_extend.choose_spec ⟨f, h⟩
lemma hdl {f : V} (h : f ∈ C1) (k) : HD k f (dl k f) := dl_eq h k ▸ hd h k
attribute [irreducible] dl
def Kin : V →ₗ[ℝ] V →ₗ[ℝ] ℝ := (1 / 2 : ℝ) • ∑ k, (innerₗ V).compl₁₂ (dl k) (dl k)
lemma Kin_def (f g) : Kin f g = 1 / 2 * ∑ k, ⟪dl k f, dl k g⟫ := by simp [Kin]
attribute [irreducible] Kin
lemma Kin_sym (f g) : Kin f g = Kin g f := by simp only [Kin_def, real_inner_comm]
lemma Kin_nn (f) : 0 ≤ Kin f f := by rw [Kin_def]; /-> ⊢ 0 ≤ 1 / 2 * ∑ k, ⟪(dl k) f, (dl k) f⟫ -/ exact mul_nonneg (by norm_num) (sum_nonneg fun _ _ => real_inner_self_nonneg)
lemma ibp {k} {f f' : V} {g g' : Space → ℝ} (h : HD k f f') (l : HD k g g') (b : BC g) (b' : BC g') :
    ∫ x, f x * g' x = -∫ x, f' x * g x := by
  apply integral_bilinear_hasLineDerivAt_right_eq_neg_left_of_integrable (B := ContinuousLinearMap.mul ℝ ℝ) (v := ek k)
    (b.int f'.int) (b'.int f.int) (b.int f.int)
  --> ⊢ ∀ x ∈ tsupport g, HasLineDerivAt ℝ (⇑f) (f' x) x (ek k)
  · intros; /-> x✝ : Space;  a✝ : x✝ ∈ tsupport g  ⊢ HasLineDerivAt ℝ (⇑f) (f' x✝) x✝ (ek k) -/ exact h _
  --> ⊢ ∀ x ∈ tsupport ⇑f, HasLineDerivAt ℝ g (g' x) x (ek k)
  · intros; /-> x✝ : Space;  a✝ : x✝ ∈ tsupport ⇑f  ⊢ HasLineDerivAt ℝ g (g' x✝) x✝ (ek k) -/ exact l _
lemma HD.mul {k} {f f' g g' : Space → ℝ} (h : HD k f f') (l : HD k g g') : HD k (fun x => f x * g x) (fun x => f' x * g x + f x * g' x) :=
  fun x => by simpa using (h x).fun_mul (l x)
lemma HD.cg {k} {f f' g g' : Space → ℝ} (h : HD k f f') (e : ∀ x, g x = f x) (e' : ∀ x, g' x = f' x) : HD k g g' := by
  rwa [funext e, funext e']
lemma line (x : Space) (k) : HasDerivAt (fun t : ℝ => x + t • ek k) (ek k) 0 := by
  simpa using ((hasDerivAt_id (0 : ℝ)).smul_const (ek k)).const_add x
lemma in_ek (q : Space) (k) : ⟪q, ek k⟫ = q k := by simp [ek, EuclideanSpace.inner_single_right]
def xm (k : Fin 3) (c : ℝ) (f : V) : V := .mk (fun x => x k * f x) ⟨(by fun_prop : Continuous fun x : Space => x k).mul f.nice.1, fun n => by
  --> ⊢ ∃ C, ∀ (x : Space), |(fun x => x.ofLp k * f x) x| * (1 + |(fun x => ‖x‖) x|) ^ n ≤ C
  obtain ⟨C, h⟩ := f.nice.2 (n + 1)
  --> C : ℝ;  h : ∀ (x : Space), |f x| * (1 + |(fun x => ‖x‖) x|) ^ (n + 1) ≤ C
  refine ⟨C, fun x => le_trans ?_ (h x)⟩
  --> x : Space
  --> ⊢ |(fun x => x.ofLp k * f x) x| * (1 + |(fun x => ‖x‖) x|) ^ n ≤ |f x| * (1 + |(fun x => ‖x‖) x|) ^ (n + 1)
  rw [abs_mul, pow_succ', mul_comm |x k|, mul_assoc]; gcongr
  --> ⊢ |x.ofLp k| ≤ 1 + |(fun x => ‖x‖) x|
  have := PiLp.norm_apply_le x k; simp only [abs_norm]; rw [norm_eq_abs] at this; linarith⟩ - c • f
@[simp] lemma xm_apply (k c f x) : xm k c f x = (x k - c) * f x := by
  rw [sub_mul]; /-> ⊢ (xm k c f) x = x.ofLp k * f x - c * f x -/ exact congrArg (· - c * f x) (NS.mk_apply _ _ x)
lemma gv_hd (p : 0 < g.a) (k) : HD k (gv g) ((-2 * g.a) • xm k (g.p k) (gv g) : V) := fun x => by
  --> ⊢ HasDerivAt (fun t => (gv g) (x + t • ek k)) (((-2 * g.a) • xm k (g.p.ofLp k) (gv g)) x) 0
  simp only [NS.smul_apply, xm_apply, gv_apply p, G.f]
  --> ⊢ HasDerivAt (fun t => g.c * rexp (-(g.a * ‖x + t • ek k - g.p‖ ^ 2))) (-2 * g.a * ((x.ofLp k - g.p.ofLp k) * (g.c * rexp (-(g.a * ‖x - g.p‖ ^ 2))))) 0
  refine (((((line x k).sub_const g.p).norm_sq.const_mul g.a).fun_neg).exp.const_mul g.c).congr_deriv ?_
  --> ⊢ g.c * (rexp (-(g.a * ‖x + 0 • ek k - g.p‖ ^ 2)) * -(g.a * (2 * ⟪x + 0 • ek k - g.p, ek k⟫))) = -2 * g.a * …
  simp only [in_ek, zero_smul, add_zero, PiLp.sub_apply]; /-> ⊢ g.c * (rexp (-(g.a * ‖x - g.p‖ ^ 2)) * -(g.a * (2 * (x.ofLp k - g.p.ofLp k)))) = … -/ ring
lemma gv_c1 (p : 0 < g.a) : gv g ∈ C1 := fun k => ⟨_, gv_hd p k⟩
def gk (g h : G) := hm g.a h.a * (3 - 2 * hm g.a h.a * d2 g h) * ov g h
lemma gv_kin {h : G} (p : 0 < g.a) (r : 0 < h.a) : Kin (gv g) (gv h) = gk g h := by
  have (k : Fin 3) : ⟪dl k (gv g), dl k (gv h)⟫ = 2 * hm g.a h.a * (1 - 2 * hm g.a h.a * (g.p k - h.p k) ^ 2) * ov g h := by
    have A := gv_hd p k; have B := gv_hd r k
    --> A : HD k ⇑(gv g) ⇑((-2 * g.a) • xm k (g.p.ofLp k) (gv g))
    --> B : HD k ⇑(gv h) ⇑((-2 * h.a) • xm k (h.p.ofLp k) (gv h))
    rw [dl_eq (gv_c1 p), dl_eq (gv_c1 r), A.dv, B.dv, ← gv_ov p r]
    --> ⊢ ⟪(-2 * g.a) • xm k (g.p.ofLp k) (gv g), (-2 * h.a) • xm k (h.p.ofLp k) (gv h)⟫ = … * ⟪gv g, gv h⟫
    set g' := (-2 * g.a) • xm k (g.p k) (gv g); set h' := (-2 * h.a) • xm k (h.p k) (gv h)
    --> ⊢ ⟪g', h'⟫ = 2 * hm g.a h.a * (1 - 2 * hm g.a h.a * (g.p.ofLp k - h.p.ofLp k) ^ 2) * ⟪gv g, gv h⟫
    set g2 := (-2 * g.a) • (gv g + xm k (g.p k) g')
    have L : HD k (fun x => -2 * g.a * (x k - g.p k)) (fun _ => -2 * g.a) := fun x => by
      --> x : Space
      --> ⊢ HasDerivAt (fun t => (fun x => -2 * g.a * (x.ofLp k - g.p.ofLp k)) (x + t • ek k)) ((fun x => -2 * g.a) x) 0
      simpa [ek] using (((hasDerivAt_id (0 : ℝ)).const_add (x k)).sub_const (g.p k)).const_mul (-2 * g.a)
    --> L : HD k (fun x => -2 * g.a * (x.ofLp k - g.p.ofLp k)) fun x => -2 * g.a
    have A2 : HD k g' g2 := (L.mul A).cg (fun x => by simp only [g', NS.smul_apply, xm_apply]; /-> x : Space  ⊢ -2 * g.a * ((x.ofLp k - g.p.ofLp k) * (gv g) x) = -2 * g.a * (x.ofLp k - g.p.ofLp k) * (gv g) x -/ ring)
      (fun x => by simp only [g2, NS.smul_apply, NS.add_apply, xm_apply]; /-> x : Space  ⊢ -2 * g.a * ((gv g) x + (x.ofLp k - g.p.ofLp k) * g' x) = -2 * g.a * (gv g) x + -2 * g.a * (x.ofLp k - g.p.ofLp k) * g' x -/ ring)
    have e1 : ⟪gv g, h'⟫ = -⟪g', gv h⟫ := ibp A B (NS.bc _) (NS.bc _)
    have e2 : ⟪g', h'⟫ = -⟪g2, gv h⟫ := ibp A2 B (NS.bc _) (NS.bc _)
    have e3 := (((hin g' (gv h)).cm h.a).sub ((hin (gv g) h').cm g.a)).eq ((hin (gv g) (gv h)).cm (2 * g.a * h.a * (g.p k - h.p k)))
      fun x => by simp only [g', h', NS.smul_apply, xm_apply]; /-> x : Space  ⊢ h.a * (-2 * g.a * ((x.ofLp k - g.p.ofLp k) * (gv g) x) * (gv h) x) - g.a * ((gv g) x * (-2 * h.a * ((x.ofLp k - h.p.ofLp k) * (gv h) x))) = 2 * g.a * h.a * (g.p.ofLp k - h.p.ofLp k) * ((gv g) x * (gv h) x) -/ ring
    --> e3 : h.a * ⟪g', gv h⟫ - g.a * ⟪gv g, h'⟫ = 2 * g.a * h.a * (g.p.ofLp k - h.p.ofLp k) * ⟪gv g, gv h⟫
    have e4 := (((hin g2 (gv h)).cm h.a).sub ((hin g' h').cm g.a)).eq (((hin g' (gv h)).cm (2 * g.a * h.a * (g.p k - h.p k))).sub
      ((hin (gv g) (gv h)).cm (2 * g.a * h.a))) fun x => by simp only [g2, g', h', NS.smul_apply, NS.add_apply, xm_apply]; /-> x : Space  ⊢ h.a * (-2 * g.a * ((gv g) x + (x.ofLp k - g.p.ofLp k) * (-2 * g.a * ((x.ofLp k - g.p.ofLp k) * (gv g) x))) * (gv h) x) - g.a * (-2 * g.a * ((x.ofLp k - g.p.ofLp k) * (gv g) x) * (-2 * h.a * ((x.ofLp k - h.p.ofLp k) * (gv h) x))) = 2 * g.a * h.a * (g.p.ofLp k - h.p.ofLp k) * (-2 * g.a * ((x.ofLp k - g.p.ofLp k) * (gv g) x) * (gv h) x) - 2 * g.a * h.a * ((gv g) x * (gv h) x) -/ ring
    --> e4 : h.a * ⟪g2, gv h⟫ - g.a * ⟪g', h'⟫ = 2 * g.a * h.a * (g.p.ofLp k - h.p.ofLp k) * ⟪g', gv h⟫ - 2 * g.a * h.a * ⟪gv g, gv h⟫
    clear_value g2 g' h'
    unfold hm; field_simp
    --> ⊢ ⟪g', h'⟫ * (g.a + h.a) ^ 2 = 2 * g.a * h.a * (g.a + h.a - 2 * g.a * h.a * (g.p.ofLp k - h.p.ofLp k) ^ 2) * ⟪gv g, gv h⟫
    linear_combination (g.a + h.a) * (h.a * e2 - e4) - 2 * g.a * h.a * (g.p k - h.p k) * (e3 + g.a * e1)
  simp only [Kin_def, this, Fin.sum_univ_three, gk, d2]; simp [G.p]; /-> ⊢ 2⁻¹ * (2 * hm g.a h.a * (1 - 2 * hm g.a h.a * (g.x - h.x) ^ 2) * ov g h + 2 * hm g.a h.a * (1 - 2 * hm g.a h.a * (g.y - h.y) ^ 2) * ov g h + 2 * hm g.a h.a * (1 - 2 * hm g.a h.a * (g.z - h.z) ^ 2) * ov g h) = hm g.a h.a * (3 - 2 * hm g.a h.a * ((g.x - h.x) ^ 2 + (g.y - h.y) ^ 2 + (g.z - h.z) ^ 2)) * ov g h -/ ring

def GS : Submodule ℝ V := Submodule.span ℝ {f | ∃ g : G, 0 < g.a ∧ f = gv g}
lemma gv_gs (p : 0 < g.a) : gv g ∈ GS := Submodule.subset_span ⟨g, p, rfl⟩
lemma dual {ξ r : V} (hξ : ξ ∈ GS) (hr : r ∈ C1) : 2 * ⟪ξ, r⟫ ≤ Kin r r + Dc ξ ξ / (2 * π) := by
  have P : HI (fun q => c0 * FF q ξ r) ⟪ξ, r⟫ := by
    induction hξ using Submodule.span_induction with
    --> x : V;  h : x ∈ {f | ∃ g, 0 < g.a ∧ f = gv g}  ⊢ HI (fun q => c0 * FF q x r) ⟪x, r⟫
    | mem x h => obtain ⟨g, p, rfl⟩ := h; /-> g : G;  p : 0 < g.a  ⊢ HI (fun q => c0 * FF q (gv g) r) ⟪gv g, r⟫ -/ exact parse p r
    --> ⊢ HI (fun q => c0 * FF q 0 r) ⟪0, r⟫
    | zero => simp [FF, HI]
    --> x y : V;  hx✝ : x ∈ Submodule.span ℝ {f | ∃ g, 0 < g.a ∧ f = gv g}
    --> hy✝ : y ∈ Submodule.span ℝ {f | ∃ g, 0 < g.a ∧ f = gv g};  a : HI (fun q => c0 * FF q x r) ⟪x, r⟫
    --> b : HI (fun q => c0 * FF q y r) ⟪y, r⟫  ⊢ HI (fun q => c0 * FF q (x + y) r) ⟪x + y, r⟫
    | add x y _ _ a b => exact (a.add b).cg (fun q => by simp [FF]; ring) (inner_add_left ..)
    --> c : ℝ;  x : V;  hx✝ : x ∈ Submodule.span ℝ {f | ∃ g, 0 < g.a ∧ f = gv g}
    --> a : HI (fun q => c0 * FF q x r) ⟪x, r⟫  ⊢ HI (fun q => c0 * FF q (c • x) r) ⟪c • x, r⟫
    | smul c x _ a => exact (a.cm c).cg (fun q => by simp [FF]; ring) (real_inner_smul_left ..)
  choose v h1 h2 using fun k => bessel (dl k r)
  --> v : Fin 3 → ℝ;  h1 : ∀ (k : Fin 3), HI (fun q => c0 * FF q ((dl k) r) ((dl k) r)) (v k)
  --> h2 : ∀ (k : Fin 3), v k ≤ ⟪(dl k) r, (dl k) r⟫
  have e (k q) : FF q (dl k r) (dl k r) = q k ^ 2 * FF q r r := by
    have t (b : Bool) : HD k (tr b q) (fun x => (if b then q k else -q k) * tr (!b) q x) := fun x => by
      --> b : Bool;  x : Space
      --> ⊢ HasDerivAt (fun t => (tr b q) (x + t • ek k)) ((fun x => (if b = true then q.ofLp k else -q.ofLp k) * (tr (!b) q) x) x) 0
      simp only [tr_apply]
      --> ⊢ HasDerivAt (fun t => cos (⟪q, x + t • ek k⟫ + if b = true then 0 else π / 2)) (… * cos (⟪q, x⟫ + if (!b) = true then 0 else π / 2)) 0
      refine (((hasDerivAt_const _ q).inner ℝ (line x k)).add_const _).cos.congr_deriv ?_
      --> ⊢ -sin (⟪q, x + 0 • ek k⟫ + if b = true then 0 else π / 2) * (⟪q, ek k⟫ + ⟪0, x + 0 • ek k⟫) = … * …
      cases b <;> simp [in_ek, cos_add_pi_div_two, sin_add_pi_div_two, mul_comm]
    have u (b : Bool) : FT b q (dl k r) = -((if b then q k else -q k) * FT (!b) q r) := by
      have := ibp (hdl hr k) (t b) (BC.bcf _) ((BC.const _).mul (BC.bcf _))
      --> this : ∫ (x : Space), r x * ((if b = true then q.ofLp k else -q.ofLp k) * (tr (!b) q) x) = -∫ (x : Space), ((dl k) r) x * (tr b q) x
      simp only [mul_left_comm (r _), integral_const_mul, ← FT_def] at this; /-> this : (if b = true then q.ofLp k else -q.ofLp k) * (FT (!b) q) r = -(FT b q) ((dl k) r) -/ linarith
    simp [FF, u]; /-> ⊢ q.ofLp k * (FT true q) r * (q.ofLp k * (FT true q) r) + q.ofLp k * (FT false q) r * (q.ofLp k * (FT false q) r) = q.ofLp k ^ 2 * ((FT true q) r * (FT true q) r + (FT false q) r * (FT false q) r) -/ ring
  have R := ((HI.sum univ fun k _ => h1 k).cm (1 / 2)).add ((Dc_hi ξ ξ).cm (1 / (2 * π)))
  --> R : HI (fun x => 1 / 2 * ∑ i, c0 * FF x ((dl i) r) ((dl i) r) + 1 / (2 * π) * (vq x * FF x ξ ξ)) (1 / 2 * ∑ i, v i + 1 / (2 * π) * (Dc ξ) ξ)
  have := integral_mono_ae (P.cm 2).1 R.1 ((ae_ne 0).mono fun q q0 => by
    --> q : Space;  q0 : q ≠ 0
    --> ⊢ (fun x => 2 * (c0 * FF x ξ r)) q ≤ (fun x => 1 / 2 * ∑ i, c0 * FF x ((dl i) r) ((dl i) r) + 1 / (2 * π) * (vq x * FF x ξ ξ)) q
    have q1 := norm_pos_iff.2 q0; have := c0_pos
    --> q1 : 0 < ‖q‖;  this : 0 < c0
    have s : ∑ k, c0 * FF q (dl k r) (dl k r) = c0 * ‖q‖ ^ 2 * FF q r r := by simp only [e, nsq, Fin.sum_univ_three]; /-> ⊢ c0 * (q.ofLp 0 ^ 2 * FF q r r) + c0 * (q.ofLp 1 ^ 2 * FF q r r) + c0 * (q.ofLp 2 ^ 2 * FF q r r) = c0 * (q.ofLp 0 ^ 2 + q.ofLp 1 ^ 2 + q.ofLp 2 ^ 2) * FF q r r -/ ring
    simp only [s]; rw [← sub_nonneg]
    --> ⊢ 0 ≤ 1 / 2 * (c0 * ‖q‖ ^ 2 * FF q r r) + 1 / (2 * π) * (vq q * FF q ξ ξ) - 2 * (c0 * FF q ξ r)
    refine le_of_le_of_eq (mul_nonneg (by positivity : 0 ≤ c0 / 2 / ‖q‖ ^ 2) (FF_nn q (‖q‖ ^ 2 • r - (2 : ℝ) • ξ))) ?_
    --> ⊢ c0 / 2 / ‖q‖ ^ 2 * FF q (‖q‖ ^ 2 • r - 2 • ξ) (‖q‖ ^ 2 • r - 2 • ξ) = …
    simp only [FF, map_sub, map_smul, smul_eq_mul, Fintype.sum_bool, vq]; field_simp; /-> ⊢ (‖q‖ ^ 2 * (FT true q) r - 2 * (FT true q) ξ) ^ 2 + (‖q‖ ^ 2 * (FT false q) r - 2 * (FT false q) ξ) ^ 2 = ‖q‖ ^ 4 * ((FT true q) r ^ 2 + (FT false q) r ^ 2) + 4 * ((FT true q) ξ ^ 2 + (FT false q) ξ ^ 2) - 2 ^ 2 * ‖q‖ ^ 2 * ((FT true q) r * (FT true q) ξ + (FT false q) r * (FT false q) ξ) -/ ring)
  --> this : ∫ (x : Space), 2 * (c0 * FF x ξ r) ≤ ∫ (x : Space), 1 / 2 * ∑ i, c0 * FF x ((dl i) r) ((dl i) r) + 1 / (2 * π) * (vq x * FF x ξ ξ)
  rw [(P.cm 2).2, R.2, one_div_mul_eq_div (2 * π)] at this
  --> this : 2 * ⟪ξ, r⟫ ≤ 1 / 2 * ∑ i, v i + (Dc ξ) ξ / (2 * π)
  rw [Kin_def]; /-> ⊢ 2 * ⟪ξ, r⟫ ≤ 1 / 2 * ∑ k, ⟪(dl k) r, (dl k) r⟫ + (Dc ξ) ξ / (2 * π) -/ linarith [sum_le_sum (s := univ) fun k _ => h2 k]

def w1 (a x : ℝ) := (√(π / a))⁻¹ * exp (-a * x ^ 2)
structure PW {Y : Type*} [MeasureSpace Y] (w : Y → ℝ) : Prop where
  i : HI w 1
  n : ∀ x, 0 ≤ w x
lemma pw1 (p : 0 < a) : PW (w1 a) :=
  ⟨((hi (integrable_exp_neg_mul_sq p)).cm _).cg (fun _ => rfl) (by rw [integral_gaussian]; field_simp), fun _ => by unfold w1; /-> ⊢ 0 ≤ (√(π / a))⁻¹ * rexp (-a * x✝ ^ 2) -/ positivity⟩
lemma pin (p : 0 < a) {u u' : ℝ → ℝ} (b : BC u) (b' : BC u') (h : ∀ x, HasDerivAt u (u' x) x) :
    ∫ x, w1 a x * (u x - u 0) ^ 2 ≤ ∫ x, w1 a x * (1 / (2 * a) * u' x ^ 2) := by
  obtain ⟨c2, C, hC⟩ := b'.pow 2
  --> c2 : Continuous fun x => u' x ^ 2;  C : ℝ;  hC : ∀ (x : ℝ), |(fun x => u' x ^ 2) x| ≤ C
  set I := fun x => ∫ t in (0 : ℝ)..x, u' t ^ 2
  have dI (x) : HasDerivAt I (u' x ^ 2) x := (c2.integral_hasStrictDerivAt 0 x).hasDerivAt
  have cI : Continuous I := continuous_iff_continuousAt.2 fun x => (dI x).continuousAt
  have bI (x) : |I x| ≤ C * |x| := by simpa using intervalIntegral.norm_integral_le_of_norm_le_const (a := 0) (b := x) (f := fun t => u' t ^ 2) fun t _ => hC t
  have iI (n : ℕ) : Integrable fun x => x ^ n * w1 a x * I x := by
    have := (((integrable_rpow_mul_exp_neg_mul_sq p (s := (n + 1 : ℕ)) (by linarith [Nat.cast_nonneg (α := ℝ) (n + 1)])).const_mul (√(π / a))⁻¹).norm).const_mul C
    --> this : Integrable (fun x => C * ‖(√(π / a))⁻¹ * (x ^ ↑(n + 1) * rexp (-a * x ^ 2))‖) volume
    refine this.mono' (Continuous.aestronglyMeasurable (by unfold w1; fun_prop)) (ae_of_all _ fun x => ?_)
    --> x : ℝ  ⊢ ‖x ^ n * w1 a x * I x‖ ≤ C * ‖(√(π / a))⁻¹ * (x ^ ↑(n + 1) * rexp (-a * x ^ 2))‖
    rw [norm_mul]; refine (mul_le_mul_of_nonneg_left (bI x) (norm_nonneg _)).trans_eq ?_
    --> ⊢ ‖x ^ n * w1 a x‖ * (C * |x|) = C * ‖(√(π / a))⁻¹ * (x ^ ↑(n + 1) * rexp (-a * x ^ 2))‖
    simp only [rpow_natCast, w1, pow_succ _ n, norm_eq_abs, abs_mul]; /-> ⊢ |x ^ n| * (|(√(π / a))⁻¹| * |rexp (-a * x ^ 2)|) * (C * |x|) = C * (|(√(π / a))⁻¹| * (|x ^ n| * |x| * |rexp (-a * x ^ 2)|)) -/ ring
  have J := (hi ((b'.pow 2).int (pw1 p).i.1)).sub ((hi (iI 1)).cm (2 * a))
  --> J : HI (fun x => w1 a x * u' x ^ 2 - 2 * a * (x ^ 1 * w1 a x * I x)) ((∫ (x : ℝ), w1 a x * u' x ^ 2) - 2 * a * ∫ (x : ℝ), x ^ 1 * w1 a x * I x)
  have z := integral_eq_zero_of_hasDerivAt_of_integrable (f := fun x => w1 a x * I x) (fun x =>
    ((((hasDerivAt_pow 2 x).const_mul (-a)).exp.const_mul (√(π / a))⁻¹).fun_mul (dI x)).congr_deriv (by simp only [w1]; ring)) J.1 (by simpa using iI 0)
  --> z : ∫ (x : ℝ), w1 a x * u' x ^ 2 - 2 * a * (x ^ 1 * w1 a x * I x) = 0
  rw [J.2] at z
  --> z : (∫ (x : ℝ), w1 a x * u' x ^ 2) - 2 * a * ∫ (x : ℝ), x ^ 1 * w1 a x * I x = 0
  simp only [mul_left_comm (w1 a _), integral_const_mul]
  --> ⊢ ∫ (x : ℝ), w1 a x * (u x - u 0) ^ 2 ≤ 1 / (2 * a) * ∫ (a_1 : ℝ), w1 a a_1 * u' a_1 ^ 2
  rw [sub_eq_zero.1 z, one_div, inv_mul_cancel_left₀ (by positivity)]
  --> ⊢ ∫ (x : ℝ), w1 a x * (u x - u 0) ^ 2 ≤ ∫ (x : ℝ), x ^ 1 * w1 a x * I x
  refine integral_mono (BC.int (by fun_prop) (pw1 p).i.1) (iI 1) fun x => ?_
  --> x : ℝ  ⊢ w1 a x * (u x - u 0) ^ 2 ≤ x ^ 1 * w1 a x * I x
  suffices (u x - u 0) ^ 2 ≤ x * I x by have := mul_le_mul_of_nonneg_left this ((pw1 p).n x); simp only []; /-> this✝ : (u x - u 0) ^ 2 ≤ x * I x;  this : w1 a x * (u x - u 0) ^ 2 ≤ w1 a x * (x * I x) -/ linarith
  by_cases x0 : x = 0
  --> x0 : x = 0
  · simp [x0]
  --> x0 : ¬x = 0
  obtain ⟨l, hl⟩ : ∃ l, u x = u 0 + l * x := ⟨(u x - u 0) / x, by field_simp; /-> ⊢ u x = u 0 + (u x - u 0) -/ ring⟩
  have c1 := b'.1
  --> c1 : Continuous u'
  have e := intervalIntegral.integral_eq_sub_of_hasDerivAt (a := 0) (b := x) (f' := fun t => (u' t - l) ^ 2)
    (fun t _ => (((dI t).fun_sub ((h t).const_mul (2 * l))).fun_add ((hasDerivAt_id' t).const_mul (l ^ 2))).congr_deriv (by ring))
    (Continuous.intervalIntegrable (by fun_prop) _ _)
  --> e : ∫ (y : ℝ) in 0..x, (u' y - l) ^ 2 = I x - 2 * l * u x + l ^ 2 * x - (I 0 - 2 * l * u 0 + l ^ 2 * 0)
  have : 0 ≤ x * ∫ t in (0 : ℝ)..x, (u' t - l) ^ 2 := by
    rcases le_total 0 x with k | k
    --> k : 0 ≤ x
    · exact mul_nonneg k (intervalIntegral.integral_nonneg k fun _ _ => sq_nonneg _)
    --> k : x ≤ 0
    · rw [intervalIntegral.integral_symm]
      --> ⊢ 0 ≤ x * -∫ (x : ℝ) in x..0, (u' x - l) ^ 2
      exact mul_nonneg_of_nonpos_of_nonpos k (neg_nonpos.2 (intervalIntegral.integral_nonneg k fun _ _ => sq_nonneg _))
  rw [e, show I 0 = 0 by simp [I]] at this; rw [hl] at this ⊢; /-> this : 0 ≤ x * (I x - 2 * l * (u 0 + l * x) + l ^ 2 * x - (0 - 2 * l * u 0 + l ^ 2 * 0))  ⊢ (u 0 + l * x - u 0) ^ 2 ≤ x * I x -/ linarith
lemma PW.var {w u : ℝ → ℝ} (h : PW w) (b : BC u) (c : ℝ) : (∫ x, w x * u x ^ 2) - (∫ x, w x * u x) ^ 2 ≤ ∫ x, w x * (u x - c) ^ 2 := by
  rw [((((hi ((b.pow 2).int h.i.1)).sub ((hi (b.int h.i.1)).cm (2 * c))).add (h.i.cm (c ^ 2))).cg (g := fun x => w x * (u x - c) ^ 2) (fun x => by ring) rfl).2]
  --> ⊢ … ≤ ((∫ (x : ℝ), w x * u x ^ 2) - 2 * c * ∫ (x : ℝ), w x * u x) + c ^ 2 * 1
  linarith [sq_nonneg ((∫ x, w x * u x) - c)]
section
variable {Y X : Type*} [MeasureSpace Y] [TopologicalSpace Y] [OpensMeasurableSpace Y] {v : Y → ℝ} (h : PW v)
include h
lemma PW.mono {f g : Y → ℝ} (a : BC f) (b : BC g) (k : ∀ x, f x ≤ g x) : ∫ x, v x * f x ≤ ∫ x, v x * g x :=
  integral_mono (a.int h.i.1) (b.int h.i.1) fun x => mul_le_mul_of_nonneg_left (k x) (h.n x)
lemma PW.bc [TopologicalSpace X] [FirstCountableTopology X] {f : X × Y → ℝ} (b : BC f) : BC fun x => ∫ y, v y * f (x, y) := by
  have ⟨c, C, k⟩ := b
  --> c : Continuous[instTopologicalSpaceProd, _] f;  C : ℝ;  k : ∀ (x : X × Y), |f x| ≤ C
  have bd (x) : ∀ᵐ y, ‖v y * f (x, y)‖ ≤ ‖v y‖ * C := ae_of_all _ fun y => by rw [norm_mul]; gcongr; /-> x : X;  y : Y  ⊢ ‖f (x, y)‖ ≤ C -/ exact k _
  exact ⟨continuous_of_dominated (fun x => ((b.comp (by fun_prop)).int h.i.1).1) bd (h.i.1.norm.mul_const C) (ae_of_all _ fun y => by fun_prop),
    _, fun x => norm_integral_le_of_norm_le (h.i.1.norm.mul_const C) (bd x)⟩
variable [SFinite (volume : Measure Y)] [SecondCountableTopology Y] (p : 0 < a)
include p
lemma PW.prod : PW fun z : ℝ × Y => w1 a z.1 * v z.2 :=
  ⟨⟨(pw1 p).i.1.mul_prod h.i.1, by rw [Measure.volume_eq_prod, integral_prod_mul, h.i.2, (pw1 p).i.2, mul_one]⟩, fun _ => mul_nonneg ((pw1 p).n _) (h.n _)⟩
lemma PW.step {f f' D : ℝ × Y → ℝ} (b : BC f) (b' : BC f') (bD : BC D) (hf : ∀ x y, HasDerivAt (fun x => f (x, y)) (f' (x, y)) x)
    (k : ∀ x, (∫ y, v y * f (x, y) ^ 2) - (∫ y, v y * f (x, y)) ^ 2 ≤ ∫ y, v y * D (x, y)) :
    (∫ z : ℝ × Y, w1 a z.1 * v z.2 * f z ^ 2) - (∫ z : ℝ × Y, w1 a z.1 * v z.2 * f z) ^ 2 ≤
      ∫ z : ℝ × Y, w1 a z.1 * v z.2 * (1 / (2 * a) * f' z ^ 2 + D z) := by
  have w := pw1 p; have I := (h.prod p).i.1
  --> w : PW (w1 a);  I : Integrable (fun z => w1 a z.1 * v z.2) volume
  have E1 {f : ℝ × Y → ℝ} (b : BC f) : ∫ z : ℝ × Y, w1 a z.1 * v z.2 * f z = ∫ x, w1 a x * ∫ y, v y * f (x, y) := by
    rw [Measure.volume_eq_prod, integral_prod _ (b.int I)]; /-> ⊢ ∫ (x : ℝ) (y : Y), w1 a (x, y).1 * v (x, y).2 * f (x, y) = ∫ (x : ℝ), w1 a x * ∫ (y : Y), v y * f (x, y) -/ simp only [mul_assoc, integral_const_mul]
  have E2 {f : ℝ × Y → ℝ} (b : BC f) : ∫ z : ℝ × Y, w1 a z.1 * v z.2 * f z = ∫ y, v y * ∫ x, w1 a x * f (x, y) := by
    rw [E1 b]; /-> ⊢ ∫ (x : ℝ), w1 a x * ∫ (y : Y), v y * f (x, y) = ∫ (y : Y), v y * ∫ (x : ℝ), w1 a x * f (x, y) -/ exact (fubB w.i.1 h.i.1 (fun x y => f (x, y)) b).2
  have b0 : BC fun z : ℝ × Y => f z - f (0, z.2) := b.sub (b.comp (by fun_prop))
  have b1 : BC fun z : ℝ × Y => 1 / (2 * a) * f' z ^ 2 := by fun_prop
  have s1 := w.mono ((h.bc (b.pow 2)).sub ((h.bc b).pow 2)) (h.bc bD) k
  --> s1 : ∫ (x : ℝ), w1 a x * ((∫ (y : Y), v y * f (x, y) ^ 2) - (∫ (y : Y), v y * f (x, y)) ^ 2) ≤ ∫ (x : ℝ), w1 a x * ∫ (y : Y), v y * D (x, y)
  simp only [mul_sub] at s1
  --> s1 : ∫ (x : ℝ), (w1 a x * ∫ (y : Y), v y * f (x, y) ^ 2) - w1 a x * (∫ (y : Y), v y * f (x, y)) ^ 2 ≤ …
  rw [integral_sub ((h.bc (b.pow 2)).int w.i.1) (((h.bc b).pow 2).int w.i.1)] at s1
  --> s1 : (∫ (a_1 : ℝ), w1 a a_1 * ∫ (y : Y), v y * f (a_1, y) ^ 2) - ∫ (a_1 : ℝ), w1 a a_1 * (∫ (y : Y), v y * f (a_1, y)) ^ 2 ≤ …
  have s2 := w.var (h.bc b) (∫ y, v y * f (0, y))
  --> s2 : (∫ (x : ℝ), w1 a x * (∫ (y : Y), v y * f (x, y)) ^ 2) - (∫ (x : ℝ), w1 a x * ∫ (y : Y), v y * f (x, y)) ^ 2 ≤ ∫ (x : ℝ), w1 a x * ((∫ (y : Y), v y * f (x, y)) - ∫ (y : Y), v y * f (0, y)) ^ 2
  have s3 := w.mono (((h.bc b).sub (BC.const (∫ y, v y * f (0, y)))).pow 2) (h.bc (b0.pow 2)) fun x => by
    --> x : ℝ
    --> ⊢ ((∫ (y : Y), v y * f (x, y)) - ∫ (y : Y), v y * f (0, y)) ^ 2 ≤ ∫ (y : Y), v y * (f (x, y) - f (0, (x, y).2)) ^ 2
    have := (b0.comp (p := fun y => (x, y)) (by fun_prop)).cs h.i.1 h.n
    --> this : (∫ (x_1 : Y), v x_1 * (f (x, x_1) - f (0, (x, x_1).2))) ^ 2 ≤ (∫ (x : Y), v x) * ∫ (x_1 : Y), v x_1 * (f (x, x_1) - f (0, (x, x_1).2)) ^ 2
    simp only [mul_sub] at this
    --> this : (∫ (x_1 : Y), v x_1 * f (x, x_1) - v x_1 * f (0, x_1)) ^ 2 ≤ (∫ (x : Y), v x) * ∫ (x_1 : Y), v x_1 * (f (x, x_1) - f (0, x_1)) ^ 2
    rwa [h.i.2, one_mul, integral_sub ((b.comp (by fun_prop)).int h.i.1) ((b.comp (by fun_prop)).int h.i.1)] at this
  --> s3 : ∫ (x : ℝ), w1 a x * ((∫ (y : Y), v y * f (x, y)) - ∫ (y : Y), v y * f (0, y)) ^ 2 ≤ ∫ (x : ℝ), w1 a x * ∫ (y : Y), v y * (f (x, y) - f (0, (x, y).2)) ^ 2
  have s4 := h.mono (w.bc ((b0.pow 2).comp continuous_swap)) (w.bc (b1.comp continuous_swap)) fun y =>
    pin p (u := fun x => f (x, y)) (b.comp (by fun_prop)) (b'.comp (by fun_prop)) (hf · y)
  --> s4 : ∫ (x : Y), v x * ∫ (y : ℝ), w1 a y * (f (x, y).swap - f (0, (x, y).swap.2)) ^ 2 ≤ ∫ (x : Y), v x * ∫ (y : ℝ), w1 a y * (1 / (2 * a) * f' (x, y).swap ^ 2)
  have s5 := (E1 (b0.pow 2)).symm.trans (E2 (b0.pow 2))
  --> s5 : ∫ (x : ℝ), w1 a x * ∫ (y : Y), v y * (f (x, y) - f (0, (x, y).2)) ^ 2 = ∫ (y : Y), v y * ∫ (x : ℝ), w1 a x * (f (x, y) - f (0, (x, y).2)) ^ 2
  simp only [mul_add]; rw [integral_add (b1.int I) (bD.int I), E1 b, E1 (b.pow 2), E1 bD, E2 b1]
  --> ⊢ (∫ (x : ℝ), w1 a x * ∫ (y : Y), v y * f (x, y) ^ 2) - (∫ (x : ℝ), w1 a x * ∫ (y : Y), v y * f (x, y)) ^ 2 ≤ (∫ (y : Y), v y * ∫ (x : ℝ), w1 a x * (1 / (2 * a) * f' (x, y) ^ 2)) + ∫ (x : ℝ), w1 a x * ∫ (y : Y), v y * D (x, y)
  simp only [Prod.swap] at s4 s5 s3; /-> s3 : … ≤ ∫ (x : ℝ), w1 a x * ∫ (y : Y), v y * (f (x, y) - f (0, y)) ^ 2;  s4 : ∫ (x : Y), v x * ∫ (y : ℝ), w1 a y * (f (y, x) - f (0, x)) ^ 2 ≤ ∫ (x : Y), v x * ∫ (y : ℝ), w1 a y * (1 / (2 * a) * f' (y, x) ^ 2);  s5 : ∫ (x : ℝ), w1 a x * ∫ (y : Y), v y * (f (x, y) - f (0, y)) ^ 2 = ∫ (y : Y), v y * ∫ (x : ℝ), w1 a x * (f (x, y) - f (0, y)) ^ 2 -/ linarith
end
lemma poinc (p : 0 < a) (A : Space) {r : V} (hr : r ∈ C1) :
    ⟪gv (gat A a 1) * r, r⟫ ≤ ⟪gv (gat A a 1), r⟫ ^ 2 / √(π / a) ^ 3 + 1 / (2 * a) * ⟪gv (gat A a 1), ∑ k, dl k r * dl k r⟫ := by
  let P : ℝ × ℝ × ℝ → Space := fun z => A + z.1 • ek 0 + z.2.1 • ek 1 + z.2.2 • ek 2
  have d (k) (Q : ℝ → Space) (hQ : ∀ s t, Q s = Q t + (s - t) • ek k) (t) : HasDerivAt (fun t => r (Q t)) (dl k r (Q t)) t := by
    have := HasDerivAt.comp_sub_const t t (sub_self t ▸ hdl hr k (Q t))
    --> this : HasDerivAt (fun x => r (Q t + (x - t) • ek k)) (((dl k) r) (Q t)) t
    simpa only [← hQ] using this
  have w := pw1 p
  --> w : PW (w1 a)
  have b (f : V) : BC fun z => f (P z) := f.bc.comp (by fun_prop)
  have b2 (f : V) (x) : BC fun z => f (P (x, z)) := f.bc.comp (by fun_prop)
  have b3 (f : V) (x y) : BC fun z => f (P (x, y, z)) := f.bc.comp (by fun_prop)
  have := (w.prod p).step p (b r) (b (dl 0 r)) (((BC.const (1 / (2 * a))).mul ((b (dl 1 r)).pow 2)).add ((BC.const (1 / (2 * a))).mul ((b (dl 2 r)).pow 2)))
    (fun x y => d 0 (fun x => P (x, y)) (fun _ _ => by simp only [P]; module) x) fun x =>
    w.step p (b2 r x) (b2 (dl 1 r) x) ((BC.const (1 / (2 * a))).mul ((b2 (dl 2 r) x).pow 2))
      (fun y z => d 1 (fun y => P (x, y, z)) (fun _ _ => by simp only [P]; module) y) fun y =>
      (w.var (b3 r x y) _).trans (pin p (b3 r x y) (b3 (dl 2 r) x y) (d 2 (fun z => P (x, y, z)) (fun _ _ => by simp only [P]; /-> x y : ℝ  ⊢ A + x • ek 0 + y • ek 1 + x✝¹ • ek 2 = A + x • ek 0 + y • ek 1 + x✝ • ek 2 + (x✝¹ - x✝) • ek 2 -/ module)))
  --> this : (∫ (z : ℝ × ℝ × ℝ), w1 a z.1 * (w1 a z.2.1 * w1 a z.2.2) * r (P z) ^ 2) - (∫ (z : ℝ × ℝ × ℝ), w1 a z.1 * (w1 a z.2.1 * w1 a z.2.2) * r (P z)) ^ 2 ≤ ∫ (z : ℝ × ℝ × ℝ), w1 a z.1 * (w1 a z.2.1 * w1 a z.2.2) * (1 / (2 * a) * ((dl 0) r) (P z) ^ 2 + (1 / (2 * a) * ((dl 1) r) (P z) ^ 2 + 1 / (2 * a) * ((dl 2) r) (P z) ^ 2))
  have s : 0 < √(π / a) := by positivity
  have T (f : V) : ∫ z : ℝ × ℝ × ℝ, w1 a z.1 * (w1 a z.2.1 * w1 a z.2.2) * f (P z) = ⟪gv (gat A a 1), f⟫ / √(π / a) ^ 3 := by
    have m := ((MeasurePreserving.id (volume : Measure ℝ)).prod (volume_preserving_finTwoArrow ℝ))
    --> m : MeasurePreserving (Prod.map id ⇑MeasurableEquiv.finTwoArrow) (volume.prod volume) (volume.prod volume)
    rw [idef, ← integral_div, ← integral_add_left_eq_self _ A, ← (PiLp.volume_preserving_toLp (Fin 3)).integral_comp (MeasurableEquiv.toLp 2 _).measurableEmbedding,
      Measure.volume_eq_prod, ← m.integral_comp ((MeasurableEquiv.refl ℝ).prodCongr MeasurableEquiv.finTwoArrow).measurableEmbedding,
      ← Measure.volume_eq_prod, ← (volume_preserving_piFinSuccAbove (fun _ : Fin 3 => ℝ) 0).integral_comp']
    congr 1; ext x
    --> x : Fin (2 + 1) → ℝ  ⊢ (long)
    show w1 a (x 0) * (w1 a (x 1) * w1 a (x 2)) * f (P (x 0, x 1, x 2)) = _
    --> ⊢ w1 a (x 0) * (w1 a (x 1) * w1 a (x 2)) * f (P (x 0, x 1, x 2)) = (gv (gat A a 1)) (A + WithLp.toLp 2 x) * f (A + WithLp.toLp 2 x) / √(π / a) ^ 3
    rw [show P (x 0, x 1, x 2) = A + WithLp.toLp 2 x by ext i; fin_cases i <;> simp [P, ek], gv_apply p]
    --> ⊢ … * f (A + WithLp.toLp 2 x) = (gat A a 1).f (A + WithLp.toLp 2 x) * f (A + WithLp.toLp 2 x) / √(π / a) ^ 3
    simp only [G.f, gat_p, gat_a, gat_c, add_sub_cancel_left, nsq, mul_add, neg_add, exp_add, w1, neg_mul]; /-> ⊢ (√(π / a))⁻¹ * rexp (-(a * x 0 ^ 2)) * ((√(π / a))⁻¹ * rexp (-(a * x 1 ^ 2)) * ((√(π / a))⁻¹ * rexp (-(a * x 2 ^ 2)))) * f (A + WithLp.toLp 2 x) = 1 * (rexp (-(a * x 0 ^ 2)) * rexp (-(a * x 1 ^ 2)) * rexp (-(a * x 2 ^ 2))) * f (A + WithLp.toLp 2 x) / √(π / a) ^ 3 -/ field_simp
  have T1 := T (r * r); have T2 := T ((1 / (2 * a)) • ∑ k, dl k r * dl k r)
  --> T1 : ∫ (z : ℝ × ℝ × ℝ), w1 a z.1 * (w1 a z.2.1 * w1 a z.2.2) * (r * r) (P z) = ⟪gv (gat A a 1), r * r⟫ / √(π / a) ^ 3
  --> T2 : ∫ (z : ℝ × ℝ × ℝ), w1 a z.1 * (w1 a z.2.1 * w1 a z.2.2) * ((1 / (2 * a)) • ∑ k, (dl k) r * (dl k) r) (P z) = ⟪gv (gat A a 1), (1 / (2 * a)) • ∑ k, (dl k) r * (dl k) r⟫ / √(π / a) ^ 3
  rw [real_inner_smul_right] at T2
  --> T2 : … = 1 / (2 * a) * ⟪gv (gat A a 1), ∑ k, (dl k) r * (dl k) r⟫ / √(π / a) ^ 3
  simp only [NS.mul_apply, NS.smul_apply, NS.sum_apply, ← pow_two, Fin.sum_univ_three (M := ℝ), mul_add (1 / (2 * a)), add_assoc] at T1 T2
  --> T1 : ∫ (z : ℝ × ℝ × ℝ), w1 a z.1 * (w1 a z.2.1 * w1 a z.2.2) * r (P z) ^ 2 = ⟪gv (gat A a 1), r * r⟫ / √(π / a) ^ 3
  --> T2 : ∫ (z : ℝ × ℝ × ℝ), … * (1 / (2 * a) * ((dl 0) r) (P z) ^ 2 + (1 / (2 * a) * ((dl 1) r) (P z) ^ 2 + 1 / (2 * a) * ((dl 2) r) (P z) ^ 2)) = …
  rw [T r, T1, T2, le_div_iff₀ (by positivity)] at this
  --> this : (⟪gv (gat A a 1), r * r⟫ / √(π / a) ^ 3 - (⟪gv (gat A a 1), r⟫ / √(π / a) ^ 3) ^ 2) * √(π / a) ^ 3 ≤ 1 / (2 * a) * ⟪gv (gat A a 1), ∑ k, (dl k) r * (dl k) r⟫
  rw [show ⟪gv (gat A a 1) * r, r⟫ = ⟪gv (gat A a 1), r * r⟫ from icg fun _ => mul_assoc .., ← sub_le_iff_le_add']
  --> ⊢ ⟪gv (gat A a 1), r * r⟫ - … ≤ …
  refine le_of_eq_of_le ?_ this; /-> ⊢ … = (⟪gv (gat A a 1), r * r⟫ / √(π / a) ^ 3 - (⟪gv (gat A a 1), r⟫ / √(π / a) ^ 3) ^ 2) * √(π / a) ^ 3 -/ field_simp
def gr (r : V) : V := ∑ k, dl k r * dl k r
lemma gr_nn (r x) : 0 ≤ gr r x := by simp only [gr, NS.sum_apply]; /-> ⊢ 0 ≤ ∑ i, ((dl i) r * (dl i) r) x -/ exact sum_nonneg fun _ _ => mul_self_nonneg _
lemma gr_le (r f : V) (θ : ℝ) (h : ∀ x, f x ≤ θ) : ⟪f, gr r⟫ ≤ 2 * θ * Kin r r := by
  have := (hin f (gr r)).le ((HI.sum univ fun k _ => hin (dl k r) (dl k r)).cm θ) fun x =>
    (mul_le_mul_of_nonneg_right (h x) (gr_nn r x)).trans_eq (by simp [gr])
  --> this : ⟪f, gr r⟫ ≤ θ * ∑ i, ⟪(dl i) r, (dl i) r⟫
  rw [Kin_def]; /-> ⊢ ⟪f, gr r⟫ ≤ 2 * θ * (1 / 2 * ∑ k, ⟪(dl k) r, (dl k) r⟫) -/ linarith
lemma hardy1 (p : 0 < a) (A : Space) {r : V} (hr : r ∈ C1) : ⟪gv (gat A a 1) * r, r⟫ ≤ 7 / 4 / a * Kin r r := by
  have h1 := poinc p A hr
  --> h1 : ⟪gv (gat A a 1) * r, r⟫ ≤ ⟪gv (gat A a 1), r⟫ ^ 2 / √(π / a) ^ 3 + 1 / (2 * a) * ⟪gv (gat A a 1), ∑ k, (dl k) r * (dl k) r⟫
  have h2 := gr_le r (gv (gat A a 1)) 1 fun x => by
    --> x : Space  ⊢ (gv (gat A a 1)) x ≤ 1
    rw [gv_apply p]; simp only [G.f, gat_c, gat_a, one_mul, exp_le_one_iff, neg_nonpos]; /-> ⊢ 0 ≤ a * ‖x - (gat A a 1).p‖ ^ 2 -/ positivity
  --> h2 : ⟪gv (gat A a 1), gr r⟫ ≤ 2 * 1 * (Kin r) r
  have D := Dc_gv (g := gat A a 1) (h := gat A a 1) p p
  --> D : (Dc (gv (gat A a 1))) (gv (gat A a 1)) = (gat A a 1).q * (gat A a 1).q * cK (√(hm (gat A a 1).a (gat A a 1).a)) (d2 (gat A a 1) (gat A a 1))
  set s := √(π / a) with hs
  have s0 : 0 < s := by positivity
  have s2 : s ^ 2 = π / a := sq_sqrt (by positivity)
  have D2 : Dc (gv (gat A a 1)) (gv (gat A a 1)) / (2 * π) ≤ s ^ 3 * (3 / 4 / a) := by
    have k : s * √(hm a a) ≤ 3 / 4 * √π := by
      refine le_of_sq_le_sq ?_ (by positivity)
      --> ⊢ (s * √(hm a a)) ^ 2 ≤ (3 / 4 * √π) ^ 2
      rw [mul_pow, mul_pow, s2, sq_sqrt (hm_pos p p).le, sq_sqrt pi_pos.le, show π / a * hm a a = π / 2 by unfold hm; field_simp; /-> ⊢ 2 = 1 + 1 -/ ring]
      --> ⊢ π / 2 ≤ (3 / 4) ^ 2 * π
      linarith [pi_pos]
    calc _ = s ^ 3 * (s ^ 2 * (s * √(hm a a)) / √π / π) := by rw [D]; simp [G.q, cK, d2, ← hs]; /-> ⊢ s ^ 3 * s ^ 3 * (2 / √π * √(hm a a)) / (2 * π) = s ^ 3 * (s ^ 2 * (s * √(hm a a)) / √π / π) -/ field_simp
      _ ≤ s ^ 3 * (s ^ 2 * (3 / 4 * √π) / √π / π) := by gcongr
      _ = _ := by rw [s2]; /-> ⊢ s ^ 3 * (π / a * (3 / 4 * √π) / √π / π) = s ^ 3 * (3 / 4 / a) -/ field_simp
  have h3 := dual (GS.smul_mem (⟪gv (gat A a 1), r⟫ / (s ^ 3 * (3 / 4 / a))) (gv_gs (g := gat A a 1) p)) hr
  --> h3 : 2 * ⟪(⟪gv (gat A a 1), r⟫ / (s ^ 3 * (3 / 4 / a))) • gv (gat A a 1), r⟫ ≤ (Kin r) r + (Dc ((⟪gv (gat A a 1), r⟫ / (s ^ 3 * (3 / 4 / a))) • gv (gat A a 1))) ((⟪gv (gat A a 1), r⟫ / (s ^ 3 * (3 / 4 / a))) • gv (gat A a 1)) / (2 * π)
  isimp [] at h3
  --> h3 : 2 * (⟪gv (gat A a 1), r⟫ / (s ^ 3 * (3 / 4 / a)) * ⟪gv (gat A a 1), r⟫) ≤ (Kin r) r + ⟪gv (gat A a 1), r⟫ / (s ^ 3 * (3 / 4 / a)) * (⟪gv (gat A a 1), r⟫ / (s ^ 3 * (3 / 4 / a)) * (Dc (gv (gat A a 1))) (gv (gat A a 1))) / (2 * π)
  generalize ⟪gv (gat A a 1), r⟫ = l at *
  --> l : ℝ
  --> h1 : ⟪gv (gat A a 1) * r, r⟫ ≤ l ^ 2 / s ^ 3 + 1 / (2 * a) * ⟪gv (gat A a 1), ∑ k, (dl k) r * (dl k) r⟫
  --> h3 : 2 * (l / (s ^ 3 * (3 / 4 / a)) * l) ≤ (Kin r) r + l / (s ^ 3 * (3 / 4 / a)) * (l / (s ^ 3 * (3 / 4 / a)) * …) / (2 * π)
  obtain ⟨t, rfl⟩ : ∃ t, l = t * (s ^ 3 * (3 / 4 / a)) := ⟨l / (s ^ 3 * (3 / 4 / a)), by field_simp⟩
  rw [mul_div_cancel_right₀ _ (by positivity), mul_div_assoc, mul_div_assoc] at h3
  --> h3 : 2 * (t * (t * (s ^ 3 * (3 / 4 / a)))) ≤ (Kin r) r + t * (t * (… / (2 * π)))
  have h4 : t ^ 2 * (s ^ 3 * (3 / 4 / a)) ≤ Kin r r := by nlinarith [mul_le_mul_of_nonneg_left D2 (sq_nonneg t)]
  calc _ ≤ _ := h1
    _ = 3 / 4 / a * (t ^ 2 * (s ^ 3 * (3 / 4 / a))) + 1 / (2 * a) * ⟪gv (gat A a 1), gr r⟫ := by congr 1; /-> ⊢ (t * (s ^ 3 * (3 / 4 / a))) ^ 2 / s ^ 3 = 3 / 4 / a * (t ^ 2 * (s ^ 3 * (3 / 4 / a))) -/ field_simp
    _ ≤ 3 / 4 / a * Kin r r + 1 / (2 * a) * (2 * 1 * Kin r r) := by gcongr
    _ = _ := by field_simp; /-> ⊢ (Kin r) r * (3 + 4) = (Kin r) r * 7 -/ ring

lemma cK_ii (s p q : ℝ) : IntervalIntegrable (fun t : ℝ => exp (-(t ^ 2 * s))) volume p q := Continuous.intervalIntegrable (by fun_prop) _ _
lemma cK_lim {r : ℝ} (h : 0 < r) : Tendsto (fun p => cK p (r ^ 2)) atTop (𝓝 (1 / r)) := by
  have := (intervalIntegral_tendsto_integral_Ioi 0 (integrable_exp_neg_mul_sq (pow_pos h 2)).integrableOn tendsto_id).const_mul (2 / √π)
  rw [integral_gaussian_Ioi, sqrt_div pi_pos.le, sqrt_sq h.le, show 2 / √π * (√π / r / 2) = 1 / r by field_simp] at this
  exact this.congr fun p => by simp [cK, mul_comm]
lemma cK_step {p q s : ℝ} (h : 0 ≤ p) (k : p ≤ q) (hs : 0 ≤ s) : cK p s ≤ cK q s ∧ cK q s ≤ cK p s + 2 / √π * ((q - p) * exp (-(p ^ 2 * s))) := by
  unfold cK; rw [← intervalIntegral.integral_add_adjacent_intervals (cK_ii s 0 p) (cK_ii s p q), mul_add]
  --> ⊢ 2 / √π * ∫ (t : ℝ) in 0..p, rexp (-(t ^ 2 * s)) ≤ (2 / √π * ∫ (x : ℝ) in 0..p, rexp (-(x ^ 2 * s))) + 2 / √π * ∫ (x : ℝ) in p..q, rexp (-(x ^ 2 * s)) ∧ (2 / √π * ∫ (x : ℝ) in 0..p, rexp (-(x ^ 2 * s))) + 2 / √π * ∫ (x : ℝ) in p..q, rexp (-(x ^ 2 * s)) ≤ (2 / √π * ∫ (t : ℝ) in 0..p, rexp (-(t ^ 2 * s))) + …
  constructor
  --> ⊢ 2 / √π * ∫ (t : ℝ) in 0..p, rexp (-(t ^ 2 * s)) ≤ (2 / √π * ∫ (x : ℝ) in 0..p, rexp (-(x ^ 2 * s))) + 2 / √π * ∫ (x : ℝ) in p..q, rexp (-(x ^ 2 * s))
  · exact le_add_of_nonneg_right (mul_nonneg (by positivity) (intervalIntegral.integral_nonneg k fun _ _ => (exp_pos _).le))
  --> ⊢ (2 / √π * ∫ (x : ℝ) in 0..p, rexp (-(x ^ 2 * s))) + 2 / √π * ∫ (x : ℝ) in p..q, rexp (-(x ^ 2 * s)) ≤ (2 / √π * ∫ (t : ℝ) in 0..p, rexp (-(t ^ 2 * s))) + 2 / √π * ((q - p) * rexp (-(p ^ 2 * s)))
  · gcongr
    --> ⊢ ∫ (x : ℝ) in p..q, rexp (-(x ^ 2 * s)) ≤ (q - p) * rexp (-(p ^ 2 * s))
    simpa using intervalIntegral.integral_mono_on k (cK_ii s p q) (intervalIntegrable_const (c := exp (-(p ^ 2 * s)))) fun t ht => by
      --> t : ℝ;  ht : t ∈ Set.Icc p q  ⊢ rexp (-(t ^ 2 * s)) ≤ rexp (-(p ^ 2 * s))
      have := ht.1; /-> this : p ≤ t -/ gcongr
lemma cK_nn {p : ℝ} (h : 0 ≤ p) (s) : 0 ≤ cK p s := mul_nonneg (by positivity) (intervalIntegral.integral_nonneg h fun _ _ => (exp_pos _).le)
lemma cK_le {p r : ℝ} (h : 0 ≤ p) (k : 0 < r) : cK p (r ^ 2) ≤ 1 / r :=
  ge_of_tendsto (cK_lim k) ((eventually_ge_atTop p).mono fun _ hq => (cK_step h hq (sq_nonneg _)).1)
lemma cK_bc {p : ℝ} (h : 0 ≤ p) : BC fun r : Space => cK p (‖r‖ ^ 2) := by
  refine ⟨by unfold cK; fun_prop, 2 / √π * p, fun r => ?_⟩
  --> r : Space  ⊢ |(fun r => cK p (‖r‖ ^ 2)) r| ≤ 2 / √π * p
  rw [abs_of_nonneg (cK_nn h _)]; /-> ⊢ cK p (‖r‖ ^ 2) ≤ 2 / √π * p -/ simpa [cK] using (cK_step le_rfl h (sq_nonneg ‖r‖)).2
lemma cK_int {p : ℝ} (h : 0 ≤ p) (f : V) (x : Space) : Integrable fun y => f y * cK p (‖x - y‖ ^ 2) :=
  ((cK_bc h).comp (by fun_prop)).int f.int
lemma ae_pos (x : Space) : ∀ᵐ y, 0 < ‖x - y‖ := (ae_ne x).mono fun _ h => norm_pos_iff.2 (sub_ne_zero.2 h.symm)
lemma sq_lim : Tendsto (fun n : ℕ => √(n + 1)) atTop atTop := tendsto_sqrt_atTop.comp (tendsto_atTop_add_const_right _ _ tendsto_natCast_atTop_atTop)
lemma exk1 : ∃ k : Space → ℝ, Integrable k ∧ ∀ x, 0 ≤ k x ∧ 1 / ‖x‖ ≤ 1 + k x := …  -- left out, as it's proved elsewhere
lemma sing_int (f : V) (x : Space) : Integrable fun y => f y * (1 / ‖x - y‖) := by
  obtain ⟨k, i, h⟩ := exk1
  --> k : Space → ℝ;  i : Integrable k volume;  h : ∀ (x : Space), 0 ≤ k x ∧ 1 / ‖x‖ ≤ 1 + k x
  refine (f.int.norm.add (f.bc.int (i.comp_sub_left x)).norm).mono' (f.int.1.mul (Measurable.aestronglyMeasurable (by fun_prop))) (ae_of_all _ fun y => ?_)
  --> y : Space  ⊢ ‖f y * (1 / ‖x - y‖)‖ ≤ ((fun a => ‖f a‖) + fun a => ‖k (x - a) * f a‖) y
  simp only [Pi.add_apply, norm_mul, norm_of_nonneg (h _).1, norm_div, norm_one, norm_norm]
  --> ⊢ ‖f y‖ * (1 / ‖x - y‖) ≤ ‖f y‖ + k (x - y) * ‖f y‖
  nlinarith [(h (x - y)).2, norm_nonneg (f y)]
lemma sing_lim (f : V) (x : Space) {p : ℕ → ℝ} (h : ∀ n, 0 ≤ p n) (t : Tendsto p atTop atTop) :
    Tendsto (fun n => ∫ y, f y * cK (p n) (‖x - y‖ ^ 2)) atTop (𝓝 (∫ y, f y * (1 / ‖x - y‖))) :=
  tendsto_integral_of_dominated_convergence _ (fun n => (cK_int (h n) f x).1) (sing_int f x).norm
    (fun n => (ae_pos x).mono fun y k => by
      --> ⊢ ‖f y * cK (p n) (‖x - y‖ ^ 2)‖ ≤ ‖f y * (1 / ‖x - y‖)‖
      simp only [norm_mul]; gcongr; rw [norm_of_nonneg (cK_nn (h n) _), norm_of_nonneg (by positivity)]; /-> ⊢ cK (p n) (‖x - y‖ ^ 2) ≤ 1 / ‖x - y‖ -/ exact cK_le (h n) k)
    ((ae_pos x).mono fun y k => ((cK_lim k).comp t).const_mul _)
lemma gv_sing (p : 0 < g.a) (x) : ∫ y, gv g y * (1 / ‖x - y‖) = g.q * cK √g.a (‖x - g.p‖ ^ 2) := by
  refine tendsto_nhds_unique (sing_lim _ x (fun _ => sqrt_nonneg _) sq_lim) ?_
  --> ⊢ Tendsto (fun n => ∫ (y : Space), (gv g) y * cK (√(↑n + 1)) (‖x - y‖ ^ 2)) atTop (𝓝 (g.q * cK (√g.a) (‖x - g.p‖ ^ 2)))
  have c : Continuous fun t => g.q * cK √t (‖x - g.p‖ ^ 2) :=
    continuous_const.mul (continuous_const.mul ((intervalIntegral.continuous_primitive (cK_ii _) 0).comp continuous_sqrt))
  have t := (tendsto_const_nhds (x := g.a)).div (((tendsto_one_div_add_atTop_nhds_zero_nat (𝕜 := ℝ)).const_mul g.a).const_add 1) (by simp)
  --> t : Tendsto ((fun x => g.a) / fun x => 1 + g.a * (1 / (↑x + 1))) atTop (𝓝 (g.a / (1 + g.a * 0)))
  rw [mul_zero, add_zero, div_one] at t
  --> t : Tendsto ((fun x => g.a) / fun x => 1 + g.a * (1 / (↑x + 1))) atTop (𝓝 g.a)
  refine ((c.tendsto _).comp t).congr fun n => ?_
  --> n : ℕ
  --> ⊢ ((fun t => g.q * cK (√t) (‖x - g.p‖ ^ 2)) ∘ ((fun x => g.a) / fun x => 1 + g.a * (1 / (↑x + 1)))) n = …
  rw [gv_cK p (by positivity)]; simp only [comp, Pi.div_apply, hm]; congr 3; /-> ⊢ g.a / (1 + g.a * (1 / (↑n + 1))) = (↑n + 1) * g.a / (↑n + 1 + g.a) -/ field_simp
lemma hardy {p : ℝ} (h : 0 < p) (A : Space) {r : V} (hr : r ∈ C1) :
    ∫ y, (r * r) y * (1 / ‖A - y‖) ≤ (∫ y, (r * r) y * cK p (‖A - y‖ ^ 2)) + 2.1 / p * Kin r r := by
  have T := Kin_nn r
  --> T : 0 ≤ (Kin r) r
  have c : 2 / √π ≤ 8 / 7 := by
    rw [div_le_iff₀ (by positivity)]; have : 7 / 4 ≤ √π := le_sqrt_of_sq_le (by linarith [pi_gt_d2])
    --> ⊢ 2 ≤ 8 / 7 * √π
    linarith
  have st (q : ℝ) (h : 0 < q) : (∫ y, (r * r) y * cK (q * 1.05) (‖A - y‖ ^ 2)) + 2.1 / (q * 1.05) * Kin r r ≤
      (∫ y, (r * r) y * cK q (‖A - y‖ ^ 2)) + 2.1 / q * Kin r r := by
    have h1 := (hi (cK_int (p := q * 1.05) (by positivity) (r * r) A)).le ((hi (cK_int h.le (r * r) A)).add
      ((hin (gv (gat A (q ^ 2) 1) * r) r).cm (8 / 7 * q / 20))) fun y => by
        --> y : Space
        --> ⊢ … ≤ (r * r) y * cK q (‖A - y‖ ^ 2) + 8 / 7 * q / 20 * ((gv (gat A (q ^ 2) 1) * r) y * r y)
        have k1 := (cK_step (q := q * 1.05) h.le (by linarith) (sq_nonneg ‖A - y‖)).2
        --> k1 : cK (q * 1.05) (‖A - y‖ ^ 2) ≤ cK q (‖A - y‖ ^ 2) + 2 / √π * ((q * 1.05 - q) * rexp (-(q ^ 2 * ‖A - y‖ ^ 2)))
        have k2 := mul_le_mul_of_nonneg_right c (by positivity : 0 ≤ q * exp (-(q ^ 2 * ‖A - y‖ ^ 2)))
        --> k2 : 2 / √π * (q * rexp (-(q ^ 2 * ‖A - y‖ ^ 2))) ≤ 8 / 7 * (q * rexp (-(q ^ 2 * ‖A - y‖ ^ 2)))
        simp only [NS.mul_apply, gv_apply (g := gat A (q ^ 2) 1) (pow_pos h 2), G.f, gat_p, gat_a, gat_c, norm_sub_rev y]
        --> ⊢ r y * r y * cK (q * 1.05) (‖A - y‖ ^ 2) ≤ r y * r y * cK q (‖A - y‖ ^ 2) + 8 / 7 * q / 20 * (1 * rexp (-(q ^ 2 * ‖A - y‖ ^ 2)) * r y * r y)
        linarith [mul_le_mul_of_nonneg_left k1 (mul_self_nonneg (r y)), mul_le_mul_of_nonneg_left k2 (mul_self_nonneg (r y))]
    --> h1 : ∫ (x : Space), (r * r) x * cK (q * 1.05) (‖A - x‖ ^ 2) ≤ (∫ (x : Space), (r * r) x * cK q (‖A - x‖ ^ 2)) + 8 / 7 * q / 20 * ⟪gv (gat A (q ^ 2) 1) * r, r⟫
    have h2 := mul_le_mul_of_nonneg_left (hardy1 (pow_pos h 2) A hr) (by positivity : 0 ≤ 8 / 7 * q / 20)
    --> h2 : 8 / 7 * q / 20 * ⟪gv (gat A (q ^ 2) 1) * r, r⟫ ≤ 8 / 7 * q / 20 * (7 / 4 / q ^ 2 * (Kin r) r)
    have : 8 / 7 * q / 20 * (7 / 4 / q ^ 2 * Kin r r) + 2.1 / (q * 1.05) * Kin r r = 2.1 / q * Kin r r := by field_simp; /-> ⊢ (Kin r) r * (8 * 1.05 + 20 * 4 * 2.1) = 20 * 4 * (Kin r) r * 2.1 * 1.05 -/ ring
    linarith
  refine le_of_tendsto' (sing_lim _ A (p := fun n => p * 1.05 ^ n) (fun _ => by positivity)
    ((tendsto_pow_atTop_atTop_of_one_lt (by norm_num)).const_mul_atTop h)) fun n => ?_
  --> n : ℕ  ⊢ ∫ (y : Space), (r * r) y * cK (p * 1.05 ^ n) (‖A - y‖ ^ 2) ≤ …
  refine (le_add_of_nonneg_right (by positivity : 0 ≤ 2.1 / (p * 1.05 ^ n) * Kin r r)).trans ?_
  --> ⊢ (∫ (y : Space), …) + 2.1 / (p * 1.05 ^ n) * (Kin r) r ≤ …
  induction n with
  --> ⊢ (∫ (y : Space), (r * r) y * cK (p * 1.05 ^ 0) (‖A - y‖ ^ 2)) + 2.1 / (p * 1.05 ^ 0) * (Kin r) r ≤ …
  | zero => simp
  --> ih : (∫ (y : Space), (r * r) y * cK (p * 1.05 ^ n) (‖A - y‖ ^ 2)) + 2.1 / (p * 1.05 ^ n) * (Kin r) r ≤ (∫ (y : Space), (r * r) y * cK p (‖A - y‖ ^ 2)) + 2.1 / p * (Kin r) r
  --> ⊢ (∫ (y : Space), (r * r) y * cK (p * 1.05 ^ (n + 1)) (‖A - y‖ ^ 2)) + 2.1 / (p * 1.05 ^ (n + 1)) * (Kin r) r ≤ …
  | succ n ih => rw [pow_succ, ← mul_assoc]; /-> ⊢ (∫ (y : Space), (r * r) y * cK (p * 1.05 ^ n * 1.05) (‖A - y‖ ^ 2)) + 2.1 / (p * 1.05 ^ n * 1.05) * (Kin r) r ≤ … -/ exact (st _ (by positivity)).trans ih
end Q
end
end

section
open MeasureTheory Real Finset Filter Topology Function
open scoped RealInnerProductSpace BoundedContinuousFunction
noncomputable section
namespace Q
variable {Ψ : W}
def Mj (j : Fin 46) (f : Space →ᵇ ℝ) : W →ₗ[ℝ] W := bm ((BC.bcf f).comp (p := fun X : Cf => X j) (by fun_prop)).toB
@[simp] lemma Mj_apply (j f Ψ X) : Mj j f Ψ X = f (X j) * Ψ X := by simp [Mj]
attribute [irreducible] Mj
lemma Mj_adj (j f) (Φ Ψ : W) : ⟪Mj j f Φ, Ψ⟫ = ⟪Φ, Mj j f Ψ⟫ := icg fun _ => by simp only [Mj_apply]; /-> ⊢ f (x✝ j) * Φ x✝ * Ψ x✝ = Φ x✝ * (f (x✝ j) * Ψ x✝) -/ ring
lemma sl_Mj (j f X) (Ψ : W) : sl j X (Mj j f Ψ) = bm f (sl j X Ψ) := by ext; /-> x✝ : Space  ⊢ ((sl j X) ((Mj j f) Ψ)) x✝ = ((bm f) ((sl j X) Ψ)) x✝ -/ simp
lemma Mj_e {i j} (n : i ≠ j) (f g h) (Ψ : W) : Mj i f (e j g h Ψ) = e j g h (Mj i f Ψ) := by
  ext X; rw [Mj_apply, e_apply, e_apply, show sl j X (Mj i f Ψ) = f (X i) • sl j X Ψ by ext; simp [n], real_inner_smul_right]; /-> X : Cf  ⊢ f (X i) * (g (X j) * ⟪h, (sl j X) Ψ⟫) = g (X j) * (f (X i) * ⟪h, (sl j X) Ψ⟫) -/ ring
section
variable (n : ℕ) (u t : ℕ → V) (p : ℕ → ℝ)
def Gq (f : Space →ᵇ ℝ) (ψ : V) : ℝ :=
  ⟪bm f ψ - ∑ i ∈ range n, p i • ⟪eta' n u t (bm f (u i)), ψ⟫ • u i, bm f ψ - ∑ i ∈ range n, p i • ⟪eta' n u t (bm f (u i)), ψ⟫ • u i⟫ -
  ⟪bm f ψ - ∑ i ∈ range n, p i • ⟪u i, ψ⟫ • eta' n u t (bm f (u i)), bm f ψ - ∑ i ∈ range n, p i • ⟪u i, ψ⟫ • eta' n u t (bm f (u i))⟫
lemma Gq_pq (b) : PQ fun q => Gq n u t p (tr b q) := by
  refine ⟨by simp [Gq], fun ψ h => ?_⟩
  --> ψ : Space × Cf → V;  h : PV ψ  ⊢ BC fun z => (fun q => Gq n u t p (tr b q)) z.1 (ψ z)
  have k {ψ : Space × Cf → V} (h : PV ψ) : PV fun z => bm (tr b z.1) (ψ z) := PV.bm (tr_bc b (by fun_prop) (by fun_prop)) h
  have g (i) : PV fun z : Space × Cf => eta' n u t (bm (tr b z.1) (u i)) := by
    simp only [eta', eta_def]
    --> ⊢ PV fun z => (bm (tr b z.1)) (u i) - ∑ b_1 ∈ range n, ⟪t b_1, (bm (tr b z.1)) (u i)⟫ • u b_1
    exact (k (.const _)).sub (.sum _ fun j => .smul (PV.inner (.const _) (k (.const _))) (.const _))
  have a := (k h).sub (.sum (range n) fun i => .smul (.const (p i)) (.smul ((g i).inner h) (.const (u i))))
  --> a : PV fun x => (bm (tr b x.1)) (ψ x) - ∑ i ∈ range n, p i • ⟪eta' n u t ((bm (tr b x.1)) (u i)), ψ x⟫ • u i
  have b := (k h).sub (.sum (range n) fun i => .smul (.const (p i)) (.smul ((PV.const (u i)).inner h) (g i)))
  --> k : ∀ {ψ : Space × Cf → V}, PV ψ → PV fun z => (bm (tr b✝ z.1)) (ψ z)
  --> g : ∀ (i : ℕ), PV fun z => eta' n u t ((bm (tr b✝ z.1)) (u i))
  --> a : PV fun x => (bm (tr b✝ x.1)) (ψ x) - ∑ i ∈ range n, p i • ⟪eta' n u t ((bm (tr b✝ x.1)) (u i)), ψ x⟫ • u i
  --> b : PV fun x => (bm (tr b✝ x.1)) (ψ x) - ∑ i ∈ range n, p i • ⟪u i, ψ x⟫ • eta' n u t ((bm (tr b✝ x.1)) (u i))
  --> ⊢ BC fun z => (fun q => Gq n u t p (tr b✝ q)) z.1 (ψ z)
  exact (a.inner a).sub (b.inner b)
lemma Gq_le (Ψ : W) (f : Space →ᵇ ℝ) (s : ℝ) : ∃ v, 0 ≤ v ∧
    HI (fun X : Cf => ((∑ j, f (X j) - s) * Ψ X - ∫ y, CV n u t p Ψ X y * f y) ^ 2 - dens Ψ (Gq n u t p f) X) v := by
  obtain ⟨g, hg⟩ : ∃ g : ℕ → V, ∀ i, eta' n u t (bm f (u i)) = g i := ⟨_, fun _ => rfl⟩
  obtain ⟨O, hO⟩ : ∃ O : (ℕ → V) → (ℕ → V) → Fin 46 → W →ₗ[ℝ] W, ∀ u g j Φ, O u g j Φ = Mj j f Φ - ∑ i ∈ range n, p i • e j (u i) (g i) Φ :=
    ⟨fun u g j => Mj j f - ∑ i ∈ range n, p i • e j (u i) (g i), by intros; /-> j✝ : Fin 46  ⊢ ((fun u g j => Mj j f - ∑ i ∈ range n, p i • ((e j) (u i)) (g i)) u✝ g✝ j✝) Φ✝ = (Mj j✝ f) Φ✝ - ∑ i ∈ range n, p i • (((e j✝) (u✝ i)) (g✝ i)) Φ✝ -/ isimp []⟩
  have T := t1 (Ψ := Ψ) (O u g) (O g u) (fun j Φ Φ' => by isimp [hO, Mj_adj, e_adj]) (fun i j k => by
    --> i j : Fin 46;  k : i ≠ j  ⊢ (O g u i) ((O u g j) Ψ) = (O u g j) ((O g u i) Ψ)
    have a (Φ) : Mj i f (O u g j Φ) = O u g j (Mj i f Φ) := by
      isimp [hO, Mj_e k]; congr 1; ext; simp only [Mj_apply]; /-> x✝ : Cf  ⊢ f (x✝ i) * (f (x✝ j) * Φ x✝) = f (x✝ j) * (f (x✝ i) * Φ x✝) -/ ring
    have b (x y Φ) : e i x y (O u g j Φ) = O u g j (e i x y Φ) := by isimp [hO, Mj_e k.symm, e_comm k]
    rw [hO g u, hO g u]; isimp [a, b]) s
  --> T : ⟪∑ j, (O u g j) Ψ - s • Ψ, ∑ j, (O u g j) Ψ - s • Ψ⟫ = ⟪∑ j, (O g u j) Ψ - s • Ψ, ∑ j, (O g u j) Ψ - s • Ψ⟫ + ∑ j, ⟪(O u g j) Ψ, (O u g j) Ψ⟫ - ∑ j, ⟪(O g u j) Ψ, (O g u j) Ψ⟫
  have E (u g : ℕ → V) := ex_of (Ψ := Ψ) (q := fun ψ => ⟪bm f ψ - ∑ i ∈ range n, p i • ⟪g i, ψ⟫ • u i, bm f ψ - ∑ i ∈ range n, p i • ⟪g i, ψ⟫ • u i⟫)
    (O u g · Ψ) (O u g · Ψ) fun j X => by simp only [hO, map_sub, map_sum, map_smul, sl_Mj, sl_e]
  --> E : ∀ (u g : ℕ → V), Ex Ψ (fun ψ => ⟪(bm f) ψ - ∑ i ∈ range n, p i • ⟪g i, ψ⟫ • u i, (bm f) ψ - ∑ i ∈ range n, p i • ⟪g i, ψ⟫ • u i⟫) (∑ j, ⟪(O u g j) Ψ, (O u g j) Ψ⟫)
  refine ⟨_, ?_, ((hin (∑ j, O u g j Ψ - s • Ψ) (∑ j, O u g j Ψ - s • Ψ)).sub (HI.sub (E u g) (E g u))).cg (fun X => ?_) rfl⟩
  --> ⊢ 0 ≤ ⟪∑ j, (O u g j) Ψ - s • Ψ, ∑ j, (O u g j) Ψ - s • Ψ⟫ - (∑ j, ⟪(O u g j) Ψ, (O u g j) Ψ⟫ - ∑ j, ⟪(O g u j) Ψ, (O g u j) Ψ⟫)
  · linarith [real_inner_self_nonneg (x := ∑ j, O g u j Ψ - s • Ψ)]
  --> X : Cf
  --> ⊢ … = (∑ j, (O u g j) Ψ - s • Ψ) X * (∑ j, (O u g j) Ψ - s • Ψ) X - (dens Ψ (fun ψ => ⟪(bm f) ψ - ∑ i ∈ range n, p i • ⟪g i, ψ⟫ • u i, (bm f) ψ - ∑ i ∈ range n, p i • ⟪g i, ψ⟫ • u i⟫) X - dens Ψ (fun ψ => ⟪(bm f) ψ - ∑ i ∈ range n, p i • ⟪u i, ψ⟫ • g i, (bm f) ψ - ∑ i ∈ range n, p i • ⟪u i, ψ⟫ • g i⟫) X)
  have : (∑ j, O u g j Ψ - s • Ψ) X = (∑ j, f (X j) - s) * Ψ X - ∫ y, CV n u t p Ψ X y * f y := by
    rw [← CV_op]; simp only [hO, hg, sum_sub_distrib, Et_def, smul_sum]; rw [sum_comm]
    --> ⊢ (∑ x, (Mj x f) Ψ - ∑ y ∈ range n, ∑ x, p y • (((e x) (u y)) (g y)) Ψ - s • Ψ) X = (∑ j, f (X j) - s) * Ψ X - (∑ x ∈ range n, ∑ x_1, p x • (((e x_1) (u x)) (g x)) Ψ) X
    simp only [NS.sub_apply, NS.smul_apply, NS.sum_apply, Mj_apply, ← sum_mul]; /-> ⊢ (∑ i, f (X i)) * Ψ X - ∑ i ∈ range n, ∑ i_1, p i * ((((e i_1) (u i)) (g i)) Ψ) X - s * Ψ X = (∑ i, f (X i) - s) * Ψ X - ∑ i ∈ range n, ∑ i_1, p i * ((((e i_1) (u i)) (g i)) Ψ) X -/ ring
  rw [this, pow_two]; /-> ⊢ … * ((∑ j, f (X j) - s) * Ψ X - ∫ (y : Space), (CV n u t p Ψ X) y * f y) - dens Ψ (Gq n u t p f) X = ((∑ j, f (X j) - s) * Ψ X - ∫ (y : Space), (CV n u t p Ψ X) y * f y) * ((∑ j, f (X j) - s) * Ψ X - ∫ (y : Space), (CV n u t p Ψ X) y * f y) - … -/ simp only [dens, Gq, hg, mul_sub (w0 _), sum_sub_distrib]

def JI (F : Space × Cf → ℝ) := Integrable F (volume.prod volume)
lemma Ker.pts {m k : Space → ℝ} (K : Ker m k) {ι κ : Type*} (s : Finset ι) (r : Finset κ) (a : ι → ℝ) (c : κ → ℝ) (x : ι → Space) (y : κ → Space) :
    HI (fun q => m q * ∑ b, (∑ i ∈ s, a i * tr b q (x i)) * ∑ j ∈ r, c j * tr b q (y j)) (∑ i ∈ s, ∑ j ∈ r, a i * c j * k (x i - y j)) :=
  (HI.sum s fun i _ => HI.sum r fun j _ => (K (x i - y j)).cm (a i * c j)).cg (fun q => by
    --> ⊢ m q * ∑ b, (∑ i ∈ s, a i * (tr b q) (x i)) * ∑ j ∈ r, c j * (tr b q) (y j) = ∑ i ∈ s, ∑ i_1 ∈ r, a i * c i_1 * (m q * cos ⟪q, x i - y i_1⟫)
    simp only [← tr_sum, Fintype.sum_bool, sum_mul_sum, ← sum_add_distrib]; simp only [mul_sum]; congr! 2; ring) rfl
def UG (w : Space → ℝ) (Z : ℕ → ℝ) (R : ℕ → Space) (H : V) (Hn : ℝ) (X : Cf) : ℝ :=
  ∑ i, ∑ j, w (X i - X j) - 2 * ∑ i, ∑ A ∈ range 16, Z A * w (X i - R A) + ∑ A ∈ range 16, ∑ B ∈ range 16, Z A * Z B * w (R A - R B)
    - 2 * (∑ i, H (X i) - ∑ A ∈ range 16, Z A * H (R A)) + Hn
lemma gmany (s : St Ψ) (bs : Bes n u) {ω w m N : Space → ℝ} (K : Ker ω w) (Z : ℕ → ℝ) (R : ℕ → Space) {H : V} {Hn A δ : ℝ}
    (A0 : 0 < A) (δ0 : 0 < δ) (mi : Integrable m) (hN : HI N Hn)
    (hq : ∀ q ≠ 0, 0 < m q ∧ 0 < ω q ∧ m q / ω q + m q / (A * c0) ≤ 1 - δ ∧ c0 ^ 2 * FF q H H / ω q ≤ N q)
    (H1 : ∀ b, Integrable fun q => c0 * FT b q H) (H2 : ∀ x, HI (fun q => c0 * ∑ b, tr b q x * FT b q H) (H x))
    (g : V → ℝ) (hg : ∀ ψ v, HI (fun q => m q * ∑ b, Gq n u t p (tr b q) ψ) v → g ψ ≤ v)
    {E : ℝ} (hE : HI (fun X => Ψ X * Ψ X * UG w Z R H Hn X) E) :
    Up Ψ (fun ψ => g ψ - 2 * A * ⟪rho n u (p · ^ 2) * eta n u t ψ, eta n u t ψ⟫) E := by
  have c0p := c0_pos
  --> c0p : 0 < c0
  obtain ⟨v, v1, v2⟩ := s.loc n u t p bs 1 fun _ => zero_le_one
  --> v : ℝ;  v1 : HI (fun X => ⟪(bm 1) (CV n u t p Ψ X), CV n u t p Ψ X⟫) v
  --> v2 : Up Ψ (fun ψ => -2 * ⟪(bm 1) (rho n u fun x => p x ^ 2) * (eta n u t) ψ, (eta n u t) ψ⟫) (-v)
  have b1 (f : V) : bm 1 f = f := by ext; /-> x✝ : Space  ⊢ ((bm 1) f) x✝ = f x✝ -/ simp
  simp only [b1] at v1 v2
  --> v1 : HI (fun X => ⟪CV n u t p Ψ X, CV n u t p Ψ X⟫) v
  --> v2 : Up Ψ (fun ψ => -2 * ⟪(rho n u fun x => p x ^ 2) * (eta n u t) ψ, (eta n u t) ψ⟫) (-v)
  suffices Up Ψ g (E + A * v) from (this.add (v2.cm A0.le)).mono (fun _ => by linarith) (by linarith)
  --> ⊢ Up Ψ g (E + A * v)
  obtain ⟨m2, e2⟩ : ∃ m2 : Space → ℝ, ∀ q, m2 q = min (A * c0) (|m q| / δ) := ⟨_, fun _ => rfl⟩
  have m2i : Integrable m2 := by
    rw [funext e2]
    --> ⊢ Integrable (fun x => min (A * c0) (|m x| / δ)) volume
    refine (mi.abs.div_const δ).mono' (aestronglyMeasurable_const.inf (mi.abs.div_const δ).1) (ae_of_all _ fun q => ?_)
    --> q : Space  ⊢ ‖min (A * c0) (|m q| / δ)‖ ≤ |m q| / δ
    rw [norm_of_nonneg (by positivity)]; /-> ⊢ min (A * c0) (|m q| / δ) ≤ |m q| / δ -/ exact min_le_right _ _
  obtain ⟨d, hd⟩ : ∃ d : Bool → Space → Cf → ℝ, ∀ b q X, d b q X = ∑ j, tr b q (X j) - ∑ A ∈ range 16, Z A * tr b q (R A) := ⟨_, fun _ _ _ => rfl⟩
  have db (b) : BC fun z : Space × Cf => d b z.1 z.2 := by
    simp only [hd]
    --> ⊢ BC fun z => ∑ j, (tr b z.1) (z.2 j) - ∑ A ∈ range 16, Z A * (tr b z.1) (R A)
    exact (BC.sum _ fun j => tr_bc b (by fun_prop) (by fun_prop)).sub (BC.sum _ fun j => (BC.const _).mul (tr_bc b (by fun_prop) (by fun_prop)))
  have P : Wt (fun z : Space × Cf => ‖z.2‖) fun z => Ψ z.2 ^ 2 := (Ψ.nice.comp continuous_snd).sq
  have L := Gq_le n u t p Ψ
  --> L : ∀ (f : Space →ᵇ ℝ) (s : ℝ), ∃ v, 0 ≤ v ∧ HI (fun X => ((∑ j, f (X j) - s) * Ψ X - ∫ (y : Space), (CV n u t p Ψ X) y * f y) ^ 2 - dens Ψ (Gq n u t p f) X) v
  have PC := fun b => CV_pb n u t p Ψ (h := fun q y => tr b q y) (tr_bc b continuous_fst continuous_snd)
  --> PC : ∀ (b : Bool), Wt (fun z => ‖z.2‖) fun z => ∫ (y : Space), (CV n u t p Ψ z.2) y * (tr b z.1) y
  have PG := Gq_pq n u t p
  --> PG : ∀ (b : Bool), PQ fun q => Gq n u t p (tr b q)
  generalize CV n u t p Ψ = C at *
  --> C : Cf → V;  v1 : HI (fun X => ⟪C X, C X⟫) v
  --> L : ∀ (f : Space →ᵇ ℝ) (s : ℝ), ∃ v, 0 ≤ v ∧ HI (fun X => ((∑ j, f (X j) - s) * Ψ X - ∫ (y : Space), (C X) y * f y) ^ 2 - dens Ψ (Gq n u t p f) X) v
  --> PC : ∀ (b : Bool), Wt (fun z => ‖z.2‖) fun z => ∫ (y : Space), (C z.2) y * (tr b z.1) y
  generalize Gq n u t p = Γ at *
  --> Γ : (Space →ᵇ ℝ) → V → ℝ;  hg : ∀ (ψ : V) (v : ℝ), HI (fun q => m q * ∑ b, Γ (tr b q) ψ) v → g ψ ≤ v
  --> PG : ∀ (b : Bool), PQ fun q => Γ (tr b q)
  --> L : ∀ (f : Space →ᵇ ℝ) (s : ℝ), ∃ v, 0 ≤ v ∧ HI (fun X => … - dens Ψ (Γ f) X) v
  simp only [← FT_def] at PC
  --> PC : ∀ (b : Bool), Wt (fun z => ‖z.2‖) fun z => (FT b z.1) (C z.2)
  have J := (integrable_finset_sum univ fun b _ => (((ji K.hi.1 (P.mul ((db b).pow 2))).sub ((ji (H1 b) (P.mul (db b))).const_mul 2)).add
    (ji m2i (PC b).sq)).sub (ji mi (s.pb (PG b)))).add (ji hN.1 P)
  --> J : Integrable ((fun a => ∑ i, ((((fun z => ω z.1 * (Ψ z.2 ^ 2 * d i z.1 z.2 ^ 2)) - fun x => 2 * (c0 * (FT i x.1) H * (Ψ x.2 ^ 2 * d i x.1 x.2))) + fun z => m2 z.1 * (FT i z.1) (C z.2) ^ 2) - fun z => m z.1 * dens Ψ (Γ (tr i z.1)) z.2) a) + fun z => N z.1 * Ψ z.2 ^ 2) (volume.prod volume)
  obtain ⟨F, hF, J⟩ : ∃ F : Space × Cf → ℝ, (∀ q X, F (q, X) = ∑ b, (ω q * (Ψ X ^ 2 * d b q X ^ 2) - 2 * (c0 * FT b q H * (Ψ X ^ 2 * d b q X)) +
    m2 q * FT b q (C X) ^ 2 - m q * dens Ψ (Γ (tr b q)) X) + N q * Ψ X ^ 2) ∧ Integrable F (volume.prod volume) := ⟨_, by intros; rfl, J⟩
  obtain ⟨z, z1, z2⟩ := fub J
  --> z : ℝ;  z1 : HI (fun x => ∫ (y : Cf), F (x, y)) z;  z2 : HI (fun y => ∫ (x : Space), F (x, y)) z
  have z0 : 0 ≤ z := by
    rw [← z1.2]; apply integral_nonneg_of_ae
    --> ⊢ 0 ≤ᵐ[volume] fun x => ∫ (y : Cf), F (x, y)
    filter_upwards [ae_ne 0, J.prod_right_ae] with q q0 iq
    --> q : Space;  q0 : q ≠ 0;  iq : Integrable (fun y => F (q, y)) volume  ⊢ 0 q ≤ ∫ (y : Cf), F (q, y)
    obtain ⟨m0, w0, h1, h2⟩ := hq q q0
    --> m0 : 0 < m q;  w0 : 0 < ω q;  h1 : m q / ω q + m q / (A * c0) ≤ 1 - δ
    --> h2 : c0 ^ 2 * FF q H H / ω q ≤ N q
    choose y y0 y1 using fun b => L (tr b q) (∑ A ∈ range 16, Z A * tr b q (R A) + c0 * FT b q H / ω q)
    --> y : Bool → ℝ;  y0 : ∀ (b : Bool), 0 ≤ y b
    --> y1 : ∀ (b : Bool), HI (fun X => ((∑ j, (tr b q) (X j) - (∑ A ∈ range 16, Z A * (tr b q) (R A) + c0 * (FT b q) H / ω q)) * Ψ X - ∫ (y : Space), (C X) y * (tr b q) y) ^ 2 - dens Ψ (Γ (tr b q)) X) (y b)
    simp only [← sub_sub, ← hd, ← FT_def] at y1
    --> y1 : ∀ (b : Bool), HI (fun X => ((d b q X - c0 * (FT b q) H / ω q) * Ψ X - (FT b q) (C X)) ^ 2 - dens Ψ (Γ (tr b q)) X) (y b)
    refine le_trans (sum_nonneg fun b _ => mul_nonneg m0.le (y0 b)) ((HI.sum univ fun b _ => (y1 b).cm (m q)).le (hi iq) fun X => ?_)
    --> X : Cf
    --> ⊢ ∑ i, m q * (((d i q X - c0 * (FT i q) H / ω q) * Ψ X - (FT i q) (C X)) ^ 2 - dens Ψ (Γ (tr i q)) X) ≤ F (q, X)
    have m20 : 0 < m2 q := by rw [e2]; /-> ⊢ 0 < min (A * c0) (|m q| / δ) -/ positivity
    have h3 : m q / ω q + m q / m2 q ≤ 1 := by
      rw [e2, abs_of_pos m0]; rcases min_choice (A * c0) (m q / δ) with k | k <;> rw [k]
      --> k : min (A * c0) (m q / δ) = A * c0  ⊢ m q / ω q + m q / (A * c0) ≤ 1
      · linarith
      --> k : min (A * c0) (m q / δ) = m q / δ  ⊢ m q / ω q + m q / (m q / δ) ≤ 1
      · rw [div_div_cancel₀ m0.ne']; /-> ⊢ m q / ω q + δ ≤ 1 -/ linarith [show 0 < m q / (A * c0) by positivity]
    have k (x y : ℝ) : m q * (x - y) ^ 2 ≤ ω q * x ^ 2 + m2 q * y ^ 2 := by
      refine le_trans ?_ (mul_le_of_le_one_left (by positivity) h3)
      --> ⊢ m q * (x - y) ^ 2 ≤ (m q / ω q + m q / m2 q) * (ω q * x ^ 2 + m2 q * y ^ 2)
      rw [← sub_nonneg]; refine le_of_le_of_eq (by positivity : 0 ≤ m q / ω q / m2 q * (ω q * x + m2 q * y) ^ 2) ?_
      --> ⊢ m q / ω q / m2 q * (ω q * x + m2 q * y) ^ 2 = … - m q * (x - y) ^ 2
      field_simp; /-> ⊢ (ω q * x + m2 q * y) ^ 2 = (m2 q + ω q) * (ω q * x ^ 2 + m2 q * y ^ 2) - ω q * m2 q * (x - y) ^ 2 -/ ring
    rw [hF]; refine le_trans ?_ (add_le_add le_rfl (mul_le_mul_of_nonneg_right h2 (sq_nonneg (Ψ X))))
    --> ⊢ … ≤ ∑ b, (ω q * (Ψ X ^ 2 * d b q X ^ 2) - 2 * (c0 * (FT b q) H * (Ψ X ^ 2 * d b q X)) + m2 q * (FT b q) (C X) ^ 2 - m q * dens Ψ (Γ (tr b q)) X) + c0 ^ 2 * FF q H H / ω q * Ψ X ^ 2
    rw [FF, mul_sum, sum_div, sum_mul, ← sum_add_distrib]; refine sum_le_sum fun b _ => ?_
    --> b : Bool;  x✝ : b ∈ univ
    --> ⊢ m q * (((d b q X - c0 * (FT b q) H / ω q) * Ψ X - (FT b q) (C X)) ^ 2 - dens Ψ (Γ (tr b q)) X) ≤ … - m q * dens Ψ (Γ (tr b q)) X + c0 ^ 2 * ((FT b q) H * (FT b q) H) / ω q * Ψ X ^ 2
    rw [mul_sub]; refine (sub_le_sub_right (k _ _) _).trans_eq ?_
    --> ⊢ ω q * ((d b q X - c0 * (FT b q) H / ω q) * Ψ X) ^ 2 + m2 q * (FT b q) (C X) ^ 2 - m q * dens Ψ (Γ (tr b q)) X = …
    field_simp; /-> ⊢ (ω q * d b q X - c0 * (FT b q) H) ^ 2 * Ψ X ^ 2 + ω q * m2 q * (FT b q) (C X) ^ 2 - ω q * m q * dens Ψ (Γ (tr b q)) X = ω q * (d b q X * Ψ X ^ 2 * (ω q * d b q X - c0 * (FT b q) H * 2) + m2 q * (FT b q) (C X) ^ 2 - m q * dens Ψ (Γ (tr b q)) X) + c0 ^ 2 * (FT b q) H ^ 2 * Ψ X ^ 2 -/ ring
  refine ⟨_, _, (hE.add (v1.cm A)).sub z2, by linarith, fun X => ?_⟩
  --> X : Cf  ⊢ dens Ψ g X ≤ Ψ X * Ψ X * UG w Z R H Hn X + A * ⟪C X, C X⟫ - ∫ (x : Space), F (x, X)
  have gi (ψ) : Integrable fun q => m q * ∑ b, Γ (tr b q) ψ :=
    (BC.sum _ fun b => ((PG b).2 _ (.const ψ)).comp (p := fun q => (q, 0)) (by fun_prop)).int mi
  have a1 := dens_hi (Ψ := Ψ) (q := fun q ψ => ∑ b, Γ (tr b q) ψ) (fun ψ => hi (gi ψ)) X
  --> a1 : HI (fun p => m p * dens Ψ (fun ψ => ∑ b, Γ (tr b p) ψ) X) (dens Ψ (fun ψ => ∫ (x : Space), m x * ∑ b, Γ (tr b x) ψ) X)
  have a2 : dens Ψ g X ≤ dens Ψ (fun ψ => ∫ q, m q * ∑ b, Γ (tr b q) ψ) X :=
    sum_le_sum fun j _ => mul_le_mul_of_nonneg_left (hg _ _ (hi (gi _))) (w0_nn _)
  obtain ⟨c, c1, c2⟩ := bessel (C X)
  --> c : ℝ;  c1 : HI (fun q => c0 * FF q (C X) (C X)) c;  c2 : c ≤ ⟪C X, C X⟫
  have a3 := ((((K.pts univ univ (fun _ => 1) (fun _ => 1) X X).sub ((K.pts univ (range 16) (fun _ => 1) Z X R).cm 2)).add (K.pts (range 16) (range 16) Z Z R R)).sub
    (((HI.sum univ fun j _ => H2 (X j)).sub (HI.sum (range 16) fun A _ => (H2 (R A)).cm (Z A))).cm 2)).add hN
  simp only [one_mul] at a3
  have fi : Integrable fun q => F (q, X) := by
    simp only [hF]
    --> ⊢ Integrable (fun q => ∑ b, (ω q * (Ψ X ^ 2 * d b q X ^ 2) - 2 * (c0 * (FT b q) H * (Ψ X ^ 2 * d b q X)) + m2 q * (FT b q) (C X) ^ 2 - m q * dens Ψ (Γ (tr b q)) X) + N q * Ψ X ^ 2) volume
    have b {f : Space × Cf → ℝ} (h : Wt (fun z => ‖z.2‖) f) : BC fun q => f (q, X) := h.bc.comp (by fun_prop)
    exact (integrable_finset_sum univ fun k _ => ((((b (P.mul ((db k).pow 2))).int K.hi.1).sub (((b (P.mul (db k))).int (H1 k)).const_mul 2)).add
      ((b (PC k).sq).int m2i)).sub ((b (s.pb (PG k))).int mi)).add (hN.1.mul_const _)
  have := (hi fi).le (((a3.cm (Ψ X * Ψ X)).add (c1.cm A)).sub a1) fun q => by
    --> q : Space  ⊢ (long)
    have k := mul_le_mul_of_nonneg_right (show m2 q ≤ A * c0 by rw [e2]; exact min_le_left _ _) (FF_nn q (C X))
    --> k : m2 q * FF q (C X) (C X) ≤ A * c0 * FF q (C X) (C X)  ⊢ (long)
    have e (A) : Z A * (c0 * (tr true q (R A) * FT true q H + tr false q (R A) * FT false q H)) =
      Z A * tr true q (R A) * (c0 * FT true q H) + Z A * tr false q (R A) * (c0 * FT false q H) := by ring
    simp only [hF, hd, FF, Fintype.sum_bool, e, ← mul_sum, sum_add_distrib, ← sum_mul, dens_add] at k ⊢
    --> k : m2 q * ((FT true q) (C X) * (FT true q) (C X) + (FT false q) (C X) * (FT false q) (C X)) ≤ A * c0 * ((FT true q) (C X) * (FT true q) (C X) + (FT false q) (C X) * (FT false q) (C X))
    --> ⊢ (long)
    linarith
  --> this : ∫ (x : Space), F (x, X) ≤ Ψ X * Ψ X * (∑ x, ∑ x_1, w (X x - X x_1) - 2 * ∑ x, ∑ x_1 ∈ range 16, Z x_1 * w (X x - R x_1) + ∑ i ∈ range 16, ∑ j ∈ range 16, Z i * Z j * w (R i - R j) - 2 * (∑ i, H (X i) - ∑ i ∈ range 16, Z i * H (R i)) + Hn) + A * c - dens Ψ (fun ψ => ∫ (x : Space), m x * ∑ b, Γ (tr b x) ψ) X
  simp only [UG]; /-> ⊢ dens Ψ g X ≤ Ψ X * Ψ X * (∑ i, ∑ j, w (X i - X j) - 2 * ∑ i, ∑ A ∈ range 16, Z A * w (X i - R A) + ∑ A ∈ range 16, ∑ B ∈ range 16, Z A * Z B * w (R A - R B) - 2 * (∑ i, H (X i) - ∑ A ∈ range 16, Z A * H (R A)) + Hn) + A * ⟪C X, C X⟫ - ∫ (x : Space), F (x, X) -/ linarith [mul_le_mul_of_nonneg_left c2 A0.le]

def lin (n : ℕ) (c : ℕ → ℝ) (u : ℕ → V) : V := ∑ i ∈ range n, c i • u i
def RG (γ : V) (a b : ℕ) : ℝ := (if a = b then γ 0 * (2 * p a - p a ^ 2) else 0) -
  p b * ∑ j ∈ range n, (2 * ⟪u j * (t a - p a • u a), cv γ (t j * u b)⟫ + p a * ⟪t j * u a, cv γ (t j * u b)⟫)
lemma gone (bs : Bes n u) {s0 gh : ℝ} (lo : ∀ c, s0 * ∑ i ∈ range n, c i ^ 2 ≤ ⟪lin n c u, lin n c u⟫) {m : Space → ℝ} {γ : V} (K : Ker m γ)
    (m0 : ∀ q, 0 ≤ m q) (hm : ∀ q, m q ≤ gh * c0) (g0 : 0 ≤ gh) (hp : ∀ i < n, 0 ≤ 2 * p i - s0 * p i ^ 2) (ψ : V) (v : ℝ) (h : HI (fun q => m q * ∑ b, Gq n u t p (tr b q) ψ) v) :
    ∑ a ∈ range n, ∑ b ∈ range n, RG n u t p γ a b * (⟪u a, ψ⟫ * ⟪u b, ψ⟫) - ∑ i ∈ range n,
      (gh * (2 * p i - s0 * p i ^ 2) * ⟪u i * eta n u t ψ, u i * eta n u t ψ⟫ +
      2 * ⟪u i * eta n u t ψ, lin n (⟪u ·, ψ⟫) fun j => p i • cv γ (t j * u i) + p j • cv γ (t i * u j)⟫) ≤ v := by
  obtain ⟨P, hP⟩ : ∃ P, P = ∑ i ∈ range n, p i • ⟪u i, ψ⟫ • u i := ⟨_, rfl⟩
  obtain ⟨T, hT⟩ : ∃ T, T = ∑ i ∈ range n, ⟪u i, ψ⟫ • t i := ⟨_, rfl⟩
  obtain ⟨η, hη⟩ : ∃ η, eta n u t ψ = η := ⟨_, rfl⟩
  have sp : ψ = η + T := by rw [← hη, eta_def, hT, sub_add_cancel]
  have A := ((K.hi.cm (⟪ψ, ψ⟫ - ⟪ψ - P, ψ - P⟫)).sub (HI.sum (range n) fun i _ => (((K.cv (u i * η) (u i * η)).cm (2 * p i - s0 * p i ^ 2)).add
    ((K.cv (u i * η) (p i • (T * u i) + t i * P)).cm 2)).add (K.cv ((2 : ℝ) • (u i * (T - P)) + t i * P) (t i * P)))).le h
  replace A := A fun q => by
    --> q : Space
    --> ⊢ (⟪ψ, ψ⟫ - ⟪ψ - P, ψ - P⟫) * m q - ∑ i ∈ range n, ((2 * p i - s0 * p i ^ 2) * (m q * FF q (u i * η) (u i * η)) + 2 * (m q * FF q (u i * η) (p i • (T * u i) + t i * P)) + m q * FF q (2 • (u i * (T - P)) + t i * P) (t i * P)) ≤ m q * ∑ b, Gq n u t p (tr b q) ψ
    have ft (b) (f g : V) : ⟪bm (tr b q) f, g⟫ = FT b q (f * g) := (hin _ _).eq (FT_hi ..) fun x => by simp only [bm_apply, NS.mul_apply]; /-> b : Bool;  f g : V;  x : Space  ⊢ (tr b q) x * f x * g x = f x * g x * (tr b q) x -/ ring
    have nn (f : V) : ⟪f, f⟫ = ∑ b, ⟪bm (tr b q) f, bm (tr b q) f⟫ := (hin _ _).eq (HI.sum _ fun _ _ => hin _ _) fun x => by
      --> f : V;  x : Space  ⊢ f x * f x = ∑ i, ((bm (tr i q)) f) x * ((bm (tr i q)) f) x
      have := tr_sum q x x; simp only [sub_self, inner_zero_right, cos_zero, Fintype.sum_bool, bm_apply] at this ⊢
      --> this : (tr true q) x * (tr true q) x + (tr false q) x * (tr false q) x = 1
      --> ⊢ f x * f x = (tr true q) x * f x * ((tr true q) x * f x) + (tr false q) x * f x * ((tr false q) x * f x)
      linear_combination (-f x * f x) * this
    have k (b) : ⟪bm (tr b q) ψ, bm (tr b q) ψ⟫ - ⟪bm (tr b q) (ψ - P), bm (tr b q) (ψ - P)⟫ - ∑ i ∈ range n,
        ((2 * p i - s0 * p i ^ 2) * (FT b q (u i * η) * FT b q (u i * η)) + 2 * (FT b q (u i * η) * FT b q (p i • (T * u i) + t i * P)) +
        FT b q ((2 : ℝ) • (u i * (T - P)) + t i * P) * FT b q (t i * P)) ≤ Gq n u t p (tr b q) ψ := by
      have e1 : bm (tr b q) ψ - ∑ i ∈ range n, p i • ⟪u i, ψ⟫ • eta' n u t (bm (tr b q) (u i)) = bm (tr b q) (ψ - P) + ∑ j ∈ range n, FT b q (t j * P) • u j := by
        trans bm (tr b q) ψ - eta n t u (bm (tr b q) P)
        --> ⊢ … = (bm (tr b q)) ψ - (eta n t u) ((bm (tr b q)) P)
        · isimp [hP, eta']
        --> ⊢ (bm (tr b q)) ψ - (eta n t u) ((bm (tr b q)) P) = …
        · simp only [eta_def, ← bm_adj, ft, map_sub]; /-> ⊢ (bm (tr b q)) ψ - ((bm (tr b q)) P - ∑ x ∈ range n, (FT b q) (t x * P) • u x) = (bm (tr b q)) ψ - (bm (tr b q)) P + ∑ x ∈ range n, (FT b q) (t x * P) • u x -/ abel
      have l1 := lo fun i => p i * FT b q (u i * η)
      --> l1 : s0 * ∑ i ∈ range n, (p i * (FT b q) (u i * η)) ^ 2 ≤ ⟪lin n (fun i => p i * (FT b q) (u i * η)) u, lin n (fun i => p i * (FT b q) (u i * η)) u⟫
      have l2 := bs fun j => FT b q (t j * P)
      --> l2 : ⟪∑ i ∈ range n, (FT b q) (t i * P) • u i, ∑ i ∈ range n, (FT b q) (t i * P) • u i⟫ ≤ ∑ i ∈ range n, (FT b q) (t i * P) ^ 2
      rw [Gq, e1, real_inner_sub_sub_self (bm _ ψ), real_inner_add_add_self]
      simp only [eta_adj, hη, ft b (u _), smul_smul]; unfold lin at l1
      --> l1 : … ≤ ⟪∑ i ∈ range n, (fun i => p i * (FT b q) (u i * η)) i • u i, ∑ i ∈ range n, (fun i => p i * (FT b q) (u i * η)) i • u i⟫
      --> ⊢ … ≤ ⟪(bm (tr b q)) ψ, (bm (tr b q)) ψ⟫ - 2 * ⟪(bm (tr b q)) ψ, ∑ x ∈ range n, (p x * (FT b q) (u x * η)) • u x⟫ + ⟪∑ x ∈ range n, (p x * (FT b q) (u x * η)) • u x, ∑ x ∈ range n, (p x * (FT b q) (u x * η)) • u x⟫ - (⟪(bm (tr b q)) (ψ - P), (bm (tr b q)) (ψ - P)⟫ + 2 * ⟪(bm (tr b q)) (ψ - P), ∑ j ∈ range n, (FT b q) (t j * P) • u j⟫ + ⟪∑ j ∈ range n, (FT b q) (t j * P) • u j, ∑ j ∈ range n, (FT b q) (t j * P) • u j⟫)
      have : ∑ i ∈ range n, ((2 * p i - s0 * p i ^ 2) * (FT b q (u i * η) * FT b q (u i * η)) + 2 * (FT b q (u i * η) * FT b q (p i • (T * u i) + t i * P)) +
          FT b q ((2 : ℝ) • (u i * (T - P)) + t i * P) * FT b q (t i * P)) = 2 * ⟪bm (tr b q) ψ, ∑ i ∈ range n, (p i * FT b q (u i * η)) • u i⟫
          + 2 * ⟪bm (tr b q) (ψ - P), ∑ j ∈ range n, FT b q (t j * P) • u j⟫ - s0 * ∑ i ∈ range n, (p i * FT b q (u i * η)) ^ 2 + ∑ j ∈ range n, FT b q (t j * P) ^ 2 := by
        simp only [inner_sum, mul_sum, ← sum_add_distrib, ← sum_sub_distrib, real_inner_smul_right]
        --> ⊢ … = ∑ x ∈ range n, (2 * (p x * (FT b q) (u x * η) * ⟪(bm (tr b q)) ψ, u x⟫) + 2 * ((FT b q) (t x * P) * ⟪(bm (tr b q)) (ψ - P), u x⟫) - s0 * (p x * (FT b q) (u x * η)) ^ 2 + (FT b q) (t x * P) ^ 2)
        refine sum_congr rfl fun i _ => ?_
        --> i : ℕ;  x✝ : i ∈ range n
        --> ⊢ … + … = 2 * (p i * (FT b q) (u i * η) * ⟪(bm (tr b q)) ψ, u i⟫) + 2 * ((FT b q) (t i * P) * ⟪(bm (tr b q)) (ψ - P), u i⟫) - s0 * (p i * (FT b q) (u i * η)) ^ 2 + (FT b q) (t i * P) ^ 2
        rw [ft, ft, sp]; isimp [mul_comm _ (u i), mul_add, mul_sub]; ring
      linarith
    refine le_of_eq_of_le ?_ (mul_le_mul_of_nonneg_left (sum_le_sum fun b _ => k b) (m0 q))
    --> ⊢ … = m q * ∑ i, (⟪(bm (tr i q)) ψ, (bm (tr i q)) ψ⟫ - ⟪(bm (tr i q)) (ψ - P), (bm (tr i q)) (ψ - P)⟫ - ∑ i_1 ∈ range n, ((2 * p i_1 - s0 * p i_1 ^ 2) * ((FT i q) (u i_1 * η) * (FT i q) (u i_1 * η)) + 2 * ((FT i q) (u i_1 * η) * (FT i q) (p i_1 • (T * u i_1) + t i_1 * P)) + (FT i q) (2 • (u i_1 * (T - P)) + t i_1 * P) * (FT i q) (t i_1 * P)))
    rw [sum_sub_distrib, sum_sub_distrib, ← nn, ← nn, sum_comm, mul_sub (m q), mul_comm _ (m q), mul_sum]
    --> ⊢ m q * (⟪ψ, ψ⟫ - ⟪ψ - P, ψ - P⟫) - … = m q * (⟪ψ, ψ⟫ - ⟪ψ - P, ψ - P⟫) - ∑ i ∈ range n, m q * ∑ x, ((2 * p i - s0 * p i ^ 2) * ((FT x q) (u i * η) * (FT x q) (u i * η)) + 2 * ((FT x q) (u i * η) * (FT x q) (p i • (T * u i) + t i * P)) + (FT x q) (2 • (u i * (T - P)) + t i * P) * (FT x q) (t i * P))
    congr 1; refine sum_congr rfl fun i _ => ?_
    --> i : ℕ;  x✝ : i ∈ range n
    --> ⊢ (2 * p i - s0 * p i ^ 2) * (m q * FF q (u i * η) (u i * η)) + 2 * (m q * FF q (u i * η) (p i • (T * u i) + t i * P)) + m q * FF q (2 • (u i * (T - P)) + t i * P) (t i * P) = m q * ∑ x, ((2 * p i - s0 * p i ^ 2) * ((FT x q) (u i * η) * (FT x q) (u i * η)) + 2 * ((FT x q) (u i * η) * (FT x q) (p i • (T * u i) + t i * P)) + (FT x q) (2 • (u i * (T - P)) + t i * P) * (FT x q) (t i * P))
    simp only [FF, Fintype.sum_bool]; ring
  --> A : (⟪ψ, ψ⟫ - ⟪ψ - P, ψ - P⟫) * γ 0 - ∑ i ∈ range n, ((2 * p i - s0 * p i ^ 2) * ⟪u i * η, (cv γ) (u i * η)⟫ + 2 * ⟪u i * η, (cv γ) (p i • (T * u i) + t i * P)⟫ + ⟪2 • (u i * (T - P)) + t i * P, (cv γ) (t i * P)⟫) ≤ v
  refine le_trans ?_ A
  --> ⊢ … ≤ (⟪ψ, ψ⟫ - ⟪ψ - P, ψ - P⟫) * γ 0 - ∑ i ∈ range n, ((2 * p i - s0 * p i ^ 2) * ⟪u i * η, (cv γ) (u i * η)⟫ + 2 * ⟪u i * η, (cv γ) (p i • (T * u i) + t i * P)⟫ + ⟪2 • (u i * (T - P)) + t i * P, (cv γ) (t i * P)⟫)
  rw [hη, sum_add_distrib (g := fun i => ⟪(2 : ℝ) • (u i * (T - P)) + t i * P, cv γ (t i * P)⟫), add_comm, ← sub_sub]
  --> ⊢ … - ∑ i ∈ range n, (gh * (2 * p i - s0 * p i ^ 2) * ⟪u i * η, u i * η⟫ + 2 * ⟪u i * η, …⟫) ≤ (⟪ψ, ψ⟫ - ⟪ψ - P, ψ - P⟫) * γ 0 - ∑ x ∈ range n, ⟪2 • (u x * (T - P)) + t x * P, (cv γ) (t x * P)⟫ - ∑ x ∈ range n, ((2 * p x - s0 * p x ^ 2) * ⟪u x * η, (cv γ) (u x * η)⟫ + 2 * ⟪u x * η, (cv γ) (p x • (T * u x) + t x * P)⟫)
  refine sub_le_sub ?_ (sum_le_sum fun i hi => add_le_add ?_ (le_of_eq ?_))
  --> ⊢ ∑ a ∈ range n, ∑ b ∈ range n, RG n u t p γ a b * (⟪u a, ψ⟫ * ⟪u b, ψ⟫) ≤ (⟪ψ, ψ⟫ - ⟪ψ - P, ψ - P⟫) * γ 0 - ∑ x ∈ range n, ⟪2 • (u x * (T - P)) + t x * P, (cv γ) (t x * P)⟫
  · have γ0 : 0 ≤ γ 0 := K.hi.nn m0
    simp only [RG, sub_mul _ _ (_ * _), sum_sub_distrib]
    --> ⊢ ∑ x ∈ range n, ∑ x_1 ∈ range n, (if x = x_1 then γ 0 * (2 * p x - p x ^ 2) else 0) * (⟪u x, ψ⟫ * ⟪u x_1, ψ⟫) - ∑ x ∈ range n, ∑ x_1 ∈ range n, (p x_1 * ∑ j ∈ range n, (2 * ⟪u j * (t x - p x • u x), (cv γ) (t j * u x_1)⟫ + p x * ⟪t j * u x, (cv γ) (t j * u x_1)⟫)) * (⟪u x, ψ⟫ * ⟪u x_1, ψ⟫) ≤ …
    refine sub_le_sub ?_ (le_of_eq ?_)
    --> ⊢ … ≤ (⟪ψ, ψ⟫ - ⟪ψ - P, ψ - P⟫) * γ 0
    · have l := bs fun i => p i * ⟪u i, ψ⟫
      --> l : ⟪∑ i ∈ range n, (p i * ⟪u i, ψ⟫) • u i, ∑ i ∈ range n, (p i * ⟪u i, ψ⟫) • u i⟫ ≤ ∑ i ∈ range n, (p i * ⟪u i, ψ⟫) ^ 2
      simp only [mul_smul, ← hP] at l
      --> l : ⟪P, P⟫ ≤ ∑ i ∈ range n, (p i * ⟪u i, ψ⟫) ^ 2
      refine le_of_eq_of_le ?_ (mul_le_mul_of_nonneg_right (show 2 * ⟪P, ψ⟫ - ∑ i ∈ range n, (p i * ⟪u i, ψ⟫) ^ 2 ≤ _ by
        isimp [real_inner_comm ψ P]; linarith) γ0)
      --> ⊢ … = (2 * ⟪P, ψ⟫ - ∑ i ∈ range n, (p i * ⟪u i, ψ⟫) ^ 2) * γ 0
      isimp [hP, mul_sum, ← sum_sub_distrib, sum_mul]; refine sum_congr rfl fun i hi => ?_
      --> i : ℕ;  hi : i ∈ range n
      --> ⊢ ∑ x ∈ range n, (if i = x then γ 0 * (2 * p i - p i ^ 2) else 0) * (⟪u i, ψ⟫ * ⟪u x, ψ⟫) = (2 * (p i * (⟪u i, ψ⟫ * ⟪u i, ψ⟫)) - (p i * ⟪u i, ψ⟫) ^ 2) * γ 0
      simp only [ite_mul, zero_mul, sum_ite_eq, if_pos hi]; /-> ⊢ γ 0 * (2 * p i - p i ^ 2) * (⟪u i, ψ⟫ * ⟪u i, ψ⟫) = … -/ ring
    --> ⊢ … = ∑ x ∈ range n, ∑ x_1 ∈ range n, (p x_1 * ∑ j ∈ range n, (2 * ⟪u j * (t x - p x • u x), (cv γ) (t j * u x_1)⟫ + p x * ⟪t j * u x, (cv γ) (t j * u x_1)⟫)) * (⟪u x, ψ⟫ * ⟪u x_1, ψ⟫)
    · simp only [mul_sum, sum_mul]; rw [sum_comm_cycle]; refine sum_congr rfl fun j _ => ?_
      --> j : ℕ;  x✝ : j ∈ range n
      --> ⊢ ⟪2 • (u j * (T - P)) + t j * P, (cv γ) (t j * P)⟫ = ∑ x ∈ range n, ∑ y ∈ range n, p y * (2 * ⟪u j * (t x - p x • u x), (cv γ) (t j * u y)⟫ + p x * ⟪t j * u x, (cv γ) (t j * u y)⟫) * (⟪u x, ψ⟫ * ⟪u y, ψ⟫)
      rw [show (2 : ℝ) • (u j * (T - P)) + t j * P = ∑ a ∈ range n, ⟪u a, ψ⟫ • ((2 : ℝ) • (u j * (t a - p a • u a)) + p a • (t j * u a)) by
        simp only [hP, hT, ← sum_sub_distrib, mul_sum, smul_sum, ← sum_add_distrib]; refine sum_congr rfl fun i _ => ?_
        --> i : ℕ;  x✝ : i ∈ range n
        --> ⊢ 2 • (u j * (⟪u i, ψ⟫ • t i - p i • ⟪u i, ψ⟫ • u i)) + t j * p i • ⟪u i, ψ⟫ • u i = ⟪u i, ψ⟫ • (2 • (u j * (t i - p i • u i)) + p i • (t j * u i))
        ext; simp only [NS.add_apply, NS.smul_apply, NS.mul_apply, NS.sub_apply]; ring, sum_inner]
      --> ⊢ ∑ i ∈ range n, ⟪⟪u i, ψ⟫ • (2 • (u j * (t i - p i • u i)) + p i • (t j * u i)), (cv γ) (t j * P)⟫ = …
      refine sum_congr rfl fun a _ => ?_
      --> a : ℕ;  x✝ : a ∈ range n
      --> ⊢ ⟪⟪u a, ψ⟫ • (2 • (u j * (t a - p a • u a)) + p a • (t j * u a)), (cv γ) (t j * P)⟫ = ∑ y ∈ range n, p y * (2 * ⟪u j * (t a - p a • u a), (cv γ) (t j * u y)⟫ + p a * ⟪t j * u a, (cv γ) (t j * u y)⟫) * (⟪u a, ψ⟫ * ⟪u y, ψ⟫)
      rw [hP, mul_sum, map_sum, inner_sum]; refine sum_congr rfl fun b _ => ?_
      --> b : ℕ;  x✝ : b ∈ range n
      --> ⊢ ⟪…, (cv γ) (t j * p b • ⟪u b, ψ⟫ • u b)⟫ = p b * (2 * ⟪u j * (t a - p a • u a), (cv γ) (t j * u b)⟫ + p a * ⟪t j * u a, (cv γ) (t j * u b)⟫) * (⟪u a, ψ⟫ * ⟪u b, ψ⟫)
      isimp [mul_smul_comm]; /-> ⊢ p b * (⟪u b, ψ⟫ * (⟪u a, ψ⟫ * …)) = p b * (2 * ⟪u j * (t a - p a • u a), (cv γ) (t j * u b)⟫ + p a * ⟪t j * u a, (cv γ) (t j * u b)⟫) * (⟪u a, ψ⟫ * ⟪u b, ψ⟫) -/ ring
  --> i : ℕ;  hi : i ∈ range n
  --> ⊢ (2 * p i - s0 * p i ^ 2) * ⟪u i * η, (cv γ) (u i * η)⟫ ≤ gh * (2 * p i - s0 * p i ^ 2) * ⟪u i * η, u i * η⟫
  · obtain ⟨c, c1, c2⟩ := bessel (u i * η)
    --> c : ℝ;  c1 : HI (fun q => c0 * FF q (u i * η) (u i * η)) c;  c2 : c ≤ ⟪u i * η, u i * η⟫
    have := ((K.cv (u i * η) (u i * η)).le (c1.cm gh) fun q => by
      --> q : Space  ⊢ m q * FF q (u i * η) (u i * η) ≤ gh * (c0 * FF q (u i * η) (u i * η))
      rw [← mul_assoc]; exact mul_le_mul_of_nonneg_right (hm q) (FF_nn ..)).trans (mul_le_mul_of_nonneg_left c2 g0)
    --> this : ⟪u i * η, (cv γ) (u i * η)⟫ ≤ gh * ⟪u i * η, u i * η⟫
    linarith [mul_le_mul_of_nonneg_left this (hp i (mem_range.1 hi))]
  --> i : ℕ;  hi : i ∈ range n  ⊢ 2 * ⟪u i * η, (cv γ) (p i • (T * u i) + t i * P)⟫ = …
  · congr 2; simp only [lin, hP, hT, sum_mul, mul_sum, smul_sum, ← sum_add_distrib, map_sum]
    --> ⊢ ∑ x ∈ range n, (cv γ) (p i • (⟪u x, ψ⟫ • t x * u i) + t i * p x • ⟪u x, ψ⟫ • u x) = ∑ x ∈ range n, ⟪u x, ψ⟫ • (p i • (cv γ) (t x * u i) + p x • (cv γ) (t i * u x))
    refine sum_congr rfl fun j _ => ?_
    --> j : ℕ;  x✝ : j ∈ range n
    --> ⊢ (cv γ) (p i • (⟪u j, ψ⟫ • t j * u i) + t i * p j • ⟪u j, ψ⟫ • u j) = ⟪u j, ψ⟫ • (p i • (cv γ) (t j * u i) + p j • (cv γ) (t i * u j))
    isimp [mul_smul_comm, smul_mul_assoc]; /-> ⊢ p i • ⟪u j, ψ⟫ • (cv γ) (t j * u i) + p j • ⟪u j, ψ⟫ • (cv γ) (t i * u j) = … -/ module

lemma up_lin (s : St Ψ) (bs : Bes n u) (f : ℕ → V) :
    Up Ψ (fun ψ => ⟪lin n (⟪u ·, ψ⟫) f, lin n (⟪u ·, ψ⟫) f⟫) (2 * ∑ j ∈ range n, ⟪f j, f j⟫) := by
  refine (Ex.sum (range n) fun a _ => Ex.sum (range n) fun b _ => (ex_ga Ψ (u b) (u a)).cm ⟪f b, f a⟫).up.mono (fun ψ => le_of_eq ?_) ?_
  --> ψ : V  ⊢ … = ∑ i ∈ range n, ∑ i_1 ∈ range n, ⟪f i_1, f i⟫ * (⟪u i_1, ψ⟫ * ⟪u i, ψ⟫)
  · isimp [lin, mul_sum]; congr! 2; /-> a✝¹ : x✝¹ ∈ range n;  a✝ : x✝ ∈ range n  ⊢ ⟪u x✝¹, ψ⟫ * (⟪u x✝, ψ⟫ * ⟪f x✝, f x✝¹⟫) = ⟪f x✝, f x✝¹⟫ * (⟪u x✝, ψ⟫ * ⟪u x✝¹, ψ⟫) -/ ring
  --> ⊢ ∑ i ∈ range n, ∑ i_1 ∈ range n, ⟪f i_1, f i⟫ * ((ga Ψ) (u i_1)) (u i) ≤ 2 * ∑ j ∈ range n, ⟪f j, f j⟫
  simp only [mul_comm ⟪f _, f _⟫]
  --> ⊢ ∑ x ∈ range n, ∑ x_1 ∈ range n, ((ga Ψ) (u x_1)) (u x) * ⟪f x_1, f x⟫ ≤ 2 * ∑ j ∈ range n, ⟪f j, f j⟫
  refine (HI.sum _ fun a _ => HI.sum _ fun b _ => (hin _ _).cm _).le ((HI.sum _ fun a _ => hin _ _).cm 2) fun x => ?_
  --> x : Space
  --> ⊢ ∑ i ∈ range n, ∑ i_1 ∈ range n, ((ga Ψ) (u i_1)) (u i) * ((f i_1) x * (f i) x) ≤ 2 * ∑ i ∈ range n, (f i) x * (f i) x
  have h1 := s.a.le2 s.n (∑ i ∈ range n, f i x • u i)
  --> h1 : ((ga Ψ) (∑ i ∈ range n, (f i) x • u i)) (∑ i ∈ range n, (f i) x • u i) ≤ 2 * ⟪∑ i ∈ range n, (f i) x • u i, ∑ i ∈ range n, (f i) x • u i⟫
  have h2 := bs (f · x)
  --> h2 : ⟪∑ i ∈ range n, (f i) x • u i, ∑ i ∈ range n, (f i) x • u i⟫ ≤ ∑ i ∈ range n, (f i) x ^ 2
  simp only [pow_two] at h2
  --> h2 : ⟪∑ i ∈ range n, (f i) x • u i, ∑ i ∈ range n, (f i) x • u i⟫ ≤ ∑ x_1 ∈ range n, (f x_1) x * (f x_1) x
  refine le_of_eq_of_le ?_ (h1.trans (by linarith))
  --> ⊢ … = ((ga Ψ) (∑ i ∈ range n, (f i) x • u i)) (∑ i ∈ range n, (f i) x • u i)
  isimp [mul_sum]; congr! 2; /-> a✝¹ : x✝¹ ∈ range n;  a✝ : x✝ ∈ range n  ⊢ ((ga Ψ) (u x✝)) (u x✝¹) * ((f x✝) x * (f x✝¹) x) = (f x✝¹) x * ((f x✝) x * ((ga Ψ) (u x✝)) (u x✝¹)) -/ ring
lemma young {H : Type*} [NormedAddCommGroup H] [InnerProductSpace ℝ H] (x y : H) {l : ℝ} (h : 0 < l) : 2 * ⟪x, y⟫ ≤ l * ⟪x, x⟫ + 1 / l * ⟪y, y⟫ := by
  rw [← sub_nonneg]; refine le_of_le_of_eq (div_nonneg (real_inner_self_nonneg (x := l • x - y)) h.le) ?_
  --> ⊢ ⟪l • x - y, l • x - y⟫ / l = l * ⟪x, x⟫ + 1 / l * ⟪y, y⟫ - 2 * ⟪x, y⟫
  isimp [real_inner_comm x y]; field_simp; /-> ⊢ l * (l * ⟪x, x⟫ - ⟪x, y⟫) - (l * ⟪x, y⟫ - ⟪y, y⟫) = l ^ 2 * ⟪x, x⟫ + ⟪y, y⟫ - l * ⟪x, y⟫ * 2 -/ ring
lemma rho_in (η : V) : ⟪rho n u p * η, η⟫ = ∑ i ∈ range n, p i * ⟪u i * η, u i * η⟫ := by
  isimp [rho, sum_mul, smul_mul_assoc]
  --> ⊢ ∑ x ∈ range n, p x * ⟪u x * u x * η, η⟫ = ∑ i ∈ range n, p i * ⟪u i * η, u i * η⟫
  exact sum_congr rfl fun i _ => congrArg _ (icg fun x => by simp only [NS.mul_apply]; /-> i : ℕ;  x✝ : i ∈ range n;  x : Space  ⊢ (u i) x * (u i) x * η x * η x = (u i) x * η x * ((u i) x * η x) -/ ring)
lemma gfit (s : St Ψ) (bs : Bes n u) (R : V → ℝ) (ω l : ℕ → ℝ) (σ Φ : ℕ → ℕ → V) {l0 A E : ℝ} (h0 : 0 < l0) (hl : ∀ i < n, 0 < l i)
    (h : Up Ψ (fun ψ => R ψ - ∑ i ∈ range n, (ω i * ⟪u i * eta n u t ψ, u i * eta n u t ψ⟫ +
      2 * ⟪u i * eta n u t ψ, lin n (⟪u ·, ψ⟫) fun j => σ i j + σ j i⟫) - 2 * A * ⟪rho n u (p · ^ 2) * eta n u t ψ, eta n u t ψ⟫) E) :
    Up Ψ (fun ψ => R ψ - ⟪rho n u (fun i => ω i + 2 * A * p i ^ 2 + l i + l0) * eta n u t ψ, eta n u t ψ⟫ -
      2 * ⟪lin n (⟪u ·, ψ⟫) fun j => ∑ i ∈ range n, (Φ i j + Φ j i) * u i, eta n u t ψ⟫)
      (E + 2 * ∑ i ∈ range n, (1 / l i + 1 / l0) * ∑ j ∈ range n, ⟪σ i j - Φ i j, σ i j - Φ i j⟫) := by
  refine (h.add (Up.sum (range n) fun i hi => ((up_lin n u s bs fun j => σ i j - Φ i j).cm (one_div_pos.2 (hl i (mem_range.1 hi))).le).add
    ((up_lin n u s bs fun j => σ j i - Φ j i).cm (one_div_pos.2 h0).le))).mono (fun ψ => ?_) (le_of_eq ?_)
  --> ψ : V  ⊢ (long)
  · generalize eta n u t ψ = η; generalize (⟪u ·, ψ⟫) = b
    --> η : V;  b : ℕ → ℝ
    --> ⊢ R ψ - ⟪… * η, η⟫ - 2 * ⟪lin n b …, η⟫ ≤ R ψ - ∑ i ∈ range n, (ω i * ⟪u i * η, u i * η⟫ + 2 * ⟪u i * η, lin n b fun j => σ i j + σ j i⟫) - 2 * A * ⟪(rho n u fun x => p x ^ 2) * η, η⟫ + ∑ i ∈ range n, (1 / l i * ⟪lin n b fun j => σ i j - Φ i j, lin n b fun j => σ i j - Φ i j⟫ + 1 / l0 * ⟪lin n b fun j => σ j i - Φ j i, lin n b fun j => σ j i - Φ j i⟫)
    have : ⟪lin n b fun j => ∑ i ∈ range n, (Φ i j + Φ j i) * u i, η⟫ = ∑ i ∈ range n, ⟪u i * η, lin n b fun j => Φ i j + Φ j i⟫ := by
      simp only [lin, sum_inner, inner_sum, real_inner_smul_left, real_inner_smul_right, mul_sum]; rw [sum_comm]
      --> ⊢ ∑ y ∈ range n, ∑ x ∈ range n, b x * ⟪(Φ y x + Φ x y) * u y, η⟫ = ∑ x ∈ range n, ∑ x_1 ∈ range n, b x_1 * ⟪u x * η, Φ x x_1 + Φ x_1 x⟫
      exact sum_congr rfl fun i _ => sum_congr rfl fun j _ => congrArg _ (icg fun x => by simp only [NS.mul_apply]; /-> i : ℕ;  x✝¹ : i ∈ range n;  j : ℕ;  x✝ : j ∈ range n;  x : Space  ⊢ (Φ i j + Φ j i) x * (u i) x * η x = (u i) x * η x * (Φ i j + Φ j i) x -/ ring)
    rw [this, rho_in, rho_in, sub_sub, sub_sub, sub_add]; apply sub_le_sub_left
    --> ⊢ … + 2 * A * ∑ i ∈ range n, p i ^ 2 * ⟪u i * η, u i * η⟫ - … ≤ ∑ i ∈ range n, (ω i + 2 * A * p i ^ 2 + l i + l0) * ⟪u i * η, u i * η⟫ + 2 * ∑ i ∈ range n, ⟪u i * η, lin n b fun j => Φ i j + Φ j i⟫
    simp only [mul_sum, ← sum_add_distrib, ← sum_sub_distrib]; refine sum_le_sum fun i hi => ?_
    --> i : ℕ;  hi : i ∈ range n
    --> ⊢ ω i * ⟪u i * η, u i * η⟫ + … + 2 * A * (p i ^ 2 * ⟪u i * η, u i * η⟫) - … ≤ … + 2 * …
    have y1 := young (u i * η) (lin n b fun j => σ i j - Φ i j) (hl i (mem_range.1 hi))
    --> y1 : 2 * ⟪u i * η, lin n b fun j => σ i j - Φ i j⟫ ≤ l i * ⟪u i * η, u i * η⟫ + 1 / l i * ⟪lin n b fun j => σ i j - Φ i j, lin n b fun j => σ i j - Φ i j⟫
    have y2 := young (u i * η) (lin n b fun j => σ j i - Φ j i) h0
    --> y2 : 2 * ⟪u i * η, lin n b fun j => σ j i - Φ j i⟫ ≤ l0 * ⟪u i * η, u i * η⟫ + 1 / l0 * ⟪lin n b fun j => σ j i - Φ j i, lin n b fun j => σ j i - Φ j i⟫
    rw [show (lin n b fun j => σ i j + σ j i) = (lin n b fun j => σ i j - Φ i j) + (lin n b fun j => σ j i - Φ j i) + lin n b fun j => Φ i j + Φ j i by
      simp only [lin, ← sum_add_distrib]; exact sum_congr rfl fun _ _ => by module, inner_add_right, inner_add_right]
    linarith
  --> ⊢ E + ∑ i ∈ range n, (1 / l i * (2 * …) + 1 / l0 * (2 * ∑ j ∈ range n, ⟪σ j i - Φ j i, σ j i - Φ j i⟫)) = E + 2 * ∑ i ∈ range n, (1 / l i + 1 / l0) * ∑ j ∈ range n, ⟪σ i j - Φ i j, σ i j - Φ i j⟫
  · congr 1; simp only [add_mul, sum_add_distrib, mul_add]; congr 1
    --> ⊢ ∑ x ∈ range n, 1 / l x * (2 * ∑ j ∈ range n, ⟪σ x j - Φ x j, σ x j - Φ x j⟫) = 2 * ∑ x ∈ range n, 1 / l x * ∑ j ∈ range n, ⟪σ x j - Φ x j, σ x j - Φ x j⟫
    · rw [mul_sum]; /-> ⊢ … = ∑ i ∈ range n, 2 * (1 / l i * ∑ j ∈ range n, ⟪σ i j - Φ i j, σ i j - Φ i j⟫) -/ exact sum_congr rfl fun _ _ => by ring
    --> ⊢ ∑ x ∈ range n, 1 / l0 * (2 * ∑ j ∈ range n, ⟪σ j x - Φ j x, σ j x - Φ j x⟫) = 2 * ∑ x ∈ range n, 1 / l0 * ∑ j ∈ range n, ⟪σ x j - Φ x j, σ x j - Φ x j⟫
    · simp only [← mul_sum]; rw [sum_comm]; /-> ⊢ 1 / l0 * (2 * ∑ y ∈ range n, ∑ x ∈ range n, ⟪σ y x - Φ y x, σ y x - Φ y x⟫) = 2 * (1 / l0 * ∑ i ∈ range n, ∑ j ∈ range n, ⟪σ i j - Φ i j, σ i j - Φ i j⟫) -/ ring
end

def gs (n : ℕ) (g : ℕ → G) : V := ∑ t ∈ range n, gv (g t)
def kg (a c : ℝ) : G := ⟨0, 0, 0, a, c⟩
lemma kg_f (a c x) : (kg a c).f x = c * exp (-(a * ‖x‖ ^ 2)) := by rw [G.f, G.ns, nsq]; /-> ⊢ (kg a c).c * rexp (-((kg a c).a * ((x.ofLp 0 - (kg a c).x) ^ 2 + (x.ofLp 1 - (kg a c).y) ^ 2 + (x.ofLp 2 - (kg a c).z) ^ 2))) = c * rexp (-(a * (x.ofLp 0 ^ 2 + x.ofLp 1 ^ 2 + x.ofLp 2 ^ 2))) -/ simp [kg]
def ks (n : ℕ) (a c : ℕ → ℝ) : V := gs n fun l => kg (a l) (c l)
def es (n : ℕ) (a c : ℕ → ℝ) (s : ℝ) := ∑ l ∈ range n, c l * exp (-(a l * s))
lemma ks_apply {a : ℕ → ℝ} (h : ∀ l, 0 < a l) (n c x) : ks n a c x = es n a c (‖x‖ ^ 2) := by
  simp only [ks, gs, es, NS.sum_apply]; /-> ⊢ ∑ i ∈ range n, (gv (kg (a i) (c i))) x = ∑ l ∈ range n, c l * rexp (-(a l * ‖x‖ ^ 2)) -/ exact sum_congr rfl fun l _ => by rw [gv_apply (h l), kg_f]
lemma ks_ev {a : ℕ → ℝ} (h : ∀ l, 0 < a l) (n c) : Ev (ks n a c) := fun x y => by rw [ks_apply h, ks_apply h, norm_sub_rev]
lemma ks_ker {a : ℕ → ℝ} (h : ∀ l, 0 < a l) (n c) :
    Ker (fun q => es n (fun l => 1 / (4 * a l)) (fun l => (kg (a l) (c l)).q) (‖q‖ ^ 2) * c0) (ks n a c) := fun r =>
  (HI.sum (range n) fun l _ => (ker_g (h l) r).cm (c l)).cg (fun q => by
    --> ⊢ (fun q => es n (fun l => 1 / (4 * a l)) (fun l => (kg (a l) (c l)).q) (‖q‖ ^ 2) * c0) q * cos ⟪q, r⟫ = ∑ i ∈ range n, c i * ((fun q => c0 * √(π / a i) ^ 3 * hq (a i) q) q * cos ⟪q, r⟫)
    simp only [es, sum_mul, G.q, kg, hq]; congr! 1; ring_nf) (ks_apply h ..)
def hnm (τ : ℝ) (g h : G) := g.q * h.q / √(π / (1 / (1 / g.a + 1 / h.a - τ))) ^ 3 * exp (-(1 / (1 / g.a + 1 / h.a - τ) * d2 g h))
lemma hnm_hi {n : ℕ} {g : ℕ → G} (p : ∀ t, 0 < (g t).a) {τ : ℝ} (h : ∀ t < n, τ < 2 / (g t).a) :
    HI (fun q => c0 * FF q (gs n g) (gs n g) * exp (τ * ‖q‖ ^ 2 / 4)) (∑ s ∈ range n, ∑ t ∈ range n, hnm τ (g s) (g t)) := by
  refine (HI.sum (range n) fun s hs => HI.sum (range n) (f := fun t q => c0 * FF q (gv (g s)) (gv (g t)) * exp (τ * ‖q‖ ^ 2 / 4)) fun t ht => ?_).cg (fun q => ?_) rfl
  --> s : ℕ;  hs : s ∈ range n;  t : ℕ;  ht : t ∈ range n
  --> ⊢ HI (fun q => c0 * FF q (gv (g s)) (gv (g t)) * rexp (τ * ‖q‖ ^ 2 / 4)) (hnm τ (g s) (g t))
  · have a : 0 < 1 / (g s).a + 1 / (g t).a - τ := by
      have h1 := h s (mem_range.1 hs); have h2 := h t (mem_range.1 ht); rw [div_eq_mul_one_div] at h1 h2; /-> h1 : τ < 2 * (1 / (g s).a);  h2 : τ < 2 * (1 / (g t).a) -/ linarith
    refine ((ker_g (one_div_pos.2 a) ((g s).p - (g t).p)).cm ((g s).q * (g t).q / √(π / (1 / (1 / (g s).a + 1 / (g t).a - τ))) ^ 3)).cg (fun q => ?_) (by simp only [d2_eq, hnm])
    --> q : Space
    --> ⊢ … = (g s).q * (g t).q / √(π / (1 / (1 / (g s).a + 1 / (g t).a - τ))) ^ 3 * ((fun q => c0 * √(π / (1 / (1 / (g s).a + 1 / (g t).a - τ))) ^ 3 * hq (1 / (1 / (g s).a + 1 / (g t).a - τ)) q) q * cos ⟪q, (g s).p - (g t).p⟫)
    have e : hq (1 / (1 / (g s).a + 1 / (g t).a - τ)) q = hq (g s).a q * hq (g t).a q * exp (τ * ‖q‖ ^ 2 / 4) := by
      simp only [hq, ← exp_add]; congr 1; rw [mul_one_div, div_div_eq_mul_div]; /-> ⊢ -(‖q‖ ^ 2 * (1 / (g s).a + 1 / (g t).a - τ) / 4) = -(‖q‖ ^ 2 / (4 * (g s).a)) + -(‖q‖ ^ 2 / (4 * (g t).a)) + τ * ‖q‖ ^ 2 / 4 -/ ring
    have : 0 < √(π / (1 / (1 / (g s).a + 1 / (g t).a - τ))) := by positivity
    simp only [e]; generalize √(π / (1 / (1 / (g s).a + 1 / (g t).a - τ))) = z at *
    --> z : ℝ;  this : 0 < z
    --> ⊢ … = (g s).q * (g t).q / z ^ 3 * (c0 * z ^ 3 * (hq (g s).a q * hq (g t).a q * rexp (τ * ‖q‖ ^ 2 / 4)) * cos ⟪q, (g s).p - (g t).p⟫)
    simp only [FF, FT_gv (p _), ← tr_sum, Fintype.sum_bool]; /-> ⊢ c0 * ((g s).q * hq (g s).a q * (tr true q) (g s).p * ((g t).q * hq (g t).a q * (tr true q) (g t).p) + (g s).q * hq (g s).a q * (tr false q) (g s).p * ((g t).q * hq (g t).a q * (tr false q) (g t).p)) * rexp (τ * ‖q‖ ^ 2 / 4) = (g s).q * (g t).q / z ^ 3 * (… * ((tr true q) (g s).p * (tr true q) (g t).p + (tr false q) (g s).p * (tr false q) (g t).p)) -/ field_simp
  --> q : Space
  --> ⊢ … = ∑ i ∈ range n, ∑ i_1 ∈ range n, c0 * FF q (gv (g i)) (gv (g i_1)) * rexp (τ * ‖q‖ ^ 2 / 4)
  · simp only [← sum_mul, ← mul_sum, FF, Fintype.sum_bool, sum_add_distrib, gs, map_sum]
def Hnorm (aw : ℝ) (n : ℕ) (g : ℕ → G) := 10000 / π *
  (∑ s ∈ range n, ∑ t ∈ range n, hnm (1 / aw + 1 / 10000) (g s) (g t) - ∑ s ∈ range n, ∑ t ∈ range n, hnm (1 / aw) (g s) (g t))
lemma gmain (n : ℕ) (u t : ℕ → V) (p : ℕ → ℝ) (s : St Ψ) (bs : Bes n u) {aw A : ℝ} (a0 : 0 < aw) (A0 : 0 < A) (Z : ℕ → ℝ) (R : ℕ → Space)
    {nH : ℕ} {H : ℕ → G} (Hp : ∀ t, 0 < (H t).a) (Hl : ∀ t < nH, 1 / aw + 1 / 10000 < 2 / (H t).a)
    {m : ℝ → ℝ} (mi : Integrable fun q : Space => m (‖q‖ ^ 2) * c0) (m0 : ∀ s, 0 < m s)
    (hm : ∀ s, 0 < s → s * (m s * exp (s / (4 * aw))) / (4 * π) + m s / A ≤ 1 - 1 / 100000)
    (g : V → ℝ) (hg : ∀ ψ v, HI (fun q => m (‖q‖ ^ 2) * c0 * ∑ b, Gq n u t p (tr b q) ψ) v → g ψ ≤ v)
    {E : ℝ} (hE : HI (fun X => Ψ X * Ψ X * UG (fun r => cK √aw (‖r‖ ^ 2)) Z R (gs nH H) (Hnorm aw nH H) X) E) :
    Up Ψ (fun ψ => g ψ - 2 * A * ⟪rho n u (p · ^ 2) * eta n u t ψ, eta n u t ψ⟫) E := by
  have := c0_pos
  --> this : 0 < c0
  refine gmany n u t p s bs (ker_c a0) Z R (δ := 1 / 100000) A0 (by norm_num) mi
    (((hnm_hi Hp Hl).sub (hnm_hi (τ := 1 / aw) Hp fun t h => by linarith [Hl t h])).cm (10000 / π)) (fun q q0 => ?_) (fun b => ?_) (fun x => ?_) g hg hE
  --> q : Space;  q0 : q ≠ 0
  --> ⊢ 0 < m (‖q‖ ^ 2) * c0 ∧ 0 < vq q * hq aw q ∧ m (‖q‖ ^ 2) * c0 / (vq q * hq aw q) + m (‖q‖ ^ 2) * c0 / (A * c0) ≤ 1 - 1 / 100000 ∧ c0 ^ 2 * FF q (gs nH H) (gs nH H) / (vq q * hq aw q) ≤ 10000 / π * (c0 * FF q (gs nH H) (gs nH H) * rexp ((1 / aw + 1 / 10000) * ‖q‖ ^ 2 / 4) - c0 * FF q (gs nH H) (gs nH H) * rexp (1 / aw * ‖q‖ ^ 2 / 4))
  · have q1 := norm_pos_iff.2 q0
    --> q1 : 0 < ‖q‖
    refine ⟨mul_pos (m0 _) c0_pos, by unfold vq hq; positivity, le_of_eq_of_le ?_ (hm _ (pow_pos q1 2)), ?_⟩
    --> ⊢ … = ‖q‖ ^ 2 * (m (‖q‖ ^ 2) * rexp (‖q‖ ^ 2 / (4 * aw))) / (4 * π) + m (‖q‖ ^ 2) / A
    · simp only [vq, hq, exp_neg]; /-> ⊢ m (‖q‖ ^ 2) * c0 / (c0 * (4 * π) / ‖q‖ ^ 2 * (rexp (‖q‖ ^ 2 / (4 * aw)))⁻¹) + m (‖q‖ ^ 2) * c0 / (A * c0) = … -/ field_simp
    --> ⊢ c0 ^ 2 * FF q (gs nH H) (gs nH H) / (vq q * hq aw q) ≤ 10000 / π * (c0 * FF q (gs nH H) (gs nH H) * rexp ((1 / aw + 1 / 10000) * ‖q‖ ^ 2 / 4) - c0 * FF q (gs nH H) (gs nH H) * rexp (1 / aw * ‖q‖ ^ 2 / 4))
    · have k := mul_le_mul_of_nonneg_left (add_one_le_exp (‖q‖ ^ 2 / 40000))
        (mul_nonneg (by positivity : 0 ≤ 10000 / π * c0 * exp (‖q‖ ^ 2 / (4 * aw))) (FF_nn q (gs nH H)))
      --> k : 10000 / π * c0 * rexp (‖q‖ ^ 2 / (4 * aw)) * FF q (gs nH H) (gs nH H) * (‖q‖ ^ 2 / 40000 + 1) ≤ 10000 / π * c0 * rexp (‖q‖ ^ 2 / (4 * aw)) * FF q (gs nH H) (gs nH H) * rexp (‖q‖ ^ 2 / 40000)
      rw [show (1 / aw + 1 / 10000) * ‖q‖ ^ 2 / 4 = ‖q‖ ^ 2 / (4 * aw) + ‖q‖ ^ 2 / 40000 by ring, show 1 / aw * ‖q‖ ^ 2 / 4 = ‖q‖ ^ 2 / (4 * aw) by ring,
        exp_add, show c0 ^ 2 * FF q (gs nH H) (gs nH H) / (vq q * hq aw q) = 10000 / π * c0 * exp (‖q‖ ^ 2 / (4 * aw)) * FF q (gs nH H) (gs nH H) * (‖q‖ ^ 2 / 40000) by
          simp only [vq, hq, exp_neg]; field_simp; /-> ⊢ FF q (gs nH H) (gs nH H) * 40000 = FF q (gs nH H) (gs nH H) * 4 * 10000 -/ ring]
      --> ⊢ 10000 / π * c0 * rexp (‖q‖ ^ 2 / (4 * aw)) * FF q (gs nH H) (gs nH H) * (‖q‖ ^ 2 / 40000) ≤ 10000 / π * (c0 * FF q (gs nH H) (gs nH H) * (rexp (‖q‖ ^ 2 / (4 * aw)) * rexp (‖q‖ ^ 2 / 40000)) - c0 * FF q (gs nH H) (gs nH H) * rexp (‖q‖ ^ 2 / (4 * aw)))
      linarith
  --> b : Bool  ⊢ Integrable (fun q => c0 * (FT b q) (gs nH H)) volume
  · simp only [gs, map_sum, mul_sum]
    --> ⊢ Integrable (fun q => ∑ i ∈ range nH, c0 * (FT b q) (gv (H i))) volume
    refine integrable_finset_sum _ fun t _ => (((tr_bc b continuous_id (continuous_const (y := (H t).p))).int (ker_g (Hp t)).hi.1).const_mul (H t).c).congr (ae_of_all _ fun q => ?_)
    --> hg : ∀ (ψ : V) (v : ℝ), HI (fun q => m (‖q‖ ^ 2) * c0 * ∑ b, Gq n u t✝ p (tr b q) ψ) v → g ψ ≤ v
    --> t : ℕ;  x✝ : t ∈ range nH;  q : Space
    --> ⊢ (fun x => (H t).c * (c0 * √(π / (H t).a) ^ 3 * hq (H t).a x * (tr b (id x)) (H t).p)) q = (fun q => c0 * (FT b q) (gv (H t))) q
    simp only [FT_gv (Hp t), G.q, id]; /-> ⊢ (H t).c * (c0 * √(π / (H t).a) ^ 3 * hq (H t).a q * (tr b q) (H t).p) = c0 * ((H t).c * √(π / (H t).a) ^ 3 * hq (H t).a q * (tr b q) (H t).p) -/ ring
  --> x : Space  ⊢ HI (fun q => c0 * ∑ b, (tr b q) x * (FT b q) (gs nH H)) ((gs nH H) x)
  · refine (HI.sum (range nH) fun t _ => (ker_g (Hp t) (x - (H t).p)).cm (H t).c).cg (fun q => ?_) (by simp only [gs, NS.sum_apply, gv_apply (Hp _), G.f])
    --> q : Space
    --> ⊢ … = ∑ i ∈ range nH, (H i).c * ((fun q => c0 * √(π / (H i).a) ^ 3 * hq (H i).a q) q * cos ⟪q, x - (H i).p⟫)
    simp only [gs, map_sum, mul_sum, ← tr_sum, FT_gv (Hp _), G.q]; rw [sum_comm]; congr! 2; /-> a✝¹ : x✝¹ ∈ range nH;  x✝ : Bool;  a✝ : x✝ ∈ univ  ⊢ c0 * ((tr x✝ q) x * ((H x✝¹).c * √(π / (H x✝¹).a) ^ 3 * hq (H x✝¹).a q * (tr x✝ q) (H x✝¹).p)) = (H x✝¹).c * (c0 * √(π / (H x✝¹).a) ^ 3 * hq (H x✝¹).a q * ((tr x✝ q) x * (tr x✝ q) (H x✝¹).p)) -/ ring
end Q
end
end

section
open MeasureTheory Real Finset Filter Topology Function
open scoped RealInnerProductSpace BoundedContinuousFunction
noncomputable section
namespace Q
variable {Ψ : W}
lemma yng {H : Type*} [NormedAddCommGroup H] [InnerProductSpace ℝ H] (x y : H) {l : ℝ} (h : 0 < l) : 2 * ⟪x, y⟫ ≤ l * ⟪x, x⟫ + 1 / l * ⟪y, y⟫ := …  -- left out, as it's much like another proof
def dq (Ψ : W) (c : V) (x : Space) (i : Fin 46) : W := ed i c x Ψ - c x • e i c c Ψ
def be (Ψ : W) (c : V) (x : Space) (z u : V) : ℝ := ∑ i, ∑ j ∈ univ.erase i, ⟪dq Ψ c x i, e j z u Ψ⟫
lemma ed_hi (i) (c f : V) (Ψ Φ : W) : HI (fun x => f x * ⟪ed i c x Ψ, Φ⟫) ⟪Ψ, e i f c Φ⟫ := by
  obtain ⟨t, h1, h2⟩ := riesz i c Ψ Φ
  --> t : V;  h1 : ∀ (x : Space), t x = ⟪ed i c x Ψ, Φ⟫;  h2 : ∀ (f : V), ⟪(((e i) c) f) Ψ, Φ⟫ = ⟪f, t⟫
  rw [← e_adj, h2]; /-> ⊢ HI (fun x => f x * ⟪ed i c x Ψ, Φ⟫) ⟪f, t⟫ -/ simpa only [h1] using hin f t
lemma be_hi (Ψ : W) (c f z u : V) : HI (fun x => f x * be Ψ c x z u) (Ga Ψ (f - ⟪f, c⟫ • c) c z u) := by
  refine (HI.sum univ fun i _ => HI.sum (univ.erase i) fun j _ => (ed_hi i c f Ψ (e j z u Ψ)).sub ((hin f c).cm ⟪e i c c Ψ, e j z u Ψ⟫)).cg (fun x => ?_) ?_
  --> x : Space
  --> ⊢ f x * be Ψ c x z u = ∑ i, ∑ i_1 ∈ univ.erase i, (f x * ⟪ed i c x Ψ, (((e i_1) z) u) Ψ⟫ - ⟪(((e i) c) c) Ψ, (((e i_1) z) u) Ψ⟫ * (f x * c x))
  · isimp [be, dq, mul_sum]; /-> ⊢ ∑ x_1, ∑ i ∈ univ.erase x_1, f x * (⟪ed x_1 c x Ψ, (((e i) z) u) Ψ⟫ - c x * ⟪(((e x_1) c) c) Ψ, (((e i) z) u) Ψ⟫) = … -/ exact sum_congr rfl fun _ _ => sum_congr rfl fun _ _ => by ring
  --> ⊢ Ga Ψ (f - ⟪f, c⟫ • c) c z u = ∑ i, ∑ i_1 ∈ univ.erase i, (⟪Ψ, (((e i) f) c) ((((e i_1) z) u) Ψ)⟫ - ⟪(((e i) c) c) Ψ, (((e i_1) z) u) Ψ⟫ * ⟪f, c⟫)
  · rw [← Ga_eq]; /-> ⊢ ∑ i, ∑ j ∈ univ.erase i, ⟪Ψ, (((e i) (f - ⟪f, c⟫ • c)) c) ((((e j) z) u) Ψ)⟫ = … -/ isimp [e_adj, mul_comm]
lemma Ga_lin (Ψ : W) (f g u : V) : ∃ t, ∀ z, Ga Ψ f g z u = ⟪z, t⟫ := by
  choose t _ h using fun i j => riesz j u (e i g f Ψ) Ψ
  --> t : Fin 46 → Fin 46 → V
  --> h✝ : ∀ (i j : Fin 46) (x : Space), (t i j) x = ⟪ed j u x ((((e i) g) f) Ψ), Ψ⟫
  --> h : ∀ (i j : Fin 46) (f_1 : V), ⟪(((e j) u) f_1) ((((e i) g) f) Ψ), Ψ⟫ = ⟪f_1, t i j⟫
  refine ⟨∑ i, ∑ j ∈ univ.erase i, t i j, fun z => ?_⟩
  --> z : V  ⊢ Ga Ψ f g z u = ⟪z, ∑ i, ∑ j ∈ univ.erase i, t i j⟫
  simp only [← Ga_eq, inner_sum, ← h, e_adj]
lemma y_hi {i j : Fin 46} (n : i ≠ j) (k c u : V) (Ψ : W) : ∃ v, HI (fun X => Ψ X * e i c c (e j u u Ψ) X * k (X i - X j)) v ∧
    HI (fun x => c x * ⟪ed i c x Ψ, e j (bm (sh k x) u) u Ψ⟫) v := by
  have b : BC fun z : Space × Cf => c (z.2 i) * Ψ (update z.2 i z.1) * k (z.1 - z.2 j) :=
    ((c.bc.comp (by fun_prop)).mul (Ψ.bc.comp (by fun_prop))).mul (k.bc.comp (by fun_prop))
  have I : Integrable _ (volume.prod volume) := b.int (f := fun z => c z.1 * e j u u Ψ z.2) (c.int.mul_prod (NS.int _))
  --> I : Integrable (fun x => c x.1 * ((((e j) u) u) Ψ) x.2 * (c (x.2 i) * Ψ (update x.2 i x.1) * k (x.1 - x.2 j))) (volume.prod volume)
  obtain ⟨J, h⟩ := int_swap i I
  --> J : Integrable (fun z => c (z.2 i, update z.2 i z.1).1 * ((((e j) u) u) Ψ) (z.2 i, update z.2 i z.1).2 * (c ((z.2 i, update z.2 i z.1).2 i) * Ψ (update (z.2 i, update z.2 i z.1).2 i (z.2 i, update z.2 i z.1).1) * k ((z.2 i, update z.2 i z.1).1 - (z.2 i, update z.2 i z.1).2 j))) (volume.prod volume)
  --> h : ∫ (z : Space × Cf), c (z.2 i, update z.2 i z.1).1 * ((((e j) u) u) Ψ) (z.2 i, update z.2 i z.1).2 * (c ((z.2 i, update z.2 i z.1).2 i) * Ψ (update (z.2 i, update z.2 i z.1).2 i (z.2 i, update z.2 i z.1).1) * k ((z.2 i, update z.2 i z.1).1 - (z.2 i, update z.2 i z.1).2 j)) ∂volume.prod volume = ∫ (z : Space × Cf), c z.1 * ((((e j) u) u) Ψ) z.2 * (c (z.2 i) * Ψ (update z.2 i z.1) * k (z.1 - z.2 j)) ∂volume.prod volume
  refine ⟨_, HI.cg ⟨J.integral_prod_right, (integral_prod_symm _ J).symm.trans h⟩ (fun X => ?_) rfl,
    HI.cg ⟨I.integral_prod_left, (integral_prod _ I).symm⟩ (fun x => ?_) rfl⟩
  --> X : Cf
  --> ⊢ … = ∫ (x : Space), c ((x, X).2 i, update (x, X).2 i (x, X).1).1 * ((((e j) u) u) Ψ) ((x, X).2 i, update (x, X).2 i (x, X).1).2 * (c (((x, X).2 i, update (x, X).2 i (x, X).1).2 i) * Ψ (update ((x, X).2 i, update (x, X).2 i (x, X).1).2 i ((x, X).2 i, update (x, X).2 i (x, X).1).1) * k (((x, X).2 i, update (x, X).2 i (x, X).1).1 - ((x, X).2 i, update (x, X).2 i (x, X).1).2 j))
  · rw [e_apply i, idef]; simp only [← integral_const_mul, ← integral_mul_const]; congr 1; ext y
    --> y : Space
    --> ⊢ Ψ X * (c (X i) * (c y * ((sl i X) ((((e j) u) u) Ψ)) y)) * k (X i - X j) = c (X i) * ((((e j) u) u) Ψ) (update X i y) * (c (update X i y i) * Ψ (update (update X i y) i (X i)) * k (X i - update X i y j))
    simp only [sl_apply, update_self, update_idem, update_eq_self, update_of_ne n.symm]; /-> ⊢ Ψ X * (c (X i) * (c y * ((((e j) u) u) Ψ) (update X i y))) * k (X i - X j) = … * (c y * Ψ X * k (X i - X j)) -/ ring
  --> x : Space
  --> ⊢ … = ∫ (y : Cf), c (x, y).1 * ((((e j) u) u) Ψ) (x, y).2 * (c ((x, y).2 i) * Ψ (update (x, y).2 i (x, y).1) * k ((x, y).1 - (x, y).2 j))
  · rw [idef, ← integral_const_mul]; congr 1; ext X; simp only [ed_apply, e_apply, bm_apply, sh_apply]; /-> X : Cf  ⊢ c x * (c (X i) * Ψ (update X i x) * (k (x - X j) * u (X j) * ⟪u, (sl j X) Ψ⟫)) = c x * (u (X j) * ⟪u, (sl j X) Ψ⟫) * (c (X i) * Ψ (update X i x) * k (x - X j)) -/ ring

structure Core (u : ℕ → V) : Prop where
  n : ⟪u 0, u 0⟫ = 1
  o : ∀ a, ⟪u (a + 1), u 0⟫ = 0
  b : Bes 4 fun a => u (a + 1)
  p : ∀ x, 0 ≤ u 0 x
section
variable {u : ℕ → V} (C : Core u)
include C
lemma Core.o' (a) : ⟪u 0, u (a + 1)⟫ = 0 := by rw [real_inner_comm, C.o]
lemma Core.bes : Bes 5 u := fun c => by
  --> ⊢ ⟪∑ i ∈ range 5, c i • u i, ∑ i ∈ range 5, c i • u i⟫ ≤ ∑ i ∈ range 5, c i ^ 2
  rw [sum_range_succ', sum_range_succ' _ 4, real_inner_add_add_self]
  --> ⊢ ⟪∑ k ∈ range 4, c (k + 1) • u (k + 1), ∑ k ∈ range 4, c (k + 1) • u (k + 1)⟫ + 2 * ⟪∑ k ∈ range 4, c (k + 1) • u (k + 1), c 0 • u 0⟫ + ⟪c 0 • u 0, c 0 • u 0⟫ ≤ ∑ k ∈ range 4, c (k + 1) ^ 2 + c 0 ^ 2
  have := C.b fun a => c (a + 1)
  --> this : ⟪∑ i ∈ range 4, c (i + 1) • (fun a => u (a + 1)) i, ∑ i ∈ range 4, c (i + 1) • (fun a => u (a + 1)) i⟫ ≤ ∑ i ∈ range 4, c (i + 1) ^ 2
  have h : ⟪∑ k ∈ range 4, c (k + 1) • u (k + 1), c 0 • u 0⟫ = 0 := by isimp [C.o]; /-> ⊢ ∑ x ∈ range 4, c 0 * (c (x + 1) * 0) = 0 -/ simp
  rw [h, real_inner_smul_left, real_inner_smul_right, C.n]; /-> ⊢ … + 2 * 0 + c 0 * (c 0 * 1) ≤ … -/ linarith
lemma Core.le {a} (h : a < 5) : ⟪u a, u a⟫ ≤ 1 := by
  have := C.bes fun i => if i = a then 1 else 0
  --> this : ⟪∑ i ∈ range 5, (if i = a then 1 else 0) • u i, ∑ i ∈ range 5, (if i = a then 1 else 0) • u i⟫ ≤ ∑ i ∈ range 5, (if i = a then 1 else 0) ^ 2
  simpa only [ite_smul, one_smul, zero_smul, sum_ite_eq', mem_range, h, if_true, ite_pow, one_pow, zero_pow two_ne_zero] using this
end
def nu (κ : ℕ → ℝ) (a : ℕ) := if a = 0 then 0 else κ a
structure Par (e1 e2 r0 rc : ℝ) (r : ℕ → ℝ) : Prop where
  (p1 : 0 < e1) (p2 : 0 < e2) (p0 : 0 < r0) (pc : 0 < rc) (pr : ∀ a, 0 < r a) (s : 1 / r0 + 1 / rc + ∑ a ∈ range 4, 1 / r a ≤ 1)
section
variable {u : ℕ → V} (s : St Ψ) (C : Core u) (κ : ℕ → ℝ) {e1 e2 r0 rc : ℝ} {r : ℕ → ℝ} (P : Par e1 e2 r0 rc r)
def Bop (Ψ : W) (κ : ℕ → ℝ) (z u : ℕ → V) (σ : Bool) : W := κ 0 • En (!σ) (z 0) (u 0) Ψ + ∑ a ∈ range 4, κ (a + 1) • Et (z (a + 1)) (u (a + 1)) Ψ
lemma Bop_le (Ψ : W) (z u : ℕ → V) : ∑ σ, ⟪Bop Ψ κ z u σ, Bop Ψ κ z u σ⟫ ≤ ∑ σ, ⟪Bop Ψ κ u z σ, Bop Ψ κ u z σ⟫ +
    ∑ a ∈ range 5, ∑ b ∈ range 5, (κ a * κ b + nu κ a * nu κ b) * ga Ψ (u a) (u b) * ⟪z a, z b⟫ := by
  obtain ⟨O, hO⟩ : ∃ O : (ℕ → ℝ) → (ℕ → V) → (ℕ → V) → Fin 46 → W →ₗ[ℝ] W, ∀ p u g j Φ, O p u g j Φ = ∑ i ∈ range 5, p i • e j (u i) (g i) Φ :=
    ⟨fun p u g j => ∑ i ∈ range 5, p i • e j (u i) (g i), by intros; /-> j✝ : Fin 46  ⊢ ((fun p u g j => ∑ i ∈ range 5, p i • ((e j) (u i)) (g i)) p✝ u✝ g✝ j✝) Φ✝ = ∑ i ∈ range 5, p✝ i • (((e j✝) (u✝ i)) (g✝ i)) Φ✝ -/ isimp []⟩
  have sw {M : Type} [AddCommMonoid M] (σ) (F : (ℕ → ℝ) → Fin 46 → M) :
      ∑ j, F (if spin j = σ then nu κ else κ) j = ∑ j ∈ sp σ, F (nu κ) j + ∑ j ∈ sp (!σ), F κ j := by
    rw [sum_sp σ]; /-> ⊢ ∑ i ∈ sp σ, F (if spin i = σ then nu κ else κ) i + ∑ i ∈ sp !σ, F (if spin i = σ then nu κ else κ) i = … -/ congr 1 <;> exact sum_congr rfl fun j h => by simp [mem_sp.1 h]
  have S (σ z u) : ∑ j, O (if spin j = σ then nu κ else κ) z u j Ψ = Bop Ψ κ z u σ := by
    rw [sw σ fun p j => O p z u j Ψ]; simp only [hO]; rw [sum_comm, sum_comm (s := sp _)]
    --> ⊢ ∑ y ∈ range 5, ∑ x ∈ sp σ, nu κ y • (((e x) (z y)) (u y)) Ψ + ∑ y ∈ range 5, ∑ x ∈ sp !σ, κ y • (((e x) (z y)) (u y)) Ψ = Bop Ψ κ z u σ
    simp only [← smul_sum, ← En_def, sum_range_succ' _ 4, Bop, Et_sp σ, smul_add, sum_add_distrib, nu, if_true, Nat.add_one_ne_zero, if_false, zero_smul]; /-> ⊢ ∑ x ∈ range 4, κ (x + 1) • (((En σ) (z (x + 1))) (u (x + 1))) Ψ + 0 + (∑ k ∈ range 4, κ (k + 1) • (((En !σ) (z (k + 1))) (u (k + 1))) Ψ + κ 0 • (((En !σ) (z 0)) (u 0)) Ψ) = κ 0 • (((En !σ) (z 0)) (u 0)) Ψ + (∑ x ∈ range 4, κ (x + 1) • (((En σ) (z (x + 1))) (u (x + 1))) Ψ + ∑ x ∈ range 4, κ (x + 1) • (((En !σ) (z (x + 1))) (u (x + 1))) Ψ) -/ abel
  have T (σ) : ⟪Bop Ψ κ z u σ, Bop Ψ κ z u σ⟫ ≤ ⟪Bop Ψ κ u z σ, Bop Ψ κ u z σ⟫ +
      (∑ j ∈ sp σ, ⟪O (nu κ) z u j Ψ, O (nu κ) z u j Ψ⟫ + ∑ j ∈ sp (!σ), ⟪O κ z u j Ψ, O κ z u j Ψ⟫) := by
    have := t1 (Ψ := Ψ) (fun j => O (if spin j = σ then nu κ else κ) z u j) (fun j => O (if spin j = σ then nu κ else κ) u z j)
      (fun j Φ Φ' => by isimp [hO, e_adj]) (fun i j k => by
        --> i j : Fin 46;  k : i ≠ j
        --> ⊢ (O (if spin i = σ then nu κ else κ) u z i) ((O (if spin j = σ then nu κ else κ) z u j) Ψ) = (O (if spin j = σ then nu κ else κ) z u j) ((O (if spin i = σ then nu κ else κ) u z i) Ψ)
        have b (p x y Φ) : e i x y (O p z u j Φ) = O p z u j (e i x y Φ) := by isimp [hO, e_comm k]
        simp only [hO _ u z]; isimp [b]) 0
    simp only [S, zero_smul, sub_zero] at this
    --> this : ⟪Bop Ψ κ z u σ, Bop Ψ κ z u σ⟫ = ⟪Bop Ψ κ u z σ, Bop Ψ κ u z σ⟫ + ∑ j, ⟪(O (if spin j = σ then nu κ else κ) z u j) Ψ, (O (if spin j = σ then nu κ else κ) z u j) Ψ⟫ - ∑ j, ⟪(O (if spin j = σ then nu κ else κ) u z j) Ψ, (O (if spin j = σ then nu κ else κ) u z j) Ψ⟫
    rw [this, sw σ fun p j => ⟪O p z u j Ψ, O p z u j Ψ⟫]
    --> ⊢ … - ∑ j, ⟪(O (if spin j = σ then nu κ else κ) u z j) Ψ, (O (if spin j = σ then nu κ else κ) u z j) Ψ⟫ ≤ ⟪Bop Ψ κ u z σ, Bop Ψ κ u z σ⟫ + (∑ j ∈ sp σ, ⟪(O (nu κ) z u j) Ψ, (O (nu κ) z u j) Ψ⟫ + ∑ j ∈ sp !σ, ⟪(O κ z u j) Ψ, (O κ z u j) Ψ⟫)
    exact sub_le_self _ (sum_nonneg fun _ _ => real_inner_self_nonneg)
  have N (p) : ∑ j, ⟪O p z u j Ψ, O p z u j Ψ⟫ = ∑ a ∈ range 5, ∑ b ∈ range 5, p a * p b * ga Ψ (u a) (u b) * ⟪z a, z b⟫ := by
    simp only [ga_def, Et_def, inner_sum, mul_sum, sum_mul]; rw [sum_comm_cycle]; refine sum_congr rfl fun j _ => ?_
    --> j : Fin 46;  x✝ : j ∈ univ
    --> ⊢ ⟪(O p z u j) Ψ, (O p z u j) Ψ⟫ = ∑ x ∈ range 5, ∑ y ∈ range 5, p x * p y * ⟪Ψ, (((e j) (u x)) (u y)) Ψ⟫ * ⟪z x, z y⟫
    rw [hO, sum_inner]; refine sum_congr rfl fun a _ => ?_
    --> a : ℕ;  x✝ : a ∈ range 5
    --> ⊢ ⟪p a • (((e j) (z a)) (u a)) Ψ, ∑ i ∈ range 5, p i • (((e j) (z i)) (u i)) Ψ⟫ = ∑ y ∈ range 5, p a * p y * ⟪Ψ, (((e j) (u a)) (u y)) Ψ⟫ * ⟪z a, z y⟫
    rw [inner_sum]; refine sum_congr rfl fun b _ => ?_
    --> b : ℕ;  x✝ : b ∈ range 5
    --> ⊢ ⟪p a • (((e j) (z a)) (u a)) Ψ, p b • (((e j) (z b)) (u b)) Ψ⟫ = p a * p b * ⟪Ψ, (((e j) (u a)) (u b)) Ψ⟫ * ⟪z a, z b⟫
    isimp [e_adj, e_e]; /-> ⊢ p b * (p a * (⟪z a, z b⟫ * ⟪Ψ, (((e j) (u a)) (u b)) Ψ⟫)) = … -/ ring
  have t1 := T true; have t2 := T false
  --> t1 : ⟪Bop Ψ κ z u true, Bop Ψ κ z u true⟫ ≤ ⟪Bop Ψ κ u z true, Bop Ψ κ u z true⟫ + (∑ j ∈ sp true, ⟪(O (nu κ) z u j) Ψ, (O (nu κ) z u j) Ψ⟫ + ∑ j ∈ sp !true, ⟪(O κ z u j) Ψ, (O κ z u j) Ψ⟫)
  --> t2 : ⟪Bop Ψ κ z u false, Bop Ψ κ z u false⟫ ≤ ⟪Bop Ψ κ u z false, Bop Ψ κ u z false⟫ + (∑ j ∈ sp false, ⟪(O (nu κ) z u j) Ψ, (O (nu κ) z u j) Ψ⟫ + ∑ j ∈ sp !false, ⟪(O κ z u j) Ψ, (O κ z u j) Ψ⟫)
  simp only [add_mul, sum_add_distrib, ← N, Fintype.sum_bool, sum_sp true, Bool.not_true, Bool.not_false] at t1 t2 ⊢; linarith
def Cop (Ψ : W) (κ : ℕ → ℝ) (u : ℕ → V) (h : Space →ᵇ ℝ) : W := ∑ i ∈ range 5, nu κ i • Et (u i) (eta' 5 u u (bm h (u i))) Ψ
def zq (u : ℕ → V) (h : Space →ᵇ ℝ) (a : ℕ) : V := bm h (u a) - ⟪u 0, bm h (u a)⟫ • u 0
include C in
lemma zq_o (h a) : ⟪u 0, zq u h a⟫ = 0 := by isimp [zq, C.n]; /-> ⊢ ⟪u 0, (bm h) (u a)⟫ - ⟪u 0, (bm h) (u a)⟫ * 1 = 0 -/ ring
include s C P
lemma Bdag (h : Space →ᵇ ℝ) (σ) : ⟪Bop Ψ κ u (zq u h) σ, Bop Ψ κ u (zq u h) σ⟫ ≤
    r0 * κ 0 ^ 2 * hn Ψ (u 0) (!σ) * ⟪zq u h 0, zq u h 0⟫ + rc * ⟪Cop Ψ κ u h, Cop Ψ κ u h⟫ +
    ∑ a ∈ range 4, 2 * r a * κ (a + 1) ^ 2 * ∑ b ∈ range 4, ∑ d ∈ range 4, ga Ψ (u (b + 1)) (u (d + 1)) * (⟪u (b + 1), bm h (u (a + 1))⟫ * ⟪u (d + 1), bm h (u (a + 1))⟫) := by
  obtain ⟨w, hw⟩ : ∃ w : ℕ → V, ∀ a, w a = ∑ b ∈ range 4, ⟪u (b + 1), bm h (u (a + 1))⟫ • u (b + 1) := ⟨_, fun _ => rfl⟩
  have E : Bop Ψ κ u (zq u h) σ = κ 0 • En (!σ) (u 0) (zq u h 0) Ψ + Cop Ψ κ u h + ∑ a ∈ range 4, κ (a + 1) • Et (u (a + 1)) (w a) Ψ := by
    rw [Bop, Cop, sum_range_succ' _ 4, add_assoc]; congr 1
    --> ⊢ ∑ a ∈ range 4, κ (a + 1) • ((Et (u (a + 1))) (zq u h (a + 1))) Ψ = ∑ k ∈ range 4, nu κ (k + 1) • ((Et (u (k + 1))) (eta' 5 u u ((bm h) (u (k + 1))))) Ψ + nu κ 0 • ((Et (u 0)) (eta' 5 u u ((bm h) (u 0)))) Ψ + …
    simp only [nu, if_true, Nat.add_one_ne_zero, if_false, zero_smul, add_zero, ← sum_add_distrib]; refine sum_congr rfl fun a _ => ?_
    --> a : ℕ;  x✝ : a ∈ range 4
    --> ⊢ … = κ (a + 1) • ((Et (u (a + 1))) (eta' 5 u u ((bm h) (u (a + 1))))) Ψ + …
    rw [show zq u h (a + 1) = eta' 5 u u (bm h (u (a + 1))) + w a by rw [eta', eta_def, sum_range_succ', hw, zq]; /-> ⊢ (bm h) (u (a + 1)) - ⟪u 0, (bm h) (u (a + 1))⟫ • u 0 = (bm h) (u (a + 1)) - (∑ k ∈ range 4, ⟪u (k + 1), (bm h) (u (a + 1))⟫ • u (k + 1) + ⟪u 0, (bm h) (u (a + 1))⟫ • u 0) + ∑ b ∈ range 4, ⟪u (b + 1), (bm h) (u (a + 1))⟫ • u (b + 1) -/ abel]
    --> ⊢ κ (a + 1) • ((Et (u (a + 1))) (eta' 5 u u ((bm h) (u (a + 1))) + w a)) Ψ = …
    isimp [smul_add]
  generalize Bop Ψ κ u (zq u h) σ = S at *
  --> S : W
  --> E : S = κ 0 • (((En !σ) (u 0)) (zq u h 0)) Ψ + Cop Ψ κ u h + ∑ a ∈ range 4, κ (a + 1) • ((Et (u (a + 1))) (w a)) Ψ
  --> ⊢ ⟪S, S⟫ ≤ …
  have y0 := yng (κ 0 • En (!σ) (u 0) (zq u h 0) Ψ) S P.p0
  --> y0 : 2 * ⟪κ 0 • (((En !σ) (u 0)) (zq u h 0)) Ψ, S⟫ ≤ r0 * ⟪κ 0 • (((En !σ) (u 0)) (zq u h 0)) Ψ, κ 0 • (((En !σ) (u 0)) (zq u h 0)) Ψ⟫ + 1 / r0 * ⟪S, S⟫
  have k0 := mul_le_mul_of_nonneg_left (t3 s.a C.n (!σ) (zq u h 0)) (mul_nonneg P.p0.le (sq_nonneg (κ 0)))
  --> k0 : r0 * κ 0 ^ 2 * ⟪(((En !σ) (u 0)) (zq u h 0)) Ψ - ⟪u 0, zq u h 0⟫ • Ψ, (((En !σ) (u 0)) (zq u h 0)) Ψ - ⟪u 0, zq u h 0⟫ • Ψ⟫ ≤ r0 * κ 0 ^ 2 * (⟪zq u h 0, zq u h 0⟫ * hn Ψ (u 0) !σ)
  rw [zq_o C, zero_smul, sub_zero] at k0
  --> k0 : r0 * κ 0 ^ 2 * ⟪(((En !σ) (u 0)) (zq u h 0)) Ψ, (((En !σ) (u 0)) (zq u h 0)) Ψ⟫ ≤ …
  have y1 := yng (Cop Ψ κ u h) S P.pc
  --> y1 : 2 * ⟪Cop Ψ κ u h, S⟫ ≤ rc * ⟪Cop Ψ κ u h, Cop Ψ κ u h⟫ + 1 / rc * ⟪S, S⟫
  have y2 : ∑ a ∈ range 4, 2 * ⟪κ (a + 1) • Et (u (a + 1)) (w a) Ψ, S⟫ ≤ ∑ a ∈ range 4, (2 * r a * κ (a + 1) ^ 2 * ∑ b ∈ range 4, ∑ d ∈ range 4,
      ga Ψ (u (b + 1)) (u (d + 1)) * (⟪u (b + 1), bm h (u (a + 1))⟫ * ⟪u (d + 1), bm h (u (a + 1))⟫) + 1 / r a * ⟪S, S⟫) := sum_le_sum fun a ha => by
    --> a : ℕ;  ha : a ∈ range 4  ⊢ 2 * ⟪κ (a + 1) • ((Et (u (a + 1))) (w a)) Ψ, S⟫ ≤ … + 1 / r a * ⟪S, S⟫
    refine (yng _ S (P.pr a)).trans (add_le_add ?_ le_rfl)
    --> ⊢ r a * ⟪…, κ (a + 1) • ((Et (u (a + 1))) (w a)) Ψ⟫ ≤ …
    have g0 : 0 ≤ ga Ψ (w a) (w a) := by rw [ga_sp]; /-> ⊢ 0 ≤ ⟪Ψ, (((En true) (w a)) (w a)) Ψ⟫ + ⟪Ψ, (((En false) (w a)) (w a)) Ψ⟫ -/ exact add_nonneg (En_nn ..) (En_nn ..)
    have := mul_le_mul_of_nonneg_left ((s.a.et2 (u (a + 1)) (w a)).trans (show _ ≤ 2 * ga Ψ (w a) (w a) by
      nlinarith [C.le (a := a + 1) (by simp at ha; omega)])) (mul_nonneg (P.pr a).le (sq_nonneg (κ (a + 1))))
    --> this : r a * κ (a + 1) ^ 2 * ⟪((Et (u (a + 1))) (w a)) Ψ, ((Et (u (a + 1))) (w a)) Ψ⟫ ≤ r a * κ (a + 1) ^ 2 * (2 * ((ga Ψ) (w a)) (w a))
    have e : ∑ b ∈ range 4, ∑ d ∈ range 4, ga Ψ (u (b + 1)) (u (d + 1)) * (⟪u (b + 1), bm h (u (a + 1))⟫ * ⟪u (d + 1), bm h (u (a + 1))⟫) = ga Ψ (w a) (w a) := by
      rw [sum_comm]; isimp [hw, mul_sum]; /-> ⊢ ∑ y ∈ range 4, ∑ x ∈ range 4, ((ga Ψ) (u (x + 1))) (u (y + 1)) * (⟪u (x + 1), (bm h) (u (a + 1))⟫ * ⟪u (y + 1), (bm h) (u (a + 1))⟫) = ∑ x ∈ range 4, ∑ i ∈ range 4, ⟪u (x + 1), (bm h) (u (a + 1))⟫ * (⟪u (i + 1), (bm h) (u (a + 1))⟫ * ((ga Ψ) (u (i + 1))) (u (x + 1))) -/ exact sum_congr rfl fun _ _ => sum_congr rfl fun _ _ => by ring
    rw [e]; isimp []; /-> ⊢ r a * (κ (a + 1) * (κ (a + 1) * ⟪((Et (u (a + 1))) (w a)) Ψ, ((Et (u (a + 1))) (w a)) Ψ⟫)) ≤ 2 * r a * κ (a + 1) ^ 2 * ((ga Ψ) (w a)) (w a) -/ linarith
  rw [sum_add_distrib, ← sum_mul, ← mul_sum, ← sum_inner] at y2
  --> y2 : 2 * ⟪∑ i ∈ range 4, κ (i + 1) • ((Et (u (i + 1))) (w i)) Ψ, S⟫ ≤ ∑ x ∈ range 4, 2 * r x * κ (x + 1) ^ 2 * ∑ b ∈ range 4, ∑ d ∈ range 4, ((ga Ψ) (u (b + 1))) (u (d + 1)) * (⟪u (b + 1), (bm h) (u (x + 1))⟫ * ⟪u (d + 1), (bm h) (u (x + 1))⟫) + (∑ i ∈ range 4, 1 / r i) * ⟪S, S⟫
  have := mul_le_mul_of_nonneg_right P.s (real_inner_self_nonneg (x := S))
  --> this : (1 / r0 + 1 / rc + ∑ a ∈ range 4, 1 / r a) * ⟪S, S⟫ ≤ 1 * ⟪S, S⟫
  have e := congrArg (⟪·, S⟫) E
  --> e : ⟪S, S⟫ = ⟪κ 0 • (((En !σ) (u 0)) (zq u h 0)) Ψ + Cop Ψ κ u h + ∑ a ∈ range 4, κ (a + 1) • ((Et (u (a + 1))) (w a)) Ψ, S⟫
  simp only [inner_add_left, real_inner_smul_left, real_inner_smul_right] at e y0
  --> e : ⟪S, S⟫ = κ 0 * ⟪(((En !σ) (u 0)) (zq u h 0)) Ψ, S⟫ + ⟪Cop Ψ κ u h, S⟫ + ⟪…, S⟫
  --> y0 : 2 * (κ 0 * ⟪(((En !σ) (u 0)) (zq u h 0)) Ψ, S⟫) ≤ r0 * (κ 0 * (κ 0 * ⟪(((En !σ) (u 0)) (zq u h 0)) Ψ, (((En !σ) (u 0)) (zq u h 0)) Ψ⟫)) + 1 / r0 * ⟪S, S⟫
  linarith
lemma fluct (x : Space) (h : Space →ᵇ ℝ) : 0 ≤ 2 * ∑ a ∈ range 5, κ a * be Ψ (u 0) x (zq u h a) (u a) + e1 * Nq 5 u u Ψ x +
    e2 * Nh Ψ (u 0) * ∑ a ∈ range 4, u (a + 1) x ^ 2 + (1 / e1 + 1 / e2) * (
    ∑ a ∈ range 5, ∑ b ∈ range 5, (κ a * κ b + nu κ a * nu κ b) * ga Ψ (u a) (u b) * ⟪zq u h a, zq u h b⟫ +
    r0 * κ 0 ^ 2 * Nh Ψ (u 0) * ⟪zq u h 0, zq u h 0⟫ + 2 * rc * ⟪Cop Ψ κ u h, Cop Ψ κ u h⟫ +
    2 * ∑ a ∈ range 4, 2 * r a * κ (a + 1) ^ 2 * ∑ b ∈ range 4, ∑ d ∈ range 4, ga Ψ (u (b + 1)) (u (d + 1)) * (⟪u (b + 1), bm h (u (a + 1))⟫ * ⟪u (d + 1), bm h (u (a + 1))⟫)) := by
  have pr (i Φ) : ⟪dq Ψ (u 0) x i, Φ⟫ = ⟪dq Ψ (u 0) x i, e i (u 0) (u 0) Φ⟫ := by
    rw [← e_adj]; congr 1; isimp [dq, e_e, C.n, one_smul]; congr 1
    --> ⊢ ed i (u 0) x Ψ = (((e i) (u 0)) (u 0)) (ed i (u 0) x Ψ)
    ext X; /-> X : Cf  ⊢ (ed i (u 0) x Ψ) X = ((((e i) (u 0)) (u 0)) (ed i (u 0) x Ψ)) X -/ rw [e_apply, show sl i X (ed i (u 0) x Ψ) = Ψ (update X i x) • u 0 by ext; simp [ed_apply, mul_comm], real_inner_smul_right, C.n, ed_apply, mul_one]
  have d0 (i a v) : ⟪dq Ψ (u 0) x i, e i (zq u h a) v Ψ⟫ = 0 := by rw [pr, e_e, zq_o C]; /-> ⊢ ⟪dq Ψ (u 0) x i, 0 • (((e i) (u 0)) v) Ψ⟫ = 0 -/ simp
  obtain ⟨D, hD⟩ : ∃ D : Bool → W, ∀ σ, ∑ i ∈ sp σ, dq Ψ (u 0) x i = D σ := ⟨_, fun _ => rfl⟩
  have b (a) : be Ψ (u 0) x (zq u h a) (u a) = ⟪D true + D false, Et (zq u h a) (u a) Ψ⟫ := by
    simp only [be, sum_erase_eq_sub (mem_univ _), d0, sub_zero]
    --> ⊢ ∑ x_1, ∑ j, ⟪dq Ψ (u 0) x x_1, (((e j) (zq u h a)) (u a)) Ψ⟫ = ⟪D true + D false, ((Et (zq u h a)) (u a)) Ψ⟫
    simp only [← inner_sum, ← sum_inner, ← Et_def]; rw [sum_sp true, hD, hD]; /-> ⊢ ⟪D true + D !true, ((Et (zq u h a)) (u a)) Ψ⟫ = ⟪D true + D false, ((Et (zq u h a)) (u a)) Ψ⟫ -/ rfl
  have ss (σ) : ⟪D σ, En σ (zq u h 0) (u 0) Ψ⟫ = 0 := by
    rw [← hD, En_def, sum_inner]; refine sum_eq_zero fun i hi => ?_
    --> i : Fin 46;  hi : i ∈ sp σ  ⊢ ⟪dq Ψ (u 0) x i, ∑ i ∈ sp σ, (((e i) (zq u h 0)) (u 0)) Ψ⟫ = 0
    rw [inner_sum]; refine sum_eq_zero fun j hj => ?_
    --> j : Fin 46;  hj : j ∈ sp σ  ⊢ ⟪dq Ψ (u 0) x i, (((e j) (zq u h 0)) (u 0)) Ψ⟫ = 0
    by_cases n : i = j
    --> n : i = j
    · rw [n, d0]
    --> n : ¬i = j
    · rw [pr, (s.a.an hi hj n).ee0 n, inner_zero_right]
  have E : ∑ a ∈ range 5, κ a * be Ψ (u 0) x (zq u h a) (u a) = ∑ σ, ⟪D σ, Bop Ψ κ (zq u h) u σ⟫ := by
    isimp [sum_range_succ' _ 4, b, Bop, Et_sp true (zq u h 0), Fintype.sum_bool, Bool.not_true, Bool.not_false, ss, mul_add, sum_add_distrib]; ring
  obtain ⟨τ, hτ⟩ : ∃ τ, ∑ a ∈ range 4, u (a + 1) x • u (a + 1) = τ := ⟨_, rfl⟩
  have L (σ) (B : W) : 0 ≤ 2 * ⟪D σ, B⟫ + e1 * ⟪∑ j ∈ sp σ, eη 5 u u j (u 0) x Ψ, ∑ j ∈ sp σ, eη 5 u u j (u 0) x Ψ⟫ +
      e2 * hn Ψ (u 0) σ * ∑ a ∈ range 4, u (a + 1) x ^ 2 + (1 / e1 + 1 / e2) * ⟪B, B⟫ := by
    rw [show D σ = ∑ j ∈ sp σ, eη 5 u u j (u 0) x Ψ + En σ (u 0) τ Ψ by
      rw [← hD, En_def, ← sum_add_distrib]; refine sum_congr rfl fun j _ => ?_
      --> j : Fin 46;  x✝ : j ∈ sp σ  ⊢ dq Ψ (u 0) x j = eη 5 u u j (u 0) x Ψ + (((e j) (u 0)) τ) Ψ
      rw [eη, sum_range_succ', hτ]; isimp [dq]; /-> ⊢ ed j (u 0) x Ψ - (u 0) x • (((e j) (u 0)) (u 0)) Ψ = ed j (u 0) x Ψ - ((((e j) (u 0)) τ) Ψ + (u 0) x • (((e j) (u 0)) (u 0)) Ψ) + (((e j) (u 0)) τ) Ψ -/ abel]
    --> ⊢ 0 ≤ 2 * ⟪∑ j ∈ sp σ, eη 5 u u j (u 0) x Ψ + (((En σ) (u 0)) τ) Ψ, B⟫ + … + … + (1 / e1 + 1 / e2) * ⟪B, B⟫
    generalize ∑ j ∈ sp σ, eη 5 u u j (u 0) x Ψ = A
    --> A : W  ⊢ 0 ≤ 2 * ⟪A + (((En σ) (u 0)) τ) Ψ, B⟫ + e1 * ⟪A, A⟫ + … + (1 / e1 + 1 / e2) * ⟪B, B⟫
    have y1 := yng A (-B) P.p1; have y2 := yng (En σ (u 0) τ Ψ) (-B) P.p2
    --> y1 : 2 * ⟪A, -B⟫ ≤ e1 * ⟪A, A⟫ + 1 / e1 * ⟪-B, -B⟫
    --> y2 : 2 * ⟪(((En σ) (u 0)) τ) Ψ, -B⟫ ≤ e2 * ⟪(((En σ) (u 0)) τ) Ψ, (((En σ) (u 0)) τ) Ψ⟫ + 1 / e2 * ⟪-B, -B⟫
    have k := t3 s.a C.n σ τ
    --> k : ⟪(((En σ) (u 0)) τ) Ψ - ⟪u 0, τ⟫ • Ψ, (((En σ) (u 0)) τ) Ψ - ⟪u 0, τ⟫ • Ψ⟫ ≤ ⟪τ, τ⟫ * hn Ψ (u 0) σ
    rw [show ⟪u 0, τ⟫ = 0 by isimp [← hτ, C.o']; simp, zero_smul, sub_zero] at k
    --> k : ⟪(((En σ) (u 0)) τ) Ψ, (((En σ) (u 0)) τ) Ψ⟫ ≤ ⟪τ, τ⟫ * hn Ψ (u 0) σ
    have l := C.b fun a => u (a + 1) x
    --> l : ⟪∑ i ∈ range 4, (u (i + 1)) x • (fun a => u (a + 1)) i, ∑ i ∈ range 4, (u (i + 1)) x • (fun a => u (a + 1)) i⟫ ≤ ∑ i ∈ range 4, (u (i + 1)) x ^ 2
    simp only [hτ] at l
    --> l : ⟪τ, τ⟫ ≤ ∑ i ∈ range 4, (u (i + 1)) x ^ 2
    have := mul_le_mul_of_nonneg_left (k.trans (mul_le_mul_of_nonneg_right l real_inner_self_nonneg)) P.p2.le
    --> this : e2 * ⟪(((En σ) (u 0)) τ) Ψ, (((En σ) (u 0)) τ) Ψ⟫ ≤ e2 * ((∑ i ∈ range 4, (u (i + 1)) x ^ 2) * hn Ψ (u 0) σ)
    isimp [] at y1 y2 ⊢; unfold hn at *; linarith
  have l1 := L true (Bop Ψ κ (zq u h) u true); have l2 := L false (Bop Ψ κ (zq u h) u false)
  --> l1 : 0 ≤ 2 * ⟪D true, Bop Ψ κ (zq u h) u true⟫ + e1 * ⟪∑ j ∈ sp true, eη 5 u u j (u 0) x Ψ, ∑ j ∈ sp true, eη 5 u u j (u 0) x Ψ⟫ + e2 * hn Ψ (u 0) true * ∑ a ∈ range 4, (u (a + 1)) x ^ 2 + (1 / e1 + 1 / e2) * ⟪Bop Ψ κ (zq u h) u true, Bop Ψ κ (zq u h) u true⟫
  --> l2 : 0 ≤ 2 * ⟪D false, Bop Ψ κ (zq u h) u false⟫ + e1 * ⟪∑ j ∈ sp false, eη 5 u u j (u 0) x Ψ, ∑ j ∈ sp false, eη 5 u u j (u 0) x Ψ⟫ + e2 * hn Ψ (u 0) false * ∑ a ∈ range 4, (u (a + 1)) x ^ 2 + (1 / e1 + 1 / e2) * ⟪Bop Ψ κ (zq u h) u false, Bop Ψ κ (zq u h) u false⟫
  have l3 := mul_le_mul_of_nonneg_left (s.t2 5 u u (u 0) x) P.p1.le
  --> l3 : e1 * (⟪∑ j ∈ sp true, eη 5 u u j (u 0) x Ψ, ∑ j ∈ sp true, eη 5 u u j (u 0) x Ψ⟫ + ⟪∑ j ∈ sp false, eη 5 u u j (u 0) x Ψ, ∑ j ∈ sp false, eη 5 u u j (u 0) x Ψ⟫) ≤ e1 * (⟪u 0, u 0⟫ * Nq 5 u u Ψ x)
  have w : 0 ≤ 1 / e1 + 1 / e2 := by have := P.p1; have := P.p2; /-> this✝ : 0 < e1;  this : 0 < e2 -/ positivity
  have l4 := mul_le_mul_of_nonneg_left ((Bop_le κ Ψ (zq u h) u).trans (add_le_add (sum_le_sum fun σ _ => Bdag s C κ P h σ) le_rfl)) w
  rw [C.n] at l3; rw [E]; generalize 1 / e1 + 1 / e2 = ω at *
  --> l3 : … ≤ e1 * (1 * Nq 5 u u Ψ x);  ω : ℝ;  L : ∀ (σ : Bool) (B : W), 0 ≤ … + ω * ⟪B, B⟫
  --> l1 : 0 ≤ 2 * ⟪D true, Bop Ψ κ (zq u h) u true⟫ + e1 * ⟪∑ j ∈ sp true, eη 5 u u j (u 0) x Ψ, ∑ j ∈ sp true, eη 5 u u j (u 0) x Ψ⟫ + e2 * hn Ψ (u 0) true * ∑ a ∈ range 4, (u (a + 1)) x ^ 2 + ω * ⟪Bop Ψ κ (zq u h) u true, Bop Ψ κ (zq u h) u true⟫
  --> l2 : 0 ≤ 2 * ⟪D false, Bop Ψ κ (zq u h) u false⟫ + e1 * ⟪∑ j ∈ sp false, eη 5 u u j (u 0) x Ψ, ∑ j ∈ sp false, eη 5 u u j (u 0) x Ψ⟫ + e2 * hn Ψ (u 0) false * ∑ a ∈ range 4, (u (a + 1)) x ^ 2 + ω * ⟪Bop Ψ κ (zq u h) u false, Bop Ψ κ (zq u h) u false⟫
  --> w : 0 ≤ ω  ⊢ 0 ≤ 2 * ∑ σ, ⟪D σ, Bop Ψ κ (zq u h) u σ⟫ + e1 * Nq 5 u u Ψ x + … + ω * …
  simp only [Fintype.sum_bool, Bool.not_true, Bool.not_false, Nh] at l4 ⊢; /-> ⊢ 0 ≤ 2 * (⟪D true, Bop Ψ κ (zq u h) u true⟫ + ⟪D false, Bop Ψ κ (zq u h) u false⟫) + e1 * Nq 5 u u Ψ x + e2 * (hn Ψ (u 0) true + hn Ψ (u 0) false) * ∑ a ∈ range 4, (u (a + 1)) x ^ 2 + ω * (… + r0 * κ 0 ^ 2 * (hn Ψ (u 0) true + hn Ψ (u 0) false) * ⟪zq u h 0, zq u h 0⟫ + 2 * rc * ⟪Cop Ψ κ u h, Cop Ψ κ u h⟫ + …) -/ linarith
end

section
variable (k c : V) (I : ℝ)
def hx (x : Space) : Space →ᵇ ℝ := sh k x - (1 / I) • (cv k c).bc.toB
def Var (f g : V) := ⟪c * cv k f, cv k g⟫ - ⟪c, cv k f⟫ * ⟪c, cv k g⟫ / I
def VZ (f g : V) := ⟪cv (k * k) c, f * g⟫ - ⟪cv k c * cv k c, f * g⟫ / I - Var k c I (c * f) (c * g)
variable {k c I} (ev : Ev k) (hI : HI c I) (I0 : 0 < I)
lemma hx_apply (x y) : hx k c I x y = k (x - y) - cv k c y / I := by simp [hx, div_eq_inv_mul]
include ev in
lemma hx_hi (x) (f : V) : HI (fun y => f y * hx k c I x y) (cv k f x - ⟪c, cv k f⟫ / I) :=
  ((cv_hi k f x).sub ((hin f (cv k c)).cm (1 / I))).cg (fun y => by rw [hx_apply]; ring) (by rw [ev.adj]; /-> ⊢ ((cv k) f) x - ⟪f, (cv k) c⟫ / I = ((cv k) f) x - 1 / I * ⟪f, (cv k) c⟫ -/ ring)
include hI I0
lemma var_hi (f g : V) : HI (fun x => c x * ((cv k f x - ⟪c, cv k f⟫ / I) * (cv k g x - ⟪c, cv k g⟫ / I))) (Var k c I f g) :=
  ((((hin (c * cv k f) (cv k g)).sub ((hin c (cv k f)).cm (⟪c, cv k g⟫ / I))).sub ((hin c (cv k g)).cm (⟪c, cv k f⟫ / I))).add
    (hI.cm (⟪c, cv k f⟫ / I * (⟪c, cv k g⟫ / I)))).cg (fun x => by simp only [NS.mul_apply]; ring) (by unfold Var; field_simp; /-> ⊢ ⟪c * (cv k) f, (cv k) g⟫ * I - ⟪c, (cv k) f⟫ * ⟪c, (cv k) g⟫ = ⟪c * (cv k) f, (cv k) g⟫ * I - ⟪c, (cv k) f⟫ * ⟪c, (cv k) g⟫ - ⟪c, (cv k) f⟫ * ⟪c, (cv k) g⟫ + ⟪c, (cv k) f⟫ * ⟪c, (cv k) g⟫ -/ ring)
include ev
lemma var_hi' (a b f g : V) : HI (fun x => c x * (⟪a, bm (hx k c I x) b⟫ * ⟪f, bm (hx k c I x) g⟫)) (Var k c I (a * b) (f * g)) := by
  have (x) (a b : V) : ⟪a, bm (hx k c I x) b⟫ = _ := (hin _ _).eq (hx_hi (c := c) (I := I) ev x (a * b)) fun y => by simp only [NS.mul_apply, bm_apply]; /-> x y : Space  ⊢ a y * ((hx k c I x) y * b y) = a y * b y * (hx k c I x) y -/ ring
  --> this : ∀ (x : Space) (a b : V), ⟪a, (bm (hx k c I x)) b⟫ = ((cv k) (a * b)) x - ⟪c, (cv k) (a * b)⟫ / I
  simpa only [this] using var_hi hI I0 (a * b) (f * g)
lemma hh_hi (f g : V) : HI (fun x => c x * ⟪bm (hx k c I x) f, bm (hx k c I x) g⟫) (⟪cv (k * k) c, f * g⟫ - ⟪cv k c * cv k c, f * g⟫ / I) := by
  have e (x) : ⟪bm (hx k c I x) f, bm (hx k c I x) g⟫ = _ := (hin _ _).eq (((cv_hi (k * k) (f * g) x).sub ((cv_hi k (cv k c * (f * g)) x).cm (2 / I))).add
    ((hin (cv k c * cv k c) (f * g)).cm (1 / I ^ 2))) fun y => by simp only [NS.mul_apply, bm_apply, hx_apply]; /-> x y : Space  ⊢ (k (x - y) - ((cv k) c) y / I) * f y * ((k (x - y) - ((cv k) c) y / I) * g y) = f y * g y * (k (x - y) * k (x - y)) - 2 / I * (((cv k) c) y * (f y * g y) * k (x - y)) + 1 / I ^ 2 * (((cv k) c) y * ((cv k) c) y * (f y * g y)) -/ ring
  --> e : ∀ (x : Space), ⟪(bm (hx k c I x)) f, (bm (hx k c I x)) g⟫ = ((cv (k * k)) (f * g)) x - 2 / I * ((cv k) ((cv k) c * (f * g))) x + 1 / I ^ 2 * ⟪(cv k) c * (cv k) c, f * g⟫
  refine (((hin c (cv (k * k) (f * g))).sub ((hin c (cv k (cv k c * (f * g)))).cm (2 / I))).add (hI.cm (1 / I ^ 2 * ⟪cv k c * cv k c, f * g⟫))).cg
    (fun x => by rw [e]; ring) ?_
  --> ⊢ ⟪(cv (k * k)) c, f * g⟫ - ⟪(cv k) c * (cv k) c, f * g⟫ / I = ⟪c, (cv (k * k)) (f * g)⟫ - 2 / I * ⟪c, (cv k) ((cv k) c * (f * g))⟫ + 1 / I ^ 2 * ⟪(cv k) c * (cv k) c, f * g⟫ * I
  rw [Ev.adj (k := k * k) (fun x y => by simp only [NS.mul_apply, ev x y]) c, ev.adj c, real_inner_comm (cv (k * k) c),
    show ⟪cv k c * (f * g), cv k c⟫ = ⟪cv k c * cv k c, f * g⟫ from icg fun x => by simp only [NS.mul_apply]; /-> x : Space  ⊢ ((cv k) c) x * (f x * g x) * ((cv k) c) x = ((cv k) c) x * ((cv k) c) x * (f x * g x) -/ ring]
  --> ⊢ … = ⟪(cv (k * k)) c, f * g⟫ - 2 / I * ⟪(cv k) c * (cv k) c, f * g⟫ + …
  field_simp; /-> ⊢ ⟪(cv (k * k)) c, f * g⟫ * I - ⟪(cv k) c * (cv k) c, f * g⟫ = ⟪(cv (k * k)) c, f * g⟫ * I - ⟪(cv k) c * (cv k) c, f * g⟫ * 2 + ⟪(cv k) c * (cv k) c, f * g⟫ -/ ring
end
section
variable {u : ℕ → V} (s : St Ψ) (C : Core u) (κ : ℕ → ℝ) {e1 e2 r0 rc : ℝ} {r : ℕ → ℝ} (P : Par e1 e2 r0 rc r)
  {k : V} {I kh : ℝ} (ev : Ev k) (hI : HI (u 0) I) (I0 : 0 < I) (k0 : ∀ x, 0 ≤ k x) (hk : HI k kh)
include s C ev hI I0 k0 hk in
lemma cop_hi (m : Space →ᵇ ℝ) (hm : ∀ x, cv k (u 0) x ≤ m x) : ∃ v, HI (fun x => u 0 x * ⟪Cop Ψ κ u (hx k (u 0) I x), Cop Ψ κ u (hx k (u 0) I x)⟫) v ∧
    Up Ψ (fun ψ => -2 * kh * ⟪bm m (rho 5 u (nu κ · ^ 2)) * eta 5 u u ψ, eta 5 u u ψ⟫) (-v) := by
  obtain ⟨w, w1, w2⟩ := s.loc 5 u u (nu κ) C.bes m fun x => ((cv_hi k (u 0) x).nn fun _ => mul_nonneg (C.p _) (k0 _)).trans (hm x)
  --> w : ℝ;  w1 : HI (fun X => ⟪(bm m) (CV 5 u u (nu κ) Ψ X), CV 5 u u (nu κ) Ψ X⟫) w
  --> w2 : Up Ψ (fun ψ => -2 * ⟪(bm m) (rho 5 u fun x => nu κ x ^ 2) * (eta 5 u u) ψ, (eta 5 u u) ψ⟫) (-w)
  have b := CV_pb 5 u u (nu κ) Ψ (h := fun x y => hx k (u 0) I x y) (by
    --> ⊢ BC fun z => (hx k (u 0) I z.1) z.2
    simp only [hx_apply]; /-> ⊢ BC fun z => k (z.1 - z.2) - ((cv k) (u 0)) z.2 / I -/ exact (k.bc.comp (by fun_prop)).sub (((NS.bc _).comp continuous_snd).mul (.const _)))
  --> b : Wt (fun z => ‖z.2‖) fun z => ∫ (y : Space), (CV 5 u u (nu κ) Ψ z.2) y * (hx k (u 0) I z.1) y
  have o := fun x => CV_op 5 u u (nu κ) (hx k (u 0) I x) Ψ
  --> o : ∀ (x : Space) (X : Cf), (∑ i ∈ range 5, nu κ i • ((Et (u i)) (eta' 5 u u ((bm (hx k (u 0) I x)) (u i)))) Ψ) X = ∫ (y : Space), (CV 5 u u (nu κ) Ψ X) y * (hx k (u 0) I x) y
  generalize CV 5 u u (nu κ) Ψ = D at *
  --> D : Cf → V;  w1 : HI (fun X => ⟪(bm m) (D X), D X⟫) w
  --> b : Wt (fun z => ‖z.2‖) fun z => ∫ (y : Space), (D z.2) y * (hx k (u 0) I z.1) y
  --> o : ∀ (x : Space) (X : Cf), … = ∫ (y : Space), (D X) y * (hx k (u 0) I x) y
  obtain ⟨v, v1, v2⟩ := fub (ji hI.1 b.sq)
  --> v : ℝ
  --> v1 : HI (fun x => ∫ (y : Cf), (u 0) (x, y).1 * (∫ (y_1 : Space), (D (x, y).2) y_1 * (hx k (u 0) I (x, y).1) y_1) ^ 2) v
  --> v2 : HI (fun y => ∫ (x : Space), (u 0) (x, y).1 * (∫ (y_1 : Space), (D (x, y).2) y_1 * (hx k (u 0) I (x, y).1) y_1) ^ 2) v
  have kh0 := hk.nn k0
  --> kh0 : 0 ≤ kh
  refine ⟨v, v1.cg (fun x => by simp only [idef, Cop, o, integral_const_mul, pow_two]) rfl, (w2.cm kh0).mono (fun _ => by linarith) ?_⟩
  --> ⊢ kh * -w ≤ -v
  suffices v ≤ kh * w by linarith
  refine v2.le (w1.cm kh) fun X => ?_
  --> X : Cf
  --> ⊢ ∫ (x : Space), (u 0) (x, X).1 * (∫ (y : Space), (D (x, X).2) y * (hx k (u 0) I (x, X).1) y) ^ 2 ≤ kh * ⟪(bm m) (D X), D X⟫
  simp only [(hx_hi ev _ _).2, pow_two, (var_hi hI I0 _ _).2]
  --> ⊢ Var k (u 0) I (D X) (D X) ≤ kh * ⟪(bm m) (D X), D X⟫
  refine (sub_le_self _ (div_nonneg (mul_self_nonneg _) I0.le)).trans (((hin _ _).le ((hin (u 0) (cv k (D X * D X))).cm kh) fun x => ?_).trans ?_)
  --> x : Space  ⊢ (u 0 * (cv k) (D X)) x * ((cv k) (D X)) x ≤ kh * ((u 0) x * ((cv k) (D X * D X)) x)
  · have := mul_le_mul_of_nonneg_left (schur k0 (D X) x) (C.p x); rw [hk.2] at this; simp only [NS.mul_apply]; /-> this : (u 0) x * ((cv k) (D X)) x ^ 2 ≤ (u 0) x * (kh * ((cv k) (D X * D X)) x)  ⊢ (u 0) x * ((cv k) (D X)) x * ((cv k) (D X)) x ≤ kh * ((u 0) x * ((cv k) (D X * D X)) x) -/ linarith
  --> ⊢ kh * ⟪u 0, (cv k) (D X * D X)⟫ ≤ kh * ⟪(bm m) (D X), D X⟫
  · rw [ev.adj]; refine mul_le_mul_of_nonneg_left ((hin _ _).le (hin _ _) fun x => ?_) kh0
    --> x : Space  ⊢ (D X * D X) x * ((cv k) (u 0)) x ≤ ((bm m) (D X)) x * (D X) x
    simp only [NS.mul_apply, bm_apply]; /-> ⊢ (D X) x * (D X) x * ((cv k) (u 0)) x ≤ m x * (D X) x * (D X) x -/ linarith [mul_le_mul_of_nonneg_left (hm x) (mul_self_nonneg (D X x))]
def Yv (Ψ : W) (k c u : V) := ∑ i, ∑ j ∈ univ.erase i, ∫ X, Ψ X * e i c c (e j u u Ψ) X * k (X i - X j)
def yq (k c u : V) : V := c * cv k (c * u) - ⟪c * cv k (c * u), c⟫ • c
include C ev in
lemma Yv_hi (Ψ : W) (I : ℝ) (a) : HI (fun x => u 0 x * be Ψ (u 0) x (zq u (hx k (u 0) I x) a) (u a))
    (Yv Ψ k (u 0) (u a) - Ga Ψ (u 0) (u 0) (cv k (u 0 * u 0) * u a) (u a) - Ga Ψ (yq k (u 0) (u a)) (u 0) (u 0) (u a)) := by
  have h1 : HI (fun x => ∑ i, ∑ j ∈ univ.erase i, u 0 x * ⟪ed i (u 0) x Ψ, e j (bm (sh k x) (u a)) (u a) Ψ⟫) (Yv Ψ k (u 0) (u a)) :=
    HI.sum _ fun i _ => HI.sum _ fun j hj => by
      --> i : Fin 46;  x✝ : i ∈ univ;  j : Fin 46;  hj : j ∈ univ.erase i
      --> ⊢ HI (fun x => (u 0) x * ⟪ed i (u 0) x Ψ, (((e j) ((bm (sh k x)) (u a))) (u a)) Ψ⟫) (∫ (X : Cf), Ψ X * ((((e i) (u 0)) (u 0)) ((((e j) (u a)) (u a)) Ψ)) X * k (X i - X j))
      obtain ⟨v, p, q⟩ := y_hi (mem_erase.1 hj).1.symm k (u 0) (u a) Ψ; /-> v : ℝ;  p : HI (fun X => Ψ X * ((((e i) (u 0)) (u 0)) ((((e j) (u a)) (u a)) Ψ)) X * k (X i - X j)) v;  q : HI (fun x => (u 0) x * ⟪ed i (u 0) x Ψ, (((e j) ((bm (sh k x)) (u a))) (u a)) Ψ⟫) v -/ rwa [p.2]
  have ic (x) (t : V) : ⟪t, bm (sh k x) (u a)⟫ = cv k (t * u a) x := (hin _ _).eq (cv_hi ..) fun y => by simp only [NS.mul_apply, bm_apply, sh_apply]; /-> x : Space;  t : V;  y : Space  ⊢ t y * (k (x - y) * (u a) y) = t y * (u a) y * k (x - y) -/ ring
  have h2 : HI (fun x => (u 0 * u 0) x * Ga Ψ (u 0) (u 0) (bm (sh k x) (u a)) (u a)) (Ga Ψ (u 0) (u 0) (cv k (u 0 * u 0) * u a) (u a)) := by
    obtain ⟨t, h⟩ := Ga_lin Ψ (u 0) (u 0) (u a)
    --> t : V;  h : ∀ (z : V), Ga Ψ (u 0) (u 0) z (u a) = ⟪z, t⟫
    refine (hin (u 0 * u 0) (cv k (t * u a))).cg (fun x => by rw [h, real_inner_comm, ic]) ?_
    --> ⊢ Ga Ψ (u 0) (u 0) ((cv k) (u 0 * u 0) * u a) (u a) = ⟪u 0 * u 0, (cv k) (t * u a)⟫
    rw [h, ev.adj]; /-> ⊢ ⟪(cv k) (u 0 * u 0) * u a, t⟫ = ⟪t * u a, (cv k) (u 0 * u 0)⟫ -/ exact icg fun x => by simp only [NS.mul_apply]; /-> x : Space  ⊢ ((cv k) (u 0 * u 0)) x * (u a) x * t x = t x * (u a) x * ((cv k) (u 0 * u 0)) x -/ ring
  have h3 := be_hi Ψ (u 0) (u 0 * cv k (u 0 * u a)) (u 0) (u a)
  --> h3 : HI (fun x => (u 0 * (cv k) (u 0 * u a)) x * be Ψ (u 0) x (u 0) (u a)) (Ga Ψ (u 0 * (cv k) (u 0 * u a) - ⟪u 0 * (cv k) (u 0 * u a), u 0⟫ • u 0) (u 0) (u 0) (u a))
  obtain ⟨z, hz⟩ : ∃ z, ∀ x, zq u (hx k (u 0) I x) a = bm (sh k x) (u a) - cv k (u 0 * u a) x • u 0 - z :=
    ⟨zq u ((1 / I) • (cv k (u 0)).bc.toB) a, fun x => by isimp [zq, hx, ic]; /-> x : Space  ⊢ (bm (sh k x)) (u a) - (1 / I) • (bm ⋯.toB) (u a) - (((cv k) (u 0 * u a)) x - 1 / I * ⟪u 0, (bm ⋯.toB) (u a)⟫) • u 0 = (bm (sh k x)) (u a) - ((cv k) (u 0 * u a)) x • u 0 - ((1 / I) • (bm ⋯.toB) (u a) - (1 / I * ⟪u 0, (bm ⋯.toB) (u a)⟫) • u 0) -/ module⟩
  have h4 := be_hi Ψ (u 0) (u 0) z (u a)
  --> h4 : HI (fun x => (u 0) x * be Ψ (u 0) x z (u a)) (Ga Ψ (u 0 - ⟪u 0, u 0⟫ • u 0) (u 0) z (u a))
  refine (((h1.sub h2).sub h3).sub h4).cg (fun x => ?_) (by rw [C.n, one_smul, sub_self, yq]; /-> ⊢ … - Ga Ψ (u 0 * (cv k) (u 0 * u a) - ⟪u 0 * (cv k) (u 0 * u a), u 0⟫ • u 0) (u 0) (u 0) (u a) = Yv Ψ k (u 0) (u a) - Ga Ψ (u 0) (u 0) ((cv k) (u 0 * u 0) * u a) (u a) - Ga Ψ (u 0 * (cv k) (u 0 * u a) - ⟪u 0 * (cv k) (u 0 * u a), u 0⟫ • u 0) (u 0) (u 0) (u a) - Ga Ψ 0 (u 0) z (u a) -/ simp [Ga])
  --> x : Space
  --> ⊢ … = ∑ i, ∑ j ∈ univ.erase i, (u 0) x * ⟪ed i (u 0) x Ψ, (((e j) ((bm (sh k x)) (u a))) (u a)) Ψ⟫ - (u 0 * u 0) x * Ga Ψ (u 0) (u 0) ((bm (sh k x)) (u a)) (u a) - (u 0 * (cv k) (u 0 * u a)) x * be Ψ (u 0) x (u 0) (u a) - (u 0) x * be Ψ (u 0) x z (u a)
  simp only [hz, be, ← Ga_eq, mul_sum, ← sum_sub_distrib]; refine sum_congr rfl fun i _ => sum_congr rfl fun j _ => ?_
  --> i : Fin 46;  x✝¹ : i ∈ univ;  j : Fin 46;  x✝ : j ∈ univ.erase i
  --> ⊢ (u 0) x * ⟪dq Ψ (u 0) x i, (((e j) ((bm (sh k x)) (u a) - ((cv k) (u 0 * u a)) x • u 0 - z)) (u a)) Ψ⟫ = … - (u 0 * u 0) x * ⟪Ψ, (((e i) (u 0)) (u 0)) ((((e j) ((bm (sh k x)) (u a))) (u a)) Ψ)⟫ - (u 0 * (cv k) (u 0 * u a)) x * ⟪dq Ψ (u 0) x i, (((e j) (u 0)) (u a)) Ψ⟫ - (u 0) x * ⟪dq Ψ (u 0) x i, (((e j) z) (u a)) Ψ⟫
  isimp [dq, e_adj, NS.mul_apply]; ring
def RF (k : V) (u : ℕ → V) (I : ℝ) (κ r : ℕ → ℝ) (a b : ℕ) := (κ a * κ b + nu κ a * nu κ b) * VZ k (u 0) I (u a) (u b) +
  if a = 0 ∨ b = 0 then 0 else ∑ d ∈ range 4, 4 * r d * κ (d + 1) ^ 2 * Var k (u 0) I (u a * u (d + 1)) (u b * u (d + 1))
include s C P ev hI I0 k0 hk
lemma fluct_up (m : Space →ᵇ ℝ) (hm : ∀ x, cv k (u 0) x ≤ m x) (Ω : Space →ᵇ ℝ)
    (hΩ : ∀ x, e1 * u 0 x + 4 * (1 / e1 + 1 / e2) * rc * kh * m x * rho 5 u (nu κ · ^ 2) x ≤ Ω x) :
    Up Ψ (fun ψ => -⟪bm Ω (eta 5 u u ψ), eta 5 u u ψ⟫) (2 * ∑ a ∈ range 5, κ a *
      (Yv Ψ k (u 0) (u a) - Ga Ψ (u 0) (u 0) (cv k (u 0 * u 0) * u a) (u a) - Ga Ψ (yq k (u 0) (u a)) (u 0) (u 0) (u a)) +
      (e2 * ∑ a ∈ range 4, ⟪u 0, u (a + 1) * u (a + 1)⟫ + (1 / e1 + 1 / e2) * r0 * κ 0 ^ 2 * VZ k (u 0) I (u 0) (u 0)) * Nh Ψ (u 0) +
      (1 / e1 + 1 / e2) * ∑ a ∈ range 5, ∑ b ∈ range 5, RF k u I κ r a b * ga Ψ (u a) (u b)) := by
  obtain ⟨v, v1, v2⟩ := cop_hi s C κ ev hI I0 k0 hk m hm
  --> v : ℝ;  v1 : HI (fun x => (u 0) x * ⟪Cop Ψ κ u (hx k (u 0) I x), Cop Ψ κ u (hx k (u 0) I x)⟫) v
  --> v2 : Up Ψ (fun ψ => -2 * kh * ⟪(bm m) (rho 5 u fun x => nu κ x ^ 2) * (eta 5 u u) ψ, (eta 5 u u) ψ⟫) (-v)
  obtain ⟨w, w1, w2⟩ := s.nq 5 u u (u 0)
  --> w : ℝ;  w1 : HI (fun x => (u 0) x * Nq 5 u u Ψ x) w
  --> w2 : Ex Ψ (fun ψ => ⟪u 0 * (eta 5 u u) ψ, (eta 5 u u) ψ⟫) w
  have w0 : 0 ≤ 2 * (1 / e1 + 1 / e2) * rc := by have := P.p1; have := P.p2; have := P.pc; /-> this✝¹ : 0 < e1;  this✝ : 0 < e2;  this : 0 < rc -/ positivity
  have F := fun x => fluct s C κ P x (hx k (u 0) I x)
  generalize 1 / e1 + 1 / e2 = ω at *
  --> ω : ℝ
  --> hΩ : ∀ (x : Space), e1 * (u 0) x + 4 * ω * rc * kh * m x * (rho 5 u fun x => nu κ x ^ 2) x ≤ Ω x
  --> w0 : 0 ≤ 2 * ω * rc
  --> ⊢ Up Ψ … (… + (… + ω * r0 * κ 0 ^ 2 * VZ k (u 0) I (u 0) (u 0)) * Nh Ψ (u 0) + ω * …)
  refine ((v2.cm w0).add (w2.cm (-e1)).up).mono (fun ψ => ?_) ?_
  --> ψ : V
  --> ⊢ … ≤ 2 * ω * rc * (-2 * kh * ⟪(bm m) (rho 5 u fun x => nu κ x ^ 2) * (eta 5 u u) ψ, (eta 5 u u) ψ⟫) + -e1 * ⟪u 0 * (eta 5 u u) ψ, (eta 5 u u) ψ⟫
  · generalize eta 5 u u ψ = η
    --> η : V
    --> ⊢ -⟪(bm Ω) η, η⟫ ≤ 2 * ω * rc * (-2 * kh * ⟪(bm m) (rho 5 u fun x => nu κ x ^ 2) * η, η⟫) + -e1 * ⟪u 0 * η, η⟫
    have := (((hin (u 0 * η) η).cm e1).add ((hin (bm m (rho 5 u (nu κ · ^ 2)) * η) η).cm (4 * ω * rc * kh))).le (hin (bm Ω η) η) fun x => by
      --> x : Space  ⊢ e1 * ((u 0 * η) x * η x) + 4 * ω * rc * kh * ((… * η) x * η x) ≤ ((bm Ω) η) x * η x
      simp only [NS.mul_apply, bm_apply]; /-> ⊢ e1 * ((u 0) x * η x * η x) + 4 * ω * rc * kh * (m x * (rho 5 u fun x => nu κ x ^ 2) x * η x * η x) ≤ Ω x * η x * η x -/ linarith [mul_le_mul_of_nonneg_left (hΩ x) (mul_self_nonneg (η x))]
    --> this : e1 * ⟪u 0 * η, η⟫ + 4 * ω * rc * kh * ⟪(bm m) (rho 5 u fun x => nu κ x ^ 2) * η, η⟫ ≤ ⟪(bm Ω) η, η⟫
    linarith
  --> ⊢ 2 * ω * rc * -v + -e1 * w ≤ … + …
  have z (a b) : HI (fun x => u 0 x * ⟪zq u (hx k (u 0) I x) a, zq u (hx k (u 0) I x) b⟫) (VZ k (u 0) I (u a) (u b)) :=
    ((hh_hi ev hI I0 (u a) (u b)).sub (var_hi' ev hI I0 (u 0) (u a) (u 0) (u b))).cg (fun x => by
      --> a b : ℕ;  x : Space
      --> ⊢ (u 0) x * ⟪zq u (hx k (u 0) I x) a, zq u (hx k (u 0) I x) b⟫ = (u 0) x * ⟪(bm (hx k (u 0) I x)) (u a), (bm (hx k (u 0) I x)) (u b)⟫ - (u 0) x * (⟪u 0, (bm (hx k (u 0) I x)) (u a)⟫ * ⟪u 0, (bm (hx k (u 0) I x)) (u b)⟫)
      isimp [zq, C.n, real_inner_comm (u 0) (bm _ (u a))]; ring) rfl
  have := (((((HI.sum (range 5) fun a _ => (Yv_hi C ev Ψ I a).cm (κ a)).cm 2).add (w1.cm e1)).add
    ((HI.sum (range 4) fun a _ => hin (u 0) (u (a + 1) * u (a + 1))).cm (e2 * Nh Ψ (u 0)))).add
    (((((HI.sum (range 5) fun a _ => HI.sum (range 5) fun b _ => (z a b).cm ((κ a * κ b + nu κ a * nu κ b) * ga Ψ (u a) (u b))).add
    ((z 0 0).cm (r0 * κ 0 ^ 2 * Nh Ψ (u 0)))).add (v1.cm (2 * rc))).add ((HI.sum (range 4) fun a _ => (HI.sum (range 4) fun b _ => HI.sum (range 4) fun d _ =>
      (var_hi' ev hI I0 (u (b + 1)) (u (a + 1)) (u (d + 1)) (u (a + 1))).cm (ga Ψ (u (b + 1)) (u (d + 1)))).cm (2 * r a * κ (a + 1) ^ 2)).cm 2)).cm ω)).nn fun x => by
    --> x : Space  ⊢ (long)
    refine (mul_nonneg (C.p x) (F x)).trans_eq ?_
    generalize u 0 x = y
    --> y : ℝ  ⊢ (long)
    simp only [mul_left_comm _ y, ← mul_sum _ _ y, NS.mul_apply, ← pow_two]; ring
  have e : ∑ a ∈ range 5, ∑ b ∈ range 5, RF k u I κ r a b * ga Ψ (u a) (u b) =
      ∑ a ∈ range 5, ∑ b ∈ range 5, (κ a * κ b + nu κ a * nu κ b) * ga Ψ (u a) (u b) * VZ k (u 0) I (u a) (u b) +
      2 * ∑ a ∈ range 4, 2 * r a * κ (a + 1) ^ 2 * ∑ b ∈ range 4, ∑ d ∈ range 4, ga Ψ (u (b + 1)) (u (d + 1)) * Var k (u 0) I (u (b + 1) * u (a + 1)) (u (d + 1) * u (a + 1)) := by
    simp only [RF, add_mul _ (ite _ _ _), sum_add_distrib]; congr 1
    --> ⊢ ∑ x ∈ range 5, ∑ x_1 ∈ range 5, (κ x * κ x_1 + nu κ x * nu κ x_1) * VZ k (u 0) I (u x) (u x_1) * ((ga Ψ) (u x)) (u x_1) = …
    · exact sum_congr rfl fun _ _ => sum_congr rfl fun _ _ => by ring
    --> ⊢ ∑ x ∈ range 5, ∑ x_1 ∈ range 5, (if x = 0 ∨ x_1 = 0 then 0 else ∑ d ∈ range 4, 4 * r d * κ (d + 1) ^ 2 * Var k (u 0) I (u x * u (d + 1)) (u x_1 * u (d + 1))) * ((ga Ψ) (u x)) (u x_1) = …
    · simp only [sum_range_succ' _ 4, Nat.add_one_ne_zero, or_true, true_or, or_self, if_true, if_false, zero_mul, sum_const_zero, add_zero, sum_mul, mul_sum]
      --> ⊢ ∑ x ∈ range 4, ∑ x_1 ∈ range 4, ∑ i ∈ range 4, 4 * r i * κ (i + 1) ^ 2 * Var k (u 0) I (u (x + 1) * u (i + 1)) (u (x_1 + 1) * u (i + 1)) * ((ga Ψ) (u (x + 1))) (u (x_1 + 1)) = ∑ x ∈ range 4, ∑ x_1 ∈ range 4, ∑ i ∈ range 4, 2 * (2 * r x * κ (x + 1) ^ 2 * (((ga Ψ) (u (x_1 + 1))) (u (i + 1)) * Var k (u 0) I (u (x_1 + 1) * u (x + 1)) (u (i + 1) * u (x + 1))))
      rw [sum_comm_cycle]; /-> ⊢ ∑ z ∈ range 4, ∑ x ∈ range 4, ∑ y ∈ range 4, 4 * r z * κ (z + 1) ^ 2 * Var k (u 0) I (u (x + 1) * u (z + 1)) (u (y + 1) * u (z + 1)) * ((ga Ψ) (u (x + 1))) (u (y + 1)) = … -/ exact sum_congr rfl fun _ _ => sum_congr rfl fun _ _ => sum_congr rfl fun _ _ => by ring
  rw [e]; /-> ⊢ 2 * ω * rc * -v + -e1 * w ≤ … + ω * (∑ a ∈ range 5, ∑ b ∈ range 5, (κ a * κ b + nu κ a * nu κ b) * ((ga Ψ) (u a)) (u b) * VZ k (u 0) I (u a) (u b) + 2 * ∑ a ∈ range 4, 2 * r a * κ (a + 1) ^ 2 * ∑ b ∈ range 4, ∑ d ∈ range 4, ((ga Ψ) (u (b + 1))) (u (d + 1)) * Var k (u 0) I (u (b + 1) * u (a + 1)) (u (d + 1) * u (a + 1))) -/ linarith
end
end Q
end
end

section
open MeasureTheory Real Finset Filter Topology Function
open scoped RealInnerProductSpace BoundedContinuousFunction
noncomputable section
namespace Q
variable {Ψ : W}
lemma off_comm (F : Fin 46 → Fin 46 → ℝ) : ∑ i, ∑ j ∈ univ.erase i, F i j = ∑ i, ∑ j ∈ univ.erase i, F j i := by
  simp only [sum_erase_eq_sub (mem_univ _), sum_sub_distrib]; rw [sum_comm]
lemma off_lt (F : Fin 46 → Fin 46 → ℝ) : ∑ i, ∑ j ∈ univ.erase i, F i j = ∑ i, ∑ j ∈ Iio i, (F i j + F j i) := …  -- left out, as it's much like another proof
lemma Ga_swap (Ψ : W) (f g z u : V) : Ga Ψ f g z u = Ga Ψ z u f g := by
  rw [← Ga_eq, ← Ga_eq, off_comm]; /-> ⊢ ∑ i, ∑ j ∈ univ.erase i, ⟪Ψ, (((e j) f) g) ((((e i) z) u) Ψ)⟫ = ∑ i, ∑ j ∈ univ.erase i, ⟪Ψ, (((e i) z) u) ((((e j) f) g) Ψ)⟫ -/ exact sum_congr rfl fun i _ => sum_congr rfl fun j h => by rw [e_comm (mem_erase.1 h).1]
lemma St.ga_le (s : St Ψ) {f g z u : V} (a : ⟪f, f⟫ ≤ 1) (b : ⟪g, g⟫ ≤ 1) (c : ⟪z, z⟫ ≤ 1) (d : ⟪u, u⟫ ≤ 1) : |Ga Ψ f g z u| ≤ 6 := by
  have n {H : Type} [NormedAddCommGroup H] [InnerProductSpace ℝ H] {f : H} {r : ℝ} (p : 0 ≤ r) (a : ⟪f, f⟫ ≤ r ^ 2) : ‖f‖ ≤ r :=
    le_of_sq_le_sq (by rwa [← real_inner_self_eq_norm_sq]) p
  have k {f g : V} (a : ⟪f, f⟫ ≤ 1) (b : ⟪g, g⟫ ≤ 1) : ‖Et f g Ψ‖ ≤ 2 := n zero_le_two (by
    --> a✝ : ⟪f✝, f✝⟫ ≤ 1;  b✝ : ⟪g✝, g✝⟫ ≤ 1  ⊢ ⟪((Et f) g) Ψ, ((Et f) g) Ψ⟫ ≤ 2 ^ 2
    nlinarith [s.a.et2 f g, s.a.le2 s.n g, real_inner_self_nonneg (x := f)])
  have m {H : Type} [NormedAddCommGroup H] [InnerProductSpace ℝ H] {f g : H} {r t : ℝ} (a : ‖f‖ ≤ r) (b : ‖g‖ ≤ t) : |⟪f, g⟫| ≤ r * t :=
    (abs_real_inner_le_norm _ _).trans (mul_le_mul a b (norm_nonneg _) ((norm_nonneg _).trans a))
  have h1 := m (k b a) (k c d)
  --> h1 : |⟪((Et g) f) Ψ, ((Et z) u) Ψ⟫| ≤ 2 * 2
  have h2 := m (n zero_le_one (b.trans (by simp))) (n zero_le_one (c.trans (by simp)))
  --> h2 : |⟪g, z⟫| ≤ 1 * 1
  have h3 := m (n zero_le_one (s.n.trans_le (by simp))) (k a d)
  --> h3 : |⟪Ψ, ((Et f) u) Ψ⟫| ≤ 1 * 2
  refine (abs_sub _ _).trans ?_; rw [abs_mul, ga_def]; /-> ⊢ |⟪((Et g) f) Ψ, ((Et z) u) Ψ⟫| + |⟪g, z⟫| * |⟪Ψ, ((Et f) u) Ψ⟫| ≤ 6 -/ nlinarith [abs_nonneg ⟪g, z⟫]

def Nrm (u : ℕ → V) (c : ℝ) (y : V) (w : ℕ → ℝ) := c ^ 2 * ⟪y, y⟫ + ∑ b ∈ range 5, w b * (2 * c * ⟪y, u b⟫ + ∑ d ∈ range 5, w d * ⟪u b, u d⟫)
lemma Nrm_eq (u c y w) : Nrm u c y w = ⟪c • y + lin 5 w u, c • y + lin 5 w u⟫ := by
  rw [real_inner_add_add_self, lin, sum_inner]; isimp [Nrm, mul_add, sum_add_distrib, mul_sum, add_assoc]
  --> ⊢ c ^ 2 * ⟪y, y⟫ + (∑ x ∈ range 5, w x * (2 * c * ⟪y, u x⟫) + ∑ x ∈ range 5, ∑ i ∈ range 5, w x * (w i * ⟪u x, u i⟫)) = c * (c * ⟪y, y⟫) + (∑ i ∈ range 5, 2 * (w i * (c * ⟪y, u i⟫)) + ∑ x ∈ range 5, ∑ x_1 ∈ range 5, w x_1 * (w x * ⟪u x, u x_1⟫))
  congr 1; ring; congr 1; /-> ⊢ ∑ x ∈ range 5, w x * (2 * c * ⟪y, u x⟫) = ∑ i ∈ range 5, 2 * (w i * (c * ⟪y, u i⟫)) -/ exacts [sum_congr rfl fun _ _ => by ring, sum_congr rfl fun _ _ => sum_congr rfl fun _ _ => by ring]
lemma lin_add (n a b u) : lin n (fun i => a i + b i) u = lin n a u + lin n b u := by simp only [lin, add_smul, sum_add_distrib]
lemma lin_sub (n a b u) : lin n (fun i => a i - b i) u = lin n a u - lin n b u := by simp only [lin, sub_smul, sum_sub_distrib]
lemma lin_mul (n c b u) : lin n (fun i => c * b i) u = c • lin n b u := by simp only [lin, mul_smul, smul_sum]
lemma lin_one {n a} (h : a < n) (c : ℝ) (u) : lin n (fun i => if i = a then c else 0) u = c • u a := by simp [lin, h]
structure DP where
  (u z : ℕ → V) (k : V) (κ r l1 l2 : ℕ → ℝ) (gg xx : ℕ → ℕ → ℝ) (e1 e2 r0 rc I kh : ℝ) (m Ω : Space →ᵇ ℝ)
namespace DP
variable (d : DP)
def J0 (a : ℕ) : V := cv d.k (d.u 0 * d.u 0) * d.u a
def J (a : ℕ) : V := (if a = 0 then 2 * d.κ a else d.κ a) • d.J0 a + d.z a
def y (a : ℕ) : V := d.u 0 * cv d.k (d.u 0 * d.u a)
def w1 (a b : ℕ) := -1 * d.gg a b
def w2 (a b : ℕ) := -1 * (d.xx a b + if b = 0 then 2 * d.κ a * ⟪d.y a, d.u 0⟫ else 0)
def Z1 (a : ℕ) : V := (2 : ℝ) • (d.κ a • d.J0 a + d.z a) + lin 5 (d.w1 a) d.u
def Z2 (a : ℕ) : V := (2 * d.κ a) • d.y a + lin 5 (d.w2 a) d.u
def om := 1 / d.e1 + 1 / d.e2
def Eh := Nrm d.u 2 (d.J 0) (fun b => d.w1 0 b + d.w2 0 b + if b = 0 then d.l1 0 else 0) / (4 * d.l1 0) +
  ∑ a ∈ range 4, (2 * (Nrm d.u 2 (d.J (a + 1)) (fun b => d.w1 (a + 1) b + if b = a + 1 then d.l1 (a + 1) else 0) / (4 * d.l1 (a + 1))) +
    2 * (Nrm d.u (2 * d.κ (a + 1)) (d.y (a + 1)) (fun b => d.w2 (a + 1) b - if b = a + 1 then d.l2 (a + 1) else 0) / (4 * d.l2 (a + 1)))) +
  (d.e2 * ∑ a ∈ range 4, ⟪d.u 0, d.u (a + 1) * d.u (a + 1)⟫ + d.om * d.r0 * d.κ 0 ^ 2 * VZ d.k (d.u 0) d.I (d.u 0) (d.u 0))
def cy (a : ℕ) := if a = 0 then 0 else -2 * d.κ a
def wv (a b : ℕ) := if a = 0 then d.w1 0 b + d.w2 0 b + (if b = 0 then d.Eh else 0) else 2 * d.w1 a b - d.w2 a b +
  if b = 0 then 2 * (2 * d.κ a * ⟪d.y a, d.u 0⟫ + d.w2 a 0) - (2 * ⟪d.J a, d.u 0⟫ + d.w1 a 0) else 0
def wf (a b : ℕ) := d.wv a b - d.om * RF d.k d.u d.I d.κ d.r a b - ⟪bm d.Ω (d.u a), d.u b⟫
def Zf (a : ℕ) : V := lin 5 (d.wf a) d.u + (if a = 0 then 2 else 4 : ℝ) • d.z a + (4 * d.κ a) • d.J0 a + d.cy a • d.y a + (2 : ℝ) • bm d.Ω (d.u a)
def q (ψ : V) := ∑ a ∈ range 5, ⟪d.u a, ψ⟫ * ⟪d.Zf a, ψ⟫ - ⟪bm d.Ω ψ, ψ⟫
def X (Ψ : W) := ∑ a ∈ range 5, ∑ b ∈ range 5, (d.gg a b * Ga Ψ (d.u 0) (d.u 0) (d.u b) (d.u a) + d.xx a b * Ga Ψ (d.u b) (d.u 0) (d.u 0) (d.u a))
def Y (Ψ : W) := ∑ a ∈ range 5, (d.κ a * Yv Ψ d.k (d.u 0) (d.u a) + Ga Ψ (d.u 0) (d.u 0) (d.z a) (d.u a))
structure Good : Prop where
  C : Core d.u
  P : Par d.e1 d.e2 d.r0 d.rc d.r
  ev : Ev d.k
  hI : HI (d.u 0) d.I
  I0 : 0 < d.I
  k0 : ∀ x, 0 ≤ d.k x
  hk : HI d.k d.kh
  l1 : ∀ a, 0 < d.l1 a
  l2 : ∀ a, 0 < d.l2 a
  hm : ∀ x, cv d.k (d.u 0) x ≤ d.m x
  hΩ : ∀ x, d.e1 * d.u 0 x + 4 * (1 / d.e1 + 1 / d.e2) * d.rc * d.kh * d.m x * rho 5 d.u (nu d.κ · ^ 2) x ≤ d.Ω x
lemma up (s : St Ψ) (g : d.Good) : Up Ψ d.q (2 * d.Y Ψ - d.X Ψ + 2 * d.Eh) := by
  have F := fluct_up s g.C d.κ g.P g.ev g.hI g.I0 g.k0 g.hk d.m g.hm d.Ω g.hΩ
  obtain ⟨Z, hZ⟩ : ∃ Z : ℕ → V, ∀ a, Z a = lin 5 (d.wv a) d.u + (if a = 0 then 2 else 4 : ℝ) • d.z a + (4 * d.κ a) • d.J0 a + d.cy a • d.y a := ⟨_, fun _ => rfl⟩
  refine (F.add (Ex.sum (range 5) fun a _ => ex_ga Ψ (Z a - d.om • lin 5 (RF d.k d.u d.I d.κ d.r a) d.u) (d.u a)).up).mono (fun ψ => le_of_eq ?_) ?_
  --> ψ : V
  --> ⊢ d.q ψ = -⟪(bm d.Ω) ((eta 5 d.u d.u) ψ), (eta 5 d.u d.u) ψ⟫ + ∑ i ∈ range 5, ⟪Z i - d.om • lin 5 (RF d.k d.u d.I d.κ d.r i) d.u, ψ⟫ * ⟪d.u i, ψ⟫
  · have e (a) : d.Zf a = (Z a - d.om • lin 5 (RF d.k d.u d.I d.κ d.r a) d.u) + ((2 : ℝ) • bm d.Ω (d.u a) - lin 5 (⟪bm d.Ω (d.u a), d.u ·⟫) d.u) := by
      unfold Zf wf; rw [hZ, lin_sub, lin_sub, lin_mul]; /-> ⊢ lin 5 (d.wv a) d.u - … - lin 5 (fun b => ⟪(bm d.Ω) (d.u a), d.u b⟫) d.u + (if a = 0 then 2 else 4) • d.z a + (4 * d.κ a) • d.J0 a + d.cy a • d.y a + 2 • (bm d.Ω) (d.u a) = lin 5 (d.wv a) d.u + (if a = 0 then 2 else 4) • d.z a + (4 * d.κ a) • d.J0 a + d.cy a • d.y a - d.om • lin 5 (RF d.k d.u d.I d.κ d.r a) d.u + … -/ abel
    simp only [q, e, inner_add_left, mul_add, sum_add_distrib, mul_comm ⟪_ - _, ψ⟫]
    --> ⊢ ∑ x ∈ range 5, ⟪d.u x, ψ⟫ * ⟪Z x - d.om • lin 5 (RF d.k d.u d.I d.κ d.r x) d.u, ψ⟫ + ∑ x ∈ range 5, ⟪d.u x, ψ⟫ * ⟪2 • (bm d.Ω) (d.u x) - lin 5 (fun x_1 => ⟪(bm d.Ω) (d.u x), d.u x_1⟫) d.u, ψ⟫ - ⟪(bm d.Ω) ψ, ψ⟫ = … + ∑ x ∈ range 5, ⟪d.u x, ψ⟫ * ⟪Z x - d.om • lin 5 (RF d.k d.u d.I d.κ d.r x) d.u, ψ⟫
    suffices ∑ a ∈ range 5, ⟪d.u a, ψ⟫ * ⟪(2 : ℝ) • bm d.Ω (d.u a) - lin 5 (⟪bm d.Ω (d.u a), d.u ·⟫) d.u, ψ⟫ =
        ⟪bm d.Ω (lin 5 (⟪d.u ·, ψ⟫) d.u), (2 : ℝ) • ψ - lin 5 (⟪d.u ·, ψ⟫) d.u⟫ by
      --> this : ∑ a ∈ range 5, ⟪d.u a, ψ⟫ * ⟪2 • (bm d.Ω) (d.u a) - lin 5 (fun x => ⟪(bm d.Ω) (d.u a), d.u x⟫) d.u, ψ⟫ = ⟪(bm d.Ω) (lin 5 (fun x => ⟪d.u x, ψ⟫) d.u), 2 • ψ - lin 5 (fun x => ⟪d.u x, ψ⟫) d.u⟫
      rw [this, show eta 5 d.u d.u ψ = ψ - lin 5 (⟪d.u ·, ψ⟫) d.u from rfl]; generalize lin 5 (⟪d.u ·, ψ⟫) d.u = T
      --> T : V  ⊢ … + ⟪(bm d.Ω) T, 2 • ψ - T⟫ - ⟪(bm d.Ω) ψ, ψ⟫ = -⟪(bm d.Ω) (ψ - T), ψ - T⟫ + …
      have : ⟪bm d.Ω ψ, T⟫ = ⟪bm d.Ω T, ψ⟫ := by rw [bm_adj, real_inner_comm]
      isimp [this]; /-> ⊢ ∑ x ∈ range 5, ⟪d.u x, ψ⟫ * (⟪Z x, ψ⟫ - d.om * ⟪…, ψ⟫) + (2 * ⟪(bm d.Ω) T, ψ⟫ - ⟪(bm d.Ω) T, T⟫) - ⟪(bm d.Ω) ψ, ψ⟫ = -(⟪(bm d.Ω) ψ, ψ⟫ - ⟪(bm d.Ω) T, ψ⟫ - (⟪(bm d.Ω) T, ψ⟫ - ⟪(bm d.Ω) T, T⟫)) + ∑ x ∈ range 5, ⟪d.u x, ψ⟫ * (⟪Z x, ψ⟫ - d.om * ⟪…, ψ⟫) -/ ring
    conv_rhs => arg 2; rw [lin, map_sum]
    --> ⊢ … = ⟪∑ x ∈ range 5, (bm d.Ω) (⟪d.u x, ψ⟫ • d.u x), …⟫
    rw [sum_inner]; refine sum_congr rfl fun a _ => ?_
    --> a : ℕ;  x✝ : a ∈ range 5  ⊢ … = ⟪(bm d.Ω) (⟪d.u a, ψ⟫ • d.u a), …⟫
    rw [map_smul, real_inner_smul_left]; congr 1; /-> ⊢ … = ⟪(bm d.Ω) (d.u a), …⟫ -/ isimp [lin, mul_comm ⟪_, ψ⟫ ⟪_, d.u _⟫]
  have h1 : 2 * ∑ a ∈ range 5, d.κ a * (Yv Ψ d.k (d.u 0) (d.u a) - Ga Ψ (d.u 0) (d.u 0) (cv d.k (d.u 0 * d.u 0) * d.u a) (d.u a) -
      Ga Ψ (yq d.k (d.u 0) (d.u a)) (d.u 0) (d.u 0) (d.u a)) = 2 * d.Y Ψ - d.X Ψ -
      ∑ a ∈ range 5, (Ga Ψ (d.u 0) (d.u 0) (d.Z1 a) (d.u a) + Ga Ψ (d.Z2 a) (d.u 0) (d.u 0) (d.u a)) := by
    rw [X, Y, mul_sum, mul_sum, ← sum_sub_distrib, ← sum_sub_distrib]; refine sum_congr rfl fun a _ => ?_
    --> a : ℕ;  x✝ : a ∈ range 5
    --> ⊢ 2 * (d.κ a * …) = 2 * (d.κ a * Yv Ψ d.k (d.u 0) (d.u a) + Ga Ψ (d.u 0) (d.u 0) (d.z a) (d.u a)) - ∑ b ∈ range 5, (d.gg a b * Ga Ψ (d.u 0) (d.u 0) (d.u b) (d.u a) + d.xx a b * Ga Ψ (d.u b) (d.u 0) (d.u 0) (d.u a)) - …
    obtain ⟨t, h⟩ := Ga_lin Ψ (d.u 0) (d.u 0) (d.u a); obtain ⟨t', h'⟩ := Ga_lin Ψ (d.u 0) (d.u a) (d.u 0)
    --> t : V;  h : ∀ (z : V), Ga Ψ (d.u 0) (d.u 0) z (d.u a) = ⟪z, t⟫;  t' : V
    --> h' : ∀ (z : V), Ga Ψ (d.u 0) (d.u a) z (d.u 0) = ⟪z, t'⟫
    replace h' := fun z => (Ga_swap ..).trans (h' z)
    --> h' : ∀ (z : V), Ga Ψ z (d.u 0) (d.u 0) (d.u a) = ⟪z, t'⟫
    rw [h (_ * _), h (d.z a), h (d.Z1 a), h' (yq ..), h' (d.Z2 a), sum_congr rfl fun b _ => by rw [h (d.u b), h' (d.u b)]]
    --> ⊢ 2 * (d.κ a * (Yv Ψ d.k (d.u 0) (d.u a) - ⟪(cv d.k) (d.u 0 * d.u 0) * d.u a, t⟫ - ⟪yq d.k (d.u 0) (d.u a), t'⟫)) = 2 * (d.κ a * Yv Ψ d.k (d.u 0) (d.u a) + ⟪d.z a, t⟫) - ∑ b ∈ range 5, (d.gg a b * ⟪d.u b, t⟫ + d.xx a b * ⟪d.u b, t'⟫) - (⟪d.Z1 a, t⟫ + ⟪d.Z2 a, t'⟫)
    unfold Z1 Z2 w1 w2; rw [lin_mul, lin_mul, lin_add, lin_one (by norm_num)]
    --> ⊢ … = … - (⟪2 • (d.κ a • d.J0 a + d.z a) + -1 • lin 5 (d.gg a) d.u, t⟫ + ⟪(2 * d.κ a) • d.y a + -1 • (lin 5 (d.xx a) d.u + (2 * d.κ a * ⟪d.y a, d.u 0⟫) • d.u 0), t'⟫)
    isimp [yq, J0, y, lin, mul_add, sum_add_distrib, mul_assoc, ← mul_sum]; ring
  have c0 (w) : ⟪d.u 0, lin 5 w d.u⟫ = w 0 := by isimp [lin, sum_range_succ' _ 4, g.C.o', g.C.n]; /-> ⊢ ∑ x ∈ range 4, w (x + 1) * 0 + w 0 * 1 = w 0 -/ simp
  have h2 := Ga0 s.a g.C.n (g.l1 0) (d.Z1 0 + d.Z2 0)
  --> h2 : ((ga Ψ) (d.Z1 0 + d.Z2 0)) (d.u 0) - ⟪d.Z1 0 + d.Z2 0 + d.l1 0 • d.u 0, d.Z1 0 + d.Z2 0 + d.l1 0 • d.u 0⟫ / (4 * d.l1 0) * Nh Ψ (d.u 0) ≤ Ga Ψ (d.u 0) (d.u 0) (d.Z1 0 + d.Z2 0) (d.u 0)
  --> ⊢ (long)
  have h3 := sum_le_sum (s := range 4) fun a _ => add_le_add (Ga1 s.a g.C.n (g.l1 (a + 1)) (d.Z1 (a + 1)) (g.C.o a)) (Ga2 s.a g.C.n (g.l2 (a + 1)) (d.Z2 (a + 1)) (g.C.o a))
  have y0 : d.y 0 = d.J0 0 := mul_comm _ _
  have z0 : Z 0 = d.Z1 0 + d.Z2 0 + d.Eh • d.u 0 := by
    rw [hZ]; unfold wv; simp only [if_true, cy, Z1, Z2, y0]; rw [lin_add, lin_add, lin_one (by norm_num)]; /-> ⊢ lin 5 (d.w1 0) d.u + lin 5 (d.w2 0) d.u + d.Eh • d.u 0 + 2 • d.z 0 + (4 * d.κ 0) • d.J0 0 + 0 • d.J0 0 = 2 • (d.κ 0 • d.J0 0 + d.z 0) + lin 5 (d.w1 0) d.u + ((2 * d.κ 0) • d.J0 0 + lin 5 (d.w2 0) d.u) + d.Eh • d.u 0 -/ module
  have z1 (a) : Z (a + 1) = (2 : ℝ) • d.Z1 (a + 1) - d.Z2 (a + 1) + (2 * ⟪d.u 0, d.Z2 (a + 1)⟫ - ⟪d.u 0, d.Z1 (a + 1)⟫) • d.u 0 := by
    rw [hZ]; unfold wv; simp only [J, Nat.add_one_ne_zero, if_false, cy, Z1, Z2, inner_add_right, c0, real_inner_smul_right, real_inner_comm (d.u 0)]
    rw [lin_add, lin_sub, lin_mul, lin_one (by norm_num)]; module
  have E : d.Eh = ⟪d.Z1 0 + d.Z2 0 + d.l1 0 • d.u 0, d.Z1 0 + d.Z2 0 + d.l1 0 • d.u 0⟫ / (4 * d.l1 0) + ∑ a ∈ range 4,
      (2 * (⟪d.Z1 (a + 1) + d.l1 (a + 1) • d.u (a + 1), d.Z1 (a + 1) + d.l1 (a + 1) • d.u (a + 1)⟫ / (4 * d.l1 (a + 1))) +
      2 * (⟪d.Z2 (a + 1) - d.l2 (a + 1) • d.u (a + 1), d.Z2 (a + 1) - d.l2 (a + 1) • d.u (a + 1)⟫ / (4 * d.l2 (a + 1)))) +
      (d.e2 * ∑ a ∈ range 4, ⟪d.u 0, d.u (a + 1) * d.u (a + 1)⟫ + d.om * d.r0 * d.κ 0 ^ 2 * VZ d.k (d.u 0) d.I (d.u 0) (d.u 0)) := by
    rw [Eh]; congr 2
    --> ⊢ (Nrm d.u 2 (d.J 0) fun b => d.w1 0 b + d.w2 0 b + if b = 0 then d.l1 0 else 0) / (4 * d.l1 0) = …
    · rw [Nrm_eq, lin_add, lin_add, lin_one (by norm_num), Z1, Z2, y0, J, if_pos rfl]; congr 2 <;> module
    --> ⊢ ∑ a ∈ range 4, (2 * ((Nrm d.u 2 (d.J (a + 1)) fun b => d.w1 (a + 1) b + if b = a + 1 then d.l1 (a + 1) else 0) / (4 * d.l1 (a + 1))) + 2 * ((Nrm d.u (2 * d.κ (a + 1)) (d.y (a + 1)) fun b => d.w2 (a + 1) b - if b = a + 1 then d.l2 (a + 1) else 0) / (4 * d.l2 (a + 1)))) = …
    · refine sum_congr rfl fun a ha => ?_
      --> a : ℕ;  ha : a ∈ range 4  ⊢ (long)
      have l : a + 1 < 5 := by simp at ha; /-> ha : a < 4 -/ omega
      rw [Nrm_eq, Nrm_eq, lin_add, lin_sub, lin_one l, lin_one l, Z1, Z2, J, if_neg (Nat.add_one_ne_zero a), add_assoc ((2 : ℝ) • _), add_sub_assoc]
  have E' := congrArg (· * Nh Ψ (d.u 0)) E
  have N := congrArg (d.Eh * ·) (Nh_eq s.a s.n g.C.n)
  --> N : d.Eh * Nh Ψ (d.u 0) = d.Eh * (2 - ((ga Ψ) (d.u 0)) (d.u 0))  ⊢ (long)
  have h4 : Ga Ψ (d.u 0) (d.u 0) (d.Z1 0 + d.Z2 0) (d.u 0) = Ga Ψ (d.u 0) (d.u 0) (d.Z1 0) (d.u 0) + Ga Ψ (d.Z2 0) (d.u 0) (d.u 0) (d.u 0) := by
    obtain ⟨t, h⟩ := Ga_lin Ψ (d.u 0) (d.u 0) (d.u 0); /-> t : V;  h : ∀ (z : V), Ga Ψ (d.u 0) (d.u 0) z (d.u 0) = ⟪z, t⟫ -/ rw [Ga_swap Ψ (d.Z2 0), h, h, h, inner_add_left]
  have h5 : ∑ a ∈ range 5, ga Ψ (Z a - d.om • lin 5 (RF d.k d.u d.I d.κ d.r a) d.u) (d.u a) = ∑ a ∈ range 5, ga Ψ (Z a) (d.u a) -
      d.om * ∑ a ∈ range 5, ∑ b ∈ range 5, RF d.k d.u d.I d.κ d.r a b * ga Ψ (d.u a) (d.u b) := by
    rw [mul_sum, ← sum_sub_distrib]; refine sum_congr rfl fun a _ => ?_; /-> a : ℕ;  x✝ : a ∈ range 5  ⊢ … = ((ga Ψ) (Z a)) (d.u a) - d.om * … -/ isimp [lin, ga_sym Ψ (d.u a)]
  rw [h1, h5, sum_range_succ' (fun a => ga Ψ (Z a) _), sum_range_succ' (fun a => _ + Ga Ψ (d.Z2 a) _ _ _), show 1 / d.e1 + 1 / d.e2 = d.om from rfl]
  rw [h4] at h2
  --> h2 : … ≤ Ga Ψ (d.u 0) (d.u 0) (d.Z1 0) (d.u 0) + Ga Ψ (d.Z2 0) (d.u 0) (d.u 0) (d.u 0)  ⊢ (long)
  simp only [z0, z1, map_add, map_sub, map_smul, LinearMap.add_apply, LinearMap.sub_apply, LinearMap.smul_apply, smul_eq_mul, sub_mul,
    sum_add_distrib, sum_sub_distrib, ← sum_mul] at h2 h3 E' N ⊢
  --> h2 : ((ga Ψ) (d.Z1 0)) (d.u 0) + ((ga Ψ) (d.Z2 0)) (d.u 0) - … ≤ …  ⊢ (long)
  linarith
end DP
def Q4 (v : Space → ℝ) (f g h l : V) (a : ℝ) := ∀ (i j : Fin 46), i ≠ j → ∀ (f' g' h' l' : V) (Ψ : W),
  HI (fun X => e i f f' (e j g g' Ψ) X * e i h h' (e j l l' Ψ) X * v (X i - X j)) (a * ⟪Ψ, e i f' h' (e j g' l' Ψ)⟫)
section
variable {v : Space → ℝ} {f g h l : V} {n : ℕ} {F : ℕ → V} {a : ℕ → ℝ} (c : ℕ → ℝ)
lemma Q4.s0 {v : ℕ → Space → ℝ} (H : ∀ t < n, Q4 (v t) f g h l (a t)) : Q4 (fun r => ∑ t ∈ range n, c t * v t r) f g h l (∑ t ∈ range n, c t * a t) := fun i j k f' g' h' l' Ψ =>
  (HI.sum (range n) fun t p => (H t (mem_range.1 p) i j k f' g' h' l' Ψ).cm (c t)).cg (fun X => by rw [mul_sum]; exact sum_congr rfl fun _ _ => by ring) (by simp only [sum_mul, mul_assoc])
lemma Q4.s1 (H : ∀ t < n, Q4 v (F t) g h l (a t)) : Q4 v (lin n c F) g h l (∑ t ∈ range n, c t * a t) := fun i j k f' g' h' l' Ψ =>
  (HI.sum (range n) fun t p => (H t (mem_range.1 p) i j k f' g' h' l' Ψ).cm (c t)).cg
    (fun X => by isimp [lin, NS.sum_apply, NS.smul_apply, mul_sum, sum_mul]; exact sum_congr rfl fun _ _ => by ring) (by simp only [sum_mul, mul_assoc])
lemma Q4.s2 (H : ∀ t < n, Q4 v f (F t) h l (a t)) : Q4 v f (lin n c F) h l (∑ t ∈ range n, c t * a t) := fun i j k f' g' h' l' Ψ =>
  (HI.sum (range n) fun t p => (H t (mem_range.1 p) i j k f' g' h' l' Ψ).cm (c t)).cg
    (fun X => by isimp [lin, NS.sum_apply, NS.smul_apply, mul_sum, sum_mul]; exact sum_congr rfl fun _ _ => by ring) (by simp only [sum_mul, mul_assoc])
lemma Q4.s3 (H : ∀ t < n, Q4 v f g (F t) l (a t)) : Q4 v f g (lin n c F) l (∑ t ∈ range n, c t * a t) := fun i j k f' g' h' l' Ψ =>
  (HI.sum (range n) fun t p => (H t (mem_range.1 p) i j k f' g' h' l' Ψ).cm (c t)).cg
    (fun X => by isimp [lin, NS.sum_apply, NS.smul_apply, mul_sum, sum_mul]; exact sum_congr rfl fun _ _ => by ring) (by simp only [sum_mul, mul_assoc])
lemma Q4.s4 (H : ∀ t < n, Q4 v f g h (F t) (a t)) : Q4 v f g h (lin n c F) (∑ t ∈ range n, c t * a t) := …  -- left out, as it's much like another proof
end
def eri (b : ℝ) (g h : G) := ov g (gc (kg b 1) h)
lemma Q4.g {b : ℝ} {f g h l : G} (pf : max 0 (-b) < f.a) (pg : max 0 (-b) < g.a) (ph : max 0 (-b) < h.a) (pl : max 0 (-b) < l.a) :
    Q4 (fun r => exp (-(b * ‖r‖ ^ 2))) (gv f) (gv g) (gv h) (gv l) (eri b (gm f h) (gm g l)) := by
  intro i j n f' g' h' l' Ψ
  --> i j : Fin 46;  n : i ≠ j;  f' g' h' l' : V;  Ψ : W
  --> ⊢ HI (fun X => ((((e i) (gv f)) f') ((((e j) (gv g)) g') Ψ)) X * ((((e i) (gv h)) h') ((((e j) (gv l)) l') Ψ)) X * (fun r => rexp (-(b * ‖r‖ ^ 2))) (X i - X j)) (eri b (gm f h) (gm g l) * ⟪Ψ, (((e i) f') h') ((((e j) g') l') Ψ)⟫)
  have b0 := le_max_left 0 (-b); have b1 := le_max_right 0 (-b); generalize max 0 (-b) = B at *
  --> B : ℝ;  pf : B < f.a;  pg : B < g.a;  ph : B < h.a;  pl : B < l.a;  b0 : 0 ≤ B;  b1 : -b ≤ B
  have hat {f : G} (p : B < f.a) : ∃ F : V, ∀ x, gv f x = exp (-(B * ‖x‖ ^ 2)) * F x := by
    have q : 0 < (kg (-B) 1).a + f.a := show 0 < -B + f.a by linarith
    exact ⟨gv (gm (kg (-B) 1) f), fun x => by rw [gv_apply (b0.trans_lt p), gv_apply (g := gm ..) q, gm_f q, kg_f, one_mul, ← mul_assoc, ← exp_add]; /-> x : Space  ⊢ f.f x = rexp (-(B * ‖x‖ ^ 2) + -(-B * ‖x‖ ^ 2)) * f.f x -/ simp⟩
  obtain ⟨F, hF⟩ := hat pf; obtain ⟨G, hG⟩ := hat pg; obtain ⟨H, hH⟩ := hat ph; obtain ⟨L, hL⟩ := hat pl
  --> F : V;  hF : ∀ (x : Space), (gv f) x = rexp (-(B * ‖x‖ ^ 2)) * F x;  G : V
  --> hG : ∀ (x : Space), (gv g) x = rexp (-(B * ‖x‖ ^ 2)) * G x;  H : V
  --> hH : ∀ (x : Space), (gv h) x = rexp (-(B * ‖x‖ ^ 2)) * H x;  L : V
  --> hL : ∀ (x : Space), (gv l) x = rexp (-(B * ‖x‖ ^ 2)) * L x
  obtain ⟨v, hv⟩ : ∃ v : Space → Space → ℝ, ∀ x y, v x y = exp (-(B * ‖x‖ ^ 2)) * exp (-(B * ‖x‖ ^ 2)) * (exp (-(B * ‖y‖ ^ 2)) * exp (-(B * ‖y‖ ^ 2)) * exp (-(b * ‖x - y‖ ^ 2))) := ⟨_, fun _ _ => rfl⟩
  have vb : BC fun z : Space × Space => v z.1 z.2 := by
    simp only [hv]; refine ⟨by fun_prop, 1, fun z => ?_⟩
    --> z : Space × Space
    --> ⊢ |(fun z => rexp (-(B * ‖z.1‖ ^ 2)) * rexp (-(B * ‖z.1‖ ^ 2)) * (rexp (-(B * ‖z.2‖ ^ 2)) * rexp (-(B * ‖z.2‖ ^ 2)) * rexp (-(b * ‖z.1 - z.2‖ ^ 2)))) z| ≤ 1
    simp only [← exp_add, abs_exp, exp_le_one_iff]
    --> ⊢ -(B * ‖z.1‖ ^ 2) + -(B * ‖z.1‖ ^ 2) + (-(B * ‖z.2‖ ^ 2) + -(B * ‖z.2‖ ^ 2) + -(b * ‖z.1 - z.2‖ ^ 2)) ≤ 0
    have := congrArg (B * ·) (parallelogram_law_with_norm ℝ z.1 z.2)
    --> this : B * (‖z.1 + z.2‖ ^ 2 + ‖z.1 - z.2‖ ^ 2) = B * (2 * (‖z.1‖ ^ 2 + ‖z.2‖ ^ 2))
    linarith [mul_nonneg b0 (sq_nonneg ‖z.1 + z.2‖), mul_le_mul_of_nonneg_right b1 (sq_nonneg ‖z.1 - z.2‖)]
  have hU : BC fun x => ∫ y, G y * L y * v x y := (((((G * L).nice.comp continuous_snd).mul vb)).integral (ν := fun _ => 0) (by simp) (by simp)).bc
  have bU := hU.comp (continuous_apply (A := fun _ : Fin 46 => Space) i)
  --> bU : BC fun x => ∫ (y : Space), G y * L y * v (x i) y
  have iv (P : W) : Integrable fun X => P X * v (X i) (X j) := (vb.comp (p := fun X : Cf => (X i, X j)) (by fun_prop)).int P.int
  refine (hi (iv (e j G g' (e i F f' Ψ) * e j L l' (e i H h' Ψ)))).cg (fun X => by simp only [NS.mul_apply, e_comm n.symm, ee_apply n, hF, hG, hH, hL, hv]; ring) ?_
  --> ⊢ eri b (gm f h) (gm g l) * … = ∫ (x : Cf), ((((e j) G) g') ((((e i) F) f') Ψ) * (((e j) L) l') ((((e i) H) h') Ψ)) x * v (x i) (x j)
  simp only [NS.mul_apply]
  --> ⊢ … = ∫ (x : Cf), ((((e j) G) g') ((((e i) F) f') Ψ)) x * ((((e j) L) l') ((((e i) H) h') Ψ)) x * v (x i) (x j)
  rw [step j (fun X => v (X i) (X j)) (fun X => ∫ y, G y * L y * v (X i) y) _ _ _ _ _ _ (fun X => by simp [n]) (iv (_ * _)) bU,
    ← e_comm n, step i (fun X => ∫ y, G y * L y * v (X i) y) (fun _ => ∫ x, F x * H x * ∫ y, G y * L y * v x y) _ _ _ _ _ _ (fun X => by simp) (bU.int (NS.int (_ * _))) (BC.const _),
    integral_mul_const, mul_comm, idef]
  --> ⊢ (∫ (x : Cf), Ψ x * ((((e i) f') h') ((((e j) g') l') Ψ)) x) * eri b (gm f h) (gm g l) = (∫ (a : Cf), Ψ a * ((((e i) f') h') ((((e j) g') l') Ψ)) a) * ∫ (x : Space), F x * H x * ∫ (y : Space), G y * L y * v x y
  congr 1
  --> ⊢ eri b (gm f h) (gm g l) = ∫ (x : Space), F x * H x * ∫ (y : Space), G y * L y * v x y
  have I {p q : Q.G} (k : 0 < p.a + q.a) : ∫ x, p.f x * q.f x = ov p q := by simp only [← gm_f k, ← gv_apply (g := gm p q) k]; /-> ⊢ ∫ (x : Space), (gv (gm p q)) x = ov p q -/ exact gv_int k
  have k1 : 0 < b + (g.a + l.a) := by linarith
  have k2 : -2 * B ≤ hm b (g.a + l.a) := by rw [hm, le_div_iff₀ k1]; /-> ⊢ -2 * B * (b + (g.a + l.a)) ≤ b * (g.a + l.a) -/ nlinarith
  rw [eri, ← I (show 0 < f.a + h.a + hm b (g.a + l.a) by linarith)]; congr 1; ext x
  --> x : Space  ⊢ (gm f h).f x * (gc (kg b 1) (gm g l)).f x = F x * H x * ∫ (y : Space), G y * L y * v x y
  rw [show (gc (kg b 1) (gm g l)).f x = ov (gat x b 1) (gm g l) by generalize gm g l = q; rw [Q.G.f, Q.G.ns]; simp only [ov, Q.G.q, gm, gc, d2, gat, kg, zero_add]; /-> q : G  ⊢ 1 * q.c * √(π / (b + q.a)) ^ 3 * rexp (-(hm b q.a * ((x.ofLp 0 - q.x) ^ 2 + (x.ofLp 1 - q.y) ^ 2 + (x.ofLp 2 - q.z) ^ 2))) = 1 * q.c * rexp (-(hm b q.a * ((x.ofLp 0 - q.x) ^ 2 + (x.ofLp 1 - q.y) ^ 2 + (x.ofLp 2 - q.z) ^ 2))) * √(π / (b + q.a)) ^ 3 -/ ring,
    ← I k1, ← integral_const_mul, ← integral_const_mul]; congr 1; ext y
  --> y : Space  ⊢ (gm f h).f x * ((gat x b 1).f y * (gm g l).f y) = F x * H x * (G y * L y * v x y)
  rw [gm_f (by linarith), gm_f (by linarith), ← gv_apply (b0.trans_lt pf), ← gv_apply (b0.trans_lt pg), ← gv_apply (b0.trans_lt ph), ← gv_apply (b0.trans_lt pl), hF, hG, hH, hL, hv,
    Q.G.f, gat_p, gat_a, gat_c, norm_sub_rev]; /-> ⊢ rexp (-(B * ‖x‖ ^ 2)) * F x * (rexp (-(B * ‖x‖ ^ 2)) * H x) * (1 * rexp (-(b * ‖x - y‖ ^ 2)) * (rexp (-(B * ‖y‖ ^ 2)) * G y * (rexp (-(B * ‖y‖ ^ 2)) * L y))) = F x * H x * (G y * L y * (rexp (-(B * ‖x‖ ^ 2)) * rexp (-(B * ‖x‖ ^ 2)) * (rexp (-(B * ‖y‖ ^ 2)) * rexp (-(B * ‖y‖ ^ 2)) * rexp (-(b * ‖x - y‖ ^ 2))))) -/ ring
def cD (d : ℕ → DP) (gg xx : ℕ → ℕ → ℕ → ℕ → ℝ) := ∑ A ∈ range 6, ∑ B ∈ range 6, if A = B then 2 * (d A).Eh else
  ∑ a ∈ range 5, ∑ b ∈ range 5, (|gg A B a b| * 6 + |xx A B a b| * 6)
lemma dmain (s : St Ψ) (d : ℕ → DP) (g : ∀ A < 6, (d A).Good) (k : ℕ → Space → ℝ) (ι : Space → ℝ) (L : ℕ → ℕ → ℕ → V) (g4 x4 : ℕ → ℕ → ℕ → ℕ → ℕ → ℕ → ℝ) (gg xx : ℕ → ℕ → ℕ → ℕ → ℝ)
    (hk : ∀ A r, k 0 r = (d A).k r) (hk1 : ∀ r, k 1 r = 1) (e1 : ∀ s x y, k s (x - y) = k s (y - x)) (e2 : ∀ x y, ι (x - y) = ι (y - x))
    (L0 : ∀ A a, L A a 0 = (d A).κ a • (d A).u a) (L1 : ∀ A a, L A a 1 = (d A).z a) (hg : ∀ A, (d A).gg = gg A A) (hx : ∀ A, (d A).xx = xx A A)
    (eg : ∀ A B a b, gg A B a b = ∑ s ∈ range 2, ∑ t ∈ range 2, g4 A B a b s t) (ex : ∀ A B a b, xx A B a b = ∑ s ∈ range 2, ∑ t ∈ range 2, x4 A B a b s t)
    (hQ : ∀ A < 6, ∀ B < 6, ∀ a b, ∀ s < 2, ∀ t < 2, Q4 (fun r => k s r * (k t r * ι r)) ((d B).u 0) (L B b t) ((d A).u 0) (L A a s) (g4 A B a b s t) ∧
      Q4 (fun r => k s r * (k t r * ι r)) (L B b t) ((d B).u 0) ((d A).u 0) (L A a s) (x4 A B a b s t))
    (v : Space → ℝ) (hv : ∀ r, 0 < v r ∧ 1 ≤ v r * ι r) {E : ℝ} (hE : HI (fun X => Ψ X * Ψ X * ∑ i, ∑ j ∈ Iio i, v (X i - X j)) E) :
    Up Ψ (fun ψ => ∑ A ∈ range 6, (d A).q ψ) (E + cD d gg xx) := by
  refine (Up.sum (range 6) fun A h => (d A).up s (g A (mem_range.1 h))).mono (fun _ => le_rfl) ?_
  --> ⊢ ∑ i ∈ range 6, (2 * (d i).Y Ψ - (d i).X Ψ + 2 * (d i).Eh) ≤ E + cD d gg xx
  have Q {v f g h l a} (q : Q4 v f g h l a) (f' g' h' l' : V) : HI (fun X => ∑ i, ∑ j ∈ univ.erase i, e i f f' (e j g g' Ψ) X * e i h h' (e j l l' Ψ) X * v (X i - X j)) (a * Ga Ψ f' h' g' l') := by
    simp only [← Ga_eq, mul_sum]; /-> ⊢ HI … (∑ x, ∑ i ∈ univ.erase x, a * ⟪Ψ, (((e x) f') h') ((((e i) g') l') Ψ)⟫) -/ exact HI.sum _ fun i _ => HI.sum _ fun j hj => q i j (mem_erase.1 hj).1.symm f' g' h' l' Ψ
  obtain ⟨T, hT⟩ : ∃ T : ℕ → ℕ → Fin 46 → Fin 46 → Cf → ℝ, ∀ A a i j X, T A a i j X = ∑ s ∈ range 2, k s (X i - X j) * e i ((d A).u 0) ((d A).u 0) (e j (L A a s) ((d A).u a) Ψ) X := ⟨_, by intros; /-> A✝ a✝ : ℕ;  i✝ j✝ : Fin 46;  X✝ : Cf  ⊢ ?m.365 A✝ a✝ i✝ j✝ X✝ = ∑ s ∈ range 2, k s (X✝ i✝ - X✝ j✝) * ((((e i✝) ((d A✝).u 0)) ((d A✝).u 0)) ((((e j✝) (L A✝ a✝ s)) ((d A✝).u a✝)) Ψ)) X✝ -/ rfl⟩
  have Y (A) : HI (fun X => ∑ a ∈ range 5, ∑ i, ∑ j ∈ univ.erase i, Ψ X * T A a i j X) ((d A).Y Ψ) := HI.sum _ fun a _ => by
    --> A a : ℕ;  x✝ : a ∈ range 5
    --> ⊢ HI (fun X => ∑ i, ∑ j ∈ univ.erase i, Ψ X * T A a i j X) ((d A).κ a * Yv Ψ (d A).k ((d A).u 0) ((d A).u a) + Ga Ψ ((d A).u 0) ((d A).u 0) ((d A).z a) ((d A).u a))
    simp only [Yv, ← Ga_eq, mul_sum, ← sum_add_distrib]
    --> ⊢ HI … (∑ x, ∑ x_1 ∈ univ.erase x, (((d A).κ a * ∫ (X : Cf), Ψ X * ((((e x) ((d A).u 0)) ((d A).u 0)) ((((e x_1) ((d A).u a)) ((d A).u a)) Ψ)) X * (d A).k (X x - X x_1)) + ⟪Ψ, (((e x) ((d A).u 0)) ((d A).u 0)) ((((e x_1) ((d A).z a)) ((d A).u a)) Ψ)⟫))
    exact HI.sum _ fun i _ => HI.sum _ fun j _ => (((hi (((d A).k.bc.comp (p := fun X : Cf => X i - X j) (by fun_prop)).int (hin _ _).1)).cm _).add (hin _ _)).cg
      (fun X => by isimp [hT, sum_range_succ, sum_range_zero, hk A, hk1, L0, L1, NS.smul_apply]; ring) rfl
  have XX (A) (hA : A ∈ range 6) (B) (hB : B ∈ range 6) (a b) : HI (fun X => ∑ i, ∑ j ∈ univ.erase i, ι (X i - X j) * (T B b i j X + T B b j i X) * T A a i j X)
      (gg A B a b * Ga Ψ ((d B).u 0) ((d A).u 0) ((d B).u b) ((d A).u a) + xx A B a b * Ga Ψ ((d B).u b) ((d A).u 0) ((d B).u 0) ((d A).u a)) := by
    have q := fun s (p : s ∈ range 2) t (q : t ∈ range 2) => hQ A (mem_range.1 hA) B (mem_range.1 hB) a b s (mem_range.1 p) t (mem_range.1 q)
    --> q : ∀ s ∈ range 2, ∀ t ∈ range 2, Q4 (fun r => k s r * (k t r * ι r)) ((d B).u 0) (L B b t) ((d A).u 0) (L A a s) (g4 A B a b s t) ∧ Q4 (fun r => k s r * (k t r * ι r)) (L B b t) ((d B).u 0) ((d A).u 0) (L A a s) (x4 A B a b s t)
    refine (HI.sum (range 2) fun s x => HI.sum (range 2) fun t y => (Q (q s x t y).1 ((d B).u 0) ((d B).u b) ((d A).u 0) ((d A).u a)).add
      (Q (q s x t y).2 ((d B).u b) ((d B).u 0) ((d A).u 0) ((d A).u a))).cg (fun X => ?_) (by simp only [eg, ex, sum_mul, sum_add_distrib])
    --> X : Cf  ⊢ (long)
    simp only [← sum_add_distrib, sum_comm (s := range _) (t := (_ : Finset (Fin 46)))]
    refine sum_congr rfl fun i _ => sum_congr rfl fun j hj => ?_
    --> i : Fin 46;  x✝ : i ∈ univ;  j : Fin 46;  hj : j ∈ univ.erase i  ⊢ (long)
    simp only [hT, sum_range_succ, sum_range_zero, e_comm (mem_erase.1 hj).1, e1 _ (X j) (X i)]; ring
  have H := (HI.sum (range 6) fun A p => ((Y A).cm 2).sub (HI.sum (range 6) fun B q => HI.sum (range 5) fun a _ => HI.sum (range 5) fun b _ => XX A p B q a b)).le hE fun X => by
    --> X : Cf
    --> ⊢ ∑ i ∈ range 6, (2 * ∑ a ∈ range 5, ∑ i_1, ∑ j ∈ univ.erase i_1, Ψ X * T i a i_1 j X - ∑ i_1 ∈ range 6, ∑ i_2 ∈ range 5, ∑ i_3 ∈ range 5, ∑ i_4, ∑ j ∈ univ.erase i_4, ι (X i_4 - X j) * (T i_1 i_3 i_4 j X + T i_1 i_3 j i_4 X) * T i i_2 i_4 j X) ≤ Ψ X * Ψ X * ∑ i, ∑ j < i, v (X i - X j)
    obtain ⟨Θ, hΘ⟩ : ∃ Θ : Fin 46 → Fin 46 → ℝ, ∀ i j, Θ i j = ∑ A ∈ range 6, ∑ a ∈ range 5, T A a i j X := ⟨_, fun _ _ => rfl⟩
    refine le_of_eq_of_le (b := ∑ i, ∑ j ∈ univ.erase i, (2 * Ψ X * Θ i j - ι (X i - X j) * (Θ i j + Θ j i) * Θ i j)) ?_ ?_
    --> ⊢ … = ∑ i, ∑ j ∈ univ.erase i, (2 * Ψ X * Θ i j - ι (X i - X j) * (Θ i j + Θ j i) * Θ i j)
    · simp only [mul_sum, sum_comm (s := range _) (t := (_ : Finset (Fin 46))), ← sum_sub_distrib]
      --> ⊢ ∑ x, ∑ y ∈ univ.erase x, ∑ x_1 ∈ range 6, (∑ i ∈ range 5, 2 * (Ψ X * T x_1 i x y X) - ∑ x_2 ∈ range 6, ∑ x_3 ∈ range 5, ∑ x_4 ∈ range 5, ι (X x - X y) * (T x_2 x_4 x y X + T x_2 x_4 y x X) * T x_1 x_3 x y X) = …
      refine sum_congr rfl fun i _ => sum_congr rfl fun j hj => ?_
      --> i : Fin 46;  x✝ : i ∈ univ;  j : Fin 46;  hj : j ∈ univ.erase i
      --> ⊢ ∑ x ∈ range 6, (∑ i_1 ∈ range 5, 2 * (Ψ X * T x i_1 i j X) - ∑ x_1 ∈ range 6, ∑ x_2 ∈ range 5, ∑ x_3 ∈ range 5, ι (X i - X j) * (T x_1 x_3 i j X + T x_1 x_3 j i X) * T x x_2 i j X) = 2 * Ψ X * Θ i j - …
      generalize hS : Θ i j + Θ j i = S
      --> S : ℝ;  hS : Θ i j + Θ j i = S  ⊢ … = 2 * Ψ X * Θ i j - ι (X i - X j) * S * Θ i j
      rw [hΘ, mul_sum, mul_sum, ← sum_sub_distrib]; refine sum_congr rfl fun A _ => ?_
      --> A : ℕ;  x✝ : A ∈ range 6
      --> ⊢ ∑ i_1 ∈ range 5, 2 * (Ψ X * T A i_1 i j X) - ∑ x ∈ range 6, ∑ x_1 ∈ range 5, ∑ x_2 ∈ range 5, ι (X i - X j) * (T x x_2 i j X + T x x_2 j i X) * T A x_1 i j X = 2 * Ψ X * ∑ a ∈ range 5, T A a i j X - ι (X i - X j) * S * ∑ a ∈ range 5, T A a i j X
      rw [mul_sum, mul_sum, sum_comm]; congr 1
      --> ⊢ ∑ i_1 ∈ range 5, 2 * (Ψ X * T A i_1 i j X) = ∑ i_1 ∈ range 5, 2 * Ψ X * T A i_1 i j X
      · exact sum_congr rfl fun _ _ => by ring
      --> ⊢ ∑ y ∈ range 5, ∑ x ∈ range 6, ∑ x_1 ∈ range 5, ι (X i - X j) * (T x x_1 i j X + T x x_1 j i X) * T A y i j X = ∑ i_1 ∈ range 5, ι (X i - X j) * S * T A i_1 i j X
      refine sum_congr rfl fun a _ => ?_
      --> a : ℕ;  x✝ : a ∈ range 5
      --> ⊢ ∑ x ∈ range 6, ∑ x_1 ∈ range 5, … * T A a i j X = ι (X i - X j) * S * T A a i j X
      simp only [← hS, hΘ, ← sum_add_distrib, mul_sum, sum_mul]
    --> ⊢ ∑ i, ∑ j ∈ univ.erase i, (2 * Ψ X * Θ i j - ι (X i - X j) * (Θ i j + Θ j i) * Θ i j) ≤ …
    rw [off_lt]; simp only [mul_sum]; refine sum_le_sum fun i _ => sum_le_sum fun j _ => ?_
    --> i : Fin 46;  x✝¹ : i ∈ univ;  j : Fin 46;  x✝ : j ∈ Iio i
    --> ⊢ 2 * Ψ X * Θ i j - … + (2 * Ψ X * Θ j i - ι (X j - X i) * (Θ j i + Θ i j) * Θ j i) ≤ Ψ X * Ψ X * v (X i - X j)
    rw [e2 (X j)]; obtain ⟨p, q⟩ := hv (X i - X j)
    --> p : 0 < v (X i - X j);  q : 1 ≤ v (X i - X j) * ι (X i - X j)
    --> ⊢ … + (2 * Ψ X * Θ j i - ι (X i - X j) * (Θ j i + Θ i j) * Θ j i) ≤ Ψ X * Ψ X * v (X i - X j)
    refine le_of_mul_le_mul_left ?_ p
    --> ⊢ v (X i - X j) * (… + …) ≤ v (X i - X j) * (Ψ X * Ψ X * v (X i - X j))
    linarith [sq_nonneg (v (X i - X j) * Ψ X - (Θ i j + Θ j i)), mul_le_mul_of_nonneg_left q (sq_nonneg (Θ i j + Θ j i))]
  --> H : ∑ i ∈ range 6, (2 * (d i).Y Ψ - ∑ i_1 ∈ range 6, ∑ i_2 ∈ range 5, ∑ i_3 ∈ range 5, (gg i i_1 i_2 i_3 * Ga Ψ ((d i_1).u 0) ((d i).u 0) ((d i_1).u i_3) ((d i).u i_2) + xx i i_1 i_2 i_3 * Ga Ψ ((d i_1).u i_3) ((d i).u 0) ((d i_1).u 0) ((d i).u i_2))) ≤ E
  refine le_trans ?_ (add_le_add H le_rfl)
  --> ⊢ … ≤ ∑ i ∈ range 6, (2 * (d i).Y Ψ - ∑ i_1 ∈ range 6, ∑ i_2 ∈ range 5, ∑ i_3 ∈ range 5, (gg i i_1 i_2 i_3 * Ga Ψ ((d i_1).u 0) ((d i).u 0) ((d i_1).u i_3) ((d i).u i_2) + xx i i_1 i_2 i_3 * Ga Ψ ((d i_1).u i_3) ((d i).u 0) ((d i_1).u 0) ((d i).u i_2))) + cD d gg xx
  rw [cD, ← sum_add_distrib]; refine sum_le_sum fun A hA => ?_
  --> A : ℕ;  hA : A ∈ range 6
  --> ⊢ 2 * (d A).Y Ψ - (d A).X Ψ + 2 * (d A).Eh ≤ 2 * (d A).Y Ψ - ∑ i ∈ range 6, ∑ i_1 ∈ range 5, ∑ i_2 ∈ range 5, (gg A i i_1 i_2 * Ga Ψ ((d i).u 0) ((d A).u 0) ((d i).u i_2) ((d A).u i_1) + xx A i i_1 i_2 * Ga Ψ ((d i).u i_2) ((d A).u 0) ((d i).u 0) ((d A).u i_1)) + ∑ B ∈ range 6, if A = B then 2 * (d A).Eh else ∑ a ∈ range 5, ∑ b ∈ range 5, (|gg A B a b| * 6 + |xx A B a b| * 6)
  rw [sub_add, sub_add, ← sum_sub_distrib]; apply sub_le_sub_left
  --> ⊢ ∑ x ∈ range 6, (∑ i ∈ range 5, ∑ i_1 ∈ range 5, (gg A x i i_1 * Ga Ψ ((d x).u 0) ((d A).u 0) ((d x).u i_1) ((d A).u i) + xx A x i i_1 * Ga Ψ ((d x).u i_1) ((d A).u 0) ((d x).u 0) ((d A).u i)) - if A = x then 2 * (d A).Eh else ∑ a ∈ range 5, ∑ b ∈ range 5, (|gg A x a b| * 6 + |xx A x a b| * 6)) ≤ (d A).X Ψ - 2 * (d A).Eh
  refine le_of_le_of_eq (sum_le_sum fun B hB => ?_) (sum_ite_eq_of_mem (range 6) A (fun _ => (d A).X Ψ - 2 * (d A).Eh) hA)
  --> B : ℕ;  hB : B ∈ range 6
  --> ⊢ (∑ i ∈ range 5, ∑ i_1 ∈ range 5, (gg A B i i_1 * Ga Ψ ((d B).u 0) ((d A).u 0) ((d B).u i_1) ((d A).u i) + xx A B i i_1 * Ga Ψ ((d B).u i_1) ((d A).u 0) ((d B).u 0) ((d A).u i)) - if A = B then 2 * (d A).Eh else ∑ a ∈ range 5, ∑ b ∈ range 5, (|gg A B a b| * 6 + |xx A B a b| * 6)) ≤ if A = B then (d A).X Ψ - 2 * (d A).Eh else 0
  split_ifs with h
  --> h : A = B  ⊢ … - 2 * (d A).Eh ≤ (d A).X Ψ - 2 * (d A).Eh
  · subst h; /-> hB : A ∈ range 6  ⊢ ∑ i ∈ range 5, ∑ i_1 ∈ range 5, (gg A A i i_1 * Ga Ψ ((d A).u 0) ((d A).u 0) ((d A).u i_1) ((d A).u i) + xx A A i i_1 * Ga Ψ ((d A).u i_1) ((d A).u 0) ((d A).u 0) ((d A).u i)) - 2 * (d A).Eh ≤ (d A).X Ψ - 2 * (d A).Eh -/ simp only [DP.X, hg, hx, le_rfl]
  --> h : ¬A = B
  --> ⊢ ∑ i ∈ range 5, ∑ i_1 ∈ range 5, (gg A B i i_1 * Ga Ψ ((d B).u 0) ((d A).u 0) ((d B).u i_1) ((d A).u i) + xx A B i i_1 * Ga Ψ ((d B).u i_1) ((d A).u 0) ((d B).u 0) ((d A).u i)) - ∑ a ∈ range 5, ∑ b ∈ range 5, (|gg A B a b| * 6 + |xx A B a b| * 6) ≤ 0
  rw [sub_nonpos]; refine sum_le_sum fun a ha => sum_le_sum fun b hb => (le_abs_self _).trans ((abs_add_le _ _).trans ?_)
  --> a : ℕ;  ha : a ∈ range 5;  b : ℕ;  hb : b ∈ range 5
  --> ⊢ |gg A B a b * Ga Ψ ((d B).u 0) ((d A).u 0) ((d B).u b) ((d A).u a)| + |xx A B a b * Ga Ψ ((d B).u b) ((d A).u 0) ((d B).u 0) ((d A).u a)| ≤ |gg A B a b| * 6 + |xx A B a b| * 6
  have a1 := (g A (mem_range.1 hA)).C; have b1 := (g B (mem_range.1 hB)).C
  --> a1 : Core (d A).u;  b1 : Core (d B).u
  simp only [abs_mul]
  --> ⊢ |gg A B a b| * |…| + |xx A B a b| * |…| ≤ |gg A B a b| * 6 + |xx A B a b| * 6
  exact add_le_add (mul_le_mul_of_nonneg_left (s.ga_le b1.n.le a1.n.le (b1.le (mem_range.1 hb)) (a1.le (mem_range.1 ha))) (abs_nonneg _))
    (mul_le_mul_of_nonneg_left (s.ga_le (b1.le (mem_range.1 hb)) a1.n.le b1.n.le (a1.le (mem_range.1 ha))) (abs_nonneg _))

lemma sing_W (j : Fin 46) (c : Cf → Space) (hc : Continuous c) (hu : ∀ X y, c (update X j y) = c X) (F : W) :
    Integrable fun X => F X * (1 / ‖X j - c X‖) := by
  obtain ⟨k, i, h⟩ := exk1
  --> k : Space → ℝ;  i : Integrable k volume;  h : ∀ (x : Space), 0 ≤ k x ∧ 1 / ‖x‖ ≤ 1 + k x
  have P : Wt (fun z : Space × Cf => ‖z.2‖) _ := (w0.nice.comp (p := fun z : Space × Cf => z.2 j) (by fun_prop)).mul'
    (F.nice.comp (p := fun z : Space × Cf => update z.2 j (z.1 + c z.2)) (by fun_prop)) fun z => by
      --> z : Space × Cf  ⊢ |‖z.2‖| ≤ 4 * (|‖z.2 j‖| + |‖update z.2 j (z.1 + c z.2)‖|)
      simp only [abs_norm]; /-> ⊢ ‖z.2‖ ≤ 4 * (‖z.2 j‖ + ‖update z.2 j (z.1 + c z.2)‖) -/ linarith [nup z.2 j (z.1 + c z.2), norm_nonneg z.2]
  --> P : Wt (fun z => ‖z.2‖) fun x => w0 (x.2 j) * F (update x.2 j (x.1 + c x.2))
  have m : MeasurePreserving (fun z : Cf × Space => (id z.1, z.2 - c z.1)) (volume.prod volume) (volume.prod volume) :=
    (MeasurePreserving.id _).skew_product (g := fun X y => y - c X) (Continuous.measurable (by unfold uncurry; fun_prop)) (ae_of_all _ fun X => map_sub_right_eq_self _ _)
  have a := (ji i P).swap
  --> a : Integrable ((fun z => k z.1 * (w0 (z.2 j) * F (update z.2 j (z.1 + c z.2)))) ∘ Prod.swap) (volume.prod volume)
  have b := (int_swap j ((m.integrable_comp a.1).2 a).swap).1.integral_prod_right
  --> b : Integrable (fun y => ∫ (x : Space), ((((fun z => k z.1 * (w0 (z.2 j) * F (update z.2 j (z.1 + c z.2)))) ∘ Prod.swap) ∘ fun z => (id z.1, z.2 - c z.1)) ∘ Prod.swap) ((x, y).2 j, update (x, y).2 j (x, y).1)) volume
  simp only [comp, Prod.swap, id, update_self, hu, sub_add_cancel, update_idem, update_eq_self, integral_const_mul, integral_mul_const,
    show ∫ x, w0 x = 1 from exw.choose_spec.2, one_mul] at b
  --> b : Integrable (fun y => k (y j - c y) * F y) volume
  refine (F.int.norm.add b.norm).mono' (F.int.1.mul (Measurable.aestronglyMeasurable (by fun_prop))) (ae_of_all _ fun X => ?_)
  --> X : Cf  ⊢ ‖F X * (1 / ‖X j - c X‖)‖ ≤ ((fun a => ‖F a‖) + fun a => ‖k (a j - c a) * F a‖) X
  simp only [Pi.add_apply, norm_mul, norm_of_nonneg (h _).1, norm_div, norm_one, norm_norm]
  --> ⊢ ‖F X‖ * (1 / ‖X j - c X‖) ≤ ‖F X‖ + k (X j - c X) * ‖F X‖
  nlinarith [(h (X j - c X)).2, norm_nonneg (F X)]
lemma sing_ee {i j : Fin 46} (n : i ≠ j) (F : W) : Integrable fun X => F X * (1 / ‖X i - X j‖) :=
  sing_W i (· j) (by fun_prop) (fun _ _ => update_of_ne n.symm ..) F
lemma ex_pot (Ψ : W) (v : Space → ℝ) (h : ∀ j, Integrable fun X => (Ψ * Ψ) X * v (X j)) :
    ∃ a, HI (fun X => Ψ X * Ψ X * ∑ j, v (X j)) a ∧ Ex Ψ (fun ψ => ∫ y, (ψ * ψ) y * v y) a :=
  ⟨_, (HI.sum univ fun j _ => hi (h j)).cg (fun _ => mul_sum ..) rfl,
    (HI.sum univ fun j _ => slice j (hi (h j))).cg (fun X => by simp only [dens, NS.mul_apply, sl_apply, update_self]) rfl⟩
def Vn (R : Space) (f : V) := ∫ y, f y * (1 / ‖R - y‖)
def Vk (p : ℝ) (R : Space) (f : V) := ∫ y, f y * cK p (‖R - y‖ ^ 2)
def Vnl (R : Space) : V →ₗ[ℝ] ℝ := ⟨⟨Vn R, fun f g => by simp only [Vn, NS.add_apply, add_mul]; /-> ⊢ ∫ (y : Space), f y * (1 / ‖R - y‖) + g y * (1 / ‖R - y‖) = (∫ (y : Space), f y * (1 / ‖R - y‖)) + ∫ (y : Space), g y * (1 / ‖R - y‖) -/ exact integral_add (sing_int ..) (sing_int ..)⟩,
  fun c f => by simp [Vn, mul_assoc, integral_const_mul]⟩
def Vkl (a : ℝ) (R : Space) : V →ₗ[ℝ] ℝ := ⟨⟨Vk √a R, fun f g => by
  --> ⊢ Vk (√a) R (f + g) = Vk (√a) R f + Vk (√a) R g
  simp only [Vk, NS.add_apply, add_mul]; /-> ⊢ ∫ (y : Space), f y * cK (√a) (‖R - y‖ ^ 2) + g y * cK (√a) (‖R - y‖ ^ 2) = (∫ (y : Space), f y * cK (√a) (‖R - y‖ ^ 2)) + ∫ (y : Space), g y * cK (√a) (‖R - y‖ ^ 2) -/ exact integral_add (cK_int (sqrt_nonneg _) ..) (cK_int (sqrt_nonneg _) ..)⟩,
  fun c f => by simp [Vk, mul_assoc, integral_const_mul]⟩
lemma ex_nuc (Ψ : W) (R : Space) : ∃ a, HI (fun X => Ψ X * Ψ X * ∑ j, 1 / ‖X j - R‖) a ∧ Ex Ψ (fun ψ => Vn R (ψ * ψ)) a := by
  simp only [Vn, norm_sub_rev R]
  --> ⊢ ∃ a, … ∧ Ex Ψ (fun ψ => ∫ (y : Space), (ψ * ψ) y * (1 / ‖y - R‖)) a
  exact ex_pot Ψ (fun y => 1 / ‖y - R‖) fun j => sing_W j (fun _ => R) continuous_const (fun _ _ => rfl) _
def DW (Ψ : Cf → ℝ) (D : Fin 46 → Fin 3 → W) := Differentiable ℝ Ψ ∧ ∀ j k X, fderiv ℝ Ψ X (Pi.single j (EuclideanSpace.single k 1)) = D j k X
lemma hd_slice {Ψ : Cf → ℝ} (h : Differentiable ℝ Ψ) (j k) (X : Cf) :
    HD k (fun y => Ψ (update X j y)) fun y => fderiv ℝ Ψ (update X j y) (Pi.single j (EuclideanSpace.single k 1)) := fun y => by
  --> ⊢ HasDerivAt (fun t => (fun y => Ψ (update X j y)) (y + t • ek k)) ((fun y => (fderiv ℝ Ψ (update X j y)) (Pi.single j (EuclideanSpace.single k 1))) y) 0
  refine HasDerivAt.congr_of_eventuallyEq ((h (update X j y)).hasFDerivAt.hasLineDerivAt (Pi.single j (ek k))) (Eventually.of_forall fun t => ?_)
  --> t : ℝ  ⊢ … t = (fun t => Ψ (update X j y + t • Pi.single j (ek k))) t
  simp only []; congr 1; funext i; /-> i : Fin 46  ⊢ update X j (y + t • ek k) i = (update X j y + t • Pi.single j (ek k)) i -/ by_cases e : i = j <;> simp [e]
lemma ex_kin {D} (h : DW Ψ D) : (∀ j X, sl j X Ψ ∈ C1) ∧ ∃ a, HI (kinetic (fun _ => 1) Ψ) a ∧ Ex Ψ (fun ψ => Kin ψ ψ) a := by
  have d (j X k) : HD k (sl j X Ψ) (sl j X (D j k)) := (hd_slice h.1 j k X).cg (by simp) (by simp [h.2])
  have c (j X) : sl j X Ψ ∈ C1 := fun k => ⟨_, d j X k⟩
  refine ⟨c, _, (HI.sum univ fun j _ => HI.sum univ fun k _ => (hin (D j k) (D j k)).cm (1 / 2)).cg (fun X => ?_) rfl,
    (HI.sum univ fun j _ => HI.sum univ fun k _ => (sl_inner j (D j k) (D j k)).cm (1 / 2)).cg (fun X => ?_) rfl⟩
  --> X : Cf  ⊢ kinetic (fun x => 1) (⇑Ψ) X = ∑ i, ∑ i_1, 1 / 2 * ((D i i_1) X * (D i i_1) X)
  · exact sum_congr rfl fun _ _ => sum_congr rfl fun _ _ => by rw [h.2]; /-> x✝³ : Fin 46;  x✝² : x✝³ ∈ univ;  x✝¹ : Fin 3;  x✝ : x✝¹ ∈ univ  ⊢ (D x✝³ x✝¹) X ^ 2 / (2 * (fun x => 1) x✝³) = 1 / 2 * ((D x✝³ x✝¹) X * (D x✝³ x✝¹) X) -/ ring
  --> X : Cf
  --> ⊢ dens Ψ (fun ψ => (Kin ψ) ψ) X = ∑ i, ∑ i_1, 1 / 2 * (w0 (X i) * ⟪(sl i X) (D i i_1), (sl i X) (D i i_1)⟫)
  · simp only [dens, Kin_def, dl_eq (c _ _), (d _ _ _).dv, mul_sum, mul_left_comm]
def POT (Z : ℕ → ℝ) (R : ℕ → Space) (En : ℝ) (X : Cf) := ∑ i, ∑ j ∈ Iio i, 1 / ‖X i - X j‖ - ∑ A ∈ range 16, Z A * ∑ j, 1 / ‖X j - R A‖ + En
abbrev mol := molecule 46 23 nuclei
lemma pauli_iff (Ψ : W) : Pauli 23 Ψ ↔ AS Ψ := by simp only [Pauli, AS, Anti, spin, decide_eq_decide]
lemma many (Z : ℕ → ℝ) (R : ℕ → Space) (En : ℝ) (hp : ∀ X, mol.potential X = POT Z R En X) {μ p ε κ cG cS Hn : ℝ} (μ0 : 0 ≤ μ) (p0 : 0 ≤ p) {H : V} {qG qD : V → ℝ}
    (hG : ∀ Ψ, St Ψ → ∀ E, HI (fun X => Ψ X * Ψ X * UG (fun r => cK μ (‖r‖ ^ 2)) Z R H Hn X) E → Up Ψ qG (E + cG))
    (hD : ∀ Ψ, St Ψ → ∀ E, HI (fun X => Ψ X * Ψ X * ∑ i, ∑ j ∈ Iio i, (cK p (‖X i - X j‖ ^ 2) - cK μ (‖X i - X j‖ ^ 2) + ε)) E → Up Ψ qD (E + cS))
    (n : ℕ) (w : ℕ → V) (h1 : ∀ ψ ∈ C1, 0 ≤ Kin ψ ψ + ⟪ψ * ψ, H⟫ - ∑ A ∈ range 16, Z A * (Vn (R A) (ψ * ψ) - Vk μ (R A) (ψ * ψ)) + 1 / 2 * qG ψ + qD ψ +
      κ * ⟪ψ, ψ⟫ + ∑ i ∈ range n, ⟪w i, ψ⟫ * ⟪w i, ψ⟫) {f : Cf → ℝ} (hf : mol.IsState f) :
    En - 1035 * ε - 23 * cK μ 0 - (∑ A ∈ range 16, ∑ B ∈ range 16, Z A * Z B * cK μ (‖R A - R B‖ ^ 2) + Hn + cG) / 2 - ∑ A ∈ range 16, Z A * H (R A) - cS
      - 46 * κ - ∑ i ∈ range n, 2 * ⟪w i, w i⟫ ≤ mol.energy f := by
  obtain ⟨f1, f2, f3, f4⟩ := hf
  --> f1 : ContDiff ℝ (↑⊤) f;  f2 : HasCompactSupport f;  f3 : mol.Allowed f
  --> f4 : ∫ (x : Fin 46 → Space), f x ^ 2 = 1
  have bd {f : Cf → ℝ} (h : HasCompactSupport f) : ∃ R, ∀ X, f X ≠ 0 → ‖X‖ ≤ R :=
    let ⟨R, k⟩ := h.isCompact.isBounded.exists_norm_le; ⟨R, fun X x => k X (subset_tsupport _ x)⟩
  have mk {f : Cf → ℝ} (c : Continuous f) (h : HasCompactSupport f) : ∃ Ψ : W, f = Ψ := by
    obtain ⟨R, k⟩ := bd h
    --> hp : ∀ (X : Fin 46 → Space), mol.potential X = POT Z R✝ En X
    --> hG : ∀ (Ψ : W), St Ψ → ∀ (E : ℝ), HI (fun X => Ψ X * Ψ X * UG (fun r => cK μ (‖r‖ ^ 2)) Z R✝ H Hn X) E → Up Ψ qG (E + cG)
    --> h1 : ∀ ψ ∈ C1, 0 ≤ (Kin ψ) ψ + ⟪ψ * ψ, H⟫ - ∑ A ∈ range 16, Z A * (Vn (R✝ A) (ψ * ψ) - Vk μ (R✝ A) (ψ * ψ)) + 1 / 2 * qG ψ + qD ψ + κ * ⟪ψ, ψ⟫ + ∑ i ∈ range n, ⟪w i, ψ⟫ * ⟪w i, ψ⟫
    --> R : ℝ;  k : ∀ (X : Cf), f X ≠ 0 → ‖X‖ ≤ R
    exact ⟨.mk f (BC.wt_of ⟨c, c.bounded_above_of_compact_support h⟩ R (by simpa using k)), by ext; /-> x✝ : Cf  ⊢ f x✝ = (NS.mk f ⋯) x✝ -/ simp⟩
  choose D hD' using fun (j : Fin 46) (k : Fin 3) => mk ((f1.continuous_fderiv (by simp)).clm_apply continuous_const) (f2.fderiv_apply ℝ (Pi.single j (EuclideanSpace.single k 1)))
  --> D : Fin 46 → Fin 3 → W
  --> hD' : ∀ (j : Fin 46) (k : Fin 3), (fun x => (fderiv ℝ f x) (Pi.single j (EuclideanSpace.single k 1))) = ⇑(D j k)
  obtain ⟨Ψ, rfl⟩ := mk f1.continuous f2
  --> Ψ : W;  f1 : ContDiff ℝ ↑⊤ ⇑Ψ;  f2 : HasCompactSupport ⇑Ψ;  f3 : mol.Allowed ⇑Ψ
  --> f4 : ∫ (x : Fin 46 → Space), Ψ x ^ 2 = 1
  --> hD' : ∀ (j : Fin 46) (k : Fin 3), (fun x => (fderiv ℝ (⇑Ψ) x) (Pi.single j (EuclideanSpace.single k 1))) = ⇑(D j k)
  --> ⊢ … ≤ mol.energy ⇑Ψ
  have s : St Ψ := ⟨(pauli_iff Ψ).1 f3, by simpa only [idef, pow_two] using f4, bd f2⟩
  obtain ⟨c1, T, T1, T2⟩ := ex_kin (Ψ := Ψ) (D := D) ⟨f1.differentiable (by simp), fun j k X => congrFun (hD' j k) X⟩
  --> c1 : ∀ (j : Fin 46) (X : Cf), (sl j X) Ψ ∈ C1;  T : ℝ;  T1 : HI (kinetic (fun x => 1) ⇑Ψ) T
  --> T2 : Ex Ψ (fun ψ => (Kin ψ) ψ) T
  have kb {p : ℝ} (h : 0 ≤ p) {g : Cf → Space} (c : Continuous g) : BC fun X => cK p (‖g X‖ ^ 2) := (cK_bc h).comp c
  choose N N1 N2 using fun A => ex_nuc Ψ (R A)
  --> N : ℕ → ℝ;  N1 : ∀ (A : ℕ), HI (fun X => Ψ X * Ψ X * ∑ j, 1 / ‖X j - R A‖) (N A)
  --> N2 : ∀ (A : ℕ), Ex Ψ (fun ψ => Vn (R A) (ψ * ψ)) (N A)
  choose M M1 M2 using fun A => ex_pot Ψ (fun y => cK μ (‖R A - y‖ ^ 2)) fun j => (kb μ0 (by fun_prop)).int (NS.int _)
  --> M : ℕ → ℝ;  M1 : ∀ (A : ℕ), HI (fun X => Ψ X * Ψ X * ∑ j, cK μ (‖R A - X j‖ ^ 2)) (M A)
  --> M2 : ∀ (A : ℕ), Ex Ψ (fun ψ => ∫ (y : Space), (ψ * ψ) y * cK μ (‖R A - y‖ ^ 2)) (M A)
  obtain ⟨h, H1, H2⟩ := ex_pot Ψ H fun j => (H.bc.comp (by fun_prop)).int (NS.int _)
  --> h : ℝ;  H1 : HI (fun X => Ψ X * Ψ X * ∑ j, H (X j)) h
  --> H2 : Ex Ψ (fun ψ => ∫ (y : Space), (ψ * ψ) y * H y) h
  have G1 := hi (BC.int (g := UG (fun r => cK μ (‖r‖ ^ 2)) Z R H Hn) (((((BC.sum _ fun i => .sum _ fun j => kb μ0 (by fun_prop)).sub (.mul (.const _)
    (.sum _ fun i => .sum _ fun j => .mul (.const _) (kb μ0 (by fun_prop))))).add (.const _)).sub (.mul (.const _)
    (.sub (.sum _ fun i => H.bc.comp (by fun_prop)) (.const _)))).add (.const _)) (hin Ψ Ψ).1)
  --> G1 : HI (fun x => Ψ x * Ψ x * UG (fun r => cK μ (‖r‖ ^ 2)) Z R H Hn x) (∫ (x : Cf), Ψ x * Ψ x * UG (fun r => cK μ (‖r‖ ^ 2)) Z R H Hn x)
  have S1 := hi (BC.int (g := fun X : Cf => ∑ i, ∑ j ∈ Iio i, (cK p (‖X i - X j‖ ^ 2) - cK μ (‖X i - X j‖ ^ 2) + ε))
    (.sum _ fun i => .sum _ fun j => ((kb p0 (by fun_prop)).sub (kb μ0 (by fun_prop))).add (.const _)) (hin Ψ Ψ).1)
  --> S1 : HI (fun x => Ψ x * Ψ x * ∑ i, ∑ j < i, (cK p (‖x i - x j‖ ^ 2) - cK μ (‖x i - x j‖ ^ 2) + ε)) (∫ (x : Cf), Ψ x * Ψ x * ∑ i, ∑ j < i, (cK p (‖x i - x j‖ ^ 2) - cK μ (‖x i - x j‖ ^ 2) + ε))
  have R1 := HI.sum univ fun i _ => HI.sum (Iio i) fun j hj => hi ((sing_ee (mem_Iio.1 hj).ne' (Ψ * Ψ)).sub ((kb p0 (g := fun X => X i - X j) (by fun_prop)).int (Ψ * Ψ).int))
  --> R1 : HI (fun x => ∑ i, ∑ i_1 < i, ((fun X => (Ψ * Ψ) X * (1 / ‖X i - X i_1‖)) - fun x => (Ψ * Ψ) x * cK p (‖x i - x i_1‖ ^ 2)) x) (∑ i, ∑ i_1 < i, ∫ (x : Cf), ((fun X => (Ψ * Ψ) X * (1 / ‖X i - X i_1‖)) - fun x => (Ψ * Ψ) x * cK p (‖x i - x i_1‖ ^ 2)) x)
  obtain ⟨r, r0, R1⟩ : ∃ r, 0 ≤ r ∧ HI (fun X => Ψ X * Ψ X * ∑ i, ∑ j ∈ Iio i, (1 / ‖X i - X j‖ - cK p (‖X i - X j‖ ^ 2))) r := by
    refine ⟨_, sum_nonneg fun i _ => sum_nonneg fun j hj => integral_nonneg_of_ae ?_, R1.cg (fun X => by simp only [mul_sum, mul_sub]; rfl) rfl⟩
    --> i : Fin 46;  x✝ : i ∈ univ;  j : Fin 46;  hj : j ∈ Iio i
    --> ⊢ 0 ≤ᵐ[volume] (fun X => (Ψ * Ψ) X * (1 / ‖X i - X j‖)) - fun x => (Ψ * Ψ) x * cK p (‖x i - x j‖ ^ 2)
    have := Measure.addHaar_submodule (volume : Measure Cf) (LinearMap.ker (LinearMap.proj (R := ℝ) (φ := fun _ : Fin 46 => Space) i - LinearMap.proj j)) fun h => by
      --> H1 : HI (fun X => Ψ X * Ψ X * ∑ j, H (X j)) h✝
      --> H2 : Ex Ψ (fun ψ => ∫ (y : Space), (ψ * ψ) y * H y) h✝
      --> h : (LinearMap.proj i - LinearMap.proj j).ker = ⊤  ⊢ False
      have := Submodule.eq_top_iff'.1 h (Pi.single i (ek 0)); /-> this : Pi.single i (ek 0) ∈ (LinearMap.proj i - LinearMap.proj j).ker -/ simp [(mem_Iio.1 hj).ne, ek] at this
    --> this : volume ↑(LinearMap.proj i - LinearMap.proj j).ker = 0
    filter_upwards [measure_eq_zero_iff_ae_notMem.1 this] with X hX
    --> X : Cf;  hX : X ∉ ↑(LinearMap.proj i - LinearMap.proj j).ker
    --> ⊢ 0 X ≤ ((fun X => (Ψ * Ψ) X * (1 / ‖X i - X j‖)) - fun x => (Ψ * Ψ) x * cK p (‖x i - x j‖ ^ 2)) X
    exact sub_nonneg.2 (mul_le_mul_of_nonneg_left (cK_le p0 (norm_pos_iff.2 hX)) (mul_self_nonneg _))
  have U := ((((((T2.add H2).add (Ex.sum (range 16) fun A _ => ((N2 A).cm (-Z A)).add ((M2 A).cm (Z A)))).up.add ((hG Ψ s _ G1).cm (c := 1 / 2) (by norm_num))).add
    (hD Ψ s _ S1)).add ((ex_one Ψ).cm κ).up).add (Up.sum (range n) fun i _ => (ex_ga Ψ (w i) (w i)).up.mono (fun _ => le_rfl) (s.a.le2 s.n _))).nn fun j X => by
    --> j : Fin 46;  X : Cf
    --> ⊢ 0 ≤ ((Kin ((sl j X) Ψ)) ((sl j X) Ψ) + ∫ (y : Space), ((sl j X) Ψ * (sl j X) Ψ) y * H y) + ∑ i ∈ range 16, (-Z i * Vn (R i) ((sl j X) Ψ * (sl j X) Ψ) + Z i * ∫ (y : Space), ((sl j X) Ψ * (sl j X) Ψ) y * cK μ (‖R i - y‖ ^ 2)) + 1 / 2 * qG ((sl j X) Ψ) + qD ((sl j X) Ψ) + κ * ⟪(sl j X) Ψ, (sl j X) Ψ⟫ + ∑ i ∈ range n, ⟪w i, (sl j X) Ψ⟫ * ⟪w i, (sl j X) Ψ⟫
    refine (h1 _ (c1 j X)).trans_eq ?_
    simp only [Vk, idef (_ * _) H, mul_sub, neg_mul, sum_sub_distrib, sum_add_distrib, sum_neg_distrib]; ring
  --> U : 0 ≤ T + h + ∑ i ∈ range 16, (-Z i * N i + Z i * M i) + 1 / 2 * ((∫ (x : Cf), Ψ x * Ψ x * UG (fun r => cK μ (‖r‖ ^ 2)) Z R H Hn x) + cG) + ((∫ (x : Cf), Ψ x * Ψ x * ∑ i, ∑ j < i, (cK p (‖x i - x j‖ ^ 2) - cK μ (‖x i - x j‖ ^ 2) + ε)) + cS) + κ * (46 * ⟪Ψ, Ψ⟫) + ∑ i ∈ range n, 2 * ⟪w i, w i⟫
  have E := ((((((T1.add H1).add (HI.sum (range 16) fun A _ => ((N1 A).cm (-Z A)).add ((M1 A).cm (Z A)))).add (G1.cm (1 / 2))).add S1).add R1).add
    ((hin Ψ Ψ).cm (En - 1035 * ε - 23 * cK μ 0 - (∑ A ∈ range 16, ∑ B ∈ range 16, Z A * Z B * cK μ (‖R A - R B‖ ^ 2) + Hn) / 2 - ∑ A ∈ range 16, Z A * H (R A))))
  rw [Particles.energy, (E.cg (fun X => ?_) rfl).2]
  --> ⊢ … ≤ ((T + h + ∑ i ∈ range 16, (-Z i * N i + Z i * M i) + 1 / 2 * ∫ (x : Cf), Ψ x * Ψ x * UG (fun r => cK μ (‖r‖ ^ 2)) Z R H Hn x) + ∫ (x : Cf), Ψ x * Ψ x * ∑ i, ∑ j < i, (cK p (‖x i - x j‖ ^ 2) - cK μ (‖x i - x j‖ ^ 2) + ε)) + r + (En - 1035 * ε - 23 * cK μ 0 - (∑ A ∈ range 16, ∑ B ∈ range 16, Z A * Z B * cK μ (‖R A - R B‖ ^ 2) + Hn) / 2 - ∑ A ∈ range 16, Z A * H (R A)) * ⟪Ψ, Ψ⟫
  · rw [s.n] at U ⊢; /-> U : 0 ≤ … + κ * (46 * 1) + ∑ i ∈ range n, 2 * ⟪w i, w i⟫  ⊢ (long) -/ linarith
  --> X : Fin 46 → Space  ⊢ (long)
  have a := off_lt fun i j => cK μ (‖X i - X j‖ ^ 2)
  --> a : ∑ i, ∑ j ∈ univ.erase i, cK μ (‖X i - X j‖ ^ 2) = ∑ i, ∑ j < i, (cK μ (‖X i - X j‖ ^ 2) + cK μ (‖X j - X i‖ ^ 2))
  --> ⊢ (long)
  rw [sum_congr rfl fun i _ => sum_congr (s₁ := Iio i) rfl fun j _ => by rw [norm_sub_rev (X j)]] at a
  --> a : … = ∑ i, ∑ j < i, (cK μ (‖X i - X j‖ ^ 2) + cK μ (‖X i - X j‖ ^ 2))  ⊢ (long)
  simp only [sum_erase_eq_sub (mem_univ _), sum_sub_distrib, sub_self, norm_zero, zero_pow two_ne_zero, sum_const, card_univ, Fintype.card_fin, nsmul_eq_mul, sum_add_distrib] at a
  --> a : ∑ x, ∑ j, cK μ (‖X x - X j‖ ^ 2) - ↑46 * cK μ 0 = ∑ x, ∑ x_1 < x, cK μ (‖X x - X x_1‖ ^ 2) + ∑ x, ∑ x_1 < x, cK μ (‖X x - X x_1‖ ^ 2)
  --> ⊢ (long)
  have b : ∑ i : Fin 46, ∑ j ∈ Iio i, ε = 1035 * ε := by
    simp only [sum_const, Fin.card_Iio, ← sum_smul]; rw [show ∑ i : Fin 46, (i : ℕ) = 1035 by decide]; /-> ⊢ 1035 • ε = 1035 * ε -/ simp
  rw [hp, POT, UG, sum_comm (t := range 16) (s := univ), show mol.mass = fun _ => 1 from rfl, pow_two]; generalize Ψ X * Ψ X = y
  --> y : ℝ  ⊢ (long)
  simp only [sum_add_distrib, sum_sub_distrib, b, mul_left_comm _ y, ← mul_sum, neg_mul, mul_neg, sum_neg_distrib, norm_sub_rev (R _) (X _)]
  push_cast at a; /-> a : ∑ x, ∑ j, cK μ (‖X x - X j‖ ^ 2) - 46 * cK μ 0 = …  ⊢ (long) -/ linear_combination (-y / 2) * a
end Q
end
end

section
open MeasureTheory Real Finset Filter Topology Function
open scoped RealInnerProductSpace BoundedContinuousFunction
open Numerics (bs toN fm Fn stp TT horner lookF lookC sqd kv errS errT errE boys)
noncomputable section
namespace Q
def oF (f : ℕ → ℝ) : G := ⟨f 0, f 1, f 2, f 3, f 4⟩
lemma nvol (a) : Numerics.vol a = √(π / a) ^ 3 := by simp only [Numerics.vol, Numerics.PI]; /-> ⊢ √(π / a) * √(π / a) * √(π / a) = √(π / a) ^ 3 -/ ring
lemma ndsq (f g : ℕ → ℝ) : Numerics.dsq (f 0) (f 1) (f 2) (g 0) (g 1) (g 2) = d2 (oF f) (oF g) := by simp only [Numerics.dsq, d2, oF, pow_two]
def fmul (f g : ℕ → ℝ) (k : ℕ) := Numerics.gmul k (f 0) (f 1) (f 2) (f 3) (f 4) (g 0) (g 1) (g 2) (g 3) (g 4)
def fconv (f g : ℕ → ℝ) (k : ℕ) := Numerics.gconv k (f 0) (f 1) (f 2) (f 3) (f 4) (g 0) (g 1) (g 2) (g 3) (g 4)
def fov (f g : ℕ → ℝ) := Numerics.gov (f 0) (f 1) (f 2) (f 3) (f 4) (g 0) (g 1) (g 2) (g 3) (g 4)
def fq (f : ℕ → ℝ) := f 4 * Numerics.vol (f 3)
lemma fq_eq (f) : fq f = (oF f).q := by rw [fq, nvol]; /-> ⊢ f 4 * √(π / f 3) ^ 3 = (oF f).q -/ rfl
lemma fmul_eq (f g) : oF (fmul f g) = gm (oF f) (oF g) := by simp [oF, fmul, Numerics.gmul, gm, ndsq, Numerics.hm, hm]
lemma fconv_eq (f g) : oF (fconv f g) = gc (oF f) (oF g) := by simp [oF, fconv, Numerics.gconv, gc, nvol, Numerics.hm, hm]
lemma fov_eq (f g) : fov f g = ov (oF f) (oF g) := by rw [fov, Numerics.gov, ndsq, nvol]; /-> ⊢ f 4 * g 4 * rexp (-(Numerics.hm (f 3) (g 3) * d2 (oF f) (oF g))) * √(π / (f 3 + g 3)) ^ 3 = ov (oF f) (oF g) -/ rfl
lemma cK_boys (p s : ℝ) : cK p s = 2 / √π * (p * boys 0 (p ^ 2 * s)) := by
  have := intervalIntegral.smul_integral_comp_mul_left (a := 0) (b := 1) (fun t : ℝ => exp (-(t ^ 2 * s))) p
  --> this : p • ∫ (x : ℝ) in 0..1, rexp (-((p * x) ^ 2 * s)) = ∫ (x : ℝ) in p * 0..p * 1, rexp (-(x ^ 2 * s))
  rw [mul_zero, mul_one] at this; rw [cK, ← this, boys, smul_eq_mul]; congr 3; ext t; simp; /-> this : p • ∫ (x : ℝ) in 0..1, rexp (-((p * x) ^ 2 * s)) = ∫ (x : ℝ) in 0..p, rexp (-(x ^ 2 * s));  t : ℝ  ⊢ (p * t) ^ 2 * s = p ^ 2 * s * t ^ 2 -/ ring
lemma ncK (p s) : Numerics.cK p s = cK p s := by
  unfold Numerics.cK; split_ifs with h
  --> h : s < 1e-20  ⊢ 2 / √Numerics.PI * (p * boys 0 (p ^ 2 * s)) = cK p s
  · rw [cK_boys]; /-> ⊢ 2 / √Numerics.PI * (p * boys 0 (p ^ 2 * s)) = 2 / √π * (p * boys 0 (p ^ 2 * s)) -/ rfl
  --> h : ¬s < 1e-20  ⊢ Numerics.erf (p * √s) / √s = cK p s
  have s0 : 0 < s := by linarith
  have := intervalIntegral.smul_integral_comp_mul_right (a := 0) (b := p) (fun t : ℝ => exp (-t ^ 2)) √s
  --> this : √s • ∫ (x : ℝ) in 0..p, rexp (-(x * √s) ^ 2) = ∫ (x : ℝ) in 0 * √s..p * √s, rexp (-x ^ 2)
  simp only [zero_mul, mul_pow, sq_sqrt s0.le] at this
  --> this : √s • ∫ (x : ℝ) in 0..p, rexp (-(x ^ 2 * s)) = ∫ (x : ℝ) in 0..p * √s, rexp (-x ^ 2)
  rw [Numerics.erf, ← this, cK, smul_eq_mul, mul_left_comm, mul_div_cancel_left₀ _ (sqrt_pos.2 s0).ne']

def vl (n : ℕ) : ℝ := n / 2 ^ 50
lemma vl_nn (n) : 0 ≤ vl n := by unfold vl; /-> ⊢ 0 ≤ ↑n / 2 ^ 50 -/ positivity
lemma vl_add (a b) : vl (a + b) = vl a + vl b := by simp [vl, add_div]
lemma bs_ok (x : ℝ) (k : ℕ) : ∀ n : ℕ, n ≤ x → x < n + 2 ^ k → (bs x n (2 ^ k / 2) k : ℝ) ≤ x ∧ x < bs x n (2 ^ k / 2) k + 1 := by
  induction k with
  --> ⊢ ∀ (n : ℕ), ↑n ≤ x → x < ↑n + 2 ^ 0 → ↑(bs x n (2 ^ 0 / 2) 0) ≤ x ∧ x < ↑(bs x n (2 ^ 0 / 2) 0) + 1
  | zero => intro n a b; rw [bs]; /-> n : ℕ;  a : ↑n ≤ x;  b : x < ↑n + 2 ^ 0  ⊢ ↑(if 0 = 0 then n else bs x (if x < ↑(n + 2 ^ 0 / 2) then n else n + 2 ^ 0 / 2) (2 ^ 0 / 2 / 2) (0 - 1)) ≤ x ∧ x < ↑(if 0 = 0 then n else bs x (if x < ↑(n + 2 ^ 0 / 2) then n else n + 2 ^ 0 / 2) (2 ^ 0 / 2 / 2) (0 - 1)) + 1 -/ simpa using ⟨a, by simpa using b⟩
  | succ k ih =>
    --> ih : ∀ (n : ℕ), ↑n ≤ x → x < ↑n + 2 ^ k → ↑(bs x n (2 ^ k / 2) k) ≤ x ∧ x < ↑(bs x n (2 ^ k / 2) k) + 1
    --> ⊢ ∀ (n : ℕ), ↑n ≤ x → x < ↑n + 2 ^ (k + 1) → ↑(bs x n (2 ^ (k + 1) / 2) (k + 1)) ≤ x ∧ x < ↑(bs x n (2 ^ (k + 1) / 2) (k + 1)) + 1
    intro n a b; rw [bs, if_neg (by simp), show 2 ^ (k + 1) / 2 = 2 ^ k by omega, Nat.add_sub_cancel]
    --> n : ℕ;  a : ↑n ≤ x;  b : x < ↑n + 2 ^ (k + 1)
    --> ⊢ ↑(bs x (if x < ↑(n + 2 ^ k) then n else n + 2 ^ k) (2 ^ k / 2) k) ≤ x ∧ x < ↑(bs x (if x < ↑(n + 2 ^ k) then n else n + 2 ^ k) (2 ^ k / 2) k) + 1
    rw [pow_succ] at b; /-> b : x < ↑n + 2 ^ k * 2 -/ split_ifs with h <;> apply ih <;> push_cast at * <;> linarith
lemma toN_ok {x : ℝ} (h : x ≤ 4000) : |vl (toN x) - max x 0| ≤ 1 / 2 ^ 50 := by
  have a := bs_ok (x * 1125899906842624 + 0.3183098861837907) 46 0
  --> a : ↑0 ≤ x * 1125899906842624 + 0.3183098861837907 → x * 1125899906842624 + 0.3183098861837907 < ↑0 + 2 ^ 46 → ↑(bs (x * 1125899906842624 + 0.3183098861837907) 0 (2 ^ 46 / 2) 46) ≤ x * 1125899906842624 + 0.3183098861837907 ∧ x * 1125899906842624 + 0.3183098861837907 < ↑(bs (x * 1125899906842624 + 0.3183098861837907) 0 (2 ^ 46 / 2) 46) + 1
  have b := bs_ok (x * 1125899906842624 + 0.3183098861837907) 62 0
  --> b : ↑0 ≤ x * 1125899906842624 + 0.3183098861837907 → x * 1125899906842624 + 0.3183098861837907 < ↑0 + 2 ^ 62 → ↑(bs (x * 1125899906842624 + 0.3183098861837907) 0 (2 ^ 62 / 2) 62) ≤ x * 1125899906842624 + 0.3183098861837907 ∧ x * 1125899906842624 + 0.3183098861837907 < ↑(bs (x * 1125899906842624 + 0.3183098861837907) 0 (2 ^ 62 / 2) 62) + 1
  rw [show 2 ^ 46 / 2 = 35184372088832 by norm_num, Nat.cast_zero] at a
  --> a : 0 ≤ … → … < 0 + 2 ^ 46 → ↑(bs … 0 35184372088832 46) ≤ … ∧ … < ↑(bs … 0 35184372088832 46) + 1
  rw [show 2 ^ 62 / 2 = 2305843009213693952 by norm_num, Nat.cast_zero] at b
  --> b : 0 ≤ … → … < 0 + 2 ^ 62 → ↑(bs … 0 2305843009213693952 62) ≤ … ∧ … < ↑(bs … 0 2305843009213693952 62) + 1
  simp only [toN, vl, abs_le]; split_ifs with p q
  --> p : x * 1125899906842624 + 0.3183098861837907 < 1
  --> ⊢ -(1 / 2 ^ 50) ≤ ↑0 / 2 ^ 50 - max x 0 ∧ ↑0 / 2 ^ 50 - max x 0 ≤ 1 / 2 ^ 50
  · rw [Nat.cast_zero]; /-> ⊢ -(1 / 2 ^ 50) ≤ 0 / 2 ^ 50 - max x 0 ∧ 0 / 2 ^ 50 - max x 0 ≤ 1 / 2 ^ 50 -/ rcases max_cases x 0 with k | k <;> constructor <;> linarith [k.1, k.2]
  --> p : ¬x * 1125899906842624 + 0.3183098861837907 < 1
  --> q : x * 1125899906842624 + 0.3183098861837907 < 70368744177664
  --> ⊢ -(1 / 2 ^ 50) ≤ ↑(bs (x * 1125899906842624 + 0.3183098861837907) 0 35184372088832 46) / 2 ^ 50 - max x 0 ∧ ↑(bs (x * 1125899906842624 + 0.3183098861837907) 0 35184372088832 46) / 2 ^ 50 - max x 0 ≤ 1 / 2 ^ 50
  · obtain ⟨_, _⟩ := a (by linarith) (by linarith); rw [max_eq_left (by linarith)]; /-> left✝ : ↑(bs (x * 1125899906842624 + 0.3183098861837907) 0 35184372088832 46) ≤ x * 1125899906842624 + 0.3183098861837907;  right✝ : x * 1125899906842624 + 0.3183098861837907 < ↑(bs (x * 1125899906842624 + 0.3183098861837907) 0 35184372088832 46) + 1  ⊢ -(1 / 2 ^ 50) ≤ … - x ∧ … - x ≤ 1 / 2 ^ 50 -/ constructor <;> linarith
  --> p : ¬x * 1125899906842624 + 0.3183098861837907 < 1
  --> q : ¬x * 1125899906842624 + 0.3183098861837907 < 70368744177664
  --> ⊢ -(1 / 2 ^ 50) ≤ ↑(bs (x * 1125899906842624 + 0.3183098861837907) 0 2305843009213693952 62) / 2 ^ 50 - max x 0 ∧ ↑(bs (x * 1125899906842624 + 0.3183098861837907) 0 2305843009213693952 62) / 2 ^ 50 - max x 0 ≤ 1 / 2 ^ 50
  · obtain ⟨_, _⟩ := b (by linarith) (by linarith); rw [max_eq_left (by linarith)]; /-> left✝ : ↑(bs (x * 1125899906842624 + 0.3183098861837907) 0 2305843009213693952 62) ≤ x * 1125899906842624 + 0.3183098861837907;  right✝ : x * 1125899906842624 + 0.3183098861837907 < ↑(bs (x * 1125899906842624 + 0.3183098861837907) 0 2305843009213693952 62) + 1  ⊢ -(1 / 2 ^ 50) ≤ … - x ∧ … - x ≤ 1 / 2 ^ 50 -/ constructor <;> linarith
lemma toN_ok' {x : ℝ} (p : 0 ≤ x) (h : x ≤ 4000) : |vl (toN x) - x| ≤ 1 / 2 ^ 50 := by simpa only [max_eq_left p] using toN_ok h
lemma fm_ok (a b : ℕ) : |vl (fm a b) - vl a * vl b| ≤ 2 / 2 ^ 50 := by
  have : fm a b * 2 ^ 50 ≤ a * b ∧ a * b ≤ (fm a b + 2) * 2 ^ 50 := by
    have e : a * b = (33554432 * (a / 33554432) + a % 33554432) * (33554432 * (b / 33554432) + b % 33554432) := by rw [Nat.div_add_mod, Nat.div_add_mod]
    have l := Nat.mul_le_mul (Nat.mod_lt a (y := 33554432) (by norm_num)).le (Nat.mod_lt b (y := 33554432) (by norm_num)).le
    --> l : a % 33554432 * (b % 33554432) ≤ 33554432 * 33554432
    rw [e, fm]; generalize a / 33554432 = x; generalize b / 33554432 = y; generalize a % 33554432 = u at *; generalize b % 33554432 = v at *
    --> x y u v : ℕ;  e : a * b = (33554432 * (a / 33554432) + u) * (33554432 * (b / 33554432) + v)
    --> l : u * v ≤ 33554432 * 33554432
    --> ⊢ (x * y + (x * v + u * y) / 33554432) * 2 ^ 50 ≤ (33554432 * x + u) * (33554432 * y + v) ∧ (33554432 * x + u) * (33554432 * y + v) ≤ (x * y + (x * v + u * y) / 33554432 + 2) * 2 ^ 50
    rw [show (33554432 * x + u) * (33554432 * y + v) = 2 ^ 50 * (x * y) + 33554432 * (x * v + u * y) + u * v by ring]; /-> ⊢ … ≤ 2 ^ 50 * (x * y) + 33554432 * (x * v + u * y) + u * v ∧ 2 ^ 50 * (x * y) + 33554432 * (x * v + u * y) + u * v ≤ … -/ omega
  have h1 : (fm a b : ℝ) * 2 ^ 50 ≤ a * b := by exact_mod_cast this.1
  have h2 : (a : ℝ) * b ≤ (fm a b + 2) * 2 ^ 50 := by exact_mod_cast this.2
  simp only [vl, abs_le]; /-> ⊢ -(2 / 2 ^ 50) ≤ ↑(fm a b) / 2 ^ 50 - ↑a / 2 ^ 50 * (↑b / 2 ^ 50) ∧ ↑(fm a b) / 2 ^ 50 - ↑a / 2 ^ 50 * (↑b / 2 ^ 50) ≤ 2 / 2 ^ 50 -/ constructor <;> linarith
lemma fm_ap {a : ℕ} {x e : ℝ} (h : |vl a - x| ≤ e) (b : ℕ) : |vl (fm a b) - x * vl b| ≤ 2 / 2 ^ 50 + e * vl b := by
  refine (abs_sub_le _ _ _).trans (add_le_add (fm_ok a b) ?_)
  --> ⊢ |vl a * vl b - x * vl b| ≤ e * vl b
  rw [← sub_mul, abs_mul, abs_of_nonneg (vl_nn b)]; /-> ⊢ |vl a - x| * vl b ≤ e * vl b -/ exact mul_le_mul_of_nonneg_right h (vl_nn _)
lemma fm_comm (a b) : fm a b = fm b a := by simp only [fm, mul_comm, add_comm]

def nd (s : ℕ) (t : ℝ) := if s = 0 then t else 1
@[fun_prop] lemma nd_c (s) : Continuous (nd s) := by unfold nd; split_ifs <;> fun_prop
lemma Fn_eq (s n x) : Fn s n x = ∫ t in (0 : ℝ)..1, nd s t ^ (2 * n) * exp (-x * nd s t ^ 2) := by unfold Fn nd boys; split_ifs <;> simp
def FI (s : ℕ) (f : ℝ → ℝ) (v : ℝ) := Continuous f ∧ ∫ t in (0 : ℝ)..1, f (nd s t) = v
section
variable {s : ℕ} {f g : ℝ → ℝ} {a b : ℝ}
lemma fi (s n x) : FI s (fun t => t ^ (2 * n) * exp (-x * t ^ 2)) (Fn s n x) := ⟨by fun_prop, (Fn_eq ..).symm⟩
lemma fic (s) (c : ℝ) : FI s (fun _ => c) c := ⟨by fun_prop, by simp⟩
lemma FI.ii (h : FI s f a) : IntervalIntegrable (fun t => f (nd s t)) volume 0 1 := (h.1.comp (nd_c s)).intervalIntegrable _ _
lemma FI.add (h : FI s f a) (k : FI s g b) : FI s (fun t => f t + g t) (a + b) := ⟨h.1.add k.1, by rw [intervalIntegral.integral_add h.ii k.ii, h.2, k.2]⟩
lemma FI.mc (h : FI s f a) (c : ℝ) : FI s (fun t => f t * c) (a * c) := ⟨h.1.mul continuous_const, by rw [intervalIntegral.integral_mul_const, h.2]⟩
lemma FI.le (h : FI s f a) (k : FI s g b) (l : ∀ t, 0 ≤ t → t ≤ 1 → f t ≤ g t) : a ≤ b := by
  rw [← h.2, ← k.2]; exact intervalIntegral.integral_mono_on zero_le_one h.ii k.ii fun t ht => by
    --> t : ℝ;  ht : t ∈ Set.Icc 0 1  ⊢ f (nd s t) ≤ g (nd s t)
    unfold nd; split_ifs; /-> h✝ : s = 0  ⊢ f t ≤ g t -/ exacts [l t ht.1 ht.2, l 1 zero_le_one le_rfl]
end
lemma Fn_nn (s n x) : 0 ≤ Fn s n x := (fic s 0).le (fi ..) fun t _ _ => by positivity
lemma Fn_anti (s n) {x y : ℝ} (h : x ≤ y) : Fn s n y ≤ Fn s n x := (fi ..).le (fi ..) fun t _ _ => by gcongr
lemma Fn_le (s) {x : ℝ} (h : 0 ≤ x) : Fn s 0 x ≤ 1 := (Fn_anti s 0 h).trans (by simp [Fn_eq])
lemma Fn_abs (s) {x y e : ℝ} (h : ∀ t : ℝ, 0 ≤ t → t ≤ 1 → |exp (-x * t ^ 2) - exp (-y * t ^ 2)| ≤ e) : |Fn s 0 x - Fn s 0 y| ≤ e := by
  rw [abs_sub_le_iff, sub_le_iff_le_add, sub_le_iff_le_add]
  --> ⊢ Fn s 0 x ≤ e + Fn s 0 y ∧ Fn s 0 y ≤ e + Fn s 0 x
  constructor <;> exact (fi ..).le ((fic s e).add (fi ..)) fun t a b => by have := abs_le.1 (h t a b); simp only [mul_zero, pow_zero]; linarith
lemma Fn_lip (s) {x y : ℝ} (a : 0 ≤ x) (b : 0 ≤ y) : |Fn s 0 x - Fn s 0 y| ≤ |x - y| := Fn_abs s fun t p q => by
  --> ⊢ |rexp (-x * t ^ 2) - rexp (-y * t ^ 2)| ≤ |x - y|
  have := (convex_Ici (0 : ℝ)).norm_image_sub_le_of_norm_hasDerivWithin_le (f := fun x => exp (-x * t ^ 2)) (C := 1)
    (fun x _ => ((hasDerivAt_neg' x).mul_const (t ^ 2)).exp.hasDerivWithinAt) (fun x (h : 0 ≤ x) => by
      --> a : 0 ≤ x✝;  h : 0 ≤ x  ⊢ ‖rexp (-x * t ^ 2) * (-1 * t ^ 2)‖ ≤ 1
      simp only [norm_mul, norm_neg, norm_one, one_mul, norm_eq_abs, abs_exp, abs_sq]
      --> ⊢ rexp (-x * t ^ 2) * t ^ 2 ≤ 1
      exact mul_le_one₀ (exp_le_one_iff.2 (by nlinarith [sq_nonneg t])) (sq_nonneg _) (by nlinarith)) b a
  --> this : ‖rexp (-x * t ^ 2) - rexp (-y * t ^ 2)‖ ≤ 1 * ‖x - y‖
  simpa only [one_mul, norm_eq_abs] using this
lemma Fn_lip2 (s) (x y : ℝ) {c : ℝ} (h : 0 ≤ c) : |Fn s 0 (x ^ 2 + c) - Fn s 0 (y ^ 2 + c)| ≤ |x - y| := Fn_abs s fun t p q => by
  --> ⊢ |rexp (-(x ^ 2 + c) * t ^ 2) - rexp (-(y ^ 2 + c) * t ^ 2)| ≤ |x - y|
  have := convex_univ.norm_image_sub_le_of_norm_hasDerivWithin_le (f := fun x : ℝ => exp (-(x ^ 2 + c) * t ^ 2)) (C := 1)
    (fun x _ => (((hasDerivAt_pow 2 x).add_const c).fun_neg.mul_const (t ^ 2)).exp.hasDerivWithinAt) (fun x _ => by
      --> x✝ : x ∈ Set.univ  ⊢ ‖rexp (-(x ^ 2 + c) * t ^ 2) * (-(↑2 * x ^ (2 - 1)) * t ^ 2)‖ ≤ 1
      rw [norm_mul, norm_eq_abs, abs_exp, neg_mul, exp_neg, inv_mul_le_one₀ (exp_pos _)]
      --> ⊢ ‖-(↑2 * x ^ (2 - 1)) * t ^ 2‖ ≤ rexp ((x ^ 2 + c) * t ^ 2)
      refine le_trans ?_ (add_one_le_exp _); rw [norm_eq_abs, abs_le]; norm_num
      --> ⊢ 2 * x * t ^ 2 ≤ (x ^ 2 + c) * t ^ 2 + 1 ∧ -(2 * x * t ^ 2) ≤ (x ^ 2 + c) * t ^ 2 + 1
      constructor <;> nlinarith [sq_nonneg ((x - 1) * t), sq_nonneg ((x + 1) * t), mul_nonneg h (sq_nonneg t)]) (Set.mem_univ y) (Set.mem_univ x)
  --> this : ‖rexp (-(x ^ 2 + c) * t ^ 2) - rexp (-(y ^ 2 + c) * t ^ 2)‖ ≤ 1 * ‖x - y‖
  simpa only [one_mul, norm_eq_abs] using this
lemma tay (s) (x : ℝ) {l : ℝ} (h : 0 ≤ l) : |Fn s 0 (x + l) + Fn s 1 (x + l) * l + Fn s 2 (x + l) * (l ^ 2 / 2) + Fn s 3 (x + l) * (l ^ 3 / 6) - Fn s 0 x| ≤ Fn s 4 x * (l ^ 4 / 24) := by
  have T := (((fi s 0 (x + l)).add ((fi s 1 (x + l)).mc l)).add ((fi s 2 (x + l)).mc (l ^ 2 / 2))).add ((fi s 3 (x + l)).mc (l ^ 3 / 6))
  --> T : FI s (fun t => t ^ (2 * 0) * rexp (-(x + l) * t ^ 2) + t ^ (2 * 1) * rexp (-(x + l) * t ^ 2) * l + t ^ (2 * 2) * rexp (-(x + l) * t ^ 2) * (l ^ 2 / 2) + t ^ (2 * 3) * rexp (-(x + l) * t ^ 2) * (l ^ 3 / 6)) (Fn s 0 (x + l) + Fn s 1 (x + l) * l + Fn s 2 (x + l) * (l ^ 2 / 2) + Fn s 3 (x + l) * (l ^ 3 / 6))
  have k (y : ℝ) (h : 0 ≤ y) : |exp (-y) * (1 + y + y ^ 2 / 2 + y ^ 3 / 6) - 1| ≤ y ^ 4 / 24 := by
    have d (y : ℝ) : HasDerivAt (fun y => exp (-y) * (1 + y + y ^ 2 / 2 + y ^ 3 / 6) - 1) (-(exp (-y) * (y ^ 3 / 6))) y :=
      (((hasDerivAt_neg' y).exp.fun_mul ((((hasDerivAt_id' y).const_add 1).fun_add ((hasDerivAt_pow 2 y).div_const 2)).fun_add
        ((hasDerivAt_pow 3 y).div_const 6))).sub_const 1).congr_deriv (by norm_num; /-> h : 0 ≤ y✝  ⊢ -(rexp (-y) * (1 + y + y ^ 2 / 2 + y ^ 3 / 6)) + rexp (-y) * (1 + y + 3 * y ^ 2 / 6) = -(rexp (-y) * (y ^ 3 / 6)) -/ ring)
    exact image_norm_le_of_norm_deriv_right_le_deriv_boundary (a := 0) (b := y) (B := fun y => y ^ 4 / 24) (fun y _ => (d y).continuousAt.continuousWithinAt)
      (fun y _ => (d y).hasDerivWithinAt) (by simp) (fun y => (hasDerivAt_pow 4 y).div_const 24) (fun y k => by
        --> h : 0 ≤ y✝;  k : y ∈ Set.Ico 0 y✝  ⊢ ‖-(rexp (-y) * (y ^ 3 / 6))‖ ≤ ↑4 * y ^ (4 - 1) / 24
        have y0 := k.1; rw [norm_neg, norm_of_nonneg (by positivity)]; norm_num
        --> y0 : 0 ≤ y  ⊢ rexp (-y) * (y ^ 3 / 6) ≤ 4 * y ^ 3 / 24
        nlinarith [exp_le_one_iff.2 (neg_nonpos.2 y0), pow_nonneg y0 3]) ⟨h, le_rfl⟩
  rw [abs_sub_le_iff, sub_le_iff_le_add, sub_le_iff_le_add]
  --> ⊢ … ≤ Fn s 4 x * (l ^ 4 / 24) + Fn s 0 x ∧ Fn s 0 x ≤ Fn s 4 x * (l ^ 4 / 24) + (Fn s 0 (x + l) + Fn s 1 (x + l) * l + Fn s 2 (x + l) * (l ^ 2 / 2) + Fn s 3 (x + l) * (l ^ 3 / 6))
  refine ⟨T.le (((fi ..).mc _).add (fi ..)) fun t _ _ => ?_, (fi ..).le (((fi ..).mc _).add T) fun t _ _ => ?_⟩ <;>
  · obtain ⟨a, b⟩ := abs_le.1 (k (l * t ^ 2) (by positivity))
    rw [show -(x + l) * t ^ 2 = -x * t ^ 2 + -(l * t ^ 2) by ring, exp_add]
    linarith [mul_le_mul_of_nonneg_left a (exp_pos (-x * t ^ 2)).le, mul_le_mul_of_nonneg_left b (exp_pos (-x * t ^ 2)).le]
def thr (r : ℕ) : ℝ := if r = 0 then 0 else 1024 * stp r
def TF := ∀ s < 2, ∀ r < 6, Fn s 4 (thr r) * stp r ^ 4 ≤ 0.0000000000014 ∧ ∀ n < 4, Fn s n (thr r) * stp r ^ n ≤ 2
lemma horner_ok (T : TF) {s r : ℕ} (hs : s < 2) (hr : r < 6) (H K X : ℕ) (HK : H * K = 2 ^ 50) {x : ℝ} (hx : x = X / H * stp r) (lo : thr r ≤ x) :
    |vl (horner (2 * r + s) (X / H) ((H - X % H) * K)) - Fn s 0 x| ≤ 0.00000000000007 := by
  have H0 : 0 < H := Nat.pos_of_ne_zero fun h => by simp [h] at HK
  have h0 : 0 < stp r := by unfold stp; /-> ⊢ 0 < 16 ^ r / 1024 -/ positivity
  have lt := (Nat.mod_lt X H0).le
  --> lt : X % H ≤ H
  have e1 : vl ((H - X % H) * K) = 1 - (X % H : ℕ) / H := by
    rw [vl, Nat.cast_mul, Nat.cast_sub lt, show (K : ℝ) = 2 ^ 50 / H by rw [eq_div_iff (by positivity), mul_comm]; exact_mod_cast HK]; /-> ⊢ (↑H - ↑(X % H)) * (2 ^ 50 / ↑H) / 2 ^ 50 = 1 - ↑(X % H) / ↑H -/ field_simp
  have l1 : vl ((H - X % H) * K) ≤ 1 := by rw [e1]; /-> ⊢ 1 - ↑(X % H) / ↑H ≤ 1 -/ exact sub_le_self _ (by positivity)
  have e2 : ((X / H + 1 : ℕ) : ℝ) * stp r = x + vl ((H - X % H) * K) * stp r := by
    rw [e1, hx, show (X : ℝ) = H * (X / H : ℕ) + (X % H : ℕ) by exact_mod_cast (Nat.div_add_mod X H).symm]; push_cast; field_simp; /-> ⊢ (↑(X / H) + 1) * ↑H = ↑(X / H) * ↑H + ↑(X % H) + (↑H - ↑(X % H)) -/ ring
  generalize (H - X % H) * K = L at *; generalize X / H = j at *
  --> L : ℕ;  e1 : vl L = 1 - ↑(X % H) / ↑H;  l1 : vl L ≤ 1;  j : ℕ
  --> e2 : ↑(j + 1) * stp r = x + vl L * stp r  ⊢ |vl (horner (2 * r + s) j L) - Fn s 0 x| ≤ 7e-14
  have l0 := vl_nn L
  --> l0 : 0 ≤ vl L
  have c (n) (h : n < 4) : |vl (TT (2 * r + s) (4 * j + n)) - Fn s n (x + vl L * stp r) * stp r ^ n / n.factorial| ≤ 1 / 2 ^ 50 := by
    rw [TT, show (2 * r + s) % 2 = s by omega, show (2 * r + s) / 2 = r by omega, show (4 * j + n) % 4 = n by omega, show (4 * j + n) / 4 = j by omega, e2]
    --> ⊢ |vl (toN (… / ↑n.factorial)) - Fn s n (x + vl L * stp r) * stp r ^ n / ↑n.factorial| ≤ 1 / 2 ^ 50
    have := Fn_nn s n (x + vl L * stp r)
    --> this : 0 ≤ Fn s n (x + vl L * stp r)
    refine toN_ok' (by positivity) ((div_le_self (by positivity) (by exact_mod_cast n.factorial_pos)).trans ?_)
    --> ⊢ Fn s n (x + vl L * stp r) * stp r ^ n ≤ 4000
    have := mul_le_mul_of_nonneg_right (Fn_anti s n (lo.trans (le_add_of_nonneg_right (mul_nonneg l0 h0.le)))) (pow_pos h0 n).le
    --> this : Fn s n (x + vl L * stp r) * stp r ^ n ≤ Fn s n (thr r) * stp r ^ n
    linarith [(T s hs r hr).2 n h]
  have st {a b : ℕ} {u v e : ℝ} (p : |vl a - u| ≤ 1 / 2 ^ 50) (q : |vl b - v| ≤ e) : |vl (a + fm L b) - (u + v * vl L)| ≤ e + 3 / 2 ^ 50 := by
    have := fm_ap q L; have k := mul_le_mul_of_nonneg_left l1 ((abs_nonneg _).trans q)
    --> this : |vl (fm b L) - v * vl L| ≤ 2 / 2 ^ 50 + e * vl L;  k : e * vl L ≤ e * 1
    rw [vl_add, fm_comm, add_sub_add_comm]; /-> ⊢ |vl a - u + (vl (fm b L) - v * vl L)| ≤ e + 3 / 2 ^ 50 -/ exact (abs_add_le _ _).trans (by linarith)
  have A := abs_le.1 (st (c 0 (by omega)) (st (c 1 (by omega)) (st (c 2 (by omega)) (c 3 (by omega)))))
  have B := abs_le.1 (tay s x (mul_nonneg l0 h0.le))
  have C : Fn s 4 x * (vl L * stp r) ^ 4 ≤ Fn s 4 (thr r) * stp r ^ 4 :=
    mul_le_mul (Fn_anti s 4 lo) (pow_le_pow_left₀ (by positivity) (mul_le_of_le_one_left h0.le l1) 4) (by positivity) (Fn_nn ..)
  have D := (T s hs r hr).1
  --> D : Fn s 4 (thr r) * stp r ^ 4 ≤ 14e-13
  rw [show Nat.factorial 0 = 1 from rfl, show Nat.factorial 1 = 1 from rfl, show Nat.factorial 2 = 2 from rfl, show Nat.factorial 3 = 6 from rfl] at A
  simp only [Nat.cast_one, Nat.cast_ofNat] at A
  rw [horner, abs_le]; /-> ⊢ -7e-14 ≤ vl (TT (2 * r + s) (4 * j + 0) + fm L (TT (2 * r + s) (4 * j + 1) + fm L (TT (2 * r + s) (4 * j + 2) + fm L (TT (2 * r + s) (4 * j + 3))))) - Fn s 0 x ∧ vl (TT (2 * r + s) (4 * j + 0) + fm L (TT (2 * r + s) (4 * j + 1) + fm L (TT (2 * r + s) (4 * j + 2) + fm L (TT (2 * r + s) (4 * j + 3))))) - Fn s 0 x ≤ 7e-14 -/ constructor <;> linarith [A.1, A.2, B.1, B.2]
lemma lookF_ok (T : TF) {s : ℕ} (hs : s < 2) (X : ℕ) : |vl (lookF s X) - Fn s 0 (vl X)| ≤ 0.00000000000007 := by
  unfold lookF; split_ifs with a b
  --> a : X < 18014398509481984
  --> ⊢ |vl (horner (0 + s) (X / 1099511627776) ((1099511627776 - X % 1099511627776) * 1024)) - Fn s 0 (vl X)| ≤ 7e-14
  · exact horner_ok T hs (r := 0) (by omega) _ _ X (by norm_num) (by simp only [vl, stp]; ring) (by simpa [thr] using vl_nn X)
  --> a : ¬X < 18014398509481984;  b : X < 288230376151711744
  --> ⊢ |vl (horner (2 + s) (X / 17592186044416) ((17592186044416 - X % 17592186044416) * 64)) - Fn s 0 (vl X)| ≤ 7e-14
  · exact horner_ok T hs (r := 1) (by omega) _ _ X (by norm_num) (by simp only [vl, stp]; ring) (by rify at a; simp [thr, stp, vl]; /-> a : ¬↑X < 18014398509481984  ⊢ 1024 * (16 / 1024) ≤ ↑X / 2 ^ 50 -/ linarith)
  --> a : ¬X < 18014398509481984;  b : ¬X < 288230376151711744
  --> ⊢ |vl (horner (4 + s) (X / 281474976710656) ((281474976710656 - X % 281474976710656) * 4)) - Fn s 0 (vl X)| ≤ 7e-14
  · exact horner_ok T hs (r := 2) (by omega) _ _ X (by norm_num) (by simp only [vl, stp]; ring) (by rify at b; simp [thr, stp, vl]; /-> b : ¬↑X < 288230376151711744  ⊢ 1024 * (16 ^ 2 / 1024) ≤ ↑X / 2 ^ 50 -/ linarith)
lemma lookC_ok (T : TF) {s : ℕ} (hs : s < 2) (X : ℕ) : |vl (lookC s X) - Fn s 0 (vl X * 4096)| ≤ 0.00000000000007 := by
  unfold lookC; split_ifs with c a b
  --> c : X < 1125899906842624  ⊢ |vl (lookF s (X * 4096)) - Fn s 0 (vl X * 4096)| ≤ 7e-14
  · rw [show vl X * 4096 = vl (X * 4096) by simp only [vl]; push_cast; ring]; /-> ⊢ |vl (lookF s (X * 4096)) - Fn s 0 (vl (X * 4096))| ≤ 7e-14 -/ exact lookF_ok T hs _
  --> c : ¬X < 1125899906842624;  a : X < 18014398509481984
  --> ⊢ |vl (horner (6 + s) (X / 1099511627776) ((1099511627776 - X % 1099511627776) * 1024)) - Fn s 0 (vl X * 4096)| ≤ 7e-14
  · exact horner_ok T hs (r := 3) (by omega) _ _ X (by norm_num) (by simp only [vl, stp]; ring) (by rify at c; simp [thr, stp, vl]; /-> c : ¬↑X < 1125899906842624  ⊢ 1024 * (16 ^ 3 / 1024) ≤ ↑X / 2 ^ 50 * 4096 -/ linarith)
  --> c : ¬X < 1125899906842624;  a : ¬X < 18014398509481984;  b : X < 288230376151711744
  --> ⊢ |vl (horner (8 + s) (X / 17592186044416) ((17592186044416 - X % 17592186044416) * 64)) - Fn s 0 (vl X * 4096)| ≤ 7e-14
  · exact horner_ok T hs (r := 4) (by omega) _ _ X (by norm_num) (by simp only [vl, stp]; ring) (by rify at a; simp [thr, stp, vl]; /-> a : ¬↑X < 18014398509481984  ⊢ 1024 * (16 ^ 4 / 1024) ≤ ↑X / 2 ^ 50 * 4096 -/ linarith)
  --> c : ¬X < 1125899906842624;  a : ¬X < 18014398509481984;  b : ¬X < 288230376151711744
  --> ⊢ |vl (horner (10 + s) (X / 281474976710656) ((281474976710656 - X % 281474976710656) * 4)) - Fn s 0 (vl X * 4096)| ≤ 7e-14
  · exact horner_ok T hs (r := 5) (by omega) _ _ X (by norm_num) (by simp only [vl, stp]; ring) (by rify at b; simp [thr, stp, vl]; /-> b : ¬↑X < 288230376151711744  ⊢ 1024 * (16 ^ 5 / 1024) ≤ ↑X / 2 ^ 50 * 4096 -/ linarith)
def xN (f : ℕ → ℝ) (k : ℕ) := toN (f k + 20)
def dN (f g : ℕ → ℝ) := sqd (xN f 0) (xN g 0) + sqd (xN f 1) (xN g 1) + sqd (xN f 2) (xN g 2)
def Box (f : ℕ → ℝ) := ∀ k < 3, |f k| ≤ 20
def erP (p : ℝ) : ℝ := 0.00000000000045 + 0.00000000000001 * (1 + p) ^ 2 * ((if p < 3.99 then 1 else 4096 : ℕ) : ℝ)
lemma erP_mono {p q : ℝ} (h : 0 ≤ p) (k : p ≤ q) : erP p ≤ erP q := by
  unfold erP; gcongr; /-> ⊢ (if p < 3.99 then 1 else 4096) ≤ if q < 3.99 then 1 else 4096 -/ split_ifs <;> first | omega | linarith
lemma erP_pos (p) : 0.00000000000045 ≤ erP p := le_add_of_nonneg_right (by positivity)
lemma kv_ok (T : TF) {s : ℕ} (hs : s < 2) {f g : ℕ → ℝ} (bf : Box f) (bg : Box g) {P A : ℕ} {p a : ℝ} (p0 : 0 ≤ p) (a0 : 0 ≤ a)
    (hp : |vl P - p| ≤ 2 / 2 ^ 50) (ha : |vl A - a| ≤ 2 / 2 ^ 50) :
    |vl (kv s P A (dN f g)) - a * Fn s 0 (p ^ 2 * d2 (oF f) (oF g))| ≤ (a + 0.01) * erP p := by
  have P0 := vl_nn P; obtain ⟨P1, P2⟩ := abs_le.1 hp
  --> P0 : 0 ≤ vl P;  P1 : -(2 / 2 ^ 50) ≤ vl P - p;  P2 : vl P - p ≤ 2 / 2 ^ 50
  have c (k) (h : k < 3) : ∃ d : ℝ, |vl (sqd (xN f k) (xN g k)) - d ^ 2| ≤ 2 / 2 ^ 50 ∧ |vl P * d - p * (f k - g k)| ≤ (81 + 2 * p) / 2 ^ 50 := by
    obtain ⟨f1, f2⟩ := abs_le.1 (bf k h); obtain ⟨g1, g2⟩ := abs_le.1 (bg k h)
    --> f1 : -20 ≤ f k;  f2 : f k ≤ 20;  g1 : -20 ≤ g k;  g2 : g k ≤ 20
    obtain ⟨f3, f4⟩ := abs_le.1 (toN_ok' (x := f k + 20) (by linarith) (by linarith))
    --> f3 : -(1 / 2 ^ 50) ≤ vl (toN (f k + 20)) - (f k + 20)
    --> f4 : vl (toN (f k + 20)) - (f k + 20) ≤ 1 / 2 ^ 50
    obtain ⟨g3, g4⟩ := abs_le.1 (toN_ok' (x := g k + 20) (by linarith) (by linarith))
    --> g3 : -(1 / 2 ^ 50) ≤ vl (toN (g k + 20)) - (g k + 20)
    --> g4 : vl (toN (g k + 20)) - (g k + 20) ≤ 1 / 2 ^ 50
    unfold xN; generalize toN (f k + 20) = u at *; generalize toN (g k + 20) = v at *
    --> u : ℕ;  f3 : -(1 / 2 ^ 50) ≤ vl u - (f k + 20);  f4 : vl u - (f k + 20) ≤ 1 / 2 ^ 50;  v : ℕ
    --> g3 : -(1 / 2 ^ 50) ≤ vl v - (g k + 20);  g4 : vl v - (g k + 20) ≤ 1 / 2 ^ 50
    --> ⊢ ∃ d, |vl (sqd u v) - d ^ 2| ≤ 2 / 2 ^ 50 ∧ |vl P * d - p * (f k - g k)| ≤ (81 + 2 * p) / 2 ^ 50
    refine ⟨vl u - vl v, le_of_eq_of_le ?_ (fm_ok (max u v - min u v) (max u v - min u v)), ?_⟩
    --> ⊢ |vl (sqd u v) - (vl u - vl v) ^ 2| = |vl (fm (max u v - min u v) (max u v - min u v)) - vl (max u v - min u v) * vl (max u v - min u v)|
    · congr 2; /-> ⊢ (vl u - vl v) ^ 2 = vl (max u v - min u v) * vl (max u v - min u v) -/ rcases le_total u v with l | l <;> simp only [l, max_eq_left, max_eq_right, min_eq_left, min_eq_right, vl, Nat.cast_sub] <;> ring
    --> ⊢ |vl P * (vl u - vl v) - p * (f k - g k)| ≤ (81 + 2 * p) / 2 ^ 50
    rw [show vl P * (vl u - vl v) - p * (f k - g k) = (vl P - p) * (vl u - vl v) + p * (vl u - vl v - (f k - g k)) by ring]
    --> ⊢ |(vl P - p) * (vl u - vl v) + p * (vl u - vl v - (f k - g k))| ≤ (81 + 2 * p) / 2 ^ 50
    refine (abs_add_le _ _).trans ?_; rw [abs_mul, abs_mul, abs_of_nonneg p0]
    --> ⊢ |vl P - p| * |vl u - vl v| + p * |vl u - vl v - (f k - g k)| ≤ (81 + 2 * p) / 2 ^ 50
    have h1 : |vl u - vl v| ≤ 40.5 := abs_le.2 ⟨by linarith, by linarith⟩
    have h2 : |vl u - vl v - (f k - g k)| ≤ 2 / 2 ^ 50 := abs_le.2 ⟨by linarith, by linarith⟩
    linarith [mul_le_mul hp h1 (abs_nonneg _) (by norm_num), mul_le_mul_of_nonneg_left h2 p0]
  obtain ⟨x, x1, x2⟩ := c 0 (by omega); obtain ⟨y, y1, y2⟩ := c 1 (by omega); obtain ⟨z, z1, z2⟩ := c 2 (by omega)
  --> x : ℝ;  x1 : |vl (sqd (xN f 0) (xN g 0)) - x ^ 2| ≤ 2 / 2 ^ 50
  --> x2 : |vl P * x - p * (f 0 - g 0)| ≤ (81 + 2 * p) / 2 ^ 50;  y : ℝ
  --> y1 : |vl (sqd (xN f 1) (xN g 1)) - y ^ 2| ≤ 2 / 2 ^ 50
  --> y2 : |vl P * y - p * (f 1 - g 1)| ≤ (81 + 2 * p) / 2 ^ 50;  z : ℝ
  --> z1 : |vl (sqd (xN f 2) (xN g 2)) - z ^ 2| ≤ 2 / 2 ^ 50
  --> z2 : |vl P * z - p * (f 2 - g 2)| ≤ (81 + 2 * p) / 2 ^ 50
  have L : |Fn s 0 ((x ^ 2 + y ^ 2 + z ^ 2) * vl P * vl P) - Fn s 0 (p ^ 2 * d2 (oF f) (oF g))| ≤ 3 * ((81 + 2 * p) / 2 ^ 50) := by
    have k (a b c u v w : ℝ) : |Fn s 0 (a ^ 2 + (b ^ 2 + c ^ 2)) - Fn s 0 (w ^ 2 + (u ^ 2 + v ^ 2))| ≤ |a - u| + (|b - v| + |c - w|) := by
      refine (abs_sub_le _ _ _).trans (add_le_add (Fn_lip2 s a u (by positivity)) ?_); rw [add_left_comm]
      --> ⊢ |Fn s 0 (b ^ 2 + (u ^ 2 + c ^ 2)) - Fn s 0 (w ^ 2 + (u ^ 2 + v ^ 2))| ≤ |b - v| + |c - w|
      refine (abs_sub_le _ _ _).trans (add_le_add (Fn_lip2 s b v (by positivity)) ?_)
      --> ⊢ |Fn s 0 (v ^ 2 + (u ^ 2 + c ^ 2)) - Fn s 0 (w ^ 2 + (u ^ 2 + v ^ 2))| ≤ |c - w|
      rw [show v ^ 2 + (u ^ 2 + c ^ 2) = c ^ 2 + (u ^ 2 + v ^ 2) by ring]; /-> ⊢ |Fn s 0 (c ^ 2 + (u ^ 2 + v ^ 2)) - Fn s 0 (w ^ 2 + (u ^ 2 + v ^ 2))| ≤ |c - w| -/ exact Fn_lip2 s c w (by positivity)
    refine le_of_eq_of_le ?_ ((k (vl P * x) (vl P * y) (vl P * z) (p * (f 0 - g 0)) (p * (f 1 - g 1)) (p * (f 2 - g 2))).trans (by linarith))
    --> ⊢ … = |Fn s 0 ((vl P * x) ^ 2 + ((vl P * y) ^ 2 + (vl P * z) ^ 2)) - Fn s 0 ((p * (f 2 - g 2)) ^ 2 + ((p * (f 0 - g 0)) ^ 2 + (p * (f 1 - g 1)) ^ 2))|
    simp only [d2, oF]; /-> ⊢ |… - Fn s 0 (p ^ 2 * ((f 0 - g 0) ^ 2 + (f 1 - g 1) ^ 2 + (f 2 - g 2) ^ 2))| = … -/ congr 3 <;> ring
  have D : |vl (dN f g) - (x ^ 2 + y ^ 2 + z ^ 2)| ≤ 6 / 2 ^ 50 := by
    simp only [dN, vl_add, abs_le] at x1 y1 z1 ⊢; constructor <;> linarith [x1.1, x1.2, y1.1, y1.2, z1.1, z1.2]
  have d0 : 0 ≤ x ^ 2 + y ^ 2 + z ^ 2 := by positivity
  generalize x ^ 2 + y ^ 2 + z ^ 2 = d at *; generalize dN f g = N at *
  --> d : ℝ
  --> L : |Fn s 0 (d * vl P * vl P) - Fn s 0 (p ^ 2 * d2 (oF f) (oF g))| ≤ 3 * ((81 + 2 * p) / 2 ^ 50)
  --> d0 : 0 ≤ d;  N : ℕ;  D : |vl N - d| ≤ 6 / 2 ^ 50
  --> ⊢ |vl (kv s P A N) - a * Fn s 0 (p ^ 2 * d2 (oF f) (oF g))| ≤ (a + 1e-2) * erP p
  have PP : vl P * vl P ≤ (p + 0.001) * (p + 0.001) := mul_self_le_mul_self P0 (by linarith)
  obtain ⟨F, e, F1, F2⟩ : ∃ F, kv s P A N = fm F A ∧ vl F ≤ 1.1 ∧ |vl F - Fn s 0 (p ^ 2 * d2 (oF f) (oF g))| ≤ erP p := by
    unfold kv; split_ifs with h
    --> h : P < 4503599627370500
    --> ⊢ ∃ F, fm (lookF s (fm (fm N P) P)) A = fm F A ∧ vl F ≤ 1.1 ∧ |vl F - Fn s 0 (p ^ 2 * d2 (oF f) (oF g))| ≤ erP p
    · have a := lookF_ok T hs (fm (fm N P) P)
      --> a0 : 0 ≤ a✝;  ha : |vl A - a✝| ≤ 2 / 2 ^ 50
      --> a : |vl (lookF s (fm (fm N P) P)) - Fn s 0 (vl (fm (fm N P) P))| ≤ 7e-14
      have b := (Fn_lip s (vl_nn _) (by positivity)).trans (fm_ap (fm_ap D P) P)
      --> b : |Fn s 0 (vl (fm (fm N P) P)) - Fn s 0 (d * vl P * vl P)| ≤ 2 / 2 ^ 50 + (2 / 2 ^ 50 + 6 / 2 ^ 50 * vl P) * vl P
      refine ⟨_, rfl, by linarith [(abs_le.1 a).2, Fn_le s (vl_nn (fm (fm N P) P))], ((abs_sub_le _ _ _).trans (add_le_add a ((abs_sub_le _ _ _).trans (add_le_add b L)))).trans ?_⟩
      --> ⊢ 7e-14 + (2 / 2 ^ 50 + (2 / 2 ^ 50 + 6 / 2 ^ 50 * vl P) * vl P + 3 * ((81 + 2 * p) / 2 ^ 50)) ≤ erP p
      unfold erP; /-> ⊢ … ≤ 45e-14 + 1e-14 * (1 + p) ^ 2 * ↑(if p < 3.99 then 1 else 4096) -/ split_ifs <;> push_cast <;> linarith [sq_nonneg p]
    --> h : ¬P < 4503599627370500  ⊢ ∃ F, fm (lookC s (fm (fm (N / 4096) P) P)) A = fm F A ∧ …
    · have a := lookC_ok T hs (fm (fm (N / 4096) P) P)
      --> a0 : 0 ≤ a✝;  ha : |vl A - a✝| ≤ 2 / 2 ^ 50
      --> a : |vl (lookC s (fm (fm (N / 4096) P) P)) - Fn s 0 (vl (fm (fm (N / 4096) P) P) * 4096)| ≤ 7e-14
      have D' : |vl (N / 4096) - d / 4096| ≤ 2 / 2 ^ 50 := by
        have h1 : N / 4096 * 4096 ≤ N ∧ N ≤ N / 4096 * 4096 + 4096 := by omega
        generalize N / 4096 = M at *; rify at h1; simp only [vl, abs_le] at D ⊢; /-> M : ℕ;  a : |vl (lookC s (fm (fm M P) P)) - Fn s 0 (vl (fm (fm M P) P) * 4096)| ≤ 7e-14;  h1 : ↑M * 4096 ≤ ↑N ∧ ↑N ≤ ↑M * 4096 + 4096;  D : -(6 / 2 ^ 50) ≤ ↑N / 2 ^ 50 - d ∧ ↑N / 2 ^ 50 - d ≤ 6 / 2 ^ 50  ⊢ -(2 / 2 ^ 50) ≤ ↑M / 2 ^ 50 - d / 4096 ∧ ↑M / 2 ^ 50 - d / 4096 ≤ 2 / 2 ^ 50 -/ constructor <;> linarith [D.1, D.2, h1.1, h1.2]
      have b := (Fn_lip s (x := vl (fm (fm (N / 4096) P) P) * 4096) (y := d * vl P * vl P) (mul_nonneg (vl_nn _) (by norm_num)) (by positivity)).trans
        (le_of_eq_of_le (by rw [← abs_of_pos (show (0 : ℝ) < 4096 by norm_num), ← abs_mul, abs_of_pos (show (0 : ℝ) < 4096 by norm_num)]; congr 1; /-> ⊢ vl (fm (fm (N / 4096) P) P) * 4096 - d * vl P * vl P = (vl (fm (fm (N / 4096) P) P) - d / 4096 * vl P * vl P) * 4096 -/ ring)
          (mul_le_mul_of_nonneg_right (fm_ap (fm_ap D' P) P) (show (0 : ℝ) ≤ 4096 by norm_num)))
      --> b : |Fn s 0 (vl (fm (fm (N / 4096) P) P) * 4096) - Fn s 0 (d * vl P * vl P)| ≤ (2 / 2 ^ 50 + (2 / 2 ^ 50 + 2 / 2 ^ 50 * vl P) * vl P) * 4096
      refine ⟨_, rfl, by linarith [(abs_le.1 a).2, Fn_le s (mul_nonneg (vl_nn (fm (fm (N / 4096) P) P)) (show (0 : ℝ) ≤ 4096 by norm_num))],
        ((abs_sub_le _ _ _).trans (add_le_add a ((abs_sub_le _ _ _).trans (add_le_add b L)))).trans ?_⟩
      --> ⊢ 7e-14 + ((2 / 2 ^ 50 + (2 / 2 ^ 50 + 2 / 2 ^ 50 * vl P) * vl P) * 4096 + 3 * ((81 + 2 * p) / 2 ^ 50)) ≤ erP p
      rw [erP, if_neg (by rify at h; unfold vl at P2; linarith)]; push_cast; /-> ⊢ … ≤ 45e-14 + 1e-14 * (1 + p) ^ 2 * 4096 -/ linarith [sq_nonneg p]
  rw [e, fm_comm]; refine (abs_sub_le _ _ _).trans ((add_le_add (fm_ap ha F) le_rfl).trans ?_)
  --> ⊢ 2 / 2 ^ 50 + 2 / 2 ^ 50 * vl F + |a * vl F - a * Fn s 0 (p ^ 2 * d2 (oF f) (oF g))| ≤ (a + 1e-2) * erP p
  rw [← mul_sub, abs_mul, abs_of_nonneg a0]; /-> ⊢ 2 / 2 ^ 50 + 2 / 2 ^ 50 * vl F + a * |vl F - Fn s 0 (p ^ 2 * d2 (oF f) (oF g))| ≤ (a + 1e-2) * erP p -/ linarith [mul_le_mul_of_nonneg_left F2 a0, erP_pos p]

structure AK (k : ℕ) (K s t : ℝ) : Prop where
  e : |vl k - K| ≤ s
  b : vl k ≤ t
  o : 1 ≤ t
lemma errS_nn (p a) : 0 ≤ errS p a := sqrt_nonneg _
lemma errT_nn (p a) : 0 ≤ errT p a := add_nonneg (sqrt_nonneg _) (errS_nn ..)
lemma errE_nn (p a w) : 0 ≤ errE (errS p a) (errT p a) w := by have := errS_nn p a; have := errT_nn p a; unfold errE; /-> this✝ : 0 ≤ errS p a;  this : 0 ≤ errT p a  ⊢ 0 ≤ |w| * (errS p a + 55e-8 * errT p a) + 1e-8 * errT p a -/ positivity
lemma ak_of {k s : ℕ} {p a x p1 a1 p2 a2 : ℝ} (p0 : 0 ≤ p) (a0 : 0 ≤ a) (x0 : 0 ≤ x) (h : |vl k - a * Fn s 0 x| ≤ (a + 0.01) * erP p)
    (l1 : p ≤ p1) (m1 : a ≤ a1) (l2 : p ≤ p2) (m2 : a ≤ a2) : AK k (a * Fn s 0 x) (errS p1 a1 * errS p2 a2) (errT p1 a1 * errT p2 a2) := by
  have q {u v w : ℝ} (h : 0 ≤ u) (a : u ≤ v) (b : u ≤ w) : u ≤ √v * √w := by rw [← mul_self_sqrt h]; /-> ⊢ √u * √u ≤ √v * √w -/ gcongr
  have e0 : 0 ≤ erP p := by linarith [erP_pos p]
  have S : _ ≤ errS p1 a1 * errS p2 a2 := h.trans (q (by positivity) (mul_le_mul (by linarith) (erP_mono p0 l1) e0 (by linarith)) (mul_le_mul (by linarith) (erP_mono p0 l2) e0 (by linarith)))
  --> S : |vl k - a * Fn s 0 x| ≤ errS p1 a1 * errS p2 a2
  have T := q (u := a + 1) (v := a1 + 1) (w := a2 + 1) (by linarith) (by linarith) (by linarith)
  --> T : a + 1 ≤ √(a1 + 1) * √(a2 + 1)
  have u := mul_nonneg (sqrt_nonneg (a1 + 1)) (errS_nn p2 a2); have v := mul_nonneg (sqrt_nonneg (a2 + 1)) (errS_nn p1 a1)
  --> u : 0 ≤ √(a1 + 1) * errS p2 a2;  v : 0 ≤ √(a2 + 1) * errS p1 a1
  refine ⟨S, ?_, ?_⟩ <;> unfold errT
  --> ⊢ vl k ≤ (√(a1 + 1) + errS p1 a1) * (√(a2 + 1) + errS p2 a2)
  · linarith [(abs_le.1 S).2, mul_le_mul_of_nonneg_left (Fn_le s x0) a0]
  --> ⊢ 1 ≤ (√(a1 + 1) + errS p1 a1) * (√(a2 + 1) + errS p2 a2)
  · linarith [(abs_nonneg _).trans S]
def Cls (f : ℕ → ℝ) (τ : ℝ) := Box f ∧ 0 < f 3 ∧ f 3 ≤ 9000000 ∧ |τ * f 3 - 1| ≤ 0.0000000000000000000001 ∧ |fq f| ≤ 3000
lemma cls_p {f g τ σ} (a : Cls f τ) (b : Cls g σ) {l : ℝ} (h : 0 ≤ l) :
    0 ≤ √(1 / (τ + σ + l)) ∧ |√(1 / (τ + σ + l)) - √(1 / (1 / f 3 + 1 / g 3 + l))| ≤ 0.000000000000000001 ∧
      √(1 / (1 / f 3 + 1 / g 3 + l)) ≤ √(f 3) ∧ √(1 / (1 / f 3 + 1 / g 3 + l)) ≤ √(g 3) ∧ √(1 / (1 / f 3 + 1 / g 3 + l)) ≤ 3000 := by
  have k {f τ} (a : Cls f τ) : 0 < 1 / f 3 ∧ 0.9999999999999999999999 * (1 / f 3) ≤ τ ∧ τ ≤ 1.0000000000000000000001 * (1 / f 3) := by
    obtain ⟨_, p, _, q, _⟩ := a; rw [abs_le] at q
    --> a : Cls f✝ τ✝;  left✝¹ : Box f;  p : 0 < f 3;  left✝ : f 3 ≤ 9000000
    --> q : -1e-22 ≤ τ * f 3 - 1 ∧ τ * f 3 - 1 ≤ 1e-22;  right✝ : |fq f| ≤ 3000
    rw [mul_one_div, mul_one_div, div_le_iff₀ p, le_div_iff₀ p]; /-> ⊢ 0 < 1 / f 3 ∧ 0.9999999999999999999999 ≤ τ * f 3 ∧ τ * f 3 ≤ 1.0000000000000000000001 -/ exact ⟨by positivity, by linarith [q.1], by linarith [q.2]⟩
  obtain ⟨a1, a2, a3⟩ := k a; obtain ⟨b1, b2, b3⟩ := k b
  --> a1 : 0 < 1 / f 3;  a2 : 0.9999999999999999999999 * (1 / f 3) ≤ τ
  --> a3 : τ ≤ 1.0000000000000000000001 * (1 / f 3);  b1 : 0 < 1 / g 3
  --> b2 : 0.9999999999999999999999 * (1 / g 3) ≤ σ;  b3 : σ ≤ 1.0000000000000000000001 * (1 / g 3)
  have m {u v : ℝ} (p : 0 < 1 / u) (q : 1 / u ≤ v) : √(1 / v) ≤ √u := sqrt_le_sqrt (by simpa using one_div_le_one_div_of_le p q)
  have m1 := m (v := 1 / f 3 + 1 / g 3 + l) a1 (by linarith)
  --> m1 : √(1 / (1 / f 3 + 1 / g 3 + l)) ≤ √(f 3)
  have m3 : √(1 / (1 / f 3 + 1 / g 3 + l)) ≤ 3000 := m1.trans (sqrt_le_iff.2 ⟨by norm_num, by linarith [a.2.2.1]⟩)
  have r {u v : ℝ} (p : 0 < u) (q : 0 < v) (h : v ≤ 1.0000000000000000000002 ^ 2 * u) : √(1 / u) ≤ 1.0000000000000000000002 * √(1 / v) :=
    sqrt_le_iff.2 ⟨by positivity, by rw [mul_pow, sq_sqrt (by positivity), mul_one_div, div_le_div_iff₀ p q]; /-> u v : ℝ;  p : 0 < u;  q : 0 < v;  h : v ≤ 1.0000000000000000000002 ^ 2 * u  ⊢ 1 * v ≤ 1.0000000000000000000002 ^ 2 * u -/ linarith⟩
  have r1 := r (u := τ + σ + l) (v := 1 / f 3 + 1 / g 3 + l) (by linarith) (by linarith) (by linarith)
  --> r1 : √(1 / (τ + σ + l)) ≤ 1.0000000000000000000002 * √(1 / (1 / f 3 + 1 / g 3 + l))
  have r2 := r (v := τ + σ + l) (u := 1 / f 3 + 1 / g 3 + l) (by linarith) (by linarith) (by linarith)
  --> r2 : √(1 / (1 / f 3 + 1 / g 3 + l)) ≤ 1.0000000000000000000002 * √(1 / (τ + σ + l))
  exact ⟨sqrt_nonneg _, abs_le.2 ⟨by linarith, by linarith⟩, m1, m b1 (by linarith), m3⟩
def kC (f g : ℕ → ℝ) (τ σ : ℝ) := kv 0 (toN √(1 / (τ + σ))) (toN √(1 / (τ + σ))) (dN f g)
def kG (a : ℝ) (f g : ℕ → ℝ) (τ σ : ℝ) := kv 1 (toN √(1 / (τ + σ + 1 / a))) (toN (√(1 / (τ + σ + 1 / a)) ^ 3)) (dN f g)
def sC (f : ℕ → ℝ) := errS √(f 3) √(f 3)
def tC (f : ℕ → ℝ) := errT √(f 3) √(f 3)
lemma d2_nn (g h) : 0 ≤ d2 g h := by unfold d2; /-> ⊢ 0 ≤ (g.x - h.x) ^ 2 + (g.y - h.y) ^ 2 + (g.z - h.z) ^ 2 -/ positivity
lemma kC_ok (T : TF) {f g τ σ} (a : Cls f τ) (b : Cls g σ) :
    ∃ K, AK (kC f g τ σ) K (sC f * sC g) (tC f * tC g) ∧ √π / 2 * Dc (gv (oF f)) (gv (oF g)) = fq f * fq g * K := by
  obtain ⟨h0, h1, h2, h3, h4⟩ := cls_p a b le_rfl
  --> h0 : 0 ≤ √(1 / (τ + σ + 0));  h1 : |√(1 / (τ + σ + 0)) - √(1 / (1 / f 3 + 1 / g 3 + 0))| ≤ 1e-18
  --> h2 : √(1 / (1 / f 3 + 1 / g 3 + 0)) ≤ √(f 3);  h3 : √(1 / (1 / f 3 + 1 / g 3 + 0)) ≤ √(g 3)
  --> h4 : √(1 / (1 / f 3 + 1 / g 3 + 0)) ≤ 3000
  have f0 := a.2.1; have g0 := b.2.1
  --> f0 : 0 < f 3;  g0 : 0 < g 3
  simp only [add_zero, show 1 / (1 / f 3 + 1 / g 3) = hm (oF f).a (oF g).a by simp only [hm, oF]; field_simp; ring] at h0 h1 h2 h3 h4
  --> h0 : 0 ≤ √(1 / (τ + σ));  h1 : |√(1 / (τ + σ)) - √(hm (oF f).a (oF g).a)| ≤ 1e-18
  --> h2 : √(hm (oF f).a (oF g).a) ≤ √(f 3);  h3 : √(hm (oF f).a (oF g).a) ≤ √(g 3)
  --> h4 : √(hm (oF f).a (oF g).a) ≤ 3000
  have p := (abs_sub_le _ _ _).trans ((add_le_add (toN_ok' h0 (by linarith [(abs_le.1 h1).2])) h1).trans (show _ ≤ (2 : ℝ) / 2 ^ 50 by norm_num))
  --> p : |vl (toN √(1 / (τ + σ))) - √(hm (oF f).a (oF g).a)| ≤ 2 / 2 ^ 50
  refine ⟨_, ak_of (sqrt_nonneg _) (sqrt_nonneg _) (mul_nonneg (sq_nonneg _) (d2_nn ..)) (kv_ok T (by omega) a.1 b.1 (sqrt_nonneg _) (sqrt_nonneg _) p p) h2 h2 h3 h3, ?_⟩
  --> ⊢ … = fq f * fq g * (√(hm (oF f).a (oF g).a) * Fn 0 0 (√(hm (oF f).a (oF g).a) ^ 2 * d2 (oF f) (oF g)))
  rw [Dc_gv f0 g0, cK_boys, fq_eq, fq_eq, Fn, if_pos rfl]; /-> ⊢ √π / 2 * ((oF f).q * (oF g).q * (2 / √π * (√(hm (oF f).a (oF g).a) * boys 0 …))) = (oF f).q * (oF g).q * (√(hm (oF f).a (oF g).a) * boys 0 (√(hm (oF f).a (oF g).a) ^ 2 * d2 (oF f) (oF g))) -/ field_simp
lemma kG_ok (T : TF) {f g τ σ} (a : Cls f τ) (b : Cls g σ) {l : ℝ} (l0 : 0 < l) (l1 : l ≤ 1.69) :
    ∃ K, AK (kG l f g τ σ) K (errS 1.3 2.2 * errS 1.3 2.2) (errT 1.3 2.2 * errT 1.3 2.2) ∧
      √l ^ 3 * ⟪gv (oF f), cv (gv ⟨0, 0, 0, l, 1⟩) (gv (oF g))⟫ = fq f * fq g * K := by
  obtain ⟨h0, h1, -⟩ := cls_p a b (one_div_pos.2 l0).le
  --> h0 : 0 ≤ √(1 / (τ + σ + 1 / l))
  --> h1 : |√(1 / (τ + σ + 1 / l)) - √(1 / (1 / f 3 + 1 / g 3 + 1 / l))| ≤ 1e-18
  have f0 := a.2.1; have g0 := b.2.1
  --> f0 : 0 < f 3;  g0 : 0 < g 3
  have h2 : √(1 / (1 / f 3 + 1 / g 3 + 1 / l)) ≤ 1.3 := sqrt_le_iff.2 ⟨by norm_num, by
    --> ⊢ 1 / (1 / f 3 + 1 / g 3 + 1 / l) ≤ 1.3 ^ 2
    have := one_div_le_one_div_of_le (one_div_pos.2 l0) (le_add_of_nonneg_left (by positivity : 0 ≤ 1 / f 3 + 1 / g 3))
    --> this : 1 / (1 / f 3 + 1 / g 3 + 1 / l) ≤ 1 / (1 / l)
    rw [one_div_one_div] at this; /-> this : 1 / (1 / f 3 + 1 / g 3 + 1 / l) ≤ l -/ linarith⟩
  have q0 := sqrt_nonneg (1 / (1 / f 3 + 1 / g 3 + 1 / l))
  --> q0 : 0 ≤ √(1 / (1 / f 3 + 1 / g 3 + 1 / l))
  have e1 : √(1 / (1 / f 3 + 1 / g 3 + 1 / l)) ^ 2 = hm (f 3) (hm l (g 3)) := by rw [sq_sqrt (by positivity)]; unfold hm; field_simp; /-> ⊢ f 3 * (l + g 3) + g 3 * l = (g 3 + f 3) * l + f 3 * g 3 -/ ring
  have e2 : √l * √(π / (l + g 3)) * √(π / (f 3 + hm l (g 3))) = √(π / f 3) * √(π / g 3) * √(1 / (1 / f 3 + 1 / g 3 + 1 / l)) := by
    rw [← sqrt_mul (by positivity), ← sqrt_mul (by positivity), ← sqrt_mul (by positivity), ← sqrt_mul (by positivity)]; congr 1; unfold hm; field_simp; /-> ⊢ l * (g 3 + f 3) + g 3 * f 3 = (l + g 3) * f 3 + l * g 3 -/ ring
  unfold kG; generalize √(1 / (1 / f 3 + 1 / g 3 + 1 / l)) = q at *; generalize √(1 / (τ + σ + 1 / l)) = r at *
  --> q : ℝ;  h2 : q ≤ 1.3;  q0 : 0 ≤ q;  e1 : q ^ 2 = hm (f 3) (hm l (g 3))
  --> e2 : √l * √(π / (l + g 3)) * √(π / (f 3 + hm l (g 3))) = √(π / f 3) * √(π / g 3) * q;  r : ℝ
  --> h0 : 0 ≤ r;  h1 : |r - q| ≤ 1e-18
  --> ⊢ ∃ K, AK (kv 1 (toN r) (toN (r ^ 3)) (dN f g)) K (errS 1.3 2.2 * errS 1.3 2.2) (errT 1.3 2.2 * errT 1.3 2.2) ∧ …
  have r1 : r ≤ 2 := by linarith [(abs_le.1 h1).2]
  have p := (abs_sub_le _ _ _).trans ((add_le_add (toN_ok' h0 (by linarith)) h1).trans (show _ ≤ (2 : ℝ) / 2 ^ 50 by norm_num))
  --> p : |vl (toN r) - q| ≤ 2 / 2 ^ 50
  have c : |r ^ 3 - q ^ 3| ≤ 0.000000000000000001 * 12 := by
    rw [show r ^ 3 - q ^ 3 = (r - q) * (r ^ 2 + r * q + q ^ 2) by ring, abs_mul]
    --> ⊢ |r - q| * |r ^ 2 + r * q + q ^ 2| ≤ 1e-18 * 12
    exact mul_le_mul h1 (by rw [abs_of_nonneg (by positivity)]; nlinarith) (abs_nonneg _) (by norm_num)
  have p3 := (abs_sub_le _ _ _).trans ((add_le_add (toN_ok' (pow_nonneg h0 3) (by linarith [pow_le_pow_left₀ h0 r1 3])) c).trans (show _ ≤ (2 : ℝ) / 2 ^ 50 by norm_num))
  --> p3 : |vl (toN (r ^ 3)) - q ^ 3| ≤ 2 / 2 ^ 50
  have h3 : q ^ 3 ≤ 2.2 := by linarith [pow_le_pow_left₀ q0 h2 3]
  refine ⟨_, ak_of q0 (pow_nonneg q0 3) (mul_nonneg (sq_nonneg _) (d2_nn ..)) (kv_ok T (by omega) a.1 b.1 q0 (pow_nonneg q0 3) p p3) h2 h3 h2 h3, ?_⟩
  --> ⊢ … = fq f * fq g * (q ^ 3 * Fn 1 0 (q ^ 2 * d2 (oF f) (oF g)))
  rw [gv_cv l0 g0, gv_ov f0 (gc_pos l0 g0), fq_eq, fq_eq, Fn, if_neg (by omega), e1]
  --> ⊢ √l ^ 3 * ov (oF f) (gc … (oF g)) = (oF f).q * (oF g).q * (q ^ 3 * rexp (-(hm (f 3) (hm l (g 3)) * d2 (oF f) (oF g))))
  simp only [ov, gm, gc, G.q, oF, d2, zero_add]
  --> ⊢ √l ^ 3 * (f 4 * (1 * g 4 * √(π / (l + g 3)) ^ 3) * rexp (-(hm (f 3) (hm l (g 3)) * ((f 0 - g 0) ^ 2 + (f 1 - g 1) ^ 2 + (f 2 - g 2) ^ 2))) * √(π / (f 3 + hm l (g 3))) ^ 3) = f 4 * √(π / f 3) ^ 3 * (g 4 * √(π / g 3) ^ 3) * (q ^ 3 * rexp (-(hm (f 3) (hm l (g 3)) * ((f 0 - g 0) ^ 2 + (f 1 - g 1) ^ 2 + (f 2 - g 2) ^ 2))))
  linear_combination (f 4 * g 4 * exp (-(hm (f 3) (hm l (g 3)) * ((f 0 - g 0) ^ 2 + (f 1 - g 1) ^ 2 + (f 2 - g 2) ^ 2)))) * congrArg (· ^ 3) e2

def wP (f : ℕ → ℝ) := toN (fq f)
def wM (f : ℕ → ℝ) := toN (-fq f)
def trm (k w : ℕ) := if w = 0 then 0 else fm k w
def ipN (f : ℕ → ℝ) (n : ℕ) (g : ℕ → ℕ → ℝ) (k : ℕ → ℕ) : ℝ := if wP f = wM f then 0 else
  ((wP f : ℝ) - wM f) * (((∑ u ∈ range n, trm (k u) (wP (g u)) : ℕ) : ℝ) - (∑ u ∈ range n, trm (k u) (wM (g u)) : ℕ)) / 1267650600228229401496703205376
lemma ap_sum {ι : Type*} {s : Finset ι} {x y e : ι → ℝ} (h : ∀ i ∈ s, |x i - y i| ≤ e i) : |∑ i ∈ s, x i - ∑ i ∈ s, y i| ≤ ∑ i ∈ s, e i := by
  rw [← sum_sub_distrib]; exact (abs_sum_le_sum_abs _ _).trans (sum_le_sum h)
lemma ap_mul {x y e : ℝ} (h : |x - y| ≤ e) (c : ℝ) : |c * x - c * y| ≤ |c| * e := by rw [← mul_sub, abs_mul]; gcongr
lemma ipN_ok {f : ℕ → ℝ} {n : ℕ} {g : ℕ → ℕ → ℝ} {k : ℕ → ℕ} {p a : ℝ} {q b v : ℕ → ℝ} (hf : |fq f| ≤ 3000) (hg : ∀ u < n, |fq (g u)| ≤ 3000)
    (h : ∀ u < n, ∃ K, AK (k u) K (errS p a * errS (q u) (b u)) (errT p a * errT (q u) (b u)) ∧ v u = fq f * fq (g u) * K) :
    |ipN f n g k - ∑ u ∈ range n, v u| ≤ errE (errS p a) (errT p a) (fq f) * ∑ u ∈ range n, errE (errS (q u) (b u)) (errT (q u) (b u)) (fq (g u)) := by
  have t (k w) : trm k w = fm w k := by rw [fm_comm, trm]; /-> ⊢ (if w = 0 then 0 else fm k w) = fm k w -/ split_ifs with h <;> simp [fm, h]
  have e : ipN f n g k = ∑ u ∈ range n, (vl (wP f) - vl (wM f)) * (vl (fm (wP (g u)) (k u)) - vl (fm (wM (g u)) (k u))) := by
    unfold ipN; split_ifs with h
    --> h : wP f = wM f
    --> ⊢ 0 = ∑ u ∈ range n, (vl (wP f) - vl (wM f)) * (vl (fm (wP (g u)) (k u)) - vl (fm (wM (g u)) (k u)))
    · simp [h]
    --> h : ¬wP f = wM f
    --> ⊢ (↑(wP f) - ↑(wM f)) * (↑(∑ u ∈ range n, trm (k u) (wP (g u))) - ↑(∑ u ∈ range n, trm (k u) (wM (g u)))) / 1267650600228229401496703205376 = …
    simp only [t, ← mul_sum, sum_sub_distrib, vl, ← sum_div, Nat.cast_sum]; /-> ⊢ (↑(wP f) - ↑(wM f)) * (∑ x ∈ range n, ↑(fm (wP (g x)) (k x)) - ∑ x ∈ range n, ↑(fm (wM (g x)) (k x))) / 1267650600228229401496703205376 = (↑(wP f) / 2 ^ 50 - ↑(wM f) / 2 ^ 50) * ((∑ i ∈ range n, ↑(fm (wP (g i)) (k i))) / 2 ^ 50 - (∑ i ∈ range n, ↑(fm (wM (g i)) (k i))) / 2 ^ 50) -/ ring
  rw [e, mul_sum]; refine ap_sum fun u hu => ?_
  --> u : ℕ;  hu : u ∈ range n
  --> ⊢ |(vl (wP f) - vl (wM f)) * (vl (fm (wP (g u)) (k u)) - vl (fm (wM (g u)) (k u))) - v u| ≤ errE (errS p a) (errT p a) (fq f) * …
  obtain ⟨K, A, ev⟩ := h u (mem_range.1 hu)
  --> K : ℝ;  A : AK (k u) K (errS p a * errS (q u) (b u)) (errT p a * errT (q u) (b u))
  --> ev : v u = fq f * fq (g u) * K
  have g1 := abs_le.1 (hg u (mem_range.1 hu)); have f1 := abs_le.1 hf
  --> g1 : -3000 ≤ fq (g u) ∧ fq (g u) ≤ 3000;  f1 : -3000 ≤ fq f ∧ fq f ≤ 3000
  have sb {a b c d e e' : ℝ} (p : |a - b| ≤ e) (q : |c - d| ≤ e') : |a - c - (b - d)| ≤ e + e' := by
    rw [sub_sub_sub_comm]; /-> ⊢ |a - b - (c - d)| ≤ e + e' -/ exact (abs_sub _ _).trans (add_le_add p q)
  have w := sb (toN_ok (x := fq f) (by linarith)) (toN_ok (x := -fq f) (by linarith))
  --> w : |vl (toN (fq f)) - vl (toN (-fq f)) - (max (fq f) 0 - max (-fq f) 0)| ≤ 1 / 2 ^ 50 + 1 / 2 ^ 50
  have z := sb (fm_ap (toN_ok (x := fq (g u)) (by linarith)) (k u)) (fm_ap (toN_ok (x := -fq (g u)) (by linarith)) (k u))
  --> z : |vl (fm (toN (fq (g u))) (k u)) - vl (fm (toN (-fq (g u))) (k u)) - (max (fq (g u)) 0 * vl (k u) - max (-fq (g u)) 0 * vl (k u))| ≤ 2 / 2 ^ 50 + 1 / 2 ^ 50 * vl (k u) + (2 / 2 ^ 50 + 1 / 2 ^ 50 * vl (k u))
  rw [← sub_mul] at z; rw [max_zero_sub_max_neg_zero_eq_self] at w z
  --> w : |vl (toN (fq f)) - vl (toN (-fq f)) - fq f| ≤ 1 / 2 ^ 50 + 1 / 2 ^ 50
  --> z : |… - fq (g u) * vl (k u)| ≤ …
  have s1 := errS_nn p a; have s2 := errS_nn (q u) (b u); have t1 := errT_nn p a; have t2 := errT_nn (q u) (b u)
  --> s1 : 0 ≤ errS p a;  s2 : 0 ≤ errS (q u) (b u);  t1 : 0 ≤ errT p a;  t2 : 0 ≤ errT (q u) (b u)
  rw [ev, wP, wP, wM, wM, errE, errE]
  --> ⊢ |(vl (toN (fq f)) - vl (toN (-fq f))) * (vl (fm (toN (fq (g u))) (k u)) - vl (fm (toN (-fq (g u))) (k u))) - fq f * fq (g u) * K| ≤ (|fq f| * (errS p a + 55e-8 * errT p a) + 1e-8 * errT p a) * (|fq (g u)| * (errS (q u) (b u) + 55e-8 * errT (q u) (b u)) + 1e-8 * errT (q u) (b u))
  generalize vl (toN (fq f)) - _ = W at *; generalize vl (fm (toN (fq (g u))) _) - _ = Y at *
  --> W : ℝ;  w : |W - fq f| ≤ 1 / 2 ^ 50 + 1 / 2 ^ 50;  Y : ℝ
  --> z : |Y - fq (g u) * vl (k u)| ≤ 2 / 2 ^ 50 + 1 / 2 ^ 50 * vl (k u) + (2 / 2 ^ 50 + 1 / 2 ^ 50 * vl (k u))
  --> ⊢ |W * Y - fq f * fq (g u) * K| ≤ …
  generalize fq f = x at *; generalize fq (g u) = y at *
  --> x : ℝ;  hf : |x| ≤ 3000
  --> h : ∀ u < n, ∃ K, AK (k u) K (errS p a * errS (q u) (b u)) (errT p a * errT (q u) (b u)) ∧ v u = x * fq (g u) * K
  --> f1 : -3000 ≤ x ∧ x ≤ 3000;  w : |W - x| ≤ 1 / 2 ^ 50 + 1 / 2 ^ 50;  y : ℝ;  g1 : -3000 ≤ y ∧ y ≤ 3000
  --> z : |Y - y * vl (k u)| ≤ 2 / 2 ^ 50 + 1 / 2 ^ 50 * vl (k u) + (2 / 2 ^ 50 + 1 / 2 ^ 50 * vl (k u))
  --> ev : v u = x * y * K
  --> ⊢ |W * Y - x * y * K| ≤ (|x| * (errS p a + 55e-8 * errT p a) + 1e-8 * errT p a) * (|y| * … + 1e-8 * errT (q u) (b u))
  generalize errS p a = S1 at *; generalize errS (q u) _ = S2 at *; generalize errT p a = T1 at *; generalize errT (q u) _ = T2 at *
  --> S1 : ℝ;  s1 : 0 ≤ S1;  S2 : ℝ;  s2 : 0 ≤ S2;  T1 : ℝ;  t1 : 0 ≤ T1
  --> h : ∀ u < n, ∃ K, AK (k u) K (S1 * errS (q u) (b u)) (T1 * errT (q u) (b u)) ∧ v u = x * fq (g u) * K
  --> T2 : ℝ;  t2 : 0 ≤ T2;  A : AK (k u) K (S1 * S2) (T1 * T2)
  --> ⊢ |W * Y - x * y * K| ≤ (|x| * (S1 + 55e-8 * T1) + 1e-8 * T1) * (|y| * (S2 + 55e-8 * T2) + 1e-8 * T2)
  rw [show W * Y - x * y * K = W * (Y - y * vl (k u)) + (W - x) * vl (k u) * y + x * y * (vl (k u) - K) by ring]
  --> ⊢ |W * (Y - y * vl (k u)) + (W - x) * vl (k u) * y + x * y * (vl (k u) - K)| ≤ …
  refine (abs_add_three _ _ _).trans ?_; simp only [abs_mul, abs_of_nonneg (vl_nn _)]
  --> ⊢ |W| * |Y - y * vl (k u)| + |W - x| * vl (k u) * |y| + |x| * |y| * |vl (k u) - K| ≤ …
  have w' : |W| ≤ |x| + 2 / 2 ^ 50 := by linarith [abs_sub_abs_le_abs_sub W x]
  have z' : |Y - y * vl (k u)| ≤ 6 / 2 ^ 50 * (T1 * T2) := by linarith [A.b, A.o]
  have x0 := abs_nonneg x; have y0 := abs_nonneg y
  --> x0 : 0 ≤ |x|;  y0 : 0 ≤ |y|
  have a1 := mul_le_mul w' z' (abs_nonneg _) (by positivity)
  --> a1 : |W| * |Y - y * vl (k u)| ≤ (|x| + 2 / 2 ^ 50) * (6 / 2 ^ 50 * (T1 * T2))
  have a2 := mul_le_mul_of_nonneg_right (mul_le_mul w A.b (vl_nn _) (by norm_num)) y0
  --> a2 : |W - x| * vl (k u) * |y| ≤ (1 / 2 ^ 50 + 1 / 2 ^ 50) * (T1 * T2) * |y|
  have a3 := mul_le_mul_of_nonneg_left A.e (mul_nonneg x0 y0)
  --> a3 : |x| * |y| * |vl (k u) - K| ≤ |x| * |y| * (S1 * S2)
  have a4 : 0 ≤ |x| * S1 * (|y| * 0.00000055 + 0.00000001) * T2 + |y| * S2 * (|x| * 0.00000055 + 0.00000001) * T1 := by positivity
  have tt := mul_nonneg t1 t2
  --> tt : 0 ≤ T1 * T2
  linarith [mul_nonneg x0 tt, mul_nonneg y0 tt, mul_nonneg (mul_nonneg x0 y0) tt]
def eC (f : ℕ → ℝ) := errE (sC f) (tC f) (fq f)
def eG (f : ℕ → ℝ) := errE (errS 1.3 2.2) (errT 1.3 2.2) (fq f)
def fv (f : ℕ → ℝ) : V := gv (oF f)
def fs (n : ℕ) (g : ℕ → ℕ → ℝ) : V := ∑ u ∈ range n, fv (g u)
lemma ipC (T : TF) {f τ n} {g : ℕ → ℕ → ℝ} {σ : ℕ → ℝ} (a : Cls f τ) (b : ∀ u < n, Cls (g u) (σ u)) :
    |ipN f n g (fun u => kC f (g u) τ (σ u)) - √π / 2 * Dc (fv f) (fs n g)| ≤ eC f * ∑ u ∈ range n, eC (g u) := by
  rw [fs, map_sum, mul_sum]; /-> ⊢ |… - ∑ i ∈ range n, √π / 2 * (Dc (fv f)) (fv (g i))| ≤ eC f * ∑ u ∈ range n, eC (g u) -/ exact ipN_ok a.2.2.2.2 (fun u h => (b u h).2.2.2.2) fun u h => kC_ok T a (b u h)
lemma ipG (T : TF) {f τ n} {g : ℕ → ℕ → ℝ} {σ : ℕ → ℝ} (a : Cls f τ) (b : ∀ u < n, Cls (g u) (σ u)) {l : ℝ} (l0 : 0 < l) (l1 : l ≤ 1.69) :
    |ipN f n g (fun u => kG l f (g u) τ (σ u)) - √l ^ 3 * ⟪fv f, cv (gv ⟨0, 0, 0, l, 1⟩) (fs n g)⟫| ≤ eG f * ∑ u ∈ range n, eG (g u) := by
  rw [fs, map_sum, inner_sum, mul_sum]
  --> ⊢ |… - ∑ i ∈ range n, √l ^ 3 * ⟪fv f, … (fv (g i))⟫| ≤ eG f * ∑ u ∈ range n, eG (g u)
  exact ipN_ok (q := fun _ => 1.3) (b := fun _ => 2.2) a.2.2.2.2 (fun u h => (b u h).2.2.2.2) fun u h => kG_ok T a (b u h) l0 l1
def ipO (n : ℕ) (w : ℕ → ℝ) (k : ℕ → ℕ) : ℝ := (((∑ u ∈ range n, fm (toN (w u / 64 + 1)) (k u) : ℕ) : ℝ) - (∑ u ∈ range n, k u : ℕ)) / 17592186044416
lemma ipO_ok (T : TF) {f τ n} {g : ℕ → ℕ → ℝ} {σ c : ℕ → ℝ} (a : Cls f τ) (b : ∀ u < n, Cls (g u) (σ u)) (hc : ∀ u < n, |c u * fq (g u)| ≤ 64) :
    |fq f * ipO n (fun u => c u * fq (g u)) (fun u => kC f (g u) τ (σ u)) - √π / 2 * Dc (fv f) (∑ u ∈ range n, c u • fv (g u))| ≤
      |fq f| * sC f * ∑ u ∈ range n, |c u * fq (g u)| * sC (g u) + |fq f| * tC f * (0.0000000000002 * ∑ u ∈ range n, tC (g u)) := by
  have e (w k) : ipO n w k = ∑ u ∈ range n, 64 * (vl (fm (toN (w u / 64 + 1)) (k u)) - vl (k u)) := by
    simp only [ipO, ← mul_sum, sum_sub_distrib, vl, ← sum_div, Nat.cast_sum]; /-> ⊢ (∑ x ∈ range n, ↑(fm (toN (w x / 64 + 1)) (k x)) - ∑ x ∈ range n, ↑(k x)) / 17592186044416 = 64 * ((∑ i ∈ range n, ↑(fm (toN (w i / 64 + 1)) (k i))) / 2 ^ 50 - (∑ i ∈ range n, ↑(k i)) / 2 ^ 50) -/ ring
  simp only [e, map_sum, mul_sum, ← sum_add_distrib, map_smul, smul_eq_mul]; refine ap_sum fun u hu => ?_
  --> u : ℕ;  hu : u ∈ range n
  --> ⊢ |fq f * (64 * (vl (fm (toN (c u * fq (g u) / 64 + 1)) (kC f (g u) τ (σ u))) - vl (kC f (g u) τ (σ u)))) - √π / 2 * (c u * (Dc (fv f)) (fv (g u)))| ≤ |fq f| * sC f * (|c u * fq (g u)| * sC (g u)) + |fq f| * tC f * (2e-13 * tC (g u))
  obtain ⟨K, A, ev⟩ := kC_ok T a (b u (mem_range.1 hu))
  --> K : ℝ;  A : AK (kC f (g u) τ (σ u)) K (sC f * sC (g u)) (tC f * tC (g u))
  --> ev : √π / 2 * (Dc (gv (oF f))) (gv (oF (g u))) = fq f * fq (g u) * K
  have w := abs_le.1 (hc u (mem_range.1 hu))
  --> w : -64 ≤ c u * fq (g u) ∧ c u * fq (g u) ≤ 64
  rw [mul_left_comm (√π / 2), fv, fv, ev, show c u * (fq f * fq (g u) * K) = fq f * (c u * fq (g u) * K) by ring, mul_assoc |_|, mul_assoc |_|, ← mul_add]
  --> ⊢ |… - fq f * (c u * fq (g u) * K)| ≤ |fq f| * (sC f * (|c u * fq (g u)| * sC (g u)) + tC f * (2e-13 * tC (g u)))
  refine ap_mul ?_ _
  --> ⊢ |64 * … - c u * fq (g u) * K| ≤ … + tC f * (2e-13 * tC (g u))
  generalize c u * fq (g u) = y at *; generalize kC f (g u) τ (σ u) = k at *
  --> y : ℝ;  w : -64 ≤ y ∧ y ≤ 64;  k : ℕ;  A : AK k K (sC f * sC (g u)) (tC f * tC (g u))
  --> ⊢ |64 * (vl (fm (toN (y / 64 + 1)) k) - vl k) - y * K| ≤ sC f * (|y| * sC (g u)) + tC f * (2e-13 * tC (g u))
  have z := abs_le.1 (fm_ap (toN_ok' (x := y / 64 + 1) (by linarith) (by linarith)) k)
  --> z : -(2 / 2 ^ 50 + 1 / 2 ^ 50 * vl k) ≤ vl (fm (toN (y / 64 + 1)) k) - (y / 64 + 1) * vl k ∧ vl (fm (toN (y / 64 + 1)) k) - (y / 64 + 1) * vl k ≤ 2 / 2 ^ 50 + 1 / 2 ^ 50 * vl k
  have m := abs_le.1 (ap_mul A.e y)
  --> m : -(|y| * (sC f * sC (g u))) ≤ y * vl k - y * K ∧ y * vl k - y * K ≤ |y| * (sC f * sC (g u))
  rw [abs_le]; /-> ⊢ -(sC f * (|y| * sC (g u)) + tC f * (2e-13 * tC (g u))) ≤ … ∧ 64 * (vl (fm (toN (y / 64 + 1)) k) - vl k) - y * K ≤ … -/ constructor <;> linarith [z.1, z.2, m.1, m.2, A.b, A.o]
end Q
end
end

section
open MeasureTheory Real Finset Filter Topology Function
open scoped RealInnerProductSpace BoundedContinuousFunction
open Numerics (mid rad)
noncomputable section
namespace Q
lemma chord {a d h x t : ℝ} (a0 : 0 ≤ a) (h0 : 0 ≤ h) (t0 : 0 ≤ t) (t1 : t ≤ 1) (hd : d ∈ Set.Icc x (x + h)) :
    |mid a (x + t * h) - ((1 - t) * mid a x + t * mid a (x + h))| ≤ rad a d h := by
  set S := exp (-(a * max (|d| - h) 0 ^ 2)); set M := max (2 * a) (4 * a ^ 2 * (|d| + h) ^ 2)
  have n {y} (k : y ∈ Set.Icc x (x + h)) : |(|y| - |d|)| ≤ h := (abs_abs_sub_abs_le _ _).trans (abs_le.2 ⟨by linarith [k.1, hd.2], by linarith [k.2, hd.1]⟩)
  have b {y} (k : y ∈ Set.Icc x (x + h)) : 0 ≤ mid a y ∧ mid a y ≤ S := ⟨(exp_pos _).le, by
    --> y : ℝ;  k : y ∈ Set.Icc x (x + h)  ⊢ mid a y ≤ S
    rw [mid, ← sq_abs y]; simp only [S]; gcongr; /-> ⊢ max (|d| - h) 0 ≤ |y| -/ exact max_le (by linarith [(abs_le.1 (n k)).1]) (abs_nonneg _)⟩
  have m0 : x ∈ Set.Icc x (x + h) := ⟨le_rfl, by linarith⟩
  have m1 : x + h ∈ Set.Icc x (x + h) := ⟨by linarith, le_rfl⟩
  have S0 : 0 ≤ S := (exp_pos _).le
  rw [rad, min_mul_of_nonneg _ _ S0]; refine le_min ?_ ?_
  --> ⊢ |mid a (x + t * h) - ((1 - t) * mid a x + t * mid a (x + h))| ≤ 1 * S
  · obtain ⟨_, _⟩ := b m0; obtain ⟨_, _⟩ := b m1; obtain ⟨_, _⟩ := b (y := x + t * h) ⟨by nlinarith, by nlinarith⟩
    --> left✝² : 0 ≤ mid a x;  right✝² : mid a x ≤ S;  left✝¹ : 0 ≤ mid a (x + h)
    --> right✝¹ : mid a (x + h) ≤ S;  left✝ : 0 ≤ mid a (x + t * h);  right✝ : mid a (x + t * h) ≤ S
    rw [abs_le]; /-> ⊢ -(1 * S) ≤ … ∧ mid a (x + t * h) - ((1 - t) * mid a x + t * mid a (x + h)) ≤ 1 * S -/ constructor <;> nlinarith
  --> ⊢ … ≤ h ^ 2 / 8 * max (2 * a) (4 * a ^ 2 * (|d| + h) ^ 2) * S
  have M1 : 2 * a ≤ M := le_max_left _ _
  have c (s : ℝ) (hs : |s| = 1) : ConvexOn ℝ (Set.Icc x (x + h)) fun y => s * mid a y + M * S / 2 * y ^ 2 := by
    have d1 (y) : HasDerivAt (mid a) (-2 * a * y * mid a y) y := ((hasDerivAt_pow 2 y).const_mul a).fun_neg.exp.congr_deriv (by simp only [mid]; norm_num; /-> y : ℝ  ⊢ rexp (-(a * y ^ 2)) * (a * (2 * y)) = 2 * a * y * rexp (-(a * y ^ 2)) -/ ring)
    refine convexOn_of_hasDerivWithinAt2_nonneg (convex_Icc _ _) (f' := fun y => s * (-2 * a * y * mid a y) + M * S * y)
      (f'' := fun y => s * ((4 * a ^ 2 * y ^ 2 - 2 * a) * mid a y) + M * S) (by unfold mid; /-> ⊢ ContinuousOn (fun y => s * rexp (-(a * y ^ 2)) + M * S / 2 * y ^ 2) (Set.Icc x (x + h)) -/ fun_prop)
      (fun y _ => ((((d1 y).const_mul s).fun_add ((hasDerivAt_pow 2 y).const_mul _)).congr_deriv (by norm_num; ring)).hasDerivWithinAt)
      (fun y _ => ((((((hasDerivAt_id' y).const_mul (-2 * a)).fun_mul (d1 y)).const_mul s).fun_add ((hasDerivAt_id' y).const_mul _)).congr_deriv (by ring)).hasDerivWithinAt) fun y k => ?_
    --> y : ℝ;  k : y ∈ interior (Set.Icc x (x + h))
    --> ⊢ 0 ≤ s * ((4 * a ^ 2 * y ^ 2 - 2 * a) * mid a y) + M * S
    replace k := interior_subset k
    --> k : y ∈ Set.Icc x (x + h)
    have M2 : 4 * a ^ 2 * y ^ 2 ≤ M := le_max_of_le_right (by rw [← sq_abs y]; gcongr; /-> ⊢ |y| ≤ |d| + h -/ linarith [(abs_le.1 (n k)).2])
    have : |s * ((4 * a ^ 2 * y ^ 2 - 2 * a) * mid a y)| ≤ M * S := by
      rw [abs_mul, abs_mul, hs, one_mul, abs_of_nonneg (b k).1]
      --> ⊢ |4 * a ^ 2 * y ^ 2 - 2 * a| * mid a y ≤ M * S
      exact mul_le_mul (abs_le.2 ⟨by linarith [sq_nonneg (a * y)], by linarith⟩) (b k).2 (b k).1 (by linarith)
    linarith [(abs_le.1 this).1]
  have c1 := (c 1 (by simp)).2 m0 m1 (sub_nonneg.2 t1) t0 (by ring)
  --> c1 : (fun y => 1 * mid a y + M * S / 2 * y ^ 2) ((1 - t) • x + t • (x + h)) ≤ (1 - t) • (fun y => 1 * mid a y + M * S / 2 * y ^ 2) x + t • (fun y => 1 * mid a y + M * S / 2 * y ^ 2) (x + h)
  have c2 := (c (-1) (by simp)).2 m0 m1 (sub_nonneg.2 t1) t0 (by ring)
  --> c2 : (fun y => -1 * mid a y + M * S / 2 * y ^ 2) ((1 - t) • x + t • (x + h)) ≤ (1 - t) • (fun y => -1 * mid a y + M * S / 2 * y ^ 2) x + t • (fun y => -1 * mid a y + M * S / 2 * y ^ 2) (x + h)
  simp only [smul_eq_mul, show (1 - t) * x + t * (x + h) = x + t * h by ring] at c1 c2
  --> c1 : 1 * mid a (x + t * h) + M * S / 2 * (x + t * h) ^ 2 ≤ (1 - t) * (1 * mid a x + M * S / 2 * x ^ 2) + t * (1 * mid a (x + h) + M * S / 2 * (x + h) ^ 2)
  --> c2 : -1 * mid a (x + t * h) + M * S / 2 * (x + t * h) ^ 2 ≤ (1 - t) * (-1 * mid a x + M * S / 2 * x ^ 2) + t * (-1 * mid a (x + h) + M * S / 2 * (x + h) ^ 2)
  have := mul_nonneg (mul_nonneg (by linarith : 0 ≤ M) S0) (sq_nonneg (h * (t - 1 / 2)))
  --> this : 0 ≤ M * S * (h * (t - 1 / 2)) ^ 2
  show _ ≤ _ * M * S
  --> ⊢ |mid a (x + t * h) - ((1 - t) * mid a x + t * mid a (x + h))| ≤ h ^ 2 / 8 * M * S
  rw [abs_le]; /-> ⊢ -(h ^ 2 / 8 * M * S) ≤ … ∧ mid a (x + t * h) - ((1 - t) * mid a x + t * mid a (x + h)) ≤ h ^ 2 / 8 * M * S -/ constructor <;> linarith
lemma grid (g : ℕ → ℝ) {s : ℝ} (h : g 0 ≤ s) (n : ℕ) : (∃ j < n, g j ≤ s ∧ s ≤ g (j + 1)) ∨ g n ≤ s := by
  induction n with
  | zero => exact .inr h
  | succ n ih =>
    rcases ih with ⟨j, a, b⟩ | k
    · exact .inl ⟨j, by omega, b⟩
    · exact (le_total s (g (n + 1))).imp (fun l => ⟨n, by omega, k, l⟩) id
lemma interp {lo hi x : ℝ} (a : lo ≤ x) (b : x ≤ hi) (n : ℕ) : ∃ (w : Bool → ℝ) (i : Bool → ℕ), (∀ b, 0 ≤ w b ∧ i b < n + 2) ∧ ∑ b, w b = 1 ∧ ∀ a A, 0 ≤ a →
    |mid a (x - A) - ∑ b, w b * mid a (lo + i b * ((hi - lo) / (n + 1 : ℕ)) - A)| ≤ ∑ b, w b * rad a (lo + i b * ((hi - lo) / (n + 1 : ℕ)) - A) ((hi - lo) / (n + 1 : ℕ)) := by
  have h0 : 0 ≤ (hi - lo) / (n + 1 : ℕ) := div_nonneg (by linarith) (by positivity)
  have e : hi = lo + (n + 1 : ℕ) * ((hi - lo) / (n + 1 : ℕ)) := by field_simp; /-> ⊢ hi = lo + (hi - lo) -/ ring
  generalize (hi - lo) / (n + 1 : ℕ) = h at *
  --> h : ℝ;  h0 : 0 ≤ h;  e : hi = lo + ↑(n + 1) * h
  --> ⊢ ∃ w i, … ∧ ∑ b, w b = 1 ∧ ∀ (a A : ℝ), 0 ≤ a → |mid a (x - A) - ∑ b, w b * mid a (lo + ↑(i b) * h - A)| ≤ ∑ b, w b * rad a (lo + ↑(i b) * h - A) h
  obtain ⟨j, l, p, q⟩ : ∃ j < n + 1, lo + j * h ≤ x ∧ x ≤ lo + (j + 1 : ℕ) * h := by
    rcases grid (fun j => lo + j * h) (s := x) (by simpa) n with ⟨j, l, p⟩ | p
    --> j : ℕ;  l : j < n;  p : lo + ↑j * h ≤ x ∧ x ≤ lo + ↑(j + 1) * h
    exacts [⟨j, by omega, p⟩, ⟨n, by omega, p, by linarith⟩]
  obtain ⟨s, t, s0, t0, st, rfl⟩ := (Convex.mem_Icc (p.trans q)).1 ⟨p, q⟩
  --> s t : ℝ;  s0 : 0 ≤ s;  t0 : 0 ≤ t;  st : s + t = 1
  --> a : lo ≤ s * (lo + ↑j * h) + t * (lo + ↑(j + 1) * h)
  --> b : s * (lo + ↑j * h) + t * (lo + ↑(j + 1) * h) ≤ hi
  --> p : lo + ↑j * h ≤ s * (lo + ↑j * h) + t * (lo + ↑(j + 1) * h)
  --> q : s * (lo + ↑j * h) + t * (lo + ↑(j + 1) * h) ≤ lo + ↑(j + 1) * h
  --> ⊢ ∃ w i, … ∧ ∑ b, w b = 1 ∧ ∀ (a A : ℝ), 0 ≤ a → |mid a (s * (lo + ↑j * h) + t * (lo + ↑(j + 1) * h) - A) - …| ≤ …
  obtain rfl : s = 1 - t := by linarith
  --> ⊢ ∃ w i, … ∧ ∑ b, w b = 1 ∧ ∀ (a A : ℝ), 0 ≤ a → |mid a ((1 - t) * (lo + ↑j * h) + t * (lo + ↑(j + 1) * h) - A) - …| ≤ …
  refine ⟨fun b => if b then t else 1 - t, fun b => if b then j + 1 else j, fun b => by cases b; exacts [⟨s0, by simp; omega⟩, ⟨t0, by simp; omega⟩], by simp, fun a A a0 => ?_⟩
  --> a A : ℝ;  a0 : 0 ≤ a
  --> ⊢ |… - ∑ b, (fun b => if b = true then t else 1 - t) b * mid a (lo + ↑((fun b => if b = true then j + 1 else j) b) * h - A)| ≤ ∑ b, (fun b => if b = true then t else 1 - t) b * rad a (lo + ↑((fun b => if b = true then j + 1 else j) b) * h - A) h
  have c1 := chord (x := lo + j * h - A) a0 h0 t0 (by linarith) ⟨le_rfl, by linarith⟩
  --> c1 : |mid a (lo + ↑j * h - A + t * h) - ((1 - t) * mid a (lo + ↑j * h - A) + t * mid a (lo + ↑j * h - A + h))| ≤ rad a (lo + ↑j * h - A) h
  have c2 := chord (x := lo + j * h - A) a0 h0 t0 (by linarith) ⟨by linarith, le_rfl⟩
  --> c2 : |mid a (lo + ↑j * h - A + t * h) - ((1 - t) * mid a (lo + ↑j * h - A) + t * mid a (lo + ↑j * h - A + h))| ≤ rad a (lo + ↑j * h - A + h) h
  simp only [Fintype.sum_bool, if_true, Bool.false_eq_true, if_false]
  --> ⊢ |… - (t * mid a (lo + ↑(j + 1) * h - A) + (1 - t) * mid a (lo + ↑j * h - A))| ≤ t * rad a (lo + ↑(j + 1) * h - A) h + (1 - t) * rad a (lo + ↑j * h - A) h
  rw [show lo + (j + 1 : ℕ) * h - A = lo + j * h - A + h by push_cast; /-> ⊢ lo + (↑j + 1) * h - A = lo + ↑j * h - A + h -/ ring,
    show (1 - t) * (lo + j * h) + t * (lo + (j + 1 : ℕ) * h) - A = lo + j * h - A + t * h by push_cast; ring, add_comm (t * mid _ _)]
  --> ⊢ |mid a (lo + ↑j * h - A + t * h) - ((1 - t) * mid a (lo + ↑j * h - A) + t * mid a (lo + ↑j * h - A + h))| ≤ t * rad a (lo + ↑j * h - A + h) h + (1 - t) * rad a (lo + ↑j * h - A) h
  linarith [mul_le_mul_of_nonneg_left c1 s0, mul_le_mul_of_nonneg_left c2 t0]
def fp (n : ℕ) (T : ℕ → ℕ → ℝ) (x : Space) := ∑ t ∈ range n, (oF (T t)).f x
section
variable (nT nX nU off : ℕ) (T X U : ℕ → ℕ → ℝ)
def sqs (x : Space) := ∑ i ∈ range nU, (∑ a ∈ range (min nX (i + off)), U i a * (oF (X a)).f x) ^ 2
def unorm (a : ℕ) := √(∑ i ∈ range nU, U i a ^ 2) * |X a 4|
def leaf (lo hi : ℕ → ℝ) (n : ℕ → ℕ) : ℕ :=
  let h (k : ℕ) : ℝ := (hi k - lo k) / (n k + 1 : ℕ)
  let m (T : ℕ → ℕ → ℝ) (k i t : ℕ) := mid (T t 3) (lo k + i * h k - T t k)
  let u (T : ℕ → ℕ → ℝ) (k i t : ℕ) := m T k i t + rad (T t 3) (lo k + i * h k - T t k) (h k)
  ∑ i ∈ range (n 0 + 2), ∑ j ∈ range (n 1 + 2), ∑ l ∈ range (n 2 + 2),
    if (√(∑ r ∈ range nU, (∑ a ∈ range (min nX (r + off)), U r a * (X a 4 * (m X 0 i a * m X 1 j a * m X 2 l a))) ^ 2) +
      ∑ a ∈ range nX, unorm nU X U a * (u X 0 i a * u X 1 j a * u X 2 l a - m X 0 i a * m X 1 j a * m X 2 l a)) ^ 2 ≤
      ∑ t ∈ range nT, ((T t 4 + |T t 4|) * m T 0 i t * m T 1 j t * m T 2 l t - |T t 4| * u T 0 i t * u T 1 j t * u T 2 l t) then 0 else 1
variable {nT nX nU off T X U}
lemma sq_norm_le (v e : ℕ → ℝ) : √(∑ i ∈ range nU, (∑ a ∈ range (min nX (i + off)), U i a * (X a 4 * e a)) ^ 2) ≤ ∑ a ∈ range nX, unorm nU X U a * |e a| := by
  have N (f : ℕ → ℝ) : √(∑ i ∈ range nU, f i ^ 2) = ‖(WithLp.toLp 2 (fun i : Fin nU => f i) : EuclideanSpace ℝ _)‖ := by simp [EuclideanSpace.norm_eq, sum_range]
  --> N : ∀ (f : ℕ → ℝ), √(∑ i ∈ range nU, f i ^ 2) = ‖WithLp.toLp 2 fun i => f ↑i‖
  rw [N]; refine le_of_eq_of_le ?_ ((norm_sum_le (range nX) fun a => (X a 4 * e a) • (WithLp.toLp 2 (fun i : Fin nU => if a < i + off then U i a else 0) : EuclideanSpace ℝ _)).trans (sum_le_sum fun a _ => ?_))
  --> ⊢ ‖WithLp.toLp 2 fun i => ∑ a ∈ range (min nX (↑i + off)), U (↑i) a * (X a 4 * e a)‖ = ‖∑ i ∈ range nX, (X i 4 * e i) • WithLp.toLp 2 fun i_1 => if i < ↑i_1 + off then U (↑i_1) i else 0‖
  · congr 1; ext i; simp [← sum_filter]; /-> i : Fin nU  ⊢ … = ∑ a ∈ range nX with a < ↑i + off, X a 4 * e a * U (↑i) a -/ exact sum_congr (by ext; simp) fun _ _ => mul_comm _ _
  --> a : ℕ;  x✝ : a ∈ range nX
  --> ⊢ ‖(X a 4 * e a) • WithLp.toLp 2 fun i => if a < ↑i + off then U (↑i) a else 0‖ ≤ unorm nU X U a * |e a|
  rw [norm_smul, ← N fun i => if a < i + off then U i a else 0, unorm, norm_eq_abs, abs_mul, mul_comm, ← mul_assoc]
  --> ⊢ √(∑ i ∈ range nU, (if a < i + off then U i a else 0) ^ 2) * |X a 4| * |e a| ≤ √(∑ i ∈ range nU, U i a ^ 2) * |X a 4| * |e a|
  gcongr √(∑ i ∈ _, ?_) * _ * _; /-> i : ℕ;  a✝ : i ∈ range nU  ⊢ (if a < i + off then U i a else 0) ^ 2 ≤ U i a ^ 2 -/ split_ifs <;> simp [sq_nonneg]
lemma leaf_ok {lo hi : ℕ → ℝ} {n : ℕ → ℕ} (H : leaf nT nX nU off T X U lo hi n = 0) (pT : ∀ t < nT, 0 ≤ T t 3) (pX : ∀ t < nX, 0 ≤ X t 3)
    (x : Space) (hx : ∀ k : Fin 3, lo k ≤ x k ∧ x k ≤ hi k) : sqs nX nU off X U x ≤ fp nT T x := by
  choose w i w0 w1 W using fun k : Fin 3 => interp (hx k).1 (hx k).2 (n k)
  --> w : Fin 3 → Bool → ℝ;  i : Fin 3 → Bool → ℕ
  --> w0 : ∀ (k : Fin 3) (b : Bool), 0 ≤ w k b ∧ i k b < n ↑k + 2;  w1 : ∀ (k : Fin 3), ∑ b, w k b = 1
  --> W : ∀ (k : Fin 3) (a A : ℝ), 0 ≤ a → |mid a (x.ofLp k - A) - ∑ b, w k b * mid a (lo ↑k + ↑(i k b) * ((hi ↑k - lo ↑k) / ↑(n ↑k + 1)) - A)| ≤ ∑ b, w k b * rad a (lo ↑k + ↑(i k b) * ((hi ↑k - lo ↑k) / ↑(n ↑k + 1)) - A) ((hi ↑k - lo ↑k) / ↑(n ↑k + 1))
  obtain ⟨m, hm⟩ : ∃ m : (ℕ → ℝ) → Fin 3 → Bool → ℝ, ∀ f k b, m f k b = mid (f 3) (lo k + i k b * ((hi k - lo k) / (n k + 1 : ℕ)) - f k) := ⟨_, fun _ _ _ => rfl⟩
  obtain ⟨u, hu⟩ : ∃ u : (ℕ → ℝ) → Fin 3 → Bool → ℝ, ∀ f k b, u f k b = m f k b + rad (f 3) (lo k + i k b * ((hi k - lo k) / (n k + 1 : ℕ)) - f k) ((hi k - lo k) / (n k + 1 : ℕ)) := ⟨_, fun _ _ _ => rfl⟩
  obtain ⟨P, hP⟩ : ∃ P : (Fin 3 → Bool → ℝ) → Bool × Bool × Bool → ℝ, ∀ w c, P w c = w 0 c.1 * w 1 c.2.1 * w 2 c.2.2 := ⟨_, fun _ _ => rfl⟩
  have PS (v) : ∑ c, P w c * P v c = (∑ b, w 0 b * v 0 b) * (∑ b, w 1 b * v 1 b) * ∑ b, w 2 b * v 2 b := by simp only [hP, Fintype.sum_prod_type, Fintype.sum_bool]; ring
  have P0 (c) : 0 ≤ P w c := by rw [hP]; /-> ⊢ 0 ≤ w 0 c.1 * w 1 c.2.1 * w 2 c.2.2 -/ exact mul_nonneg (mul_nonneg (w0 _ _).1 (w0 _ _).1) (w0 _ _).1
  have P1 : ∑ c, P w c = 1 := by simpa only [hP fun _ _ => 1, mul_one, w1] using PS fun _ _ => 1
  have C (c) : (√(∑ r ∈ range nU, (∑ a ∈ range (min nX (r + off)), U r a * (X a 4 * P (m (X a)) c)) ^ 2) + ∑ a ∈ range nX, unorm nU X U a * (P (u (X a)) c - P (m (X a)) c)) ^ 2 ≤
      ∑ t ∈ range nT, ((T t 4 + |T t 4|) * P (m (T t)) c - |T t 4| * P (u (T t)) c) := by
    simp only [leaf, sum_eq_zero_iff, mem_range, ite_eq_left_iff, one_ne_zero, imp_false, not_not] at H
    simp only [hP, hu, hm]; refine (H _ (w0 0 c.1).2 _ (w0 1 c.2.1).2 _ (w0 2 c.2.2).2).trans_eq ?_
    simp only [mul_assoc]; rfl
  obtain ⟨g, hg, E⟩ : ∃ g : (ℕ → ℝ) → ℝ, (∀ f, (oF f).f x = f 4 * g f) ∧ ∀ f, 0 ≤ f 3 → |g f - ∑ c, P w c * P (m f) c| ≤ ∑ c, P w c * P (u f) c - ∑ c, P w c * P (m f) c := by
    refine ⟨fun f => mid (f 3) (x 0 - f 0) * mid (f 3) (x 1 - f 1) * mid (f 3) (x 2 - f 2), fun f => by
      --> f : ℕ → ℝ
      --> ⊢ (oF f).f x = f 4 * (fun f => mid (f 3) (x.ofLp 0 - f 0) * mid (f 3) (x.ofLp 1 - f 1) * mid (f 3) (x.ofLp 2 - f 2)) f
      simp only [G.f, G.ns, mid, mul_add, neg_add, exp_add]; rfl, fun f p => ?_⟩
    --> f : ℕ → ℝ;  p : 0 ≤ f 3
    --> ⊢ |(fun f => mid (f 3) (x.ofLp 0 - f 0) * mid (f 3) (x.ofLp 1 - f 1) * mid (f 3) (x.ofLp 2 - f 2)) f - ∑ c, P w c * P (m f) c| ≤ …
    have o (k : Fin 3) : 0 ≤ ∑ b, w k b * m f k b ∧ |mid (f 3) (x k - f k) - ∑ b, w k b * m f k b| ≤ ∑ b, w k b * u f k b - ∑ b, w k b * m f k b := by
      simp only [hu, mul_add, sum_add_distrib, add_sub_cancel_left]; simp only [hm]
      --> ⊢ 0 ≤ ∑ x, w k x * mid (f 3) (lo ↑k + ↑(i k x) * ((hi ↑k - lo ↑k) / ↑(n ↑k + 1)) - f ↑k) ∧ |mid (f 3) (x.ofLp k - f ↑k) - ∑ x, w k x * mid (f 3) (lo ↑k + ↑(i k x) * ((hi ↑k - lo ↑k) / ↑(n ↑k + 1)) - f ↑k)| ≤ ∑ x, w k x * rad (f 3) (lo ↑k + ↑(i k x) * ((hi ↑k - lo ↑k) / ↑(n ↑k + 1)) - f ↑k) ((hi ↑k - lo ↑k) / ↑(n ↑k + 1))
      exact ⟨sum_nonneg fun b _ => mul_nonneg (w0 _ _).1 (exp_pos _).le, W k _ _ p⟩
    have ml {a b c d e f : ℝ} (p : 0 ≤ b ∧ |a - b| ≤ c - b) (q : 0 ≤ e ∧ |d - e| ≤ f - e) : 0 ≤ b * e ∧ |a * d - b * e| ≤ c * f - b * e := by
      refine ⟨mul_nonneg p.1 q.1, ?_⟩
      --> ⊢ |a * d - b * e| ≤ c * f - b * e
      rw [show a * d - b * e = (a - b) * (d - e) + b * (d - e) + e * (a - b) by ring]; refine (abs_add_three _ _ _).trans ?_
      --> ⊢ |(a - b) * (d - e)| + |b * (d - e)| + |e * (a - b)| ≤ c * f - b * e
      simp only [abs_mul, abs_of_nonneg p.1, abs_of_nonneg q.1]
      --> ⊢ |a - b| * |d - e| + b * |d - e| + e * |a - b| ≤ c * f - b * e
      linarith [mul_le_mul p.2 q.2 (abs_nonneg _) ((abs_nonneg _).trans p.2), mul_le_mul_of_nonneg_left p.2 q.1, mul_le_mul_of_nonneg_left q.2 p.1]
    rw [PS, PS]; /-> ⊢ |… - ((∑ b, w 0 b * m f 0 b) * ∑ b, w 1 b * m f 1 b) * ∑ b, w 2 b * m f 2 b| ≤ ((∑ b, w 0 b * u f 0 b) * ∑ b, w 1 b * u f 1 b) * ∑ b, w 2 b * u f 2 b - ((∑ b, w 0 b * m f 0 b) * ∑ b, w 1 b * m f 1 b) * ∑ b, w 2 b * m f 2 b -/ exact (ml (ml (o 0) (o 1)) (o 2)).2
  clear H W hm hu PS hP
  have A : √(sqs nX nU off X U x) ≤ ∑ c, P w c * (√(∑ r ∈ range nU, (∑ a ∈ range (min nX (r + off)), U r a * (X a 4 * P (m (X a)) c)) ^ 2) +
      ∑ a ∈ range nX, unorm nU X U a * (P (u (X a)) c - P (m (X a)) c)) := by
    obtain ⟨L, hL⟩ : ∃ L : (ℕ → ℝ) →ₗ[ℝ] EuclideanSpace ℝ (Fin nU), ∀ e : ℕ → ℝ, √(∑ i ∈ range nU, (∑ a ∈ range (min nX (i + off)), U i a * (X a 4 * e a)) ^ 2) = ‖L e‖ :=
      ⟨⟨⟨fun e => WithLp.toLp 2 fun i => ∑ a ∈ range (min nX (i + off)), U i a * (X a 4 * e a), fun _ _ => by ext; /-> i✝ : Fin nU  ⊢ (WithLp.toLp 2 fun i => ∑ a ∈ range (min nX (↑i + off)), U (↑i) a * (X a 4 * (x✝¹ + x✝) a)).ofLp i✝ = ((WithLp.toLp 2 fun i => ∑ a ∈ range (min nX (↑i + off)), U (↑i) a * (X a 4 * x✝¹ a)) + WithLp.toLp 2 fun i => ∑ a ∈ range (min nX (↑i + off)), U (↑i) a * (X a 4 * x✝ a)).ofLp i✝ -/ simp [mul_add, sum_add_distrib]⟩,
        fun c _ => by ext; simp [mul_sum, mul_left_comm _ c]⟩, fun e => by rw [sum_range]; /-> e : ℕ → ℝ  ⊢ √(∑ i, (∑ a ∈ range (min nX (↑i + off)), U (↑i) a * (X a 4 * e a)) ^ 2) = ‖{ toFun := fun e => WithLp.toLp 2 fun i => ∑ a ∈ range (min nX (↑i + off)), U (↑i) a * (X a 4 * e a), map_add' := ⋯, map_smul' := ⋯ } e‖ -/ simp [EuclideanSpace.norm_eq]⟩
    simp only [sqs, hg, mul_add (P w _), sum_add_distrib, hL]
    --> ⊢ ‖L fun a => g (X a)‖ ≤ ∑ x, P w x * ‖L fun a => P (m (X a)) x‖ + ∑ x, P w x * ∑ a ∈ range nX, unorm nU X U a * (P (u (X a)) x - P (m (X a)) x)
    refine (norm_le_insert' _ (L (∑ c, P w c • fun a => P (m (X a)) c))).trans (add_le_add ?_ ?_)
    --> ⊢ ‖L (∑ c, P w c • fun a => P (m (X a)) c)‖ ≤ ∑ x, P w x * ‖L fun a => P (m (X a)) x‖
    · rw [map_sum]; /-> ⊢ ‖∑ x, L (P w x • fun a => P (m (X a)) x)‖ ≤ ∑ x, P w x * ‖L fun a => P (m (X a)) x‖ -/ exact (norm_sum_le _ _).trans (sum_le_sum fun c _ => by rw [map_smul, norm_smul, norm_of_nonneg (P0 c)])
    --> ⊢ ‖(L fun a => g (X a)) - L (∑ c, P w c • fun a => P (m (X a)) c)‖ ≤ …
    rw [← map_sub, ← hL]; refine (sq_norm_le 0 _).trans ?_
    --> ⊢ ∑ a ∈ range nX, unorm nU X U a * |((fun a => g (X a)) - ∑ c, P w c • fun a => P (m (X a)) c) a| ≤ …
    simp only [mul_sum]; rw [sum_comm]; refine sum_le_sum fun a ha => ?_
    --> a : ℕ;  ha : a ∈ range nX  ⊢ … ≤ ∑ x, P w x * (unorm nU X U a * (P (u (X a)) x - P (m (X a)) x))
    simp only [mul_left_comm (P w _), ← mul_sum]; refine mul_le_mul_of_nonneg_left ?_ (by unfold unorm; /-> ⊢ 0 ≤ √(∑ i ∈ range nU, U i a ^ 2) * |X a 4| -/ positivity)
    --> ⊢ |((fun a => g (X a)) - ∑ c, P w c • fun a => P (m (X a)) c) a| ≤ ∑ i, P w i * (P (u (X a)) i - P (m (X a)) i)
    simpa only [Pi.sub_apply, Finset.sum_apply, Pi.smul_apply, smul_eq_mul, mul_sub, sum_sub_distrib] using E _ (pX a (mem_range.1 ha))
  refine (sqrt_le_iff.1 A).2.trans (((even_two.convexOn_pow (𝕜 := ℝ)).map_sum_le (fun c _ => P0 c) P1 (by simp)).trans
    ((sum_le_sum fun c _ => mul_le_mul_of_nonneg_left (C c) (P0 c)).trans ?_))
  --> ⊢ ∑ i, P w i * ∑ t ∈ range nT, ((T t 4 + |T t 4|) * P (m (T t)) i - |T t 4| * P (u (T t)) i) ≤ fp nT T x
  simp only [mul_sum]; rw [sum_comm]; refine sum_le_sum fun t ht => ?_
  --> t : ℕ;  ht : t ∈ range nT
  --> ⊢ ∑ x, P w x * ((T t 4 + |T t 4|) * P (m (T t)) x - |T t 4| * P (u (T t)) x) ≤ (oF (T t)).f x
  simp only [mul_sub, sum_sub_distrib, mul_left_comm (P w _), ← mul_sum, hg]
  --> ⊢ (T t 4 + |T t 4|) * ∑ i, P w i * P (m (T t)) i - |T t 4| * ∑ i, P w i * P (u (T t)) i ≤ T t 4 * g (T t)
  linarith [(abs_le.1 (ap_mul (E _ (pT t (mem_range.1 ht))) (T t 4))).1]
def lowb (f lo hi : ℕ → ℝ) := min 0 (f 4) * exp (-(f 3 * ∑ k ∈ range 3, max (max (lo k - f k) (f k - hi k)) 0 ^ 2))
def subl (nT : ℕ) (T : ℕ → ℕ → ℝ) (lo hi : ℕ → ℝ) (c : ℕ) (ix : ℕ → ℕ) (t k : ℕ) := if t < c then T (ix t) k else
  if k = 4 then ∑ u ∈ range nT, lowb (T u) lo hi - ∑ u ∈ range c, lowb (T (ix u)) lo hi else 0
lemma subl_le {lo hi : ℕ → ℝ} {c : ℕ} {ix : ℕ → ℕ} (h : ∀ t < c, ix t < nT ∧ ∀ u < t, ix u < ix t) (pT : ∀ t < nT, 0 ≤ T t 3)
    (x : Space) (hx : ∀ k : Fin 3, lo k ≤ x k ∧ x k ≤ hi k) : fp (c + 1) (subl nT T lo hi c ix) x ≤ fp nT T x := by
  have l (t) (ht : t ∈ range nT) : 0 ≤ (oF (T t)).f x - lowb (T t) lo hi := by
    refine sub_nonneg.2 ((mul_le_mul_of_nonpos_left (exp_le_exp.2 (neg_le_neg (mul_le_mul_of_nonneg_left ?_ (pT t (mem_range.1 ht))))) (min_le_left _ _)).trans
      (mul_le_mul_of_nonneg_right (min_le_right _ _) (exp_pos (-(T t 3 * ‖x - (oF (T t)).p‖ ^ 2))).le))
    --> ⊢ ∑ k ∈ range 3, max (max (lo k - T t k) (T t k - hi k)) 0 ^ 2 ≤ ‖x - (oF (T t)).p‖ ^ 2
    rw [sum_range, EuclideanSpace.norm_sq_eq]; refine sum_le_sum fun k _ => pow_le_pow_left₀ (le_max_right _ _) ?_ 2
    --> k : Fin 3;  x✝ : k ∈ univ
    --> ⊢ max (max (lo ↑k - T t ↑k) (T t ↑k - hi ↑k)) 0 ≤ ‖(x - (oF (T t)).p).ofLp k‖
    rw [PiLp.sub_apply, show (oF (T t)).p k = T t k by fin_cases k <;> rfl, norm_eq_abs]
    --> ⊢ max (max (lo ↑k - T t ↑k) (T t ↑k - hi ↑k)) 0 ≤ |x.ofLp k - T t ↑k|
    exact max_le (max_le (by linarith [(hx k).1, le_abs_self (x k - T t k)]) (by linarith [(hx k).2, neg_abs_le (x k - T t k)])) (abs_nonneg _)
  have s := sum_le_sum_of_subset_of_nonneg (s := (range c).image ix) (t := range nT) (image_subset_iff.2 fun t k => mem_range.2 (h t (mem_range.1 k)).1) fun t k _ => l t k
  --> s : ∑ i ∈ image ix (range c), ((oF (T i)).f x - lowb (T i) lo hi) ≤ ∑ i ∈ range nT, ((oF (T i)).f x - lowb (T i) lo hi)
  rw [sum_image (StrictMonoOn.injOn fun u _ t k l => (h t (mem_range.1 k)).2 u l), sum_sub_distrib, sum_sub_distrib] at s
  --> s : ∑ x_1 ∈ range c, (oF (T (ix x_1))).f x - ∑ x ∈ range c, lowb (T (ix x)) lo hi ≤ ∑ x_1 ∈ range nT, (oF (T x_1)).f x - ∑ x ∈ range nT, lowb (T x) lo hi
  rw [fp, sum_range_succ, sum_congr rfl fun t k => by rw [show subl nT T lo hi c ix t = T (ix t) from funext fun _ => if_pos (mem_range.1 k)],
    show (oF (subl nT T lo hi c ix c)).f x = ∑ u ∈ range nT, lowb (T u) lo hi - ∑ u ∈ range c, lowb (T (ix u)) lo hi by simp [G.f, oF, subl], fp]
  --> ⊢ ∑ t ∈ range c, (oF (T (ix t))).f x + (∑ u ∈ range nT, lowb (T u) lo hi - ∑ u ∈ range c, lowb (T (ix u)) lo hi) ≤ ∑ t ∈ range nT, (oF (T t)).f x
  linarith
def Tree (nT nX nU off : ℕ) (T X U : ℕ → ℕ → ℝ) (N : ℕ) (lo hi : ℕ → ℕ → ℝ) (n : ℕ → ℕ → ℕ) (ix : ℕ → ℕ) (L : ℝ) :=
  0 < N ∧ 0 ≤ L ∧ (∀ k < 3, lo 0 k ≤ -L - 30 ∧ L + 30 ≤ hi 0 k) ∧ (∀ t < nT, 0 ≤ T t 3 ∧ ∀ k < 3, |T t k| ≤ 30) ∧ (∀ t < nX, 0 ≤ X t 3 ∧ ∀ k < 3, |X t k| ≤ 30) ∧
  (∑ a ∈ range nX, unorm nU X U a * mid (X a 3) L) ^ 2 ≤ (∑ t ∈ range nT, if T t 3 = 0 then T t 4 else -|T t 4| * mid (T t 3) L) ∧
  ∀ b < N, if n b 3 < 3 then b < n b 4 ∧ n b 4 + 1 < N ∧ lo (n b 4 + 1) (n b 3) ≤ hi (n b 4) (n b 3) ∧ ∀ k < 3, lo (n b 4) k ≤ lo b k ∧ hi b k ≤ hi (n b 4 + 1) k ∧
    (k = n b 3 ∨ lo (n b 4 + 1) k ≤ lo b k ∧ hi b k ≤ hi (n b 4) k) else
    leaf (n b 5 + 1) nX nU off (subl nT T (lo b) (hi b) (n b 5) fun t => ix (n b 6 + t)) X U (lo b) (hi b) (n b) = 0 ∧
    ∀ t < n b 5, ix (n b 6 + t) < nT ∧ ∀ u < t, ix (n b 6 + u) < ix (n b 6 + t)
lemma tree_ok {N lo hi n ix L} (H : Tree nT nX nU off T X U N lo hi n ix L) (x : Space) : sqs nX nU off X U x ≤ fp nT T x := by
  obtain ⟨N0, L0, R, pT, pX, tl, H⟩ := H
  --> N0 : 0 < N;  L0 : 0 ≤ L;  R : ∀ k < 3, lo 0 k ≤ -L - 30 ∧ L + 30 ≤ hi 0 k
  --> pT : ∀ t < nT, 0 ≤ T t 3 ∧ ∀ k < 3, |T t k| ≤ 30;  pX : ∀ t < nX, 0 ≤ X t 3 ∧ ∀ k < 3, |X t k| ≤ 30
  --> tl : (∑ a ∈ range nX, unorm nU X U a * mid (X a 3) L) ^ 2 ≤ ∑ t ∈ range nT, if T t 3 = 0 then T t 4 else -|T t 4| * mid (T t 3) L
  by_cases c : ∀ k, |x k| ≤ L + 30
  --> c : ∀ (k : Fin 3), |x.ofLp k| ≤ L + 30
  · have (d : ℕ) : ∀ b < N, N ≤ b + d → (∀ k : Fin 3, lo b k ≤ x k ∧ x k ≤ hi b k) → sqs nX nU off X U x ≤ fp nT T x := by
      induction d with
      --> ⊢ ∀ b < N, N ≤ b + 0 → …
      | zero => intro b _ _; /-> b : ℕ;  a✝¹ : b < N;  a✝ : N ≤ b + 0 -/ omega
      | succ d ih =>
        --> ih : ∀ b < N, N ≤ b + d → (∀ (k : Fin 3), lo b ↑k ≤ x.ofLp k ∧ x.ofLp k ≤ hi b ↑k) → sqs nX nU off X U x ≤ fp nT T x
        --> ⊢ ∀ b < N, N ≤ b + (d + 1) → …
        intro b l1 l2 hx; have h := H b l1; split_ifs at h with a
        --> b : ℕ;  l1 : b < N;  l2 : N ≤ b + (d + 1)
        --> hx : ∀ (k : Fin 3), lo b ↑k ≤ x.ofLp k ∧ x.ofLp k ≤ hi b ↑k;  a : n b 3 < 3
        --> h : b < n b 4 ∧ n b 4 + 1 < N ∧ lo (n b 4 + 1) (n b 3) ≤ hi (n b 4) (n b 3) ∧ ∀ k < 3, lo (n b 4) k ≤ lo b k ∧ hi b k ≤ hi (n b 4 + 1) k ∧ (k = n b 3 ∨ lo (n b 4 + 1) k ≤ lo b k ∧ hi b k ≤ hi (n b 4) k)
        · obtain ⟨h1, h2, h3, h4⟩ := h
          --> h1 : b < n b 4;  h2 : n b 4 + 1 < N;  h3 : lo (n b 4 + 1) (n b 3) ≤ hi (n b 4) (n b 3)
          --> h4 : ∀ k < 3, lo (n b 4) k ≤ lo b k ∧ hi b k ≤ hi (n b 4 + 1) k ∧ (k = n b 3 ∨ lo (n b 4 + 1) k ≤ lo b k ∧ hi b k ≤ hi (n b 4) k)
          rcases le_total (x ⟨_, a⟩) (hi (n b 4) (n b 3)) with s | s
          --> s : x.ofLp ⟨n b 3, a⟩ ≤ hi (n b 4) (n b 3)
          · refine ih (n b 4) (by omega) (by omega) fun k => ?_
            --> k : Fin 3  ⊢ lo (n b 4) ↑k ≤ x.ofLp k ∧ x.ofLp k ≤ hi (n b 4) ↑k
            obtain ⟨p, q, r⟩ := h4 k k.2; refine ⟨p.trans (hx k).1, r.elim (fun e => ?_) fun e => (hx k).2.trans e.2⟩
            --> p : lo (n b 4) ↑k ≤ lo b ↑k;  q : hi b ↑k ≤ hi (n b 4 + 1) ↑k
            --> r : ↑k = n b 3 ∨ lo (n b 4 + 1) ↑k ≤ lo b ↑k ∧ hi b ↑k ≤ hi (n b 4) ↑k;  e : ↑k = n b 3
            --> ⊢ x.ofLp k ≤ hi (n b 4) ↑k
            obtain rfl : k = ⟨_, a⟩ := Fin.ext e; /-> p : lo (n b 4) ↑⟨n b 3, a⟩ ≤ lo b ↑⟨n b 3, a⟩;  q : hi b ↑⟨n b 3, a⟩ ≤ hi (n b 4 + 1) ↑⟨n b 3, a⟩;  r : ↑⟨n b 3, a⟩ = n b 3 ∨ lo (n b 4 + 1) ↑⟨n b 3, a⟩ ≤ lo b ↑⟨n b 3, a⟩ ∧ hi b ↑⟨n b 3, a⟩ ≤ hi (n b 4) ↑⟨n b 3, a⟩;  e : ↑⟨n b 3, a⟩ = n b 3  ⊢ x.ofLp ⟨n b 3, a⟩ ≤ hi (n b 4) ↑⟨n b 3, a⟩ -/ exact s
          --> s : hi (n b 4) (n b 3) ≤ x.ofLp ⟨n b 3, a⟩
          · refine ih (n b 4 + 1) h2 (by omega) fun k => ?_
            --> k : Fin 3  ⊢ lo (n b 4 + 1) ↑k ≤ x.ofLp k ∧ x.ofLp k ≤ hi (n b 4 + 1) ↑k
            obtain ⟨p, q, r⟩ := h4 k k.2; refine ⟨r.elim (fun e => ?_) fun e => e.1.trans (hx k).1, (hx k).2.trans q⟩
            --> p : lo (n b 4) ↑k ≤ lo b ↑k;  q : hi b ↑k ≤ hi (n b 4 + 1) ↑k
            --> r : ↑k = n b 3 ∨ lo (n b 4 + 1) ↑k ≤ lo b ↑k ∧ hi b ↑k ≤ hi (n b 4) ↑k;  e : ↑k = n b 3
            --> ⊢ lo (n b 4 + 1) ↑k ≤ x.ofLp k
            obtain rfl : k = ⟨_, a⟩ := Fin.ext e; /-> p : lo (n b 4) ↑⟨n b 3, a⟩ ≤ lo b ↑⟨n b 3, a⟩;  q : hi b ↑⟨n b 3, a⟩ ≤ hi (n b 4 + 1) ↑⟨n b 3, a⟩;  r : ↑⟨n b 3, a⟩ = n b 3 ∨ lo (n b 4 + 1) ↑⟨n b 3, a⟩ ≤ lo b ↑⟨n b 3, a⟩ ∧ hi b ↑⟨n b 3, a⟩ ≤ hi (n b 4) ↑⟨n b 3, a⟩;  e : ↑⟨n b 3, a⟩ = n b 3  ⊢ lo (n b 4 + 1) ↑⟨n b 3, a⟩ ≤ x.ofLp ⟨n b 3, a⟩ -/ exact h3.trans s
        --> b : ℕ;  l1 : b < N;  l2 : N ≤ b + (d + 1)
        --> hx : ∀ (k : Fin 3), lo b ↑k ≤ x.ofLp k ∧ x.ofLp k ≤ hi b ↑k;  a : ¬n b 3 < 3
        --> h : leaf (n b 5 + 1) nX nU off (subl nT T (lo b) (hi b) (n b 5) fun t => ix (n b 6 + t)) X U (lo b) (hi b) (n b) = 0 ∧ ∀ t < n b 5, ix (n b 6 + t) < nT ∧ ∀ u < t, ix (n b 6 + u) < ix (n b 6 + t)
        · refine (leaf_ok h.1 (fun t _ => ?_) (fun t h => (pX t h).1) x hx).trans (subl_le h.2 (fun t h => (pT t h).1) x hx)
          --> t : ℕ;  x✝ : t < n b 5 + 1  ⊢ 0 ≤ subl nT T (lo b) (hi b) (n b 5) (fun t => ix (n b 6 + t)) t 3
          by_cases k : t < n b 5
          --> k : t < n b 5
          · rw [subl, if_pos k]; /-> ⊢ 0 ≤ T (ix (n b 6 + t)) 3 -/ exact (pT _ (h.2 t k).1).1
          --> k : ¬t < n b 5
          · simp [subl, k]
    exact this N 0 N0 (by omega) fun k => ⟨by linarith [(R k k.2).1, (abs_le.1 (c k)).1], by linarith [(R k k.2).2, (abs_le.1 (c k)).2]⟩
  --> c : ¬∀ (k : Fin 3), |x.ofLp k| ≤ L + 30
  obtain ⟨k, c⟩ := not_forall.1 c
  --> k : Fin 3;  c : ¬|x.ofLp k| ≤ L + 30
  have f (f : ℕ → ℝ) (h : 0 ≤ f 3 ∧ ∀ k < 3, |f k| ≤ 30) : exp (-(f 3 * ‖x - (oF f).p‖ ^ 2)) ≤ mid (f 3) L := by
    have p := h.1; unfold mid; gcongr
    --> p : 0 ≤ f 3  ⊢ L ≤ ‖x - (oF f).p‖
    refine le_trans ?_ (PiLp.norm_apply_le _ k)
    --> ⊢ L ≤ ‖(x - (oF f).p).ofLp k‖
    rw [PiLp.sub_apply, show (oF f).p k = f k by fin_cases k <;> rfl, norm_eq_abs]; /-> ⊢ L ≤ |x.ofLp k - f ↑k| -/ linarith [abs_sub_abs_le_abs_sub (x k) (f k), h.2 k k.2]
  refine (sqrt_le_iff.1 ((sq_norm_le 0 fun a => exp (-(X a 3 * ‖x - (oF (X a)).p‖ ^ 2))).trans (sum_le_sum fun a ha => ?_))).2.trans (tl.trans (sum_le_sum fun t ht => ?_))
  --> a : ℕ;  ha : a ∈ range nX
  --> ⊢ unorm nU X U a * |rexp (-(X a 3 * ‖x - (oF (X a)).p‖ ^ 2))| ≤ unorm nU X U a * mid (X a 3) L
  · rw [abs_exp]; /-> ⊢ unorm nU X U a * rexp (-(X a 3 * ‖x - (oF (X a)).p‖ ^ 2)) ≤ unorm nU X U a * mid (X a 3) L -/ exact mul_le_mul_of_nonneg_left (f _ (pX a (mem_range.1 ha))) (by unfold unorm; positivity)
  --> t : ℕ;  ht : t ∈ range nT  ⊢ (if T t 3 = 0 then T t 4 else -|T t 4| * mid (T t 3) L) ≤ (oF (T t)).f x
  show _ ≤ T t 4 * exp (-(T t 3 * _)); split_ifs with h
  --> h : T t 3 = 0  ⊢ T t 4 ≤ T t 4 * rexp (-(T t 3 * ‖x - (oF (T t)).p‖ ^ 2))
  · simp [h]
  --> h : ¬T t 3 = 0  ⊢ -|T t 4| * mid (T t 3) L ≤ T t 4 * rexp (-(T t 3 * ‖x - (oF (T t)).p‖ ^ 2))
  nlinarith [f _ (pT t (mem_range.1 ht)), abs_nonneg (T t 4), neg_abs_le (T t 4), exp_pos (-(T t 3 * ‖x - (oF (T t)).p‖ ^ 2))]
end

def ES (n : ℕ) (a c : ℕ → ℝ) (s : ℝ) := ∑ l ∈ range n, c l * exp (-(a l * s))
lemma ES_anti {n} {a c : ℕ → ℝ} (h : ∀ l, 0 < a l) (k : ∀ l, 0 ≤ c l) {s t : ℝ} (l : s ≤ t) : ES n a c t ≤ ES n a c s :=
  sum_le_sum fun i _ => by have := h i; have := k i; /-> this✝ : 0 < a i;  this : 0 ≤ c i  ⊢ c i * rexp (-(a i * t)) ≤ c i * rexp (-(a i * s)) -/ gcongr
lemma ES_nn {n} {a c : ℕ → ℝ} (k : ∀ l, 0 ≤ c l) (s) : 0 ≤ ES n a c s := sum_nonneg fun i _ => mul_nonneg (k i) (exp_pos _).le
lemma dK_anti {m p s t : ℝ} (h : m ≤ p) (l : s ≤ t) : cK p t - cK m t ≤ cK p s - cK m s := by
  simp only [cK, ← mul_sub, intervalIntegral.integral_interval_sub_left (cK_ii ..) (cK_ii ..)]
  --> ⊢ 2 / √π * ∫ (t_1 : ℝ) in m..p, rexp (-(t_1 ^ 2 * t)) ≤ 2 / √π * ∫ (t : ℝ) in m..p, rexp (-(t ^ 2 * s))
  exact mul_le_mul_of_nonneg_left (intervalIntegral.integral_mono_on h (cK_ii ..) (cK_ii ..) fun _ _ => by gcongr) (by positivity)
lemma chkN {n N} {a c g : ℕ → ℝ} {m p ε : ℝ} (h : ∀ l, 0 < a l) (k : ∀ l, 0 ≤ c l) (g0 : g 0 = 0)
    (H : m ≤ p ∧ Numerics.cK p (g N) - Numerics.cK m (g N) ≤ ε ∧ ∀ j < N, Numerics.cK p (g j) - Numerics.cK m (g j) ≤ ES n a c (g (j + 1)) + ε)
    {s : ℝ} (s0 : 0 ≤ s) : cK p s - cK m s ≤ ES n a c s + ε := by
  simp only [ncK] at H; obtain ⟨l, t, H⟩ := H
  --> l : m ≤ p;  t : cK p (g N) - cK m (g N) ≤ ε
  --> H : ∀ j < N, cK p (g j) - cK m (g j) ≤ ES n a c (g (j + 1)) + ε
  rcases grid g (g0.trans_le s0) N with ⟨j, x, y, z⟩ | y
  --> j : ℕ;  x : j < N;  y : g j ≤ s;  z : s ≤ g (j + 1)
  · linarith [H j x, dK_anti l y, ES_anti (n := n) h k z]
  --> y : g N ≤ s
  · linarith [dK_anti l y, ES_nn (n := n) (a := a) k s]
lemma chkK {n N} {a c g : ℕ → ℝ} {m p ε : ℝ} (g0 : g 0 = 0) (m0 : 0 ≤ m) (e0 : 0 < ε)
    (H : m ≤ p ∧ a 0 ≤ 0 ∧ (∀ l < n + 1, a 0 ≤ a l) ∧
      1 ≤ ε * (∑ l ∈ range n, min 0 (c (l + 1)) * exp (-(a (l + 1) * g N)) + c 0 * exp (-(a 0 * g N))) ∧
      ∀ j < N, 1 ≤ (Numerics.cK p (g (j + 1)) - Numerics.cK m (g (j + 1)) + ε) * ∑ l ∈ range (n + 1), min (c l * exp (-(a l * g j))) (c l * exp (-(a l * g (j + 1)))))
    {s : ℝ} (s0 : 0 ≤ s) : 0 < cK p s - cK m s + ε ∧ 1 ≤ (cK p s - cK m s + ε) * ES (n + 1) a c s := by
  simp only [ncK] at H; obtain ⟨l, l1, l2, t, H⟩ := H
  --> l : m ≤ p;  l1 : a 0 ≤ 0;  l2 : ∀ l < n + 1, a 0 ≤ a l
  --> t : 1 ≤ ε * (∑ l ∈ range n, min 0 (c (l + 1)) * rexp (-(a (l + 1) * g N)) + c 0 * rexp (-(a 0 * g N)))
  --> H : ∀ j < N, 1 ≤ (cK p (g (j + 1)) - cK m (g (j + 1)) + ε) * …
  have D := (cK_step m0 l s0).1
  --> D : cK m s ≤ cK p s
  refine ⟨by linarith, ?_⟩
  --> ⊢ 1 ≤ (cK p s - cK m s + ε) * ES (n + 1) a c s
  have fin {x u v : ℝ} (p : 1 ≤ u * v) (u0 : 0 < u) (q : u ≤ x) (r : v ≤ ES (n + 1) a c s) : 1 ≤ x * ES (n + 1) a c s :=
    p.trans (mul_le_mul q r ((mul_nonneg_iff_of_pos_left u0).1 (zero_le_one.trans p)) (by linarith))
  rcases grid g (g0.trans_le s0) N with ⟨j, x, y, z⟩ | y
  --> j : ℕ;  x : j < N;  y : g j ≤ s;  z : s ≤ g (j + 1)
  · refine fin (H j x) (by linarith [(cK_step m0 l (s0.trans z)).1]) (by linarith [dK_anti l z]) (sum_le_sum fun i _ => ?_)
    --> i : ℕ;  x✝ : i ∈ range (n + 1)
    --> ⊢ min (c i * rexp (-(a i * g j))) (c i * rexp (-(a i * g (j + 1)))) ≤ c i * rexp (-(a i * s))
    rcases le_total 0 (a i) with p | p <;> rcases le_total 0 (c i) with q | q
    --> l : m ≤ p✝;  H : ∀ j < N, 1 ≤ (cK p✝ (g (j + 1)) - cK m (g (j + 1)) + ε) * …;  D : cK m s ≤ cK p✝ s
    --> p : 0 ≤ a i;  q : 0 ≤ c i
    · exact min_le_of_right_le (mul_le_mul_of_nonneg_left (exp_le_exp.2 (by nlinarith)) q)
    --> l : m ≤ p✝;  H : ∀ j < N, 1 ≤ (cK p✝ (g (j + 1)) - cK m (g (j + 1)) + ε) * …;  D : cK m s ≤ cK p✝ s
    --> p : 0 ≤ a i;  q : c i ≤ 0
    · exact min_le_of_left_le (mul_le_mul_of_nonpos_left (exp_le_exp.2 (by nlinarith)) q)
    --> l : m ≤ p✝;  H : ∀ j < N, 1 ≤ (cK p✝ (g (j + 1)) - cK m (g (j + 1)) + ε) * …;  D : cK m s ≤ cK p✝ s
    --> p : a i ≤ 0;  q : 0 ≤ c i
    · exact min_le_of_left_le (mul_le_mul_of_nonneg_left (exp_le_exp.2 (by nlinarith)) q)
    --> l : m ≤ p✝;  H : ∀ j < N, 1 ≤ (cK p✝ (g (j + 1)) - cK m (g (j + 1)) + ε) * …;  D : cK m s ≤ cK p✝ s
    --> p : a i ≤ 0;  q : c i ≤ 0
    · exact min_le_of_right_le (mul_le_mul_of_nonpos_left (exp_le_exp.2 (by nlinarith)) q)
  --> y : g N ≤ s
  have ex {b : ℝ} (q : a 0 ≤ b) : exp (-(b * s)) ≤ exp (-(b * g N)) * exp (-(a 0 * (s - g N))) := by rw [← exp_add, exp_le_exp]; /-> ⊢ -(b * s) ≤ -(b * g N) + -(a 0 * (s - g N)) -/ nlinarith
  have B := one_le_mul_of_one_le_of_one_le t (one_le_exp (x := -(a 0 * (s - g N))) (by nlinarith))
  --> B : 1 ≤ ε * (∑ l ∈ range n, min 0 (c (l + 1)) * rexp (-(a (l + 1) * g N)) + c 0 * rexp (-(a 0 * g N))) * rexp (-(a 0 * (s - g N)))
  rw [mul_assoc ε] at B
  --> B : 1 ≤ ε * (… * rexp (-(a 0 * (s - g N))))
  refine fin B e0 (by linarith) ?_
  --> ⊢ (∑ l ∈ range n, min 0 (c (l + 1)) * rexp (-(a (l + 1) * g N)) + c 0 * rexp (-(a 0 * g N))) * rexp (-(a 0 * (s - g N))) ≤ ES (n + 1) a c s
  rw [ES, sum_range_succ', add_mul, sum_mul]; simp only [mul_assoc]; refine add_le_add (sum_le_sum fun i q => ?_) (le_of_eq ?_)
  --> i : ℕ;  q : i ∈ range n
  --> ⊢ min 0 (c (i + 1)) * (rexp (-(a (i + 1) * g N)) * rexp (-(a 0 * (s - g N)))) ≤ c (i + 1) * rexp (-(a (i + 1) * s))
  · exact (mul_le_mul_of_nonpos_left (ex (l2 (i + 1) (by simpa using q))) (min_le_left _ _)).trans (mul_le_mul_of_nonneg_right (min_le_right _ _) (exp_pos _).le)
  --> ⊢ c 0 * (rexp (-(a 0 * g N)) * rexp (-(a 0 * (s - g N)))) = c 0 * rexp (-(a 0 * s))
  · rw [← exp_add]; congr 2; /-> ⊢ -(a 0 * g N) + -(a 0 * (s - g N)) = -(a 0 * s) -/ ring
lemma chkG {n N} {a c g : ℕ → ℝ} {aw A : ℝ} (h : ∀ l, 0 < a l) (k : ∀ l, 0 ≤ c l) (g0 : g 0 = 0) (A0 : 0 < A)
    (H : 0 < g N ∧ g N ≤ g (N + 1) ∧ (∀ l < n, 1 ≤ (a l - 1 / (4 * aw)) * g N) ∧
      ∀ j < N + 1, g (j + 1) * ES n (fun l => a l - 1 / (4 * aw)) c (g j) / (4 * π) + ES n a c (g j) / A ≤ 1 - 1 / 100000)
    (s : ℝ) (s0 : 0 < s) : s * (ES n a c s * exp (s / (4 * aw))) / (4 * π) + ES n a c s / A ≤ 1 - 1 / 100000 := by
  obtain ⟨p, q, t, H⟩ := H
  --> p : 0 < g N;  q : g N ≤ g (N + 1);  t : ∀ l < n, 1 ≤ (a l - 1 / (4 * aw)) * g N
  --> H : ∀ j < N + 1, g (j + 1) * ES n (fun l => a l - 1 / (4 * aw)) c (g j) / (4 * π) + ES n a c (g j) / A ≤ 1 - 1 / 100000
  have d (l) (hl : l ∈ range n) : 0 < a l - 1 / (4 * aw) := (mul_pos_iff_of_pos_right p).1 (by linarith [t l (mem_range.1 hl)])
  have fin {j} (x : j < N + 1) (y : g j ≤ s) (z : ∀ l ∈ range n, s * exp (-((a l - 1 / (4 * aw)) * s)) ≤ g (j + 1) * exp (-((a l - 1 / (4 * aw)) * g j))) :
      s * (ES n a c s * exp (s / (4 * aw))) / (4 * π) + ES n a c s / A ≤ 1 - 1 / 100000 := by
    refine le_trans (add_le_add (div_le_div_of_nonneg_right ?_ (by positivity)) (div_le_div_of_nonneg_right (ES_anti h k y) A0.le)) (H j x)
    --> ⊢ s * (ES n a c s * rexp (s / (4 * aw))) ≤ g (j + 1) * ES n (fun l => a l - 1 / (4 * aw)) c (g j)
    simp only [ES, sum_mul, mul_sum]; refine sum_le_sum fun l hl => ?_
    --> l : ℕ;  hl : l ∈ range n
    --> ⊢ s * (c l * rexp (-(a l * s)) * rexp (s / (4 * aw))) ≤ g (j + 1) * (c l * rexp (-((a l - 1 / (4 * aw)) * g j)))
    rw [mul_assoc, ← exp_add, show -(a l * s) + s / (4 * aw) = -((a l - 1 / (4 * aw)) * s) by ring]; /-> ⊢ s * (c l * rexp (-((a l - 1 / (4 * aw)) * s))) ≤ g (j + 1) * (c l * rexp (-((a l - 1 / (4 * aw)) * g j))) -/ linarith [mul_le_mul_of_nonneg_left (z l hl) (k l)]
  rcases grid g (g0.trans_le s0.le) N with ⟨j, x, y, z⟩ | y
  --> j : ℕ;  x : j < N;  y : g j ≤ s;  z : s ≤ g (j + 1)
  · exact fin (by omega) y fun l hl => by have := d l hl; have := s0.trans_le z; /-> l : ℕ;  hl : l ∈ range n;  this✝ : 0 < a l - 1 / (4 * aw);  this : 0 < g (j + 1)  ⊢ s * rexp (-((a l - 1 / (4 * aw)) * s)) ≤ g (j + 1) * rexp (-((a l - 1 / (4 * aw)) * g j)) -/ gcongr
  --> y : g N ≤ s
  refine fin (by omega) y fun l hl => le_trans ?_ (mul_le_mul_of_nonneg_right q (exp_pos _).le)
  --> l : ℕ;  hl : l ∈ range n
  --> ⊢ s * rexp (-((a l - 1 / (4 * aw)) * s)) ≤ g N * rexp (-((a l - 1 / (4 * aw)) * g N))
  have u := t l (mem_range.1 hl); generalize a l - 1 / (4 * aw) = b at *
  --> b : ℝ;  u : 1 ≤ b * g N  ⊢ s * rexp (-(b * s)) ≤ g N * rexp (-(b * g N))
  rw [show -(b * g N) = b * (s - g N) + -(b * s) by ring, exp_add, ← mul_assoc]; gcongr
  --> ⊢ s ≤ g N * rexp (b * (s - g N))
  nlinarith [add_one_le_exp (b * (s - g N))]
end Q
end
end

section
open MeasureTheory Real Finset Filter Topology Function
open scoped RealInnerProductSpace BoundedContinuousFunction
noncomputable section
namespace Q
macro "sring" : tactic => `(tactic| ((repeat (refine Finset.sum_congr rfl fun _ _ => ?_)); ring1))
def bf (n m : ℕ) (A : ℕ → ℕ → ℝ) (y z : ℕ → ℝ) := ∑ i ∈ range n, ∑ j ∈ range m, y i * A i j * z j
abbrev BF := V →ₗ[ℝ] V →ₗ[ℝ] ℝ
section
variable {n m : ℕ} {A B E : ℕ → ℕ → ℝ} {y z : ℕ → ℝ}
lemma bf_cg (h : ∀ i < n, ∀ j < m, A i j = B i j) : bf n m A y z = bf n m B y z :=
  sum_congr rfl fun i a => sum_congr rfl fun j b => by rw [h i (mem_range.1 a) j (mem_range.1 b)]
lemma bf_add : bf n m (fun i j => A i j + B i j) y z = bf n m A y z + bf n m B y z := by simp only [bf, mul_add, add_mul, sum_add_distrib]
lemma bf_sub : bf n m (fun i j => A i j - B i j) y z = bf n m A y z - bf n m B y z := by simp only [bf, mul_sub, sub_mul, sum_sub_distrib]
lemma bf_mul (c : ℝ) : bf n m (fun i j => c * A i j) y z = c * bf n m A y z := by simp only [bf, mul_sum]; sring
lemma bf_div (c : ℝ) : bf n m (fun i j => A i j / c) y z = bf n m A y z / c := by simp only [bf, sum_div]; sring
lemma bf_diag (d : ℕ → ℝ) : bf n n (fun i j => if i = j then d i else 0) z z = ∑ i ∈ range n, d i * z i ^ 2 :=
  sum_congr rfl fun i h => by simp only [mul_ite, ite_mul, mul_zero, zero_mul, sum_ite_eq, if_pos h]; ring
lemma bf_bil (B : BF) (f g : ℕ → V) : bf n m (fun i j => B (f i) (g j)) y z = B (lin n y f) (lin m z g) := by
  rw [bf, sum_comm]; isimp [lin, mul_sum]; /-> ⊢ ∑ y_1 ∈ range m, ∑ x ∈ range n, y x * (B (f x)) (g y_1) * z y_1 = ∑ x ∈ range m, ∑ i ∈ range n, z x * (y i * (B (f i)) (g x)) -/ sring
lemma bf_in (f g : ℕ → V) : bf n m (fun i j => ⟪f i, g j⟫) y z = ⟪lin n y f, lin m z g⟫ := bf_bil (innerₗ V) f g
lemma map_lin (L : V →ₗ[ℝ] V) (f : ℕ → V) : lin n y (fun i => L (f i)) = L (lin n y f) := by isimp [lin]
lemma lin_in (f : ℕ → V) (g : V) : ∑ i ∈ range n, y i * ⟪f i, g⟫ = ⟪lin n y f, g⟫ := by isimp [lin]
lemma in_lin (f : ℕ → V) (g : V) : ∑ i ∈ range n, y i * ⟪g, f i⟫ = ⟪g, lin n y f⟫ := by isimp [lin]
lemma lin_lin (f : ℕ → V) : lin m (fun j => ∑ i ∈ range n, y i * A i j) f = lin n y fun i => lin m (A i) f := by
  simp only [lin, sum_smul, smul_sum, mul_smul]; /-> ⊢ ∑ x ∈ range m, ∑ x_1 ∈ range n, y x_1 • A x_1 x • f x = ∑ i ∈ range n, ∑ x ∈ range m, y i • A i x • f x -/ exact sum_comm
lemma lin_zero (f : ℕ → V) : lin n (fun _ => 0) f = 0 := by simp [lin]
lemma lin_mem (S : Submodule ℝ V) {f : ℕ → V} (h : ∀ i, f i ∈ S) : lin n y f ∈ S := S.sum_mem fun i _ => S.smul_mem _ (h i)
lemma sum_pad {M : Type*} [AddCommMonoid M] (h : n ≤ m) (f : ℕ → M) : ∑ i ∈ range m, (if i < n then f i else 0) = ∑ i ∈ range n, f i := by
  rw [← sum_filter]; congr 1; ext; simp; omega
lemma lin_pad (h : n ≤ m) (f : ℕ → V) : lin m (fun i => if i < n then y i else 0) f = lin n y f := by simp only [lin, ite_smul, zero_smul, sum_pad h]
lemma bf_dom (p : ℕ → ℝ) (p0 : ∀ i, 0 < p i) (h : ∀ i < n, ∀ j < n, |A i j - B i j| ≤ E i j) :
    bf n n B z z ≤ bf n n A z z + bf n n (fun i j => if i = j then p i * ∑ c ∈ range n, (E i c + E c i) / (2 * p c) else 0) z z := by
  rw [← sub_le_iff_le_add', ← bf_sub, bf_diag]
  --> ⊢ bf n n (fun i j => B i j - A i j) z z ≤ ∑ i ∈ range n, (p i * …) * z i ^ 2
  trans ∑ i ∈ range n, ∑ j ∈ range n, (E i j * (p i / (2 * p j) * z i ^ 2) + E i j * (p j / (2 * p i) * z j ^ 2))
  --> ⊢ … ≤ ∑ i ∈ range n, ∑ j ∈ range n, (E i j * (p i / (2 * p j) * z i ^ 2) + E i j * (p j / (2 * p i) * z j ^ 2))
  · refine sum_le_sum fun i a => sum_le_sum fun j b => ?_
    --> i : ℕ;  a : i ∈ range n;  j : ℕ;  b : j ∈ range n
    --> ⊢ z i * (fun i j => B i j - A i j) i j * z j ≤ E i j * (p i / (2 * p j) * z i ^ 2) + E i j * (p j / (2 * p i) * z j ^ 2)
    have k := h i (mem_range.1 a) j (mem_range.1 b); have := p0 i; have := p0 j
    --> k : |A i j - B i j| ≤ E i j;  this✝ : 0 < p i;  this : 0 < p j
    have l : |z i * z j| ≤ p i / (2 * p j) * z i ^ 2 + p j / (2 * p i) * z j ^ 2 := by
      rw [← sq_abs (z i), ← sq_abs (z j), abs_mul, ← sub_nonneg]
      --> ⊢ 0 ≤ p i / (2 * p j) * |z i| ^ 2 + p j / (2 * p i) * |z j| ^ 2 - |z i| * |z j|
      exact le_of_le_of_eq (by positivity : 0 ≤ (p i * |z i| - p j * |z j|) ^ 2 / (2 * p i * p j)) (by field_simp; /-> ⊢ (p i * |z i| - p j * |z j|) ^ 2 = p i ^ 2 * |z i| ^ 2 + p j ^ 2 * |z j| ^ 2 - p i * |z i| * p j * |z j| * 2 -/ ring)
    linarith [(abs_le.1 (ap_mul k (z i * z j))).1, mul_le_mul_of_nonneg_right l ((abs_nonneg _).trans k)]
  --> ⊢ ∑ i ∈ range n, ∑ j ∈ range n, (E i j * (p i / (2 * p j) * z i ^ 2) + E i j * (p j / (2 * p i) * z j ^ 2)) ≤ …
  simp only [sum_add_distrib]; nth_rw 2 [sum_comm]; simp only [← sum_add_distrib, mul_sum, sum_mul]; apply le_of_eq; /-> ⊢ ∑ x ∈ range n, ∑ x_1 ∈ range n, (E x x_1 * (p x / (2 * p x_1) * z x ^ 2) + E x_1 x * (p x / (2 * p x_1) * z x ^ 2)) = ∑ x ∈ range n, ∑ i ∈ range n, p x * ((E x i + E i x) / (2 * p i)) * z x ^ 2 -/ sring
lemma sum_tri (h : ∀ i j, A i j = A j i) : ∑ i ∈ range n, ∑ j ∈ range (i + 1), (if j = i then 1 else 2) * A i j = ∑ i ∈ range n, ∑ j ∈ range n, A i j := by
  induction n with
  | zero => rfl
  | succ n ih =>
    rw [sum_range_succ, ih, sum_range_succ, sum_congr (f := fun j => (if j = n then 1 else 2) * A n j) rfl fun j k => by rw [if_neg (mem_range.1 k).ne]]
    simp only [sum_range_succ, sum_add_distrib, ← mul_sum, if_true]; rw [sum_congr (f := fun j => A j n) rfl fun j _ => h j n]; ring
lemma bf_tri (h : ∀ i j, A i j = A j i) : bf n n (fun i j => if j < i + 1 then (if j = i then 1 else 2) * A i j else 0) z z = bf n n A z z := by
  rw [bf, bf, ← sum_tri (A := fun i j => z i * A i j * z j) fun i j => by rw [h]; /-> i j : ℕ  ⊢ z i * A j i * z j = z j * A j i * z i -/ ring]
  --> ⊢ ∑ i ∈ range n, ∑ j ∈ range n, (z i * …) * z j = ∑ i ∈ range n, ∑ j ∈ range (i + 1), (if j = i then 1 else 2) * (z i * A i j * z j)
  refine sum_congr rfl fun i k => ?_
  --> i : ℕ;  k : i ∈ range n
  --> ⊢ ∑ j ∈ range n, (z i * if j < i + 1 then (if j = i then 1 else 2) * A i j else 0) * z j = ∑ j ∈ range (i + 1), (if j = i then 1 else 2) * (z i * A i j * z j)
  rw [← sum_pad (n := i + 1) (m := n) (mem_range.1 k)]; /-> ⊢ … = ∑ i_1 ∈ range n, if i_1 < i + 1 then (if i_1 = i then 1 else 2) * (z i * A i i_1 * z i_1) else 0 -/ exact sum_congr rfl fun j _ => by split_ifs <;> ring
lemma ap_sym (s : ∀ i j, B i j = B j i) (h : ∀ i < n, ∀ j ≤ i, |A i j - B i j| ≤ E i j) : ∀ i < n, ∀ j < n, |A (max i j) (min i j) - B i j| ≤ E (max i j) (min i j) := by
  intro i a j b; rcases le_total i j with l | l
  --> i : ℕ;  a : i < n;  j : ℕ;  b : j < n;  l : i ≤ j
  · rw [max_eq_right l, min_eq_left l, s]; /-> ⊢ |A j i - B j i| ≤ E j i -/ exact h j b i l
  --> i : ℕ;  a : i < n;  j : ℕ;  b : j < n;  l : j ≤ i
  · rw [max_eq_left l, min_eq_right l]; /-> ⊢ |A i j - B i j| ≤ E i j -/ exact h i a j l
lemma ap_rng {x y e : ℕ → ℝ} (h : ∀ i < n, |x i - y i| ≤ e i) : |∑ i ∈ range n, x i - ∑ i ∈ range n, y i| ≤ ∑ i ∈ range n, e i := ap_sum fun i k => h i (mem_range.1 k)
lemma ap_eq {x y y' e : ℝ} (h : |x - y| ≤ e) (k : y' = y) : |x - y'| ≤ e := k ▸ h
lemma ap_add {x y e x' y' e' : ℝ} (h : |x - y| ≤ e) (k : |x' - y'| ≤ e') : |x + x' - (y + y')| ≤ e + e' := by
  rw [add_sub_add_comm]; exact (abs_add_le _ _).trans (add_le_add h k)
lemma ap_bil (B : BF) {f g : ℕ → V} (h : ∀ i < n, ∀ j < m, |A i j - B (f i) (g j)| ≤ E i j) (y z : ℕ → ℝ) :
    |∑ i ∈ range n, y i * ∑ j ∈ range m, z j * A i j - B (lin n y f) (lin m z g)| ≤ ∑ i ∈ range n, |y i| * ∑ j ∈ range m, |z j| * E i j :=
  ap_eq (ap_rng fun i a => ap_mul (ap_rng fun j b => ap_mul (h i a j b) _) _) (by rw [← bf_bil]; simp only [bf, mul_sum]; /-> ⊢ ∑ x ∈ range n, ∑ x_1 ∈ range m, y x * (B (f x)) (g x_1) * z x_1 = ∑ x ∈ range n, ∑ i ∈ range m, y x * (z i * (B (f x)) (g i)) -/ sring)
end
def c3 {α : Type*} (a b : ℕ) (f g h : ℕ → α) (n : ℕ) := if n < a then f n else if n < a + b then g (n - a) else h (n - (a + b))
lemma c3_1 {α : Type*} {a b n} (f g h : ℕ → α) (k : n ∈ range a) : c3 a b f g h n = f n := if_pos (mem_range.1 k)
lemma c3_2 {α : Type*} {a b n} (f g h : ℕ → α) (k : n ∈ range b) : c3 a b f g h (a + n) = g n := by simp [c3, mem_range.1 k]
lemma c3_3 {α : Type*} (a b n) (f g h : ℕ → α) : c3 a b f g h (a + b + n) = h n := by rw [c3, if_neg (by omega)]; /-> ⊢ (if a + b + n < a + b then g (a + b + n - a) else h (a + b + n - (a + b))) = h n -/ simp
lemma sum_c3 {M : Type*} [AddCommMonoid M] (a b c : ℕ) (F : ℕ → M) :
    ∑ i ∈ range (a + b + c), F i = ∑ i ∈ range a, F i + ∑ i ∈ range b, F (a + i) + ∑ i ∈ range c, F (a + b + i) := by rw [sum_range_add, sum_range_add]
lemma lin_c3 (a b c x y z f g h) : lin (a + b + c) (c3 a b x y z) (c3 a b f g h) = lin a x f + lin b y g + lin c z h := by
  simp +contextual only [lin, sum_c3, c3_1, c3_2, c3_3]
lemma sum_flat {M : Type*} [AddCommMonoid M] (n m : ℕ) (F : ℕ → ℕ → M) : ∑ t ∈ range (n * m), F (t / m) (t % m) = ∑ i ∈ range n, ∑ j ∈ range m, F i j := by
  induction n with
  | zero => simp
  | succ n ih =>
    rw [Nat.succ_mul, sum_range_add, ih, sum_range_succ]; congr 1; refine sum_congr rfl fun j h => ?_
    have l := mem_range.1 h
    rw [add_comm, Nat.add_mul_mod_self_right, Nat.add_mul_div_right _ _ (by omega), Nat.div_eq_of_lt l, Nat.mod_eq_of_lt l, zero_add]

def sc (c : ℝ) (f : ℕ → ℝ) (k : ℕ) := if k = 4 then c * f 4 else f k
def wc (c : ℝ) (f : ℕ → ℝ) (k : ℕ) := if k = 4 then c else f k
lemma wc_f (c f x) : (oF (wc c f)).f x = c * exp (-(f 3 * ‖x - (oF f).p‖ ^ 2)) := rfl
lemma oF_f (f x) : (oF f).f x = f 4 * exp (-(f 3 * ‖x - (oF f).p‖ ^ 2)) := rfl
lemma sc_f (c f x) : (oF (sc c f)).f x = c * (oF f).f x := mul_assoc ..
lemma gv_neg {g : G} (h : ¬0 < g.a) : gv g = 0 := by rw [gv, dif_neg h]
lemma fv_apply {f : ℕ → ℝ} (h : 0 < f 3) (x) : fv f x = (oF f).f x := gv_apply h x
lemma fv_sc (c f) : fv (sc c f) = c • fv f := by
  by_cases h : 0 < f 3
  --> h : 0 < f 3
  · ext x; /-> x : Space  ⊢ (fv (sc c f)) x = (c • fv f) x -/ rw [fv_apply (f := sc c f) h, NS.smul_apply, fv_apply h, sc_f]
  --> h : ¬0 < f 3
  · rw [fv, fv, gv_neg (g := oF (sc c f)) h, gv_neg (g := oF f) h, smul_zero]
lemma fv_mem (S : Submodule ℝ V) (h : ∀ g : G, 0 < g.a → gv g ∈ S) (f) : fv f ∈ S := by
  by_cases k : 0 < (oF f).a
  --> k : 0 < (oF f).a
  exacts [h _ k, by rw [fv, gv_neg k]; /-> k : ¬0 < (oF f).a  ⊢ 0 ∈ S -/ exact S.zero_mem]
lemma fv_gs (f) : fv f ∈ GS := fv_mem _ (fun _ => gv_gs) f
lemma fv_c1 (f) : fv f ∈ C1 := fv_mem _ (fun _ => gv_c1) f
lemma fs_gs (n f) : fs n f ∈ GS := GS.sum_mem fun _ _ => fv_gs _
structure R1 (f : ℕ → ℝ) (v : V) : Prop where
  p : 0 < f 3
  e : fv f = v
structure RL (n : ℕ) (g : ℕ → ℕ → ℝ) (v : V) : Prop where
  p : ∀ t < n, 0 < g t 3
  e : fs n g = v
section
variable {f h : ℕ → ℝ} {v w : V} {n m : ℕ} {g k : ℕ → ℕ → ℝ}
lemma R1.mul (a : R1 f v) (b : R1 h w) : R1 (fmul f h) (v * w) := ⟨add_pos a.p b.p, by rw [← a.e, ← b.e, fv, fmul_eq, ← gv_mul a.p b.p]; /-> ⊢ gv (oF f) * gv (oF h) = fv f * fv h -/ rfl⟩
lemma R1.cv (a : R1 f v) (b : R1 h w) : R1 (fconv f h) (cv v w) := ⟨hm_pos a.p b.p, by rw [← a.e, ← b.e, fv, fconv_eq, ← gv_cv a.p b.p]; /-> ⊢ (Q.cv (gv (oF f))) (gv (oF h)) = (Q.cv (fv f)) (fv h) -/ rfl⟩
lemma R1.ov (a : R1 f v) (b : R1 h w) : fov f h = ⟪v, w⟫ := by rw [← a.e, ← b.e, fov_eq, ← gv_ov a.p b.p]; /-> ⊢ ⟪gv (oF f), gv (oF h)⟫ = ⟪fv f, fv h⟫ -/ rfl
lemma R1.kin (a : R1 f v) (b : R1 h w) : Numerics.hm (f 3) (h 3) * (3 - 2 * Numerics.hm (f 3) (h 3) * Numerics.dsq (f 0) (f 1) (f 2) (h 0) (h 1) (h 2)) * fov f h = Kin v w := by
  rw [← a.e, ← b.e, fov_eq, fv, fv, gv_kin a.p b.p, ndsq]; /-> ⊢ Numerics.hm (f 3) (h 3) * (3 - 2 * Numerics.hm (f 3) (h 3) * d2 (oF f) (oF h)) * Q.ov (oF f) (oF h) = gk (oF f) (oF h) -/ rfl
lemma R1.vn (a : R1 f v) (h : ℕ → ℝ) : fq f * Numerics.cK √(f 3) (Numerics.dsq (h 0) (h 1) (h 2) (f 0) (f 1) (f 2)) = Vn (oF h).p v := by
  rw [← a.e, Vn, fv, gv_sing a.p, ncK, ndsq, d2_eq, fq_eq]; /-> ⊢ (oF f).q * cK (√(f 3)) (d2 (oF h) (oF f)) = (oF f).q * cK (√(oF f).a) (d2 (oF h) (oF f)) -/ rfl
lemma R1.vk (a : R1 f v) (h : ℕ → ℝ) {p : ℝ} (p0 : 0 < p) : fq f * Numerics.cK √(Numerics.hm p (f 3)) (Numerics.dsq (h 0) (h 1) (h 2) (f 0) (f 1) (f 2)) = Vk √p (oF h).p v := by
  rw [← a.e, Vk, fv, gv_cK a.p p0, ncK, ndsq, d2_eq, fq_eq]; /-> ⊢ (oF f).q * cK (√(Numerics.hm p (f 3))) (d2 (oF h) (oF f)) = (oF f).q * cK (√(hm p (oF f).a)) (d2 (oF h) (oF f)) -/ rfl
lemma R1.rl (a : R1 f v) : RL 1 (fun _ => f) v := ⟨fun _ _ => a.p, (sum_range_one _).trans a.e⟩
lemma RL.at (a : RL n g v) {t} (h : t ∈ range n) : R1 (g t) (fv (g t)) := ⟨a.p t (mem_range.1 h), rfl⟩
lemma RL.op (B : V →ₗ[ℝ] V →ₗ[ℝ] V) (o : (ℕ → ℝ) → (ℕ → ℝ) → ℕ → ℝ) (H : ∀ {f h v w}, R1 f v → R1 h w → R1 (o f h) (B v w)) (a : RL n g v) (b : RL m k w) :
    RL (n * m) (fun t => o (g (t / m)) (k (t % m))) (B v w) := by
  refine ⟨fun t h => (H (a.at (mem_range.2 (Nat.div_lt_of_lt_mul (by rwa [mul_comm])))) (b.at (mem_range.2 (Nat.mod_lt _ (Nat.pos_of_ne_zero fun z => by simp [z] at h))))).p, ?_⟩
  --> ⊢ (fs (n * m) fun t => o (g (t / m)) (k (t % m))) = (B v) w
  rw [fs, sum_flat n m fun i j => fv (o (g i) (k j)), sum_comm]; isimp [← a.e, ← b.e, fs]
  --> ⊢ ∑ y ∈ range m, ∑ x ∈ range n, fv (o (g x) (k y)) = ∑ x ∈ range m, ∑ d ∈ range n, (B (fv (g d))) (fv (k x))
  exact sum_congr rfl fun j q => sum_congr rfl fun i p => (H (a.at p) (b.at q)).e
lemma RL.mul (a : RL n g v) (b : RL m k w) : RL (n * m) (fun t => fmul (g (t / m)) (k (t % m))) (v * w) := a.op (LinearMap.mul ℝ V) fmul R1.mul b
lemma RL.cv (a : RL n g v) (b : RL m k w) : RL (n * m) (fun t => fconv (g (t / m)) (k (t % m))) (cv v w) := a.op Q.cv fconv R1.cv b
lemma RL.mul1 (a : RL n g v) (b : R1 h w) : RL n (fun t => fmul (g t) h) (v * w) :=
  ⟨fun t l => ((a.at (mem_range.2 l)).mul b).p, by rw [← a.e, fs, fs, sum_mul]; /-> ⊢ ∑ u ∈ range n, fv (fmul (g u) h) = ∑ i ∈ range n, fv (g i) * w -/ exact sum_congr rfl fun t l => ((a.at l).mul b).e⟩
lemma RL.cv1 (a : RL n g v) (b : R1 h w) : RL n (fun t => fconv (g t) h) (Q.cv v w) :=
  ⟨fun t l => ((a.at (mem_range.2 l)).cv b).p, by isimp [← a.e, fs]; /-> ⊢ ∑ x ∈ range n, fv (fconv (g x) h) = ∑ d ∈ range n, (Q.cv (fv (g d))) w -/ exact sum_congr rfl fun t l => ((a.at l).cv b).e⟩
lemma RL.ov1 (a : RL n g v) (b : R1 h w) : ∑ t ∈ range n, fov (g t) h = ⟪v, w⟫ := by rw [← a.e, fs, sum_inner]; /-> ⊢ ∑ t ∈ range n, fov (g t) h = ∑ i ∈ range n, ⟪fv (g i), w⟫ -/ exact sum_congr rfl fun t l => (a.at l).ov b
lemma RL.ov (a : RL n g v) (b : RL m k w) : ∑ t ∈ range n, ∑ u ∈ range m, fov (g t) (k u) = ⟪v, w⟫ := by
  rw [← b.e, fs, inner_sum, sum_comm]; /-> ⊢ ∑ y ∈ range m, ∑ x ∈ range n, fov (g x) (k y) = ∑ i ∈ range m, ⟪v, fv (k i)⟫ -/ exact sum_congr rfl fun t l => a.ov1 (b.at l)
lemma RL.apply (a : RL n g v) (x) : v x = fp n g x := by rw [← a.e, fs, NS.sum_apply]; /-> ⊢ ∑ i ∈ range n, (fv (g i)) x = fp n g x -/ exact sum_congr rfl fun t l => fv_apply (a.at l).p x
lemma RL.hi (a : RL n g v) : HI v (∑ t ∈ range n, fq (g t)) :=
  (HI.sum (range n) fun t l => (Q.hi (fv (g t)).int).cg (fun _ => rfl) ((fq_eq _).trans (gv_int (a.at l).p).symm)).cg (fun x => by rw [← a.e, fs, NS.sum_apply]) rfl
def fb (n : ℕ) (g : ℕ → ℕ → ℝ) : Space →ᵇ ℝ := ∑ t ∈ range n, bg (oF (g t))
lemma fb_apply (p : ∀ t < n, 0 ≤ g t 3) (x) : fb n g x = fp n g x := by
  rw [fb, BoundedContinuousFunction.sum_apply]; /-> ⊢ ∑ i ∈ range n, (bg (oF (g i))) x = fp n g x -/ exact sum_congr rfl fun t l => bg_apply (p t (mem_range.1 l)) x
lemma R1.bm (b : R1 h w) (p : ∀ t < n, 0 ≤ g t 3) : RL n (fun t => fmul (g t) h) (bm (fb n g) w) :=
  ⟨fun t l => add_pos_of_nonneg_of_pos (p t l) b.p, by
    --> ⊢ (fs n fun t => fmul (g t) h) = (Q.bm (fb n g)) w
    isimp [← b.e, fb, fs, fv]; /-> ⊢ ∑ u ∈ range n, gv (oF (fmul (g u) h)) = ∑ d ∈ range n, (Q.bm (bg (oF (g d)))) (gv (oF h)) -/ exact sum_congr rfl fun t l => by rw [fmul_eq, bg_mul (p t (mem_range.1 l)) b.p]⟩
lemma fp_cat (n m : ℕ) (g k T : ℕ → ℕ → ℝ) (h : ∀ t c, T t c = if t < n then g t c else k (t - n) c) (x) : fp (n + m) T x = fp n g x + fp m k x := by
  rw [fp, sum_range_add]; /-> ⊢ ∑ x_1 ∈ range n, (oF (T x_1)).f x + ∑ x_1 ∈ range m, (oF (T (n + x_1))).f x = fp n g x + fp m k x -/ congr 1 <;> refine sum_congr rfl fun t l => ?_ <;> congr 2 <;> ext c <;> simp [h, mem_range.1 l]
lemma fp_sc (c : ℝ) (x) : fp n (fun t => sc c (g t)) x = c * fp n g x := by simp only [fp, sc_f, mul_sum]
end
def ipW (f : ℕ → ℝ) (n : ℕ) (w : ℕ → ℝ) (k : ℕ → ℕ) : ℝ := if wP f = wM f then 0 else
  ((wP f : ℝ) - wM f) * (((∑ u ∈ range n, trm (k u) (Numerics.toN (w u)) : ℕ) : ℝ) - (∑ u ∈ range n, trm (k u) (Numerics.toN (-w u)) : ℕ)) / 1267650600228229401496703205376
lemma fq_sc (c f) : fq (sc c f) = c * fq f := mul_assoc ..
lemma Cls.sc {f τ} (h : Cls f τ) {c : ℝ} (k : |c * fq f| ≤ 3000) : Cls (sc c f) τ :=
  ⟨fun i l => by rw [Q.sc, if_neg (by omega)]; exact h.1 i l, h.2.1, h.2.2.1, h.2.2.2.1, by rwa [fq_sc]⟩
lemma ipWC (T : TF) {f τ n} {g : ℕ → ℕ → ℝ} {σ c : ℕ → ℝ} (a : Cls f τ) (b : ∀ u < n, Cls (g u) (σ u)) (k : ∀ u < n, |c u * fq (g u)| ≤ 3000) :
    |ipW f n (fun u => c u * fq (g u)) (fun u => kC f (g u) τ (σ u)) - √π / 2 * Dc (fv f) (lin n c fun u => fv (g u))| ≤ eC f * ∑ u ∈ range n, Numerics.errE (sC (g u)) (tC (g u)) (c u * fq (g u)) := by
  have := ipC T a fun u l => (b u l).sc (k u l)
  --> this : |(ipN f n (fun u => sc (c u) (g u)) fun u => kC f (sc (c u) (g u)) τ (σ u)) - √π / 2 * (Dc (fv f)) (fs n fun u => sc (c u) (g u))| ≤ eC f * ∑ u ∈ range n, eC (sc (c u) (g u))
  simp only [ipN, wP, wM, eC, fq_sc, fs, fv_sc] at this; exact this
lemma ipWG (T : TF) {f τ n} {g : ℕ → ℕ → ℝ} {σ c : ℕ → ℝ} (a : Cls f τ) (b : ∀ u < n, Cls (g u) (σ u)) (k : ∀ u < n, |c u * fq (g u)| ≤ 3000) {l : ℝ} (l0 : 0 < l) (l1 : l ≤ 1.69) :
    |ipW f n (fun u => c u * fq (g u)) (fun u => kG l f (g u) τ (σ u)) - √l ^ 3 * ⟪fv f, cv (gv (kg l 1)) (lin n c fun u => fv (g u))⟫| ≤
      eG f * ∑ u ∈ range n, Numerics.errE (Numerics.errS 1.3 2.2) (Numerics.errT 1.3 2.2) (c u * fq (g u)) := by
  have := ipG T a (fun u l => (b u l).sc (k u l)) l0 l1
  --> this : |(ipN f n (fun u => sc (c u) (g u)) fun u => kG l f (sc (c u) (g u)) τ (σ u)) - √l ^ 3 * ⟪fv f, (cv (gv { x := 0, y := 0, z := 0, a := l, c := 1 })) (fs n fun u => sc (c u) (g u))⟫| ≤ eG f * ∑ u ∈ range n, eG (sc (c u) (g u))
  simp only [ipN, wP, wM, eG, fq_sc, fs, fv_sc] at this; exact this
def BK (k : V) : BF := (innerₗ V).compl₂ (cv k)
lemma BK_def (k f g) : BK k f g = ⟪f, cv k g⟫ := rfl
def BB (B : BF) (n : ℕ) (x y : ℕ → V) : BF := ∑ j ∈ range n, B.compl₁₂ (LinearMap.mul ℝ V (x j)) (LinearMap.mul ℝ V (y j))
lemma BB_def (B n x y a b) : BB B n x y a b = ∑ j ∈ range n, B (x j * a) (y j * b) := by simp [BB]
attribute [irreducible] BB BK
lemma BB_lin (B : BF) (n n1 n2 : ℕ) (P Q : ℕ → ℕ → ℝ) (χ : ℕ → V) (a b : V) : BB B n (fun j => lin n1 (P j) χ) (fun j => lin n2 (Q j) χ) a b =
    ∑ m ∈ range n1, B (χ m * a) (lin n2 (fun k => ∑ j ∈ range n, P j m * Q j k) fun k => b * χ k) := by
  simp only [lin_lin, show ∀ j, (lin n2 (Q j) fun k => b * χ k) = lin n2 (Q j) χ * b from fun j => (map_lin (LinearMap.mul ℝ V b) χ).trans (mul_comm _ _)]
  --> ⊢ … = ∑ x ∈ range n1, (B (χ x * a)) (lin n (fun i => P i x) fun i => lin n2 (Q i) χ * b)
  rw [BB_def]; simp only [lin.eq_1 n, map_sum]; rw [sum_comm]; refine sum_congr rfl fun j _ => ?_
  --> j : ℕ;  x✝ : j ∈ range n
  --> ⊢ (B (lin n1 (P j) χ * a)) (lin n2 (Q j) χ * b) = ∑ x ∈ range n1, (B (χ x * a)) (P j x • (lin n2 (Q j) χ * b))
  isimp [lin.eq_1 n1, sum_mul, smul_mul_assoc]
lemma passG {nL n1 : ℕ} {a c e : ℕ → ℝ} {ip : ℕ → ℕ → ℝ} {f g : ℕ → V} (p : ∀ l, 0 < a l)
    (h : ∀ l < nL, ∀ m < n1, |ip l m - √(a l) ^ 3 * ⟪f m, cv (gv (kg (a l) 1)) (g m)⟫| ≤ e m) :
    |∑ l ∈ range nL, c l / √(a l) ^ 3 * ∑ m ∈ range n1, ip l m - ∑ m ∈ range n1, BK (ks nL a c) (f m) (g m)| ≤ ∑ l ∈ range nL, |c l / √(a l) ^ 3| * ∑ m ∈ range n1, e m := by
  refine ap_eq (ap_rng fun l x => ap_mul (ap_rng (h l x)) _) ?_
  --> ⊢ … = ∑ i ∈ range nL, c i / √(a i) ^ 3 * ∑ i_1 ∈ range n1, √(a i) ^ 3 * ⟪f i_1, (cv (gv (kg (a i) 1))) (g i_1)⟫
  isimp [BK_def, ks, gs, mul_sum]; rw [sum_comm]; refine sum_congr rfl fun l _ => sum_congr rfl fun m _ => ?_
  --> l : ℕ;  x✝¹ : l ∈ range nL;  m : ℕ;  x✝ : m ∈ range n1
  --> ⊢ ⟪f m, (cv (gv (kg (a l) (c l)))) (g m)⟫ = c l / √(a l) ^ 3 * (√(a l) ^ 3 * ⟪f m, (cv (gv (kg (a l) 1))) (g m)⟫)
  rw [show gv (kg (a l) (c l)) = c l • gv (kg (a l) 1) by ext; /-> x✝ : Space  ⊢ (gv (kg (a l) (c l))) x✝ = (c l • gv (kg (a l) 1)) x✝ -/ rw [NS.smul_apply, gv_apply (p l), gv_apply (p l), kg_f, kg_f, one_mul]]
  --> ⊢ ⟪f m, (cv (c l • gv (kg (a l) 1))) (g m)⟫ = …
  have := sqrt_pos.2 (p l); isimp []; /-> this : 0 < √(a l)  ⊢ c l * ⟪f m, (cv (gv (kg (a l) 1))) (g m)⟫ = … -/ field_simp

lemma dualM {n M : ℕ} {ξ χ : ℕ → V} (hξ : ∀ i, ξ i ∈ GS) (hχ : ∀ m, χ m ∈ C1) {r : V} (hr : r ∈ C1) (o : ∀ c, Kin (lin M c χ) r = 0) {β : ℝ} (b0 : 0 < β)
    {G : ℕ → ℕ → ℝ} (d : ℕ → ℕ → ℝ) {z : ℕ → ℝ} (hG : Dc (lin n z ξ) (lin n z ξ) ≤ bf n n G z z) : 0 ≤ ⟪lin n z ξ, r⟫ + β * Kin r r +
    bf n n (fun i j => G i j / (8 * π * β) + ∑ m ∈ range M, (⟪ξ i, χ m⟫ + β * ∑ k ∈ range M, d i k * Kin (χ m) (χ k)) * d j m) z z := by
  have e (i j) : ∑ m ∈ range M, (⟪ξ i, χ m⟫ + β * ∑ k ∈ range M, d i k * Kin (χ m) (χ k)) * d j m = ⟪ξ i, lin M (d j) χ⟫ + β * Kin (lin M (d i) χ) (lin M (d j) χ) := by
    isimp [lin]; rw [mul_sum, ← sum_add_distrib]; refine sum_congr rfl fun m _ => ?_; simp only [Kin_sym (χ m)]; /-> m : ℕ;  x✝ : m ∈ range M  ⊢ (⟪ξ i, χ m⟫ + β * ∑ x ∈ range M, d i x * (Kin (χ x)) (χ m)) * d j m = d j m * ⟪ξ i, χ m⟫ + β * (d j m * ∑ x ∈ range M, d i x * (Kin (χ x)) (χ m)) -/ ring
  simp only [e]; rw [bf_add, bf_add, bf_div, bf_mul, bf_in, bf_bil Kin, ← lin_lin (A := d)]
  --> ⊢ 0 ≤ ⟪lin n z ξ, r⟫ + β * (Kin r) r + (bf n n G z z / (8 * π * β) + (⟪lin n z ξ, lin M (fun j => ∑ i ∈ range n, z i * d i j) χ⟫ + β * (Kin (lin M (fun j => ∑ i ∈ range n, z i * d i j) χ)) (lin M (fun j => ∑ i ∈ range n, z i * d i j) χ)))
  have := dual (GS.smul_mem (-1 / (2 * β)) (lin_mem (n := n) (y := z) GS hξ)) (C1.add_mem hr (lin_mem (n := M) (y := fun j => ∑ i ∈ range n, z i * d i j) C1 hχ))
  --> this : 2 * ⟪(-1 / (2 * β)) • lin n z ξ, r + lin M (fun j => ∑ i ∈ range n, z i * d i j) χ⟫ ≤ (Kin (r + lin M (fun j => ∑ i ∈ range n, z i * d i j) χ)) (r + lin M (fun j => ∑ i ∈ range n, z i * d i j) χ) + (Dc ((-1 / (2 * β)) • lin n z ξ)) ((-1 / (2 * β)) • lin n z ξ) / (2 * π)
  isimp [Kin_sym r (lin ..), o] at this
  --> this : 2 * (-1 / (2 * β) * ⟪lin n z ξ, r⟫ + -1 / (2 * β) * ⟪lin n z ξ, …⟫) ≤ (Kin r) r + 0 + (0 + (Kin (lin M … χ)) (lin M … χ)) + -1 / (2 * β) * (-1 / (2 * β) * (Dc (lin n z ξ)) (lin n z ξ)) / (2 * π)
  refine le_trans (mul_nonneg b0.le (sub_nonneg.2 this)) (le_of_eq_of_le ?_ (add_le_add le_rfl (add_le_add (div_le_div_of_nonneg_right hG (by positivity)) le_rfl)))
  field_simp; ring
lemma ex_proj (M : ℕ) (χ : ℕ → V) (ψ : V) : ∃ c, ∀ d, Kin (lin M d χ) (ψ - lin M c χ) = 0 := by
  let D : V →ₗ[ℝ] PiLp 2 fun _ : Fin 3 => V := (WithLp.linearEquiv 2 ℝ _).symm.toLinearMap ∘ₗ LinearMap.pi dl
  let S := Submodule.span ℝ ((fun m => D (χ m)) '' (range M : Finset ℕ))
  have : FiniteDimensional ℝ S := FiniteDimensional.span_of_finite ℝ (Set.toFinite _)
  obtain ⟨w, a, b⟩ := Submodule.HasOrthogonalProjection.exists_orthogonal (K := S) (D ψ)
  --> w : PiLp 2 fun x => V;  a : w ∈ S;  b : D ψ - w ∈ Sᗮ
  obtain ⟨c, rfl⟩ := (Submodule.mem_span_image_finset_iff_exists_fun' ℝ).1 a
  --> c : ℕ → ℝ;  a : ∑ i ∈ range M, c i • D (χ i) ∈ S;  b : D ψ - ∑ i ∈ range M, c i • D (χ i) ∈ Sᗮ
  refine ⟨c, fun d => ?_⟩
  --> d : ℕ → ℝ
  have := b _ ((Submodule.mem_span_image_finset_iff_exists_fun' ℝ).2 ⟨d, rfl⟩)
  --> this : ⟪∑ i ∈ range M, d i • D (χ i), D ψ - ∑ i ∈ range M, c i • D (χ i)⟫ = 0
  simp only [← map_smul, ← map_sum, ← map_sub] at this
  --> this : ⟪D (∑ x ∈ range M, d x • χ x), D (ψ - ∑ x ∈ range M, c x • χ x)⟫ = 0
  rw [Kin_def]; /-> ⊢ 1 / 2 * ∑ k, ⟪(dl k) (lin M d χ), (dl k) (ψ - lin M c χ)⟫ = 0 -/ exact mul_eq_zero_of_right _ this
lemma apriori {n : ℕ} {g : ℕ → ℕ → ℝ} (p : ∀ k < n, 0 < g k 3 ∧ 0 < g k 4) (U : Space →ᵇ ℝ) {θ : ℝ} (h1 : ∀ x, 0 ≤ U x + fp n g x)
    (h2 : ∀ x, ∑ k ∈ range n, 1 / g k 3 * (oF (g k)).f x ≤ θ) {r : V} (hr : r ∈ C1) : 0 ≤ ⟪bm U r, r⟫ + ∑ k ∈ range n, ⟪fv (g k), r⟫ ^ 2 / fq (g k) + θ * Kin r r := by
  have A := ((hin (bm U r) r).add (hin (fs n g * r) r)).nn fun x => by
    --> x : Space  ⊢ 0 ≤ ((bm U) r) x * r x + (fs n g * r) x * r x
    simp only [bm_apply, NS.mul_apply, RL.apply ⟨fun k l => (p k l).1, rfl⟩]; /-> ⊢ 0 ≤ U x * r x * r x + fp n g x * r x * r x -/ linarith [mul_nonneg (h1 x) (mul_self_nonneg (r x))]
  --> A : 0 ≤ ⟪(bm U) r, r⟫ + ⟪fs n g * r, r⟫
  have B := gr_le r (∑ k ∈ range n, (1 / g k 3) • fv (g k)) θ fun x => le_of_eq_of_le (by
    --> x : Space  ⊢ (∑ k ∈ range n, (1 / g k 3) • fv (g k)) x = ∑ k ∈ range n, 1 / g k 3 * (oF (g k)).f x
    rw [NS.sum_apply]; exact sum_congr rfl fun k l => by rw [NS.smul_apply, fv_apply (p k (mem_range.1 l)).1]) (h2 x)
  --> B : ⟪∑ k ∈ range n, (1 / g k 3) • fv (g k), gr r⟫ ≤ 2 * θ * (Kin r) r
  suffices ⟪fs n g * r, r⟫ ≤ ∑ k ∈ range n, ⟪fv (g k), r⟫ ^ 2 / fq (g k) + ⟪∑ k ∈ range n, (1 / g k 3) • fv (g k), gr r⟫ / 2 by linarith
  isimp [fs, sum_mul, sum_div, ← sum_add_distrib]; refine sum_le_sum fun k l => ?_
  --> k : ℕ;  l : k ∈ range n
  --> ⊢ ⟪fv (g k) * r, r⟫ ≤ ⟪fv (g k), r⟫ ^ 2 / fq (g k) + 1 / g k 3 * ⟪fv (g k), gr r⟫ / 2
  obtain ⟨a, b⟩ := p k (mem_range.1 l)
  --> a : 0 < g k 3;  b : 0 < g k 4
  rw [show fv (g k) = g k 4 • gv (gat (oF (g k)).p (g k 3) 1) by ext x; /-> x : Space  ⊢ (fv (g k)) x = (g k 4 • gv (gat (oF (g k)).p (g k 3) 1)) x -/ rw [fv_apply a, oF_f, NS.smul_apply, gv_apply (g := gat ..) a, G.f, gat_p, gat_a, gat_c, one_mul]]
  --> ⊢ ⟪g k 4 • gv (gat (oF (g k)).p (g k 3) 1) * r, r⟫ ≤ ⟪g k 4 • gv (gat (oF (g k)).p (g k 3) 1), r⟫ ^ 2 / fq (g k) + 1 / g k 3 * ⟪g k 4 • gv (gat (oF (g k)).p (g k 3) 1), gr r⟫ / 2
  isimp [smul_mul_assoc]; refine (mul_le_mul_of_nonneg_left (poinc a _ hr) b.le).trans_eq ?_
  --> ⊢ g k 4 * (⟪gv (gat (oF (g k)).p (g k 3) 1), r⟫ ^ 2 / √(π / g k 3) ^ 3 + 1 / (2 * g k 3) * ⟪gv (gat (oF (g k)).p (g k 3) 1), ∑ k, (dl k) r * (dl k) r⟫) = (g k 4 * ⟪gv (gat (oF (g k)).p (g k 3) 1), r⟫) ^ 2 / fq (g k) + 1 / g k 3 * (g k 4 * ⟪gv (gat (oF (g k)).p (g k 3) 1), gr r⟫) / 2
  rw [fq, nvol, gr]; /-> ⊢ … = … / (g k 4 * √(π / g k 3) ^ 3) + 1 / g k 3 * (g k 4 * ⟪gv (gat (oF (g k)).p (g k 3) 1), ∑ k, (dl k) r * (dl k) r⟫) / 2 -/ field_simp
section
variable (M nb nl nw : ℕ) (χ e Z g w : ℕ → V) (Λ Hcc Hbc Hbb : ℕ → ℕ → ℝ) (q : ℕ → ℝ) (U : Space →ᵇ ℝ)
def zeta (n : ℕ) : V := c3 M nb (fun m => lin nw (fun i => 2 * ⟪w i, χ m⟫) w) Z (fun _ => 0) n + lin nb (Λ n) e
def xi (n : ℕ) : V := zeta M nb nw χ e Z w Λ n + c3 M nb (fun m => (2 : ℝ) • bm U (χ m)) (fun _ => 0) (fun k => (-2 : ℝ) • g k) n
def Hm (n : ℕ) : ℕ → ℝ := c3 M nb (fun m => ⟪zeta M nb nw χ e Z w Λ n, χ m⟫ +
    c3 M nb (fun i => Kin (χ i) (χ m) + ⟪bm U (χ i), χ m⟫ - ∑ k ∈ range nw, ⟪w k, χ i⟫ * ⟪w k, χ m⟫ + Hcc i m) (Hbc · m) (fun _ => 0) n)
  (fun k => c3 M nb (fun _ => 0) (Hbb · k) (fun _ => 0) n - Λ n k) (fun k => c3 M nb (fun _ => 0) (fun _ => 0) (fun i => if i = k then q i else 0) n)
lemma onebody (c : ℕ → ℝ) (r ψ : V) (hψ : ψ = lin M c χ + r) : ∃ z, bf (M + nb + nl) (M + nb + nl) (Hm M nb nw χ e Z w Λ Hcc Hbc Hbb q U) z z +
    ⟪lin (M + nb + nl) z (xi M nb nw χ e Z g w Λ U), r⟫ ≤ Kin (lin M c χ) (lin M c χ) + ⟪bm U ψ, ψ⟫ - ⟪bm U r, r⟫ + ⟪lin nb (⟪e ·, ψ⟫) Z, ψ⟫ +
    bf nb nb Hbb (⟪e ·, ψ⟫) (⟪e ·, ψ⟫) + bf nb M Hbc (⟪e ·, ψ⟫) c + bf M M Hcc c c + ∑ i ∈ range nw, ⟪w i, ψ⟫ * ⟪w i, ψ⟫ - ∑ k ∈ range nl, ⟪g k, r⟫ ^ 2 / q k := by
  obtain ⟨b, hb⟩ : ∃ b : ℕ → ℝ, ∀ k, ⟪e k, ψ⟫ = b k := ⟨_, fun _ => rfl⟩
  obtain ⟨z, hz⟩ : ∃ z, z = c3 M nb c b fun k => ⟪g k, r⟫ / q k := ⟨_, rfl⟩
  refine ⟨z, ?_⟩; simp only [hb]
  --> ⊢ … ≤ (… + ⟪lin nb (fun x => b x) Z, ψ⟫ + bf nb nb Hbb (fun x => b x) fun x => b x) + bf nb M Hbc (fun x => b x) c + bf M M Hcc c c + ∑ i ∈ range nw, ⟪w i, ψ⟫ * ⟪w i, ψ⟫ - ∑ k ∈ range nl, ⟪g k, r⟫ ^ 2 / q k
  have la (n z) (f g : ℕ → V) : (lin n z fun i => f i + g i) = lin n z f + lin n z g := by simp only [lin, smul_add, sum_add_distrib]
  have l0 (n z) : (lin n z fun _ => 0) = 0 := by simp [lin]
  --> l0 : ∀ (n : ℕ) (z : ℕ → ℝ), (lin n z fun x => 0) = 0
  have ls (n z) (c : ℝ) (f : ℕ → V) : (lin n z fun i => c • f i) = c • lin n z f := by simp only [lin, smul_sum, smul_comm c]
  have h1 : bf (M + nb + nl) (M + nb + nl) (Hm M nb nw χ e Z w Λ Hcc Hbc Hbb q U) z z = bf (M + nb + nl) M (fun n m => ⟪zeta M nb nw χ e Z w Λ n, χ m⟫) z c +
      bf M M (fun i m => Kin (χ i) (χ m) + ⟪bm U (χ i), χ m⟫ - ∑ k ∈ range nw, ⟪w k, χ i⟫ * ⟪w k, χ m⟫ + Hcc i m) c c + bf nb M Hbc b c + bf nb nb Hbb b b
      - bf (M + nb + nl) nb Λ z b + bf nl nl (fun i k => if i = k then q i else 0) (fun k => ⟪g k, r⟫ / q k) (fun k => ⟪g k, r⟫ / q k) := by
    simp +contextual only [bf, Hm, hz, sum_c3, c3_1, c3_2, c3_3]
    simp only [mul_add, add_mul, mul_sub, sub_mul, sum_add_distrib, sum_sub_distrib, mul_zero, zero_mul, sum_const_zero]; ring
  have h2 : bf M M (fun i m => ∑ k ∈ range nw, ⟪w k, χ i⟫ * ⟪w k, χ m⟫) c c = ∑ k ∈ range nw, ⟪w k, lin M c χ⟫ * ⟪w k, lin M c χ⟫ := by
    simp only [← in_lin, sum_mul_sum]; simp only [bf, mul_sum, sum_mul]; rw [sum_comm_cycle]; /-> ⊢ ∑ z ∈ range nw, ∑ x ∈ range M, ∑ y ∈ range M, c x * (⟪w z, χ x⟫ * ⟪w z, χ y⟫) * c y = ∑ x ∈ range nw, ∑ i ∈ range M, ∑ j ∈ range M, c i * ⟪w x, χ i⟫ * (c j * ⟪w x, χ j⟫) -/ sring
  have h3 : ⟪lin (M + nb + nl) z (zeta M nb nw χ e Z w Λ), ψ⟫ = ∑ k ∈ range nw, 2 * ⟪w k, lin M c χ⟫ * ⟪w k, ψ⟫ + ⟪lin nb b Z, ψ⟫ + bf (M + nb + nl) nb Λ z b := by
    unfold zeta; rw [la, inner_add_left]; congr 1
    --> ⊢ ⟪lin (M + nb + nl) z (c3 M nb (fun m => lin nw (fun i => 2 * ⟪w i, χ m⟫) w) Z fun x => 0), ψ⟫ = …
    · rw [hz, lin_c3, l0, add_zero, inner_add_left, ← lin_lin, ← lin_in]; congr 1; simp only [← in_lin, mul_sum, sum_mul]; /-> ⊢ ∑ x ∈ range nw, ∑ i ∈ range M, c i * (2 * ⟪w x, χ i⟫) * ⟪w x, ψ⟫ = ∑ x ∈ range nw, ∑ i ∈ range M, 2 * (c i * ⟪w x, χ i⟫) * ⟪w x, ψ⟫ -/ sring
    --> ⊢ ⟪lin (M + nb + nl) z fun n => lin nb (Λ n) e, ψ⟫ = bf (M + nb + nl) nb Λ z b
    · simp only [← lin_in, hb, bf, mul_sum]; /-> ⊢ ∑ x ∈ range (M + nb + nl), ∑ i ∈ range nb, z x * (Λ x i * b i) = ∑ i ∈ range (M + nb + nl), ∑ j ∈ range nb, z i * Λ i j * b j -/ sring
  have h4 : ∑ k ∈ range nw, 2 * ⟪w k, lin M c χ⟫ * ⟪w k, ψ⟫ ≤ ∑ k ∈ range nw, ⟪w k, lin M c χ⟫ * ⟪w k, lin M c χ⟫ + ∑ i ∈ range nw, ⟪w i, ψ⟫ * ⟪w i, ψ⟫ := by
    rw [← sum_add_distrib]; /-> ⊢ … ≤ ∑ x ∈ range nw, (⟪w x, lin M c χ⟫ * ⟪w x, lin M c χ⟫ + ⟪w x, ψ⟫ * ⟪w x, ψ⟫) -/ exact sum_le_sum fun k _ => by linarith [sq_nonneg (⟪w k, lin M c χ⟫ - ⟪w k, ψ⟫)]
  have h5 : ∑ k ∈ range nl, q k * (⟪g k, r⟫ / q k) ^ 2 = ∑ k ∈ range nl, ⟪g k, r⟫ ^ 2 / q k := sum_congr rfl fun k _ => by
    --> k : ℕ;  x✝ : k ∈ range nl  ⊢ q k * (⟪g k, r⟫ / q k) ^ 2 = ⟪g k, r⟫ ^ 2 / q k
    by_cases h : q k = 0; simp [h]; /-> h : ¬q k = 0 -/ field_simp
  have h6 : ⟪lin nl (fun k => ⟪g k, r⟫ / q k) g, r⟫ = ∑ k ∈ range nl, ⟪g k, r⟫ ^ 2 / q k := by rw [← lin_in]; /-> ⊢ ∑ i ∈ range nl, ⟪g i, r⟫ / q i * ⟪g i, r⟫ = ∑ k ∈ range nl, ⟪g k, r⟫ ^ 2 / q k -/ sring
  have h7 : lin (M + nb + nl) z (xi M nb nw χ e Z g w Λ U) = lin (M + nb + nl) z (zeta M nb nw χ e Z w Λ) + ((2 : ℝ) • bm U (lin M c χ) + (-2 : ℝ) • lin nl (fun k => ⟪g k, r⟫ / q k) g) := by
    unfold xi; rw [la]; congr 1; /-> ⊢ lin (M + nb + nl) z (c3 M nb (fun m => 2 • (bm U) (χ m)) (fun x => 0) fun k => -2 • g k) = 2 • (bm U) (lin M c χ) + … -/ rw [hz, lin_c3, l0, add_zero, ls, ls, map_lin]
  rw [h1, h7, bf_add, bf_sub, bf_add, h2, bf_diag, h5, bf_bil Kin, bf_in, bf_in, map_lin (bm U)]
  generalize lin M c χ = φ at *; generalize lin (M + nb + nl) z (zeta M nb nw χ e Z w Λ) = ζ at *
  --> φ : V;  hψ : ψ = φ + r
  --> h2 : bf M M (fun i m => ∑ k ∈ range nw, ⟪w k, χ i⟫ * ⟪w k, χ m⟫) c c = ∑ k ∈ range nw, ⟪w k, φ⟫ * ⟪w k, φ⟫
  --> h4 : ∑ k ∈ range nw, 2 * ⟪w k, φ⟫ * ⟪w k, ψ⟫ ≤ ∑ k ∈ range nw, ⟪w k, φ⟫ * ⟪w k, φ⟫ + ∑ i ∈ range nw, ⟪w i, ψ⟫ * ⟪w i, ψ⟫
  --> ζ : V
  --> h3 : ⟪ζ, ψ⟫ = ∑ k ∈ range nw, 2 * ⟪w k, φ⟫ * ⟪w k, ψ⟫ + ⟪lin nb b Z, ψ⟫ + bf (M + nb + nl) nb Λ z b
  --> h7 : lin (M + nb + nl) z (xi M nb nw χ e Z g w Λ U) = ζ + (2 • (bm U) φ + -2 • lin nl (fun k => ⟪g k, r⟫ / q k) g)
  --> ⊢ (long)
  have h8 : ⟪bm U ψ, ψ⟫ = ⟪bm U φ, φ⟫ + 2 * ⟪bm U φ, r⟫ + ⟪bm U r, r⟫ := by rw [hψ]; isimp []; rw [bm_adj U r φ, real_inner_comm _ r]; /-> ⊢ ⟪(bm U) φ, φ⟫ + ⟪(bm U) φ, r⟫ + (⟪(bm U) φ, r⟫ + ⟪(bm U) r, r⟫) = … -/ ring
  have h9 : ⟪ζ, ψ⟫ = ⟪ζ, φ⟫ + ⟪ζ, r⟫ := by rw [hψ, inner_add_right]
  simp only [inner_add_left, real_inner_smul_left, h6]; linarith
end
lemma gram_schmidt (x φ : ℕ → V) (n : ℕ) (p : ∀ i < n, 0 < ⟪x i, x i⟫ - ∑ k ∈ range i, ⟪φ k, x i⟫ ^ 2)
    (h : ∀ i < n, φ i = (√(⟪x i, x i⟫ - ∑ k ∈ range i, ⟪φ k, x i⟫ ^ 2))⁻¹ • (x i - lin i (⟪φ ·, x i⟫) φ)) : ∀ k < n, ∀ l < n, ⟪φ k, φ l⟫ = if k = l then 1 else 0 := by
  induction n with
  --> p : ∀ i < 0, 0 < ⟪x i, x i⟫ - ∑ k ∈ range i, ⟪φ k, x i⟫ ^ 2
  --> h : ∀ i < 0, φ i = (√(⟪x i, x i⟫ - ∑ k ∈ range i, ⟪φ k, x i⟫ ^ 2))⁻¹ • (x i - lin i (fun x_1 => ⟪φ x_1, x i⟫) φ)
  --> ⊢ ∀ k < 0, ∀ l < 0, ⟪φ k, φ l⟫ = if k = l then 1 else 0
  | zero => simp
  | succ n ih =>
    --> ih : (∀ i < n, 0 < ⟪x i, x i⟫ - ∑ k ∈ range i, ⟪φ k, x i⟫ ^ 2) → (∀ i < n, φ i = (√(⟪x i, x i⟫ - ∑ k ∈ range i, ⟪φ k, x i⟫ ^ 2))⁻¹ • (x i - lin i (fun x_1 => ⟪φ x_1, x i⟫) φ)) → ∀ k < n, ∀ l < n, ⟪φ k, φ l⟫ = if k = l then 1 else 0
    --> p : ∀ i < n + 1, 0 < ⟪x i, x i⟫ - ∑ k ∈ range i, ⟪φ k, x i⟫ ^ 2;  h : ∀ i < n + 1, …
    --> ⊢ ∀ k < n + 1, ∀ l < n + 1, ⟪φ k, φ l⟫ = if k = l then 1 else 0
    replace ih := ih (fun i _ => p i (by omega)) fun i _ => h i (by omega)
    --> ih : ∀ k < n, ∀ l < n, ⟪φ k, φ l⟫ = if k = l then 1 else 0
    have o (k) (l : k < n) : ⟪φ k, x n - lin n (⟪φ ·, x n⟫) φ⟫ = 0 := by
      rw [inner_sub_right, ← in_lin, sum_congr rfl fun j q => by rw [ih k l j (mem_range.1 q)]]; /-> ⊢ (⟪φ k, x n⟫ - ∑ j ∈ range n, ⟪φ j, x n⟫ * if k = j then 1 else 0) = 0 -/ simp [l]
    have o' (k) (l : k < n) : ⟪φ k, φ n⟫ = 0 := by rw [h n (by omega), real_inner_smul_right, o k l, mul_zero]
    intro k a l b
    --> k : ℕ;  a : k < n + 1;  l : ℕ;  b : l < n + 1
    rcases Nat.lt_succ_iff_lt_or_eq.1 a with a | rfl <;> rcases Nat.lt_succ_iff_lt_or_eq.1 b with b | e
    --> a : k < n;  b : l < n
    · exact ih k a l b
    --> a : k < n;  e : l = n
    · rw [e, o' k a, if_neg a.ne]
    --> p : ∀ i < k + 1, 0 < ⟪x i, x i⟫ - ∑ k ∈ range i, ⟪φ k, x i⟫ ^ 2;  h : ∀ i < k + 1, …
    --> ih : ∀ k_1 < k, ∀ l < k, ⟪φ k_1, φ l⟫ = if k_1 = l then 1 else 0
    --> o : ∀ k_1 < k, ⟪φ k_1, x k - lin k (fun x_1 => ⟪φ x_1, x k⟫) φ⟫ = 0;  o' : ∀ k_1 < k, ⟪φ k_1, φ k⟫ = 0
    --> a : k < k + 1;  b✝ : l < k + 1;  b : l < k
    · rw [real_inner_comm, o' l b, if_neg b.ne']
    --> p : ∀ i < k + 1, 0 < ⟪x i, x i⟫ - ∑ k ∈ range i, ⟪φ k, x i⟫ ^ 2;  h : ∀ i < k + 1, …
    --> ih : ∀ k_1 < k, ∀ l < k, ⟪φ k_1, φ l⟫ = if k_1 = l then 1 else 0
    --> o : ∀ k_1 < k, ⟪φ k_1, x k - lin k (fun x_1 => ⟪φ x_1, x k⟫) φ⟫ = 0;  o' : ∀ k_1 < k, ⟪φ k_1, φ k⟫ = 0
    --> a : k < k + 1;  b : l < k + 1;  e : l = k
    have q := p k (by omega)
    --> q : 0 < ⟪x k, x k⟫ - ∑ k_1 ∈ range k, ⟪φ k_1, x k⟫ ^ 2
    rw [e, if_pos rfl, h k (by omega), real_inner_smul_left, real_inner_smul_right, inner_sub_left, ← lin_in,
      sum_eq_zero (f := fun i => ⟪φ i, x k⟫ * ⟪φ i, _⟫) fun i l => by rw [o i (mem_range.1 l), mul_zero], inner_sub_right, ← real_inner_comm (x k) (lin ..), ← lin_in,
      ← mul_assoc, ← mul_inv, mul_self_sqrt q.le]
    --> ⊢ (⟪x k, x k⟫ - ∑ k_1 ∈ range k, ⟪φ k_1, x k⟫ ^ 2)⁻¹ * (⟪x k, x k⟫ - ∑ i ∈ range k, ⟪φ i, x k⟫ * ⟪φ i, x k⟫ - 0) = 1
    simp only [← pow_two, sub_zero]; /-> ⊢ (⟪x k, x k⟫ - ∑ k_1 ∈ range k, ⟪φ k_1, x k⟫ ^ 2)⁻¹ * (⟪x k, x k⟫ - ∑ k_1 ∈ range k, ⟪φ k_1, x k⟫ ^ 2) = 1 -/ exact inv_mul_cancel₀ q.ne'
end Q
end
end

section
open MeasureTheory Real Finset Filter Topology Function
open scoped RealInnerProductSpace BoundedContinuousFunction
noncomputable section
namespace Q
lemma gs_pot {g : V} (h : g ∈ GS) : ∃ U : Space → ℝ, BC U ∧ (∀ x, HI (fun y => g y * (1 / ‖x - y‖)) (U x)) ∧ ∀ f : V, HI (fun x => f x * U x) (Dc f g) := by
  induction h using Submodule.span_induction with
  | mem x h =>
    --> x : V;  h : x ∈ {f | ∃ g, 0 < g.a ∧ f = gv g}
    --> ⊢ ∃ U, BC U ∧ (∀ (x_1 : Space), HI (fun y => x y * (1 / ‖x_1 - y‖)) (U x_1)) ∧ ∀ (f : V), HI (fun x => f x * U x) ((Dc f) x)
    obtain ⟨g, p, rfl⟩ := h
    --> g : G;  p : 0 < g.a
    --> ⊢ ∃ U, BC U ∧ (∀ (x : Space), HI (fun y => (gv g) y * (1 / ‖x - y‖)) (U x)) ∧ ∀ (f : V), HI (fun x => f x * U x) ((Dc f) (gv g))
    refine ⟨fun x => g.q * cK √g.a (‖x - g.p‖ ^ 2), (BC.const _).mul ((cK_bc (sqrt_nonneg _)).comp (by fun_prop)), fun x => ⟨sing_int .., gv_sing p x⟩, fun f => ?_⟩
    --> f : V  ⊢ HI (fun x => f x * (fun x => g.q * cK (√g.a) (‖x - g.p‖ ^ 2)) x) ((Dc f) (gv g))
    refine ((hi (cK_int (sqrt_nonneg g.a) f g.p)).cm g.q).cg (fun x => by simp only [norm_sub_rev x]; ring) ?_
    --> ⊢ (Dc f) (gv g) = g.q * ∫ (x : Space), f x * cK (√g.a) (‖g.p - x‖ ^ 2)
    exact (Dc_hi ..).eq (((ker_c p).one f g.p).cm g.q) fun q => by simp only [FF, FT_gv p, Fintype.sum_bool]; /-> q : Space  ⊢ vq q * ((FT true q) f * (g.q * hq g.a q * (tr true q) g.p) + (FT false q) f * (g.q * hq g.a q * (tr false q) g.p)) = g.q * (vq q * hq g.a q * ((tr true q) g.p * (FT true q) f + (tr false q) g.p * (FT false q) f)) -/ ring
  --> ⊢ ∃ U, BC U ∧ (∀ (x : Space), HI (fun y => 0 y * (1 / ‖x - y‖)) (U x)) ∧ ∀ (f : V), HI (fun x => f x * U x) ((Dc f) 0)
  | zero => exact ⟨fun _ => 0, .const 0, by simp [HI], by simp [HI]⟩
  | add x y _ _ a b =>
    --> x y : V;  hx✝ : x ∈ Submodule.span ℝ {f | ∃ g, 0 < g.a ∧ f = gv g}
    --> hy✝ : y ∈ Submodule.span ℝ {f | ∃ g, 0 < g.a ∧ f = gv g}
    --> a : ∃ U, BC U ∧ (∀ (x_1 : Space), HI (fun y => x y * (1 / ‖x_1 - y‖)) (U x_1)) ∧ ∀ (f : V), HI (fun x => f x * U x) ((Dc f) x)
    --> b : ∃ U, BC U ∧ (∀ (x : Space), HI (fun y_1 => y y_1 * (1 / ‖x - y_1‖)) (U x)) ∧ ∀ (f : V), HI (fun x => f x * U x) ((Dc f) y)
    --> ⊢ ∃ U, BC U ∧ (∀ (x_1 : Space), HI (fun y_1 => (x + y) y_1 * (1 / ‖x_1 - y_1‖)) (U x_1)) ∧ ∀ (f : V), HI (fun x => f x * U x) ((Dc f) (x + y))
    obtain ⟨U, a, b', c⟩ := a; obtain ⟨W, d, e, f⟩ := b
    --> U : Space → ℝ;  a : BC U;  b' : ∀ (x_1 : Space), HI (fun y => x y * (1 / ‖x_1 - y‖)) (U x_1)
    --> c : ∀ (f : V), HI (fun x => f x * U x) ((Dc f) x);  W : Space → ℝ;  d : BC W
    --> e : ∀ (x : Space), HI (fun y_1 => y y_1 * (1 / ‖x - y_1‖)) (W x)
    --> f : ∀ (f : V), HI (fun x => f x * W x) ((Dc f) y)
    exact ⟨_, a.add d, fun x => ((b' x).add (e x)).cg (fun _ => add_mul ..) rfl, fun x => ((c x).add (f x)).cg (fun _ => mul_add ..) (map_add ..)⟩
  | smul r x _ a =>
    --> r : ℝ;  x : V;  hx✝ : x ∈ Submodule.span ℝ {f | ∃ g, 0 < g.a ∧ f = gv g}
    --> a : ∃ U, BC U ∧ (∀ (x_1 : Space), HI (fun y => x y * (1 / ‖x_1 - y‖)) (U x_1)) ∧ ∀ (f : V), HI (fun x => f x * U x) ((Dc f) x)
    --> ⊢ ∃ U, BC U ∧ (∀ (x_1 : Space), HI (fun y => (r • x) y * (1 / ‖x_1 - y‖)) (U x_1)) ∧ ∀ (f : V), HI (fun x => f x * U x) ((Dc f) (r • x))
    obtain ⟨U, a, b, c⟩ := a
    --> U : Space → ℝ;  a : BC U;  b : ∀ (x_1 : Space), HI (fun y => x y * (1 / ‖x_1 - y‖)) (U x_1)
    --> c : ∀ (f : V), HI (fun x => f x * U x) ((Dc f) x)
    exact ⟨_, (BC.const r).mul a, fun x => ((b x).cm r).cg (fun _ => mul_assoc ..) rfl, fun x => ((c x).cm r).cg (fun _ => mul_left_comm ..) (map_smul ..)⟩
lemma nice_prod (f : Fin 46 → V) : Nice fun X : Cf => ∏ i, f i (X i) := by
  have (s : Finset (Fin 46)) : Wt (fun X : Cf => ∑ i ∈ s, ‖X i‖) fun X => ∏ i ∈ s, f i (X i) := by
    induction s using Finset.cons_induction with
    --> ⊢ Wt (fun X => ∑ i ∈ ∅, ‖X i‖) fun X => ∏ i ∈ ∅, (f i) (X i)
    | empty => exact (BC.const 1).wt
    | cons a s _ ih =>
      --> a : Fin 46;  h✝ : a ∉ s;  ih : Wt (fun X => ∑ i ∈ s, ‖X i‖) fun X => ∏ i ∈ s, (f i) (X i)
      --> ⊢ Wt (fun X => ∑ i ∈ cons a s h✝, ‖X i‖) fun X => ∏ i ∈ cons a s h✝, (f i) (X i)
      simp only [prod_cons, sum_cons]
      --> ⊢ Wt (fun X => ‖X a‖ + ∑ i ∈ s, ‖X i‖) fun X => (f a) (X a) * ∏ i ∈ s, (f i) (X i)
      exact ((f a).nice.comp (continuous_apply a)).mul' ih fun X => (abs_add_le _ _).trans (le_mul_of_one_le_left (by positivity) (by norm_num))
  refine (this univ).mono fun X => ?_
  --> X : Cf  ⊢ |‖X‖| ≤ 4 * |∑ i, ‖X i‖|
  rw [abs_norm, abs_of_nonneg (by positivity)]
  --> ⊢ ‖X‖ ≤ 4 * ∑ i, ‖X i‖
  exact ((pi_norm_le_iff_of_nonneg (by positivity)).2 fun i => single_le_sum (f := fun i => ‖X i‖) (fun _ _ => norm_nonneg _) (mem_univ i)).trans
    (le_mul_of_one_le_left (by positivity) (by norm_num))
section
variable {φ : ℕ → V} (oN : ∀ k < 23, ∀ l < 23, ⟪φ k, φ l⟫ = if k = l then 1 else 0) (sm : ∀ k, ContDiff ℝ (⊤ : ℕ∞) (φ k))
include oN sm
lemma slater : ∃ Ψ : W, AS Ψ ∧ ⟪Ψ, Ψ⟫ = 1 ∧ ContDiff ℝ (⊤ : ℕ∞) Ψ ∧ ∀ j, ∑ k ∈ range 23, e j (φ k) (φ k) Ψ = Ψ := by
  classical
  obtain ⟨S, hS⟩ : ∃ S : Finset (Equiv.Perm (Fin 46)), ∀ σ, σ ∈ S ↔ ∀ i, spin (σ i) = spin i := (Set.toFinite {σ : Equiv.Perm (Fin 46) | ∀ i, spin (σ i) = spin i}).exists_finset
  obtain ⟨P, hP⟩ : ∃ P : Equiv.Perm (Fin 46) → W, ∀ σ X, P σ X = ∏ i, φ ((σ i).val % 23) (X i) := ⟨fun σ => .mk _ (nice_prod fun i => φ ((σ i).val % 23)), fun _ _ => NS.mk_apply ..⟩
  obtain ⟨Ψ, hΨ⟩ : ∃ Ψ, Ψ = ∑ σ ∈ S, ((Equiv.Perm.sign σ : ℤ) : ℝ) • P σ := ⟨_, rfl⟩
  have lt (n : ℕ) : n % 23 < 23 := by omega
  have a : AS Ψ := fun i j n s X => by
    --> i j : Fin 46;  n : i ≠ j;  s : spin i = spin j;  X : Cf  ⊢ Ψ (X ∘ ⇑(Equiv.swap i j)) = -Ψ X
    have sw (k) : spin (Equiv.swap i j k) = spin k := by rw [Equiv.swap_apply_def]; /-> ⊢ spin (if k = i then j else if k = j then i else k) = spin k -/ split_ifs with a b <;> simp only [*]
    simp only [hΨ, NS.sum_apply, ← sum_neg_distrib]
    --> ⊢ ∑ i_1 ∈ S, (↑↑(Equiv.Perm.sign i_1) • P i_1) (X ∘ ⇑(Equiv.swap i j)) = ∑ x ∈ S, -(↑↑(Equiv.Perm.sign x) • P x) X
    refine sum_equiv (Equiv.mulRight (Equiv.swap i j)) (fun σ => ?_) fun σ _ => ?_
    --> σ : Equiv.Perm (Fin 46)  ⊢ σ ∈ S ↔ (Equiv.mulRight (Equiv.swap i j)) σ ∈ S
    · simp only [hS, Equiv.coe_mulRight, Equiv.Perm.mul_apply]
      --> ⊢ (∀ (i : Fin 46), spin (σ i) = spin i) ↔ ∀ (i_1 : Fin 46), spin (σ ((Equiv.swap i j) i_1)) = spin i_1
      exact ⟨fun h k => (h _).trans (sw k), fun h k => by simpa only [Equiv.swap_apply_self, sw] using h (Equiv.swap i j k)⟩
    --> σ : Equiv.Perm (Fin 46);  x✝ : σ ∈ S
    --> ⊢ (↑↑(Equiv.Perm.sign σ) • P σ) (X ∘ ⇑(Equiv.swap i j)) = -(↑↑(Equiv.Perm.sign ((Equiv.mulRight (Equiv.swap i j)) σ)) • P ((Equiv.mulRight (Equiv.swap i j)) σ)) X
    · simp only [NS.smul_apply, hP, Equiv.coe_mulRight, map_mul, Equiv.Perm.sign_swap n]
      --> ⊢ ↑↑(Equiv.Perm.sign σ) * ∏ i_1, (φ (↑(σ i_1) % 23)) ((X ∘ ⇑(Equiv.swap i j)) i_1) = -(↑↑(Equiv.Perm.sign σ * -1) * ∏ i_1, (φ (↑((σ * Equiv.swap i j) i_1) % 23)) (X i_1))
      rw [← Equiv.prod_comp (Equiv.swap i j)]; /-> ⊢ ↑↑(Equiv.Perm.sign σ) * ∏ i_1, (φ (↑(σ ((Equiv.swap i j) i_1)) % 23)) ((X ∘ ⇑(Equiv.swap i j)) ((Equiv.swap i j) i_1)) = … -/ simp
  have nz : Ψ ≠ 0 := fun h => by
    --> h : Ψ = 0  ⊢ False
    have o (σ) : ⟪P 1, P σ⟫ = ∏ i : Fin 46, if i.val % 23 = (σ i).val % 23 then 1 else 0 := by
      simp only [← oN _ (lt _) _ (lt _), idef, hP, ← prod_mul_distrib]
      --> ⊢ ∫ (x : Cf), ∏ x_1, (φ (↑(1 x_1) % 23)) (x x_1) * (φ (↑(σ x_1) % 23)) (x x_1) = ∏ x, ∫ (x_1 : Space), (φ (↑x % 23)) x_1 * (φ (↑(σ x) % 23)) x_1
      exact integral_fintype_prod_volume_eq_prod fun (i : Fin 46) (x : Space) => φ (i.val % 23) x * φ ((σ i).val % 23) x
    have : ⟪P 1, Ψ⟫ = 1 := by
      rw [hΨ, inner_sum]; refine (sum_eq_single_of_mem 1 ((hS _).2 fun _ => rfl) fun σ s n => ?_).trans (by rw [real_inner_smul_right, o]; /-> ⊢ (↑↑(Equiv.Perm.sign 1) * ∏ i, if ↑i % 23 = ↑(1 i) % 23 then 1 else 0) = 1 -/ simp)
      --> σ : Equiv.Perm (Fin 46);  s : σ ∈ S;  n : σ ≠ 1  ⊢ ⟪P 1, ↑↑(Equiv.Perm.sign σ) • P σ⟫ = 0
      obtain ⟨i, k⟩ := not_forall.1 (mt Equiv.ext n)
      --> i : Fin 46;  k : ¬σ i = 1 i
      rw [real_inner_smul_right, o]; refine mul_eq_zero_of_right _ (prod_eq_zero (mem_univ i) (if_neg fun q => k (Fin.ext ?_)))
      --> q : ↑i % 23 = ↑(σ i) % 23  ⊢ ↑(σ i) = ↑(1 i)
      have := (hS σ).1 s i; simp only [spin, decide_eq_decide] at this; simp only [Equiv.Perm.one_apply]; /-> this : ↑(σ i) < 23 ↔ ↑i < 23  ⊢ ↑(σ i) = ↑i -/ omega
    simp [h] at this
  have s : ContDiff ℝ (⊤ : ℕ∞) fun X => Ψ X := by
    simp only [hΨ, NS.sum_apply, NS.smul_apply, hP]
    --> ⊢ ContDiff ℝ ↑⊤ fun X => ∑ i ∈ S, ↑↑(Equiv.Perm.sign i) * ∏ i_1, (φ (↑(i i_1) % 23)) (X i_1)
    exact ContDiff.sum fun σ _ => contDiff_const.mul (contDiff_prod fun i _ => (sm _).comp (contDiff_apply ℝ Space i))
  refine ⟨‖Ψ‖⁻¹ • Ψ, a.smul _, by rw [real_inner_self_eq_norm_sq, norm_smul]; simp [nz], contDiff_const.mul s, fun j => ?_⟩
  --> j : Fin 46  ⊢ ∑ k ∈ range 23, (((e j) (φ k)) (φ k)) (‖Ψ‖⁻¹ • Ψ) = ‖Ψ‖⁻¹ • Ψ
  simp only [map_smul, ← smul_sum]; congr 1
  --> ⊢ ∑ x ∈ range 23, (((e j) (φ x)) (φ x)) Ψ = Ψ
  simp only [hΨ, map_sum, map_smul]; rw [sum_comm]; refine sum_congr rfl fun σ _ => ?_
  --> σ : Equiv.Perm (Fin 46);  x✝ : σ ∈ S
  --> ⊢ ∑ x ∈ range 23, ↑↑(Equiv.Perm.sign σ) • (((e j) (φ x)) (φ x)) (P σ) = ↑↑(Equiv.Perm.sign σ) • P σ
  rw [← smul_sum]; congr 1; ext X
  --> X : Cf  ⊢ (∑ x ∈ range 23, (((e j) (φ x)) (φ x)) (P σ)) X = (P σ) X
  have : sl j X (P σ) = (∏ i ∈ univ.erase j, φ ((σ i).val % 23) (X i)) • φ ((σ j).val % 23) := by
    ext y; rw [sl_apply, hP, ← prod_erase_mul _ _ (mem_univ j), update_self, NS.smul_apply]; congr 1
    --> y : Space
    --> ⊢ ∏ x ∈ univ.erase j, (φ (↑(σ x) % 23)) (update X j y x) = ∏ i ∈ univ.erase j, (φ (↑(σ i) % 23)) (X i)
    exact prod_congr rfl fun i h => by rw [update_of_ne (mem_erase.1 h).1]
  simp only [NS.sum_apply, e_apply, this, real_inner_smul_right]
  --> ⊢ ∑ x ∈ range 23, (φ x) (X j) * ((∏ i ∈ univ.erase j, (φ (↑(σ i) % 23)) (X i)) * ⟪φ x, φ (↑(σ j) % 23)⟫) = (P σ) X
  rw [sum_eq_single_of_mem ((σ j).val % 23) (mem_range.2 (lt _)) fun k h n => by rw [oN _ (mem_range.1 h) _ (lt _), if_neg n, mul_zero, mul_zero],
    oN _ (lt _) _ (lt _), if_pos rfl, mul_one, hP, ← mul_prod_erase _ _ (mem_univ j)]
lemma hf_energy (c1 : ∀ k, φ k ∈ C1) (gs : ∀ k l, φ k * φ l ∈ GS) (Z R En) : ∃ (Ψ : W) (D : _), AS Ψ ∧ ⟪Ψ, Ψ⟫ = 1 ∧ ContDiff ℝ (⊤ : ℕ∞) Ψ ∧ DW Ψ D ∧
    HI (kinetic (fun _ => 1) Ψ) (2 * ∑ k ∈ range 23, Kin (φ k) (φ k)) ∧ HI (fun X => Ψ X * Ψ X * POT Z R En X)
    (∑ k ∈ range 23, ∑ l ∈ range 23, (2 * Dc (φ k * φ k) (φ l * φ l) - Dc (φ k * φ l) (φ l * φ k)) - ∑ A ∈ range 16, Z A * (2 * ∑ k ∈ range 23, Vn (R A) (φ k * φ k)) + En) := by
  obtain ⟨Ψ, a, n, s, pr⟩ := slater oN sm
  --> Ψ : W;  a : AS Ψ;  n : ⟪Ψ, Ψ⟫ = 1;  s : ContDiff ℝ ↑⊤ ⇑Ψ
  --> pr : ∀ (j : Fin 46), ∑ k ∈ range 23, (((e j) (φ k)) (φ k)) Ψ = Ψ
  replace oN := fun k h l g => oN k (mem_range.1 h) l (mem_range.1 g)
  --> oN : ∀ k ∈ range 23, ∀ l ∈ range 23, ⟪φ k, φ l⟫ = if k = l then 1 else 0
  have n1 {k} (h) : ⟪φ k, φ k⟫ = 1 := (oN k h k h).trans (if_pos rfl)
  have ho : ∀ k ∈ range 23, Nh Ψ (φ k) = 0 := by
    rw [← sum_eq_zero_iff_of_nonneg fun _ _ => Nh_nn .., sum_congr rfl fun k h => Nh_eq a n (n1 h), sum_sub_distrib]
    --> ⊢ ∑ x ∈ range 23, 2 - ∑ x ∈ range 23, ((ga Ψ) (φ x)) (φ x) = 0
    simp only [ga_def, Et_def, ← inner_sum]; rw [sum_comm]; simp only [pr, inner_sum, n]; /-> ⊢ ∑ x ∈ range 23, 2 - ∑ x, 1 = 0 -/ norm_num
  have E (k) (h : k ∈ range 23) (f) : Et (φ k) f Ψ = (2 * ⟪φ k, f⟫) • Ψ := sub_eq_zero.1 (real_inner_self_nonpos.1 (by simpa only [ho k h, mul_zero] using t3' a (n1 h) f))
  have g1 (k) (h : k ∈ range 23) (f) : ga Ψ (φ k) f = 2 * ⟪φ k, f⟫ := by rw [ga_def, E k h, real_inner_smul_right, n, mul_one]
  have S (j X) : sl j X Ψ = ∑ k ∈ range 23, ⟪φ k, sl j X Ψ⟫ • φ k := by simpa only [map_sum, sl_e] using (congrArg (sl j X) (pr j)).symm
  have one (B : V →ₗ[ℝ] V →ₗ[ℝ] ℝ) {v} (h : Ex Ψ (fun ψ => B ψ ψ) v) : v = 2 * ∑ k ∈ range 23, B (φ k) (φ k) := by
    refine (HI.eq h (Ex.sum (range 23) fun k _ => Ex.sum (range 23) fun l _ => (ex_ga Ψ (φ k) (φ l)).cm (B (φ l) (φ k))) fun X => sum_congr rfl fun j _ => congrArg _ ?_).trans ?_
    --> X : Cf;  j : Fin 46;  x✝ : j ∈ univ
    --> ⊢ (fun ψ => (B ψ) ψ) ((sl j X) Ψ) = (fun x => ∑ i ∈ range 23, ∑ i_1 ∈ range 23, (B (φ i_1)) (φ i) * (⟪φ i, x⟫ * ⟪φ i_1, x⟫)) ((sl j X) Ψ)
    · simp only []; conv_lhs => rw [S]
      --> ⊢ (B (∑ k ∈ range 23, ⟪φ k, (sl j X) Ψ⟫ • φ k)) (∑ k ∈ range 23, ⟪φ k, (sl j X) Ψ⟫ • φ k) = ∑ i ∈ range 23, ∑ i_1 ∈ range 23, (B (φ i_1)) (φ i) * (⟪φ i, (sl j X) Ψ⟫ * ⟪φ i_1, (sl j X) Ψ⟫)
      isimp [mul_sum]; /-> ⊢ ∑ x ∈ range 23, ∑ i ∈ range 23, ⟪φ x, (sl j X) Ψ⟫ * (⟪φ i, (sl j X) Ψ⟫ * (B (φ i)) (φ x)) = … -/ exact sum_congr rfl fun _ _ => sum_congr rfl fun _ _ => by ring
    --> ⊢ ∑ i ∈ range 23, ∑ i_1 ∈ range 23, (B (φ i_1)) (φ i) * ((ga Ψ) (φ i)) (φ i_1) = 2 * ∑ k ∈ range 23, (B (φ k)) (φ k)
    rw [mul_sum]; refine sum_congr rfl fun k h => ?_
    --> k : ℕ;  h : k ∈ range 23
    --> ⊢ ∑ i ∈ range 23, (B (φ i)) (φ k) * ((ga Ψ) (φ k)) (φ i) = 2 * (B (φ k)) (φ k)
    rw [sum_eq_single_of_mem k h fun l g q => by rw [g1 k h, oN k h l g, if_neg q.symm]; ring, g1 k h, n1 h]; /-> ⊢ (B (φ k)) (φ k) * (2 * 1) = 2 * (B (φ k)) (φ k) -/ ring
  have dw : DW Ψ fun j m => ∑ k ∈ range 23, e j (dl m (φ k)) (φ k) Ψ := ⟨s.differentiable (by simp), fun j m X => by
    --> j : Fin 46;  m : Fin 3;  X : Cf
    --> ⊢ (fderiv ℝ (⇑Ψ) X) (Pi.single j (EuclideanSpace.single m 1)) = ((fun j m => ∑ k ∈ range 23, (((e j) ((dl m) (φ k))) (φ k)) Ψ) j m) X
    have h1 := (hdl (f := sl j X Ψ) (by rw [S]; exact C1.sum_mem fun k _ => C1.smul_mem _ (c1 k)) m).cg (fun y => (sl_apply j X Ψ y).symm) fun _ => rfl
    --> h1 : HD m (fun y => Ψ (update X j y)) ⇑((dl m) ((sl j X) Ψ))
    have h2 := (hd_slice (s.differentiable (by simp)) j m X (X j)).unique (h1 (X j))
    --> h2 : (fun y => (fderiv ℝ (⇑Ψ) (update X j y)) (Pi.single j (EuclideanSpace.single m 1))) (X j) = ((dl m) ((sl j X) Ψ)) (X j)
    simp only [update_eq_self] at h2; rw [h2, S]; /-> h2 : (fderiv ℝ (⇑Ψ) X) (Pi.single j (EuclideanSpace.single m 1)) = ((dl m) ((sl j X) Ψ)) (X j)  ⊢ ((dl m) (∑ k ∈ range 23, ⟪φ k, (sl j X) Ψ⟫ • φ k)) (X j) = … -/ simp only [map_sum, map_smul, NS.sum_apply, NS.smul_apply, e_apply, mul_comm]⟩
  obtain ⟨-, T, T1, T2⟩ := ex_kin dw
  --> T : ℝ;  T1 : HI (kinetic (fun x => 1) ⇑Ψ) T;  T2 : Ex Ψ (fun ψ => (Kin ψ) ψ) T
  refine ⟨Ψ, _, a, n, s, dw, one Kin T2 ▸ T1, ?_⟩
  --> ⊢ HI (fun X => Ψ X * Ψ X * POT Z R En X) (∑ k ∈ range 23, ∑ l ∈ range 23, (2 * (Dc (φ k * φ k)) (φ l * φ l) - (Dc (φ k * φ l)) (φ l * φ k)) - ∑ A ∈ range 16, Z A * (2 * ∑ k ∈ range 23, Vn (R A) (φ k * φ k)) + En)
  have N (A) : HI (fun X => Ψ X * Ψ X * ∑ j, 1 / ‖X j - R A‖) (2 * ∑ k ∈ range 23, Vn (R A) (φ k * φ k)) := by
    obtain ⟨v, p, q⟩ := ex_nuc Ψ (R A); /-> v : ℝ;  p : HI (fun X => Ψ X * Ψ X * ∑ j, 1 / ‖X j - R A‖) v;  q : Ex Ψ (fun ψ => Vn (R A) (ψ * ψ)) v -/ exact p.cg (fun _ => rfl) (one ((LinearMap.mul ℝ V).compr₂ (Vnl (R A))) q).symm
  have Q := HI.sum (range 23) fun k _ => HI.sum (range 23) fun l _ => HI.sum (range 23) fun p _ => HI.sum (range 23) fun q _ => HI.sum univ fun i _ =>
    HI.sum (univ.erase i) (f := fun j X => e i (φ k) (φ k) (e j (φ l) (φ l) Ψ) X * e i (φ p) (φ p) (e j (φ q) (φ q) Ψ) X * (1 / ‖X i - X j‖))
      (a := fun j => Dc (φ k * φ p) (φ l * φ q) * ⟪Ψ, e i (φ k) (φ p) (e j (φ l) (φ q) Ψ)⟫) fun j h => by
      --> k : ℕ;  x✝⁴ : k ∈ range 23;  l : ℕ;  x✝³ : l ∈ range 23;  p : ℕ;  x✝² : p ∈ range 23;  q : ℕ
      --> x✝¹ : q ∈ range 23;  i : Fin 46;  x✝ : i ∈ univ;  j : Fin 46;  h : j ∈ univ.erase i
      --> ⊢ HI (fun X => ((((e i) (φ k)) (φ k)) ((((e j) (φ l)) (φ l)) Ψ)) X * ((((e i) (φ p)) (φ p)) ((((e j) (φ q)) (φ q)) Ψ)) X * (1 / ‖X i - X j‖)) ((Dc (φ k * φ p)) (φ l * φ q) * ⟪Ψ, (((e i) (φ k)) (φ p)) ((((e j) (φ l)) (φ q)) Ψ)⟫)
      obtain ⟨U, b, c, d⟩ := gs_pot (gs l q); rw [← (d _).2]
      --> U : Space → ℝ;  b : BC U;  c : ∀ (x : Space), HI (fun y => (φ l * φ q) y * (1 / ‖x - y‖)) (U x)
      --> d : ∀ (f : V), HI (fun x => f x * U x) ((Dc f) (φ l * φ q))
      --> ⊢ HI … ((∫ (x : Space), (fun x => (φ k * φ p) x * U x) x) * …)
      exact quart (mem_erase.1 h).1.symm (fun x y => 1 / ‖x - y‖) (sing_ee (mem_erase.1 h).1.symm) _ _ _ _ U b (fun x => (c x).2.symm) Ψ
  refine (((Q.cm (1 / 2)).sub (HI.sum (range 16) fun A _ => (N A).cm (Z A))).add ((hin Ψ Ψ).cm En)).cg (fun X => ?_) ?_
  --> X : Cf
  --> ⊢ Ψ X * Ψ X * POT Z R En X = 1 / 2 * ∑ i ∈ range 23, ∑ i_1 ∈ range 23, ∑ i_2 ∈ range 23, ∑ i_3 ∈ range 23, ∑ i_4, ∑ i_5 ∈ univ.erase i_4, ((((e i_4) (φ i)) (φ i)) ((((e i_5) (φ i_1)) (φ i_1)) Ψ)) X * ((((e i_4) (φ i_2)) (φ i_2)) ((((e i_5) (φ i_3)) (φ i_3)) Ψ)) X * (1 / ‖X i_4 - X i_5‖) - ∑ i ∈ range 16, Z i * (Ψ X * Ψ X * ∑ j, 1 / ‖X j - R i‖) + En * (Ψ X * Ψ X)
  · have P (i j) : ∑ k ∈ range 23, ∑ l ∈ range 23, e i (φ k) (φ k) (e j (φ l) (φ l) Ψ) X = Ψ X := by simp only [← NS.sum_apply, ← map_sum, pr]
    simp only [sum_comm (s := range _) (t := (_ : Finset (Fin 46)))]; simp only [← sum_mul]; simp only [← mul_sum, P]; simp only [← sum_mul, P]
    --> ⊢ Ψ X * Ψ X * POT Z R En X = 1 / 2 * ∑ x, ∑ x_1 ∈ univ.erase x, Ψ X * Ψ X * (1 / ‖X x - X x_1‖) - … + En * (Ψ X * Ψ X)
    rw [off_lt, POT]; generalize Ψ X * Ψ X = y
    --> y : ℝ
    --> ⊢ y * (∑ i, ∑ j < i, 1 / ‖X i - X j‖ - ∑ A ∈ range 16, Z A * ∑ j, 1 / ‖X j - R A‖ + En) = 1 / 2 * ∑ i, ∑ j < i, (y * (1 / ‖X i - X j‖) + y * (1 / ‖X j - X i‖)) - ∑ i ∈ range 16, Z i * (y * ∑ j, 1 / ‖X j - R i‖) + En * y
    rw [sum_congr rfl fun i _ => sum_congr (s₁ := Iio i) (f := fun j => y * (1 / ‖X i - X j‖) + _) rfl fun j _ => by rw [norm_sub_rev (X j)]]
    --> ⊢ … = 1 / 2 * ∑ i, ∑ j < i, (y * (1 / ‖X i - X j‖) + y * (1 / ‖X i - X j‖)) - … + En * y
    simp only [sum_add_distrib, mul_left_comm _ y, ← mul_sum]; /-> ⊢ … = 1 / 2 * (y * ∑ i, ∑ i_1 < i, 1 / ‖X i - X i_1‖ + y * ∑ i, ∑ i_1 < i, 1 / ‖X i - X i_1‖) - y * ∑ i ∈ range 16, Z i * ∑ j, 1 / ‖X j - R i‖ + En * y -/ ring
  --> ⊢ … + En = 1 / 2 * ∑ i ∈ range 23, ∑ i_1 ∈ range 23, ∑ i_2 ∈ range 23, ∑ i_3 ∈ range 23, ∑ i_4, ∑ i_5 ∈ univ.erase i_4, (Dc (φ i * φ i_2)) (φ i_1 * φ i_3) * ⟪Ψ, (((e i_4) (φ i)) (φ i_2)) ((((e i_5) (φ i_1)) (φ i_3)) Ψ)⟫ - ∑ i ∈ range 16, Z i * (2 * ∑ k ∈ range 23, Vn (R i) (φ k * φ k)) + En * ⟪Ψ, Ψ⟫
  rw [n, mul_one]; congr 2; rw [mul_sum]; refine sum_congr rfl fun k h => ?_
  --> k : ℕ;  h : k ∈ range 23
  --> ⊢ … = 1 / 2 * ∑ i ∈ range 23, ∑ i_1 ∈ range 23, ∑ i_2 ∈ range 23, ∑ i_3, ∑ i_4 ∈ univ.erase i_3, (Dc (φ k * φ i_1)) (φ i * φ i_2) * ⟪Ψ, (((e i_3) (φ k)) (φ i_1)) ((((e i_4) (φ i)) (φ i_2)) Ψ)⟫
  rw [mul_sum]; refine sum_congr rfl fun l g => ?_
  --> l : ℕ;  g : l ∈ range 23
  --> ⊢ 2 * (Dc (φ k * φ k)) (φ l * φ l) - (Dc (φ k * φ l)) (φ l * φ k) = 1 / 2 * ∑ i ∈ range 23, ∑ i_1 ∈ range 23, ∑ i_2, ∑ i_3 ∈ univ.erase i_2, (Dc (φ k * φ i)) (φ l * φ i_1) * ⟪Ψ, (((e i_2) (φ k)) (φ i)) ((((e i_3) (φ l)) (φ i_1)) Ψ)⟫
  simp only [← mul_sum, Ga_eq]
  --> ⊢ … = 1 / 2 * ∑ x ∈ range 23, ∑ x_1 ∈ range 23, (Dc (φ k * φ x)) (φ l * φ x_1) * Ga Ψ (φ k) (φ x) (φ l) (φ x_1)
  rw [sum_congr rfl fun p x => sum_congr rfl fun q y => by
    --> p : ℕ;  x : p ∈ range 23;  q : ℕ;  y : q ∈ range 23
    --> ⊢ (Dc (φ k * φ p)) (φ l * φ q) * Ga Ψ (φ k) (φ p) (φ l) (φ q) = ?m.1457 p q
    rw [Ga, E p x, E l g, g1 k h, real_inner_smul_left, real_inner_smul_right, n, oN p x k h, oN l g q y, oN p x l g, oN k h q y]]
  --> ⊢ … = 1 / 2 * ∑ p ∈ range 23, ∑ q ∈ range 23, (Dc (φ k * φ p)) (φ l * φ q) * ((2 * if p = k then 1 else 0) * ((2 * if l = q then 1 else 0) * 1) - (if p = l then 1 else 0) * (2 * if k = q then 1 else 0))
  simp only [mul_sub, sum_sub_distrib, mul_ite, ite_mul, mul_zero, zero_mul, sum_ite_eq, sum_ite_eq', if_pos h, if_pos g, sum_ite_irrel, sum_const_zero]; /-> ⊢ … = 1 / 2 * ((Dc (φ k * φ k)) (φ l * φ l) * (2 * 1 * (2 * 1 * 1))) - 1 / 2 * ((Dc (φ k * φ l)) (φ l * φ k) * (1 * (2 * 1))) -/ ring
end
lemma cutoff {Ψ : W} {D} (a : AS Ψ) (n : ⟪Ψ, Ψ⟫ = 1) (s : ContDiff ℝ (⊤ : ℕ∞) Ψ) (dw : DW Ψ D) {T P U : ℝ} (hT : HI (kinetic (fun _ => 1) Ψ) T)
    (hP : HI (fun X => Ψ X * Ψ X * mol.potential X) P) (lt : T + P < U) : ∃ f, mol.IsState f ∧ mol.energy f < U := by
  obtain ⟨b, b1, b2, b0, bs⟩ : ∃ b : Cf → ℝ, ContDiff ℝ (⊤ : ℕ∞) b ∧ HasCompactSupport b ∧ b 0 = 1 ∧ ∀ (X : Cf) (σ : Equiv.Perm (Fin 46)), b (X ∘ σ) = b X := by
    let b : ContDiffBump (0 : Space) := ⟨1, 2, by norm_num, by norm_num⟩
    refine ⟨fun X => ∏ i, b (X i), contDiff_prod fun i _ => b.contDiff.comp (contDiff_apply ℝ Space i), .intro (isCompact_closedBall 0 2) fun X h => ?_,
      prod_eq_one fun i _ => b.one_of_mem_closedBall (by simp [b]), fun X σ => Equiv.prod_comp σ fun i => b (X i)⟩
    --> X : Cf;  h : X ∉ Metric.closedBall 0 2  ⊢ ∏ i, ↑b (X i) = 0
    rw [mem_closedBall_zero_iff, pi_norm_le_iff_of_nonneg zero_le_two] at h; obtain ⟨i, h⟩ := not_forall.1 h
    --> h✝ : ¬∀ (i : Fin 46), ‖X i‖ ≤ 2;  i : Fin 46;  h : ¬‖X i‖ ≤ 2
    exact prod_eq_zero (mem_univ i) (b.zero_of_le_dist (by simpa using (not_le.1 h).le))
  have B : BC b := ⟨b1.continuous, b1.continuous.bounded_above_of_compact_support b2⟩
  obtain ⟨b', hb'⟩ : ∃ b' : Fin 46 → Fin 3 → Cf → ℝ, ∀ j k, b' j k = fun X => fderiv ℝ b X (Pi.single j (EuclideanSpace.single k 1)) := ⟨_, fun _ _ => rfl⟩
  have B' (j k) : BC (b' j k) := by
    rw [hb']; have c := (b1.continuous_fderiv (by simp)).clm_apply (continuous_const (y := Pi.single j (EuclideanSpace.single k 1)))
    --> c : Continuous fun x => (fderiv ℝ b x) (Pi.single j (EuclideanSpace.single k 1))
    --> ⊢ BC fun X => (fderiv ℝ b X) (Pi.single j (EuclideanSpace.single k 1))
    exact ⟨c, c.bounded_above_of_compact_support (b2.fderiv_apply ℝ _)⟩
  let CI (F : ℝ → Cf → ℝ) := ∃ v : ℝ → ℝ, Continuous v ∧ ∀ t, HI (F t) (v t)
  have base {f g : Cf → ℝ} (i : Integrable f) (h : BC g) (n : ℕ) : CI fun t X => t ^ n * (f X * g (t • X)) := by
    have I (t : ℝ) := (h.comp (continuous_const_smul t)).int i
    --> I : ∀ (t : ℝ), Integrable (fun x => f x * g (t • x)) volume
    obtain ⟨c, C, k⟩ := h
    --> c : Continuous g;  C : ℝ;  k : ∀ (x : Cf), |g x| ≤ C
    exact ⟨_, (continuous_pow n).mul (continuous_of_dominated (fun t => (I t).1) (fun t => ae_of_all _ fun X => by
      --> t : ℝ;  X : Cf  ⊢ ‖f X * g (t • X)‖ ≤ ‖f X‖ * C
      rw [norm_mul]; exact mul_le_mul_of_nonneg_left (k _) (norm_nonneg _)) (i.norm.mul_const C) (ae_of_all _ fun X => by fun_prop)), fun t => (hi (I t)).cm _⟩
  have add {F G} (p : CI F) (q : CI G) : CI fun t X => F t X + G t X := let ⟨_, a, b⟩ := p; let ⟨_, c, d⟩ := q; ⟨_, a.add c, fun t => (b t).add (d t)⟩
  have sm {n} {F : Fin n → ℝ → Cf → ℝ} (p : ∀ i, CI (F i)) : CI fun t X => ∑ i, F i t X := by
    choose v a b using p; /-> b1 : ContDiff ℝ (↑⊤) b✝;  b2 : HasCompactSupport b✝;  b0 : b✝ 0 = 1;  bs : ∀ (X : Cf) (σ : Equiv.Perm (Fin 46)), b✝ (X ∘ ⇑σ) = b✝ X;  B : BC b✝;  hb' : ∀ (j : Fin 46) (k : Fin 3), b' j k = fun X => (fderiv ℝ b✝ X) (Pi.single j (EuclideanSpace.single k 1));  v : Fin n → ℝ → ℝ;  a : ∀ (i : Fin n), Continuous (v i);  b : ∀ (i : Fin n) (t : ℝ), HI (F i t) (v i t) -/ exact ⟨_, continuous_finset_sum _ fun i _ => a i, fun t => HI.sum _ fun i _ => b i t⟩
  obtain ⟨N, Nc, hN⟩ := base (hin Ψ Ψ).1 (B.pow 2) 0
  --> N : ℝ → ℝ;  Nc : Continuous N
  --> hN : ∀ (t : ℝ), HI ((fun t X => t ^ 0 * (Ψ X * Ψ X * b (t • X) ^ 2)) t) (N t)
  obtain ⟨E, Ec, hE⟩ := add (sm fun j => sm fun k => add (add (base ((hin (D j k) (D j k)).cm (1 / 2)).1 (B.pow 2) 0) (base (hin (D j k) Ψ).1 (B.mul (B' j k)) 1))
    (base ((hin Ψ Ψ).cm (1 / 2)).1 ((B' j k).pow 2) 2)) (base hP.1 (B.pow 2) 0)
  --> E : ℝ → ℝ;  Ec : Continuous E
  --> hE : ∀ (t : ℝ), HI ((fun t X => ∑ i, ∑ i_1, (t ^ 0 * (1 / 2 * ((D i i_1) X * (D i i_1) X) * b (t • X) ^ 2) + t ^ 1 * ((D i i_1) X * Ψ X * (b (t • X) * b' i i_1 (t • X))) + t ^ 2 * (1 / 2 * (Ψ X * Ψ X) * b' i i_1 (t • X) ^ 2)) + t ^ 0 * (Ψ X * Ψ X * mol.potential X * b (t • X) ^ 2)) t) (E t)
  have N0 : N 0 = 1 := ((hN 0).eq (hin Ψ Ψ) fun X => by simp [b0]).trans n
  have E0 : E 0 = T + P := (hE 0).eq (hT.add hP) fun X => by
    --> X : Cf
    --> ⊢ (fun t X => ∑ i, ∑ i_1, (t ^ 0 * (1 / 2 * ((D i i_1) X * (D i i_1) X) * b (t • X) ^ 2) + t ^ 1 * ((D i i_1) X * Ψ X * (b (t • X) * b' i i_1 (t • X))) + t ^ 2 * (1 / 2 * (Ψ X * Ψ X) * b' i i_1 (t • X) ^ 2)) + t ^ 0 * (Ψ X * Ψ X * mol.potential X * b (t • X) ^ 2)) 0 X = kinetic (fun x => 1) (⇑Ψ) X + Ψ X * Ψ X * mol.potential X
    simp only [zero_smul, b0, kinetic, dw.2]; congr 1
    --> ⊢ ∑ x, ∑ x_1, (0 ^ 0 * (1 / 2 * ((D x x_1) X * (D x x_1) X) * 1 ^ 2) + 0 ^ 1 * ((D x x_1) X * Ψ X * (1 * b' x x_1 0)) + 0 ^ 2 * (1 / 2 * (Ψ X * Ψ X) * b' x x_1 0 ^ 2)) = ∑ x, ∑ x_1, (D x x_1) X ^ 2 / (2 * 1)
    · exact sum_congr rfl fun _ _ => sum_congr rfl fun _ _ => by ring
    --> ⊢ 0 ^ 0 * (Ψ X * Ψ X * mol.potential X * 1 ^ 2) = Ψ X * Ψ X * mol.potential X
    · ring
  obtain ⟨t, ⟨t1, t2⟩, t0⟩ := ((((continuousAt_const (y := (0 : ℝ))).eventually_lt Nc.continuousAt (show 0 < N 0 by linarith)).and
    (Ec.continuousAt.eventually_lt (Nc.const_mul U).continuousAt (show E 0 < U * N 0 by rw [N0]; linarith))).filter_mono (nhdsWithin_le_nhds (s := {0}ᶜ))).and self_mem_nhdsWithin |>.exists
  --> t : ℝ;  t0 : t ∉ {0};  t1 : 0 < N t;  t2 : E t < U * N t
  obtain ⟨c, hc⟩ : ∃ c : ℝ, c ^ 2 = (N t)⁻¹ := ⟨_, sq_sqrt (inv_pos.2 t1).le⟩
  refine ⟨fun X => c * Ψ X * b (t • X), ⟨(contDiff_const.mul s).mul (b1.comp (contDiff_const_smul t)), (b2.comp_smul t0).mul_left, fun i j k l X => ?_, ?_⟩, ?_⟩
  --> i j : Fin 46;  k : i ≠ j;  l : ↑i < 23 ↔ ↑j < 23;  X : Fin 46 → Space
  --> ⊢ (fun X => c * Ψ X * b (t • X)) (X ∘ ⇑(Equiv.swap i j)) = -(fun X => c * Ψ X * b (t • X)) X
  · simp only []; rw [(pauli_iff Ψ).2 a i j k l X, show t • X ∘ Equiv.swap i j = (t • X) ∘ Equiv.swap i j from rfl, bs]; /-> ⊢ c * -Ψ X * b (t • X) = -(c * Ψ X * b (t • X)) -/ ring
  --> ⊢ ∫ (x : Fin 46 → Space), (fun X => c * Ψ X * b (t • X)) x ^ 2 = 1
  · exact (((hN t).cm (c ^ 2)).cg (fun X => by ring) (by rw [hc, inv_mul_cancel₀ t1.ne'])).2
  --> ⊢ (mol.energy fun X => c * Ψ X * b (t • X)) < U
  refine (((hE t).cm (c ^ 2)).cg (fun X => ?_) rfl).2.trans_lt (by rwa [hc, inv_mul_lt_iff₀' t1])
  --> X : Cf
  --> ⊢ kinetic mol.mass (fun X => c * Ψ X * b (t • X)) X + mol.potential X * (fun X => c * Ψ X * b (t • X)) X ^ 2 = c ^ 2 * (fun t X => ∑ i, ∑ i_1, (t ^ 0 * (1 / 2 * ((D i i_1) X * (D i i_1) X) * b (t • X) ^ 2) + t ^ 1 * ((D i i_1) X * Ψ X * (b (t • X) * b' i i_1 (t • X))) + t ^ 2 * (1 / 2 * (Ψ X * Ψ X) * b' i i_1 (t • X) ^ 2)) + t ^ 0 * (Ψ X * Ψ X * mol.potential X * b (t • X) ^ 2)) t X
  rw [mul_add]; congr 1; swap; /-> ⊢ … = c ^ 2 * (t ^ 0 * …) -/ ring
  --> ⊢ kinetic mol.mass (fun X => c * Ψ X * b (t • X)) X = c ^ 2 * ∑ i, ∑ i_1, (t ^ 0 * (1 / 2 * ((D i i_1) X * (D i i_1) X) * b (t • X) ^ 2) + t ^ 1 * ((D i i_1) X * Ψ X * (b (t • X) * b' i i_1 (t • X))) + t ^ 2 * (1 / 2 * (Ψ X * Ψ X) * b' i i_1 (t • X) ^ 2))
  rw [kinetic, mul_sum]; refine sum_congr rfl fun j _ => ?_
  --> j : Fin 46;  x✝ : j ∈ univ
  --> ⊢ ∑ k, (fderiv ℝ (fun X => c * Ψ X * b (t • X)) X) (Pi.single j (EuclideanSpace.single k 1)) ^ 2 / (2 * mol.mass j) = c ^ 2 * ∑ i, (t ^ 0 * (1 / 2 * ((D j i) X * (D j i) X) * b (t • X) ^ 2) + t ^ 1 * ((D j i) X * Ψ X * (b (t • X) * b' j i (t • X))) + t ^ 2 * (1 / 2 * (Ψ X * Ψ X) * b' j i (t • X) ^ 2))
  rw [mul_sum]; refine sum_congr rfl fun k _ => ?_
  --> k : Fin 3;  x✝ : k ∈ univ
  --> ⊢ … = c ^ 2 * (t ^ 0 * (1 / 2 * ((D j k) X * (D j k) X) * b (t • X) ^ 2) + t ^ 1 * ((D j k) X * Ψ X * (b (t • X) * b' j k (t • X))) + t ^ 2 * (1 / 2 * (Ψ X * Ψ X) * b' j k (t • X) ^ 2))
  have d := ((dw.1 X).hasFDerivAt.const_mul c).fun_mul ((b1.differentiable (by simp) (t • X)).hasFDerivAt.comp X ((hasFDerivAt_id (𝕜 := ℝ) X).fun_const_smul t))
  --> d : HasFDerivAt (fun i => c * Ψ i * (b ∘ HSMul.hSMul t) i) ((c * Ψ X) • fderiv ℝ b (t • X) ∘SL (t • ContinuousLinearMap.id ℝ Cf) + (b ∘ HSMul.hSMul t) X • c • fderiv ℝ (⇑Ψ) X) X
  rw [HasFDerivAt.fderiv (f := fun X => c * Ψ X * b (t • X)) d, show mol.mass j = 1 from rfl]; simp [dw.2, hb']; /-> ⊢ (c * Ψ X * (t * (fderiv ℝ b (t • X)) …) + b (t • X) * (c * (D j k) X)) ^ 2 / 2 = c ^ 2 * (2⁻¹ * ((D j k) X * (D j k) X) * b (t • X) ^ 2 + t * ((D j k) X * Ψ X * (b (t • X) * (fderiv ℝ b (t • X)) (Pi.single j (EuclideanSpace.single k 1)))) + t ^ 2 * (2⁻¹ * (Ψ X * Ψ X) * (fderiv ℝ b (t • X)) (Pi.single j (EuclideanSpace.single k 1)) ^ 2)) -/ ring
end Q
end
end

section
open MeasureTheory Real Finset Filter Topology Function
open scoped RealInnerProductSpace BoundedContinuousFunction
open Numerics hiding hm cK FI UG hnm
noncomputable section
namespace Q
set_option maxRecDepth 4000
def Rn (A : ℕ) : Space := (oF (RN A)).p
lemma nuc_eq : nuclei = (List.range 16).map fun A => (ZN A, Rn A) := rfl
lemma pot_eq (X : Cf) : mol.potential X = POT ZN Rn Enn X := by
  have ls (n : ℕ) (f : ℕ → ℝ) : ((List.range n).map f).sum = ∑ i ∈ range n, f i := rfl
  have nr (n : ℕ) : ∀ f : ℕ → ℝ × Space, nuclearRepulsion ((List.range n).map f) = ∑ A ∈ range n, ∑ B ∈ range A, (f B).1 * (f A).1 / ‖(f B).2 - (f A).2‖ := by
    induction n with
    --> ⊢ ∀ (f : ℕ → ℝ × Space), nuclearRepulsion (List.map f (List.range 0)) = ∑ A ∈ range 0, …
    | zero => intro; /-> f✝ : ℕ → ℝ × Space  ⊢ nuclearRepulsion (List.map f✝ (List.range 0)) = ∑ A ∈ range 0, ∑ B ∈ range A, (f✝ B).1 * (f✝ A).1 / ‖(f✝ B).2 - (f✝ A).2‖ -/ rfl
    | succ n ih =>
      --> ih : ∀ (f : ℕ → ℝ × Space), nuclearRepulsion (List.map f (List.range n)) = ∑ A ∈ range n, ∑ B ∈ range A, (f B).1 * (f A).1 / ‖(f B).2 - (f A).2‖
      --> ⊢ ∀ (f : ℕ → ℝ × Space), nuclearRepulsion (List.map f (List.range (n + 1))) = ∑ A ∈ range (n + 1), …
      intro f; rw [List.range_succ_eq_map, List.map_cons, nuclearRepulsion, List.map_map, List.map_map, List.map_map, ih, ls, sum_range_succ']
      --> f : ℕ → ℝ × Space
      --> ⊢ ∑ i ∈ range n, (((fun m => (f 0).1 * m.1 / ‖(f 0).2 - m.2‖) ∘ f) ∘ Nat.succ) i + ∑ A ∈ range n, ∑ B ∈ range A, ((f ∘ Nat.succ) B).1 * ((f ∘ Nat.succ) A).1 / ‖((f ∘ Nat.succ) B).2 - ((f ∘ Nat.succ) A).2‖ = ∑ k ∈ range n, ∑ B ∈ range (k + 1), (f B).1 * (f (k + 1)).1 / ‖(f B).2 - (f (k + 1)).2‖ + ∑ B ∈ range 0, (f B).1 * (f 0).1 / ‖(f B).2 - (f 0).2‖
      simp [sum_range_succ', sum_add_distrib, add_comm]
  show coulomb nuclei X + nuclearRepulsion nuclei = _
  --> ⊢ coulomb nuclei X + nuclearRepulsion nuclei = POT ZN Rn Enn X
  rw [nuc_eq, nr, coulomb, POT, Enn]; congr 1
  --> ⊢ ∑ i, (∑ j < i, 1 / ‖X i - X j‖ - (List.map (fun n => n.1 / ‖X i - n.2‖) (List.map (fun A => (ZN A, Rn A)) (List.range 16))).sum) = ∑ i, ∑ j < i, 1 / ‖X i - X j‖ - ∑ A ∈ range 16, ZN A * ∑ j, 1 / ‖X j - Rn A‖
  · simp only [List.map_map, ls, sum_sub_distrib, comp, mul_sum, mul_one_div]; /-> ⊢ ∑ x, ∑ j < x, 1 / ‖X x - X j‖ - ∑ x, ∑ x_1 ∈ range 16, ZN x_1 / ‖X x - Rn x_1‖ = ∑ x, ∑ j < x, 1 / ‖X x - X j‖ - ∑ x ∈ range 16, ∑ x_1, ZN x / ‖X x_1 - Rn x‖ -/ rw [sum_comm (t := range 16)]
  --> ⊢ ∑ A ∈ range 16, ∑ B ∈ range A, (ZN B, Rn B).1 * (ZN A, Rn A).1 / ‖(ZN B, Rn B).2 - (ZN A, Rn A).2‖ = ∑ A ∈ range 16, ∑ B ∈ range A, ZN B * ZN A / √(dsq (RN B 0) (RN B 1) (RN B 2) (RN A 0) (RN A 1) (RN A 2))
  · simp only [ndsq, ← d2_eq, sqrt_sq (norm_nonneg _), Rn]
lemma tf (F : Facts) : TF := (F.2.1)
lemma fv_sm (f) : ContDiff ℝ (⊤ : ℕ∞) fun x => fv f x := by
  by_cases h : 0 < f 3
  --> h : 0 < f 3
  · simp only [fv_apply h, G.f]; /-> ⊢ ContDiff ℝ ↑⊤ fun x => (oF f).c * rexp (-((oF f).a * ‖x - (oF f).p‖ ^ 2)) -/ exact contDiff_const.mul (contDiff_const.mul ((contDiff_id.sub contDiff_const).norm_sq ℝ)).neg.exp
  --> h : ¬0 < f 3
  · rw [fv, gv_neg (g := oF f) h]; /-> ⊢ ContDiff ℝ ↑⊤ fun x => 0 x -/ exact contDiff_const (c := 0)
def uχ (m : ℕ) : V := fv (UB m)
lemma rU (m) : R1 (UB m) (uχ m) := ⟨exp_pos _, rfl⟩
lemma rUU (m n) : R1 (UU m n) (uχ m * uχ n) := (rU m).mul (rU n)
def uφ (k : ℕ) : V := lin NU (UC k) uχ
lemma uφ_on (F : Facts) : ∀ k < 23, ∀ l < 23, ⟪uφ k, uφ l⟫ = if k = l then 1 else 0 := by
  obtain ⟨x, hx⟩ : ∃ x : ℕ → V, ∀ j, lin NU (dUC j) uχ = x j := ⟨_, fun _ => rfl⟩
  have g (i j) : Numerics.UG i j = ⟪x i, x j⟫ := by simp only [Numerics.UG, US1, show ∀ m n, US m n = _ from fun m n => (rU m).ov (rU n), in_lin, lin_in, hx]
  have p (k) : lin 23 (UL k) x = uφ k := by unfold uφ UC; /-> ⊢ lin 23 (UL k) x = lin NU (fun m => ∑ j ∈ range 23, UL k j * dUC j m) uχ -/ simp only [lin_lin, hx]
  refine gram_schmidt x uφ 23 (fun i h => by simpa only [g, lin_in, p] using (F.2.2.2.2.2.2.2.2.2.2.2.2.2.2.2.2.2.2.2.2.2.1) i h) fun i h => ?_
  --> i : ℕ;  h : i < 23
  --> ⊢ uφ i = (√(⟪x i, x i⟫ - ∑ k ∈ range i, ⟪uφ k, x i⟫ ^ 2))⁻¹ • (x i - lin i (fun x_1 => ⟪uφ x_1, x i⟫) uφ)
  rw [← p i, show UL i = _ from funext fun j => UL.eq_1 i j]; simp only [g, lin_in, p, div_eq_inv_mul]
  --> ⊢ lin 23 (fun j => (√(⟪x i, x i⟫ - ∑ x_1 ∈ range i, ⟪uφ x_1, x i⟫ ^ 2))⁻¹ * ((if j = i then 1 else 0) - ∑ x_1 ∈ range i, ⟪uφ x_1, x i⟫ * UL x_1 j)) x = (√(⟪x i, x i⟫ - ∑ x_1 ∈ range i, ⟪uφ x_1, x i⟫ ^ 2))⁻¹ • …
  rw [lin_mul, lin_sub, lin_one h, one_smul, lin_lin]; /-> ⊢ … • (x i - lin i (fun x_1 => ⟪uφ x_1, x i⟫) fun i => lin 23 (UL i) x) = … -/ simp only [p]
lemma UD_bil (B : BF) : ∑ m ∈ range NU, ∑ n ∈ range NU, UD m n * B (uχ m) (uχ n) = ∑ k ∈ range 23, B (uφ k) (uφ k) := by
  simp only [uφ, ← bf_bil, bf, UD, sum_mul]; rw [sum_comm_cycle]; /-> ⊢ ∑ z ∈ range 23, ∑ x ∈ range NU, ∑ y ∈ range NU, UC z x * UC z y * (B (uχ x)) (uχ y) = ∑ k ∈ range 23, ∑ x ∈ range NU, ∑ x_1 ∈ range NU, UC k x * (B (uχ x)) (uχ x_1) * UC k x_1 -/ sring
lemma upper (F : Facts) {U : ℝ} (h : 2 * ET + (tosq * (2 * EJ - EK) - EV + Enn) < U) : ∃ f, mol.IsState f ∧ mol.energy f < U := by
  obtain ⟨Ψ, D, a, n, s, dw, hT, hP⟩ := hf_energy (uφ_on F) (fun k => by
      --> k : ℕ  ⊢ ContDiff ℝ ↑⊤ ⇑(uφ k)
      show ContDiff ℝ _ fun x => uφ k x; simp only [uφ, lin, NS.sum_apply]; /-> ⊢ ContDiff ℝ ↑⊤ fun x => ∑ i ∈ range NU, (UC k i • uχ i) x -/ exact ContDiff.sum fun m _ => contDiff_const.mul (fv_sm _))
    (fun k => lin_mem _ fun _ => fv_c1 _) (fun k l => by
      --> k l : ℕ  ⊢ uφ k * uφ l ∈ GS
      simp only [uφ, lin, sum_mul_sum, smul_mul_smul_comm]; exact GS.sum_mem fun m _ => GS.sum_mem fun n _ => GS.smul_mem _ ((rUU m n).e ▸ fv_gs _)) ZN Rn Enn
  --> Ψ : W;  D : Fin 46 → Fin 3 → W;  a : AS Ψ;  n : ⟪Ψ, Ψ⟫ = 1;  s : ContDiff ℝ ↑⊤ ⇑Ψ;  dw : DW (⇑Ψ) D
  --> hT : HI (kinetic (fun x => 1) ⇑Ψ) (2 * ∑ k ∈ range 23, (Kin (uφ k)) (uφ k))
  --> hP : HI (fun X => Ψ X * Ψ X * POT ZN Rn Enn X) (∑ k ∈ range 23, ∑ l ∈ range 23, (2 * (Dc (uφ k * uφ k)) (uφ l * uφ l) - (Dc (uφ k * uφ l)) (uφ l * uφ k)) - ∑ A ∈ range 16, ZN A * (2 * ∑ k ∈ range 23, Vn (Rn A) (uφ k * uφ k)) + Enn)
  simp only [← pot_eq] at hP
  --> hP : HI (fun X => Ψ X * Ψ X * mol.potential X) …
  refine cutoff a n s dw hT hP (lt_of_le_of_lt ?_ h)
  --> ⊢ 2 * ∑ k ∈ range 23, (Kin (uφ k)) (uφ k) + (∑ k ∈ range 23, ∑ l ∈ range 23, (2 * (Dc (uφ k * uφ k)) (uφ l * uφ l) - (Dc (uφ k * uφ l)) (uφ l * uφ k)) - ∑ A ∈ range 16, ZN A * (2 * ∑ k ∈ range 23, Vn (Rn A) (uφ k * uφ k)) + Enn) ≤ 2 * ET + (tosq * (2 * EJ - EK) - EV + Enn)
  have e1 : ET = ∑ k ∈ range 23, Kin (uφ k) (uφ k) := by
    rw [← UD_bil]; /-> ⊢ ET = ∑ m ∈ range NU, ∑ n ∈ range NU, UD m n * (Kin (uχ m)) (uχ n) -/ exact sum_congr rfl fun m _ => sum_congr rfl fun n _ => congrArg _ ((rU m).kin (rU n))
  have e2 : EV = ∑ A ∈ range 16, ZN A * (2 * ∑ k ∈ range 23, Vn (Rn A) (uφ k * uφ k)) := sum_congr rfl fun A _ => congrArg _ (congrArg _
    (Eq.trans (sum_congr rfl fun m _ => sum_congr rfl fun n _ => congrArg _ ((rUU m n).vn (RN A))) (UD_bil ((LinearMap.mul ℝ V).compr₂ (Vnl (Rn A))))))
  have ip {m a i b} (h1 : m < NU) (h2 : a < NU) (h3 : i < NU) (h4 : b < NU) :
      |ipU m a i b - ((√π / 2) • Dc) (uχ m * uχ a) (lin NU (UD i) fun n => uχ b * uχ n)| ≤ eUU m a * eUD i b := by
    have := ipWC (tf F) (f := UU m a) (g := UU b) (σ := fun n => tUU (cUU b n)) (c := UD i) ((F.2.2.2.2.2.2.2.2.2.2.2.2.2.2.2.2.2.2.2.2.1) m h1 a h2) ((F.2.2.2.2.2.2.2.2.2.2.2.2.2.2.2.2.2.2.2.2.1) b h4) ((F.2.2.2.2.2.2.2.2.2.2.2.2.2.2.2.2.2.2.2.2.2.2.1) i h3 b h4)
    --> this : |(ipW (UU m a) NU (fun u => UD i u * fq (UU b u)) fun u => kC (UU m a) (UU b u) (tUU (cUU m a)) (tUU (cUU b u))) - √π / 2 * (Dc (fv (UU m a))) (lin NU (UD i) fun u => fv (UU b u))| ≤ eC (UU m a) * ∑ u ∈ range NU, errE (sC (UU b u)) (tC (UU b u)) (UD i u * fq (UU b u))
    simp only [(rUU _ _).e] at this; /-> this : |… - √π / 2 * (Dc (uχ m * uχ a)) (lin NU (UD i) fun u => uχ b * uχ u)| ≤ … -/ exact this
  have k := ap_sym (n := NU) (A := UK) (E := UKe) (B := fun a b => BB ((√π / 2) • Dc) 23 uφ uφ (uχ a) (uχ b)) (fun a b => by isimp [BB_def, Dc_sym (_ * uχ a)]) fun a p b q => by
    --> a : ℕ;  p : a < NU;  b : ℕ;  q : b ≤ a
    --> ⊢ |UK a b - ((BB ((√π / 2) • Dc) 23 uφ uφ) (uχ a)) (uχ b)| ≤ UKe a b
    rw [UK, if_pos q]; /-> ⊢ |∑ m ∈ range NU, ipU m a m b - ((BB ((√π / 2) • Dc) 23 uφ uφ) (uχ a)) (uχ b)| ≤ UKe a b -/ exact ap_eq (ap_rng fun m r => ip r p r (by omega)) (BB_lin ..)
  --> k : ∀ i < NU, ∀ j < NU, |UK (max i j) (min i j) - ((BB ((√π / 2) • Dc) 23 uφ uφ) (uχ i)) (uχ j)| ≤ UKe (max i j) (min i j)
  have k' := ap_rng fun a p => ap_rng fun b q => ap_mul (k a p b q) (UD a b)
  --> k' : |∑ i ∈ range NU, ∑ i_1 ∈ range NU, UD i i_1 * UK (max i i_1) (min i i_1) - ∑ i ∈ range NU, ∑ i_1 ∈ range NU, UD i i_1 * ((BB ((√π / 2) • Dc) 23 uφ uφ) (uχ i)) (uχ i_1)| ≤ ∑ i ∈ range NU, ∑ i_1 ∈ range NU, |UD i i_1| * UKe (max i i_1) (min i i_1)
  rw [UD_bil] at k'
  --> k' : |… - ∑ k ∈ range 23, ((BB ((√π / 2) • Dc) 23 uφ uφ) (uφ k)) (uφ k)| ≤ …
  have j := ap_sym (n := NU) (A := UJ) (E := UJe) (B := fun m b => ((√π / 2) • Dc) (lin NU (UD m) fun n => uχ m * uχ n) (lin NU (UD b) fun n => uχ b * uχ n))
    (fun a b => by isimp []; rw [Dc_sym]) fun m p b q => by
    --> m : ℕ;  p : m < NU;  b : ℕ;  q : b ≤ m
    --> ⊢ |UJ m b - (((√π / 2) • Dc) (lin NU (UD m) fun n => uχ m * uχ n)) (lin NU (UD b) fun n => uχ b * uχ n)| ≤ UJe m b
    rw [UJ, if_pos q]; /-> ⊢ |∑ a ∈ range NU, UD m a * ipU m a b b - …| ≤ UJe m b -/ exact ap_eq (ap_rng fun a r => ap_mul (ip p r (i := b) (b := b) (by omega) (by omega)) _) (by isimp [lin.eq_1 NU (UD m)])
  --> j : ∀ i < NU, ∀ j < NU, |UJ (max i j) (min i j) - (((√π / 2) • Dc) (lin NU (UD i) fun n => uχ i * uχ n)) (lin NU (UD j) fun n => uχ j * uχ n)| ≤ UJe (max i j) (min i j)
  have j' := ap_rng fun a p => ap_rng (j a p)
  --> j' : |∑ i ∈ range NU, ∑ i_1 ∈ range NU, UJ (max i i_1) (min i i_1) - ∑ i ∈ range NU, ∑ i_1 ∈ range NU, (((√π / 2) • Dc) (lin NU (UD i) fun n => uχ i * uχ n)) (lin NU (UD i_1) fun n => uχ i_1 * uχ n)| ≤ ∑ i ∈ range NU, ∑ i_1 ∈ range NU, UJe (max i i_1) (min i i_1)
  have ρ : (∑ m ∈ range NU, lin NU (UD m) fun n => uχ m * uχ n) = ∑ k ∈ range 23, uφ k * uφ k := by
    simp only [uφ, lin, sum_mul_sum, smul_mul_smul_comm, UD, sum_smul]; /-> ⊢ ∑ m ∈ range NU, ∑ i ∈ range NU, ∑ i_1 ∈ range 23, (UC i_1 m * UC i_1 i) • (uχ m * uχ i) = ∑ k ∈ range 23, ∑ x ∈ range NU, ∑ x_1 ∈ range NU, (UC k x * UC k x_1) • (uχ x * uχ x_1) -/ rw [sum_comm_cycle]
  simp only [← map_sum, ← LinearMap.sum_apply, ρ] at j'
  --> j' : |… - (((√π / 2) • Dc) (∑ k ∈ range 23, uφ k * uφ k)) (∑ k ∈ range 23, uφ k * uφ k)| ≤ …
  have fin : √π / 2 * ∑ k ∈ range 23, ∑ l ∈ range 23, (2 * Dc (uφ k * uφ k) (uφ l * uφ l) - Dc (uφ k * uφ l) (uφ l * uφ k)) ≤ 2 * EJ - EK := by
    have x : √π / 2 * ∑ k ∈ range 23, ∑ l ∈ range 23, Dc (uφ k * uφ k) (uφ l * uφ l) = ((√π / 2) • Dc) (∑ k ∈ range 23, uφ k * uφ k) (∑ k ∈ range 23, uφ k * uφ k) := by
      rw [sum_comm]; /-> ⊢ √π / 2 * ∑ y ∈ range 23, ∑ x ∈ range 23, (Dc (uφ x * uφ x)) (uφ y * uφ y) = … -/ isimp [mul_sum]
    have y : √π / 2 * ∑ k ∈ range 23, ∑ l ∈ range 23, Dc (uφ k * uφ l) (uφ l * uφ k) = ∑ k ∈ range 23, BB ((√π / 2) • Dc) 23 uφ uφ (uφ k) (uφ k) := by
      isimp [BB_def, mul_sum]; /-> ⊢ ∑ x ∈ range 23, ∑ i ∈ range 23, √π / 2 * (Dc (uφ x * uφ i)) (uφ i * uφ x) = ∑ x ∈ range 23, ∑ x_1 ∈ range 23, √π / 2 * (Dc (uφ x_1 * uφ x)) (uφ x_1 * uφ x) -/ exact sum_congr rfl fun k _ => sum_congr rfl fun l _ => by rw [mul_comm (uφ k)]
    simp only [sum_sub_distrib, ← mul_sum, EJ, EK]; /-> ⊢ √π / 2 * (2 * ∑ i ∈ range 23, ∑ i_1 ∈ range 23, (Dc (uφ i * uφ i)) (uφ i_1 * uφ i_1) - ∑ x ∈ range 23, ∑ x_1 ∈ range 23, (Dc (uφ x * uφ x_1)) (uφ x_1 * uφ x)) ≤ 2 * (∑ a ∈ range NU, ∑ b ∈ range NU, UJ (max a b) (min a b) + ∑ a ∈ range NU, ∑ b ∈ range NU, UJe (max a b) (min a b)) - (∑ a ∈ range NU, ∑ b ∈ range NU, UD a b * UK (max a b) (min a b) - ∑ a ∈ range NU, ∑ b ∈ range NU, |UD a b| * UKe (max a b) (min a b)) -/ linarith [(abs_le.1 j').1, (abs_le.1 k').2]
  have := mul_le_mul_of_nonneg_left fin (by positivity : 0 ≤ 2 / √π)
  --> this : 2 / √π * (√π / 2 * ∑ k ∈ range 23, ∑ l ∈ range 23, (2 * (Dc (uφ k * uφ k)) (uφ l * uφ l) - (Dc (uφ k * uφ l)) (uφ l * uφ k))) ≤ 2 / √π * (2 * EJ - EK)
  rw [← mul_assoc, show 2 / √π * (√π / 2) = 1 by field_simp, one_mul] at this
  --> this : … ≤ 2 / √π * (2 * EJ - EK)
  rw [e1, e2, show tosq = 2 / √π from rfl]; /-> ⊢ … ≤ 2 * ∑ k ∈ range 23, (Kin (uφ k)) (uφ k) + (2 / √π * (2 * EJ - EK) - ∑ A ∈ range 16, ZN A * (2 * ∑ k ∈ range 23, Vn (Rn A) (uφ k * uφ k)) + Enn) -/ linarith

def χ (m : ℕ) : V := fv (XB m)
lemma rX (m) : R1 (XB m) (χ m) := ⟨exp_pos _, rfl⟩
lemma rXX (m n) : R1 (XX m n) (χ m * χ n) := (rX m).mul (rX n)
lemma SX_eq (m n) : SX m n = ⟪χ m, χ n⟫ := (rX m).ov (rX n)
lemma TX_eq (m n) : TX m n = Kin (χ m) (χ n) := (rX m).kin (rX n)
def gu (i : ℕ) : V := lin ns (VC i) χ
def gt (i : ℕ) : V := lin nt (TC i) χ
def γ : V := ks 3 KGa KGc
lemma rγ : RL 3 KG γ := ⟨fun _ _ => exp_pos _, rfl⟩
lemma KGa_pos (l) : 0 < KGa l := exp_pos _
def fa (f : ℕ) : V := fv (FA f)
lemma rF (m) : R1 (FA m) (fa m) := ⟨exp_pos _, rfl⟩
lemma rFX (m n) : R1 (FX m n) (fa m * χ n) := (rF m).mul (rX n)
def Hv : V := fs nH HB
def Ωb : Space →ᵇ ℝ := fb (nH + nE) OM
def Zy (f j : ℕ) : V := lin ns (LZ j f) fun a => fa f * χ a
def Zx (j : ℕ) : V := ∑ f ∈ range nf, Zy f j
lemma Zx_eq (j) : ∑ i ∈ range ns, (lin nf (PH i j) fa + lin nf (PH j i) fa) * gu i = Zx j := by
  simp only [← lin_add]; simp only [Zx, Zy, gu, lin, sum_mul_sum, smul_mul_smul_comm, LZ, PHS, VCT, sum_smul]; /-> ⊢ ∑ x ∈ range ns, ∑ x_1 ∈ range nf, ∑ x_2 ∈ range ns, ((PH x j x_1 + PH j x x_1) * VC x x_2) • (fa x_1 * χ x_2) = ∑ f ∈ range nf, ∑ i ∈ range ns, ∑ i_1 ∈ range ns, ((PH i_1 j f + PH j i_1 f) * VC i_1 i) • (fa f * χ i) -/ rw [sum_comm_cycle (s := range nf)]
lemma kh_eq (f : V) : BK (ks 6 KHa KHc) f f = ⟪cv γ f, cv γ f⟫ := by
  have p (l) : 0 < KHa l := hm_pos (KGa_pos _) (KGa_pos _)
  have e : ks 6 KHa KHc = cv γ γ := by
    ext x; isimp [γ, ks.eq_1 3, gs, NS.sum_apply]
    --> x : Space
    --> ⊢ (ks 6 KHa KHc) x = ∑ x_1 ∈ range 3, ∑ i ∈ range 3, ((cv (gv (kg (KGa i) (KGc i)))) (gv (kg (KGa x_1) (KGc x_1)))) x
    have (i j : ℕ) : cv (gv (kg (KGa i) (KGc i))) (gv (kg (KGa j) (KGc j))) x = KGc i * KGc j * √(π / (KGa i + KGa j)) ^ 3 * exp (-(hm (KGa i) (KGa j) * ‖x‖ ^ 2)) := by
      rw [gv_cv (KGa_pos i) (KGa_pos j), gv_apply (gc_pos (KGa_pos i) (KGa_pos j)), ← kg_f]; /-> ⊢ (gc (kg (KGa i) (KGc i)) (kg (KGa j) (KGc j))).f x = (kg (hm (KGa i) (KGa j)) (KGc i * KGc j * √(π / (KGa i + KGa j)) ^ 3)).f x -/ simp [gc, kg]
    simp only [this, ks_apply p, es]; simp [sum_range_succ, KHa, KHc, li, lj, nvol, Numerics.hm, hm]; ring_nf
  rw [BK_def, e, Ev.adj (k := γ) (ks_ev KGa_pos 3 KGc) (cv γ f) f]; congr 1; ext x
  --> x : Space  ⊢ ((cv ((cv γ) γ)) f) x = ((cv γ) ((cv γ) f)) x
  simp only [cv_apply]
  --> ⊢ ∫ (y : Space), f y * ∫ (y_1 : Space), γ y_1 * γ (x - y - y_1) = ∫ (y : Space), (∫ (y_1 : Space), f y_1 * γ (y - y_1)) * γ (x - y)
  have s (y : Space) : ∫ z, γ z * γ (x - y - z) = ∫ z, γ (x - z) * γ (z - y) := by
    rw [← integral_sub_right_eq_self _ y]; /-> ⊢ ∫ (x_1 : Space), γ (x_1 - y) * γ (x - y - (x_1 - y)) ∂volume = ∫ (z : Space), γ (x - z) * γ (z - y) -/ simp only [sub_sub_sub_cancel_right, mul_comm]
  simp only [s]; rw [(fubB f.int (γ.int.comp_sub_left x) (fun y z => γ (z - y)) (γ.bc.comp (by fun_prop))).2]; /-> ⊢ ∫ (y : Space), γ (x - y) * ∫ (x : Space), f x * γ (y - x) = … -/ simp only [mul_comm]
section
variable (F : Facts)
include F
lemma gu_bes : Bes ns gu ∧ ∀ c, slo * ∑ i ∈ range ns, c i ^ 2 ≤ ⟪lin ns c gu, lin ns c gu⟫ := by
  have e (i j) : SV i j = ⟪gu i, gu j⟫ := by simp only [SV, SV1, SX_eq, in_lin, lin_in, gu]
  refine ⟨fun c => ?_, fun c => ?_⟩
  --> c : ℕ → ℝ  ⊢ ⟪∑ i ∈ range ns, c i • gu i, ∑ i ∈ range ns, c i • gu i⟫ ≤ ∑ i ∈ range ns, c i ^ 2
  · have : 0 ≤ bf _ _ _ _ _ := (F.2.2.2.2.2.2.2.1).1 c
    --> this : 0 ≤ bf ns ns (fun i j => (if i = j then 1 else 0) - SV i j) c c
    simp only [e] at this; rw [bf_sub, bf_diag, bf_in] at this; /-> this : 0 ≤ ∑ i ∈ range ns, 1 * c i ^ 2 - ⟪lin ns c gu, lin ns c gu⟫ -/ simpa only [one_mul, sub_nonneg, lin] using this
  --> c : ℕ → ℝ
  · have : 0 ≤ bf _ _ _ _ _ := (F.2.2.2.2.2.2.2.1).2.1 c
    --> this : 0 ≤ bf ns ns (fun i j => SV i j - if i = j then slo else 0) c c
    simp only [e] at this; /-> this : 0 ≤ bf ns ns (fun i j => ⟪gu i, gu j⟫ - if i = j then slo else 0) c c -/ rwa [bf_sub, bf_diag, bf_in, ← mul_sum, sub_nonneg] at this
lemma np1 (a) (ha : a < nt) (b) (hb : b < ns) : |NP1 a b - BB (BK γ) ns gu gt (χ a) (χ b)| ≤ EP1 a b := by
  have z := (F.1).1
  --> z : ns ≤ nt
  refine ap_eq (passG (ip := fun l m => ip1 l m a m b) KGa_pos fun l hl m hm => ?_) (BB_lin ..)
  --> l : ℕ;  hl : l < 3;  m : ℕ;  hm : m < ns
  --> ⊢ |ip1 l m a m b - √(KGa l) ^ 3 * ⟪χ m * χ a, (cv (gv (kg (KGa l) 1))) (lin nt (fun k => ∑ j ∈ range ns, VC j m * TC j k) fun k => χ b * χ k)⟫| ≤ errE eS eT (qXX m a) * eLa m b
  have := ipWG (tf F) (f := XX m a) (g := XX b) (σ := fun n => tXX (cXX b n)) (c := La m) ((F.2.2.2.2.2.2.2.2.2.1) m (by omega) a ha) ((F.2.2.2.2.2.2.2.2.2.1) b (by omega)) ((F.2.2.2.2.2.2.2.2.2.2.1) m hm b hb) (KGa_pos l) ((F.2.2.2.2.2.2.2.1).2.2.2.2.1 l hl)
  --> this : |(ipW (XX m a) nt (fun u => La m u * fq (XX b u)) fun u => kG (KGa l) (XX m a) (XX b u) (tXX (cXX m a)) (tXX (cXX b u))) - √(KGa l) ^ 3 * ⟪fv (XX m a), (cv (gv (kg (KGa l) 1))) (lin nt (La m) fun u => fv (XX b u))⟫| ≤ eG (XX m a) * ∑ u ∈ range nt, errE (errS 1.3 2.2) (errT 1.3 2.2) (La m u * fq (XX b u))
  simp only [(rXX _ _).e] at this; /-> this : |… - √(KGa l) ^ 3 * ⟪χ m * χ a, (cv (gv (kg (KGa l) 1))) (lin nt (La m) fun u => χ b * χ u)⟫| ≤ … -/ exact this
lemma np2 : ∀ a < ns, ∀ b < ns, |NP2 (max a b) (min a b) - BB (BK γ) ns gt gt (χ a) (χ b)| ≤ EP2 (max a b) (min a b) := by
  have z := (F.1).1
  --> z : ns ≤ nt
  refine ap_sym (B := fun a b => BB (BK γ) ns gt gt (χ a) (χ b)) (fun a b => by simp only [BB_def, BK_def]; exact sum_congr rfl fun _ _ => (ks_ev KGa_pos _ _).adj ..) fun a ha b hb => ?_
  --> a : ℕ;  ha : a < ns;  b : ℕ;  hb : b ≤ a  ⊢ |NP2 a b - ((BB (BK γ) ns gt gt) (χ a)) (χ b)| ≤ EP2 a b
  rw [NP2, if_pos hb]
  --> ⊢ |∑ l ∈ range 3, KGc l / √(KGa l) ^ 3 * ∑ m ∈ range nt, ip2 l m a m b - ((BB (BK γ) ns gt gt) (χ a)) (χ b)| ≤ EP2 a b
  refine ap_eq (passG (ip := fun l m => ip2 l m a m b) KGa_pos fun l hl m hm => ?_) (BB_lin ..)
  --> l : ℕ;  hl : l < 3;  m : ℕ;  hm : m < nt
  --> ⊢ |ip2 l m a m b - √(KGa l) ^ 3 * ⟪χ m * χ a, (cv (gv (kg (KGa l) 1))) (lin nt (fun k => ∑ j ∈ range ns, TC j m * TC j k) fun k => χ b * χ k)⟫| ≤ errE eS eT (qXX m a) * eLb m b
  have := ipWG (tf F) (f := XX m a) (g := XX b) (σ := fun n => tXX (cXX b n)) (c := Lb m) ((F.2.2.2.2.2.2.2.2.2.1) m hm a (by omega)) ((F.2.2.2.2.2.2.2.2.2.1) b (by omega)) ((F.2.2.2.2.2.2.2.2.2.2.2.1) m hm b (by omega)) (KGa_pos l) ((F.2.2.2.2.2.2.2.1).2.2.2.2.1 l hl)
  --> this : |(ipW (XX m a) nt (fun u => Lb m u * fq (XX b u)) fun u => kG (KGa l) (XX m a) (XX b u) (tXX (cXX m a)) (tXX (cXX b u))) - √(KGa l) ^ 3 * ⟪fv (XX m a), (cv (gv (kg (KGa l) 1))) (lin nt (Lb m) fun u => fv (XX b u))⟫| ≤ eG (XX m a) * ∑ u ∈ range nt, errE (errS 1.3 2.2) (errT 1.3 2.2) (Lb m u * fq (XX b u))
  simp only [(rXX _ _).e] at this; /-> this : |… - √(KGa l) ^ 3 * ⟪χ m * χ a, (cv (gv (kg (KGa l) 1))) (lin nt (Lb m) fun u => χ b * χ u)⟫| ≤ … -/ exact this
lemma np3 : ∀ a < ns, ∀ b < ns, |NP3 (max a b) (min a b) - BB (BK (ks 6 KHa KHc)) ns gt gt (χ a) (χ b)| ≤ EP3 (max a b) (min a b) := by
  have z := (F.1).1
  --> z : ns ≤ nt
  have p (l) : 0 < KHa l := hm_pos (KGa_pos _) (KGa_pos _)
  refine ap_sym (B := fun a b => BB (BK (ks 6 KHa KHc)) ns gt gt (χ a) (χ b)) (fun a b => by simp only [BB_def, BK_def]; exact sum_congr rfl fun _ _ => (ks_ev p _ _).adj ..) fun a ha b hb => ?_
  --> a : ℕ;  ha : a < ns;  b : ℕ;  hb : b ≤ a
  --> ⊢ |NP3 a b - ((BB (BK (ks 6 KHa KHc)) ns gt gt) (χ a)) (χ b)| ≤ EP3 a b
  rw [NP3, if_pos hb]
  --> ⊢ |∑ l ∈ range 6, KHc l / √(KHa l) ^ 3 * ∑ m ∈ range nt, ip3 l m a m b - …| ≤ EP3 a b
  refine ap_eq (passG (ip := fun l m => ip3 l m a m b) p fun l hl m hm => ?_) (BB_lin ..)
  --> l : ℕ;  hl : l < 6;  m : ℕ;  hm : m < nt
  --> ⊢ |ip3 l m a m b - √(KHa l) ^ 3 * ⟪χ m * χ a, (cv (gv (kg (KHa l) 1))) (lin nt (fun k => ∑ j ∈ range ns, TC j m * TC j k) fun k => χ b * χ k)⟫| ≤ errE eS eT (qXX m a) * eLb m b
  have := ipWG (tf F) (f := XX m a) (g := XX b) (σ := fun n => tXX (cXX b n)) (c := Lb m) ((F.2.2.2.2.2.2.2.2.2.1) m hm a (by omega)) ((F.2.2.2.2.2.2.2.2.2.1) b (by omega)) ((F.2.2.2.2.2.2.2.2.2.2.2.1) m hm b (by omega)) (p l) ((F.2.2.2.2.2.2.2.1).2.2.2.2.2.1 l hl)
  --> this : |(ipW (XX m a) nt (fun u => Lb m u * fq (XX b u)) fun u => kG (KHa l) (XX m a) (XX b u) (tXX (cXX m a)) (tXX (cXX b u))) - √(KHa l) ^ 3 * ⟪fv (XX m a), (cv (gv (kg (KHa l) 1))) (lin nt (Lb m) fun u => fv (XX b u))⟫| ≤ eG (XX m a) * ∑ u ∈ range nt, errE (errS 1.3 2.2) (errT 1.3 2.2) (Lb m u * fq (XX b u))
  simp only [(rXX _ _).e] at this; /-> this : |… - √(KHa l) ^ 3 * ⟪χ m * χ a, (cv (gv (kg (KHa l) 1))) (lin nt (Lb m) fun u => χ b * χ u)⟫| ≤ … -/ exact this
lemma RG_ap (a b) : |RGa a b - RG ns gu gt pp γ a b| ≤ RGe a b := by
  have h1 : |NB1 a b - _| ≤ EB1 a b := ap_bil _ (np1 F) (TH a) (VC b)
  --> h1 : |NB1 a b - ((BB (BK γ) ns gu gt) (lin nt (TH a) χ)) (lin ns (VC b) χ)| ≤ EB1 a b
  have h2 : |NB2 a b - _| ≤ EB2 a b := ap_bil _ (np2 F) (VC a) (VC b)
  --> h2 : |NB2 a b - ((BB (BK γ) ns gt gt) (lin ns (VC a) χ)) (lin ns (VC b) χ)| ≤ EB2 a b
  rw [show lin nt (TH a) χ = gt a - pp a • gu a by unfold TH; rw [lin_sub, lin_mul, lin_pad (F.1).1]; rfl] at h1
  --> h1 : |NB1 a b - ((BB (BK γ) ns gu gt) (gt a - pp a • gu a)) (lin ns (VC b) χ)| ≤ EB1 a b
  have g : γ 0 = gam0 := by simp [γ, ks_apply KGa_pos, es, gam0]
  refine le_of_eq_of_le ?_ (ap_mul (ap_add (ap_mul h1 2) (ap_mul h2 (pp a))) (pp b))
  --> ⊢ |RGa a b - RG ns gu gt pp γ a b| = |pp b * (2 * NB1 a b + pp a * NB2 a b) - pp b * (2 * ((BB (BK γ) ns gu gt) (gt a - pp a • gu a)) (lin ns (VC b) χ) + pp a * ((BB (BK γ) ns gt gt) (lin ns (VC a) χ)) (lin ns (VC b) χ))|
  rw [abs_sub_comm]; congr 1; simp only [RGa, RG, g, BB_def, BK_def, sum_add_distrib, ← mul_sum, ← gu.eq_1]; ring
lemma constG_le : 2 * ∑ i ∈ range ns, (1 / exp (dlam i) + 1 / lam0) * ∑ j ∈ range ns,
    ⟪pp i • cv γ (gt j * gu i) - lin nf (PH i j) fa, pp i • cv γ (gt j * gu i) - lin nf (PH i j) fa⟫ ≤ constG := by
  refine mul_le_mul_of_nonneg_left (sum_le_sum fun i _ => mul_le_mul_of_nonneg_left ?_ (by unfold lam0; positivity)) zero_le_two
  --> i : ℕ;  x✝ : i ∈ range ns
  --> ⊢ … ≤ pp i ^ 2 * (NB3 i i + EB3 i i) + ∑ j ∈ range ns, ∑ f ∈ range nf, PH i j f * (∑ g ∈ range nf, PH i j g * SF f g - 2 * pp i * I32 i j f)
  have h : |NB3 i i - _| ≤ EB3 i i := ap_bil _ (np3 F) (VC i) (VC i)
  --> h : |NB3 i i - ((BB (BK (ks 6 KHa KHc)) ns gt gt) (lin ns (VC i) χ)) (lin ns (VC i) χ)| ≤ EB3 i i
  simp only [BB_def, kh_eq, ← gu.eq_1] at h
  --> h : |NB3 i i - ∑ x ∈ range ns, ⟪(cv γ) (gt x * gu i), (cv γ) (gt x * gu i)⟫| ≤ EB3 i i
  have i3 (j f) : I32 i j f = ⟪cv γ (gt j * gu i), fa f⟫ := by
    simp only [I32, I31, show ∀ b n, I30 f b n = _ from fun b n => (rγ.cv1 (rXX n b)).ov1 (rF f)]
    --> ⊢ ∑ x ∈ range ns, VC i x * ∑ x_1 ∈ range nt, TC j x_1 * ⟪(cv γ) (χ x_1 * χ x), fa f⟫ = ⟪(cv γ) (gt j * gu i), fa f⟫
    rw [gu, lin, mul_sum]; isimp [mul_smul_comm]; /-> ⊢ … = ∑ x ∈ range ns, VC i x * ⟪(cv γ) (gt j * χ x), fa f⟫ -/ isimp [gt, lin, sum_mul, smul_mul_assoc]
  have e (j) : ⟪pp i • cv γ (gt j * gu i) - lin nf (PH i j) fa, pp i • cv γ (gt j * gu i) - lin nf (PH i j) fa⟫ = pp i ^ 2 * ⟪cv γ (gt j * gu i), cv γ (gt j * gu i)⟫ +
      ∑ f ∈ range nf, PH i j f * (∑ g ∈ range nf, PH i j g * SF f g - 2 * pp i * I32 i j f) := by
    simp only [show ∀ f g, SF f g = _ from fun f g => (rF f).ov (rF g), i3, in_lin, mul_sub, sum_sub_distrib, lin_in, mul_left_comm (PH i j _), ← mul_sum]
    --> ⊢ … = … + (⟪lin nf (PH i j) fa, lin nf (PH i j) fa⟫ - 2 * pp i * ⟪(cv γ) (gt j * gu i), lin nf (PH i j) fa⟫)
    rw [real_inner_sub_sub_self]; isimp []; /-> ⊢ pp i * (pp i * …) - 2 * (pp i * …) + ⟪lin nf (PH i j) fa, lin nf (PH i j) fa⟫ = pp i ^ 2 * ⟪(cv γ) (gt j * gu i), (cv γ) (gt j * gu i)⟫ + (⟪lin nf (PH i j) fa, lin nf (PH i j) fa⟫ - 2 * pp i * ⟪(cv γ) (gt j * gu i), lin nf (PH i j) fa⟫) -/ ring
  simp only [e, sum_add_distrib, ← mul_sum]; gcongr; /-> ⊢ ∑ i_1 ∈ range ns, ⟪(cv γ) (gt i_1 * gu i), (cv γ) (gt i_1 * gu i)⟫ ≤ NB3 i i + EB3 i i -/ linarith [(abs_le.1 h).1]
lemma Ωb_apply (x) : Ωb x = fp (nH + nE) OM x := fb_apply (fun t h => ((F.2.2.2.2.2.2.2.2.1).2.2.2.1 t h).1) x
lemma rho_le (x) : rho ns gu omg x ≤ Ωb x := by
  have T : Tree (nH + nE) ns ns 1 OM XB U1 (tgN 0) tglo tghi tgnn tgix LL := (F.2.2.2.2.2.2.2.2.1)
  rw [Ωb_apply F]; refine le_trans ?_ (tree_ok T x)
  --> ⊢ (rho ns gu omg) x ≤ sqs ns ns 1 XB U1 x
  rw [← sub_nonneg]; refine ((F.2.2.2.2.2.2.2.1).2.2.2.2.2.2 fun a => χ a x).trans_eq ?_
  --> ⊢ ∑ i ∈ range ns, ∑ j ∈ range ns, (χ i) x * (fun a b => ∑ i ∈ range ns, (((if a < i + 1 then U1 i a else 0) * if b < i + 1 then U1 i b else 0) - omg i * (VC i a * VC i b))) i j * (χ j) x = sqs ns ns 1 XB U1 x - (rho ns gu omg) x
  simp only [mul_sum, sum_mul]; rw [sum_comm_cycle, sqs, rho, NS.sum_apply, ← sum_sub_distrib]; refine sum_congr rfl fun i h => ?_
  --> i : ℕ;  h : i ∈ range ns
  --> ⊢ ∑ x_1 ∈ range ns, ∑ y ∈ range ns, (χ x_1) x * (((if x_1 < i + 1 then U1 i x_1 else 0) * if y < i + 1 then U1 i y else 0) - omg i * (VC i x_1 * VC i y)) * (χ y) x = (∑ a ∈ range (min ns (i + 1)), U1 i a * (oF (XB a)).f x) ^ 2 - (omg i • (gu i * gu i)) x
  rw [min_eq_right (mem_range.1 h), ← sum_pad (mem_range.1 h)]
  --> ⊢ … = (∑ i_1 ∈ range ns, if i_1 < i.succ then U1 i i_1 * (oF (XB i_1)).f x else 0) ^ 2 - (omg i • (gu i * gu i)) x
  simp only [NS.smul_apply, NS.mul_apply, gu, lin, NS.sum_apply, pow_two, sum_mul_sum]; simp only [mul_sum, ← sum_sub_distrib, χ, fv_apply (rX _).p]
  --> ⊢ ∑ x_1 ∈ range ns, ∑ x_2 ∈ range ns, (oF (XB x_1)).f x * ((… * if x_2 < i + 1 then U1 i x_2 else 0) - omg i * (VC i x_1 * VC i x_2)) * (oF (XB x_2)).f x = ∑ x_1 ∈ range ns, ∑ x_2 ∈ range ns, (((if x_1 < i.succ then U1 i x_1 * (oF (XB x_1)).f x else 0) * if x_2 < i.succ then U1 i x_2 * (oF (XB x_2)).f x else 0) - omg i * (VC i x_1 * (oF (XB x_1)).f x * (VC i x_2 * (oF (XB x_2)).f x)))
  exact sum_congr rfl fun a _ => sum_congr rfl fun b _ => by split_ifs <;> ring
def qG (ψ : V) := bf ns ns (RG ns gu gt pp γ) (⟪gu ·, ψ⟫) (⟪gu ·, ψ⟫) - ⟪bm Ωb (eta ns gu gt ψ), eta ns gu gt ψ⟫ - 2 * ⟪lin ns (⟪gu ·, ψ⟫) Zx, eta ns gu gt ψ⟫
lemma qG_up (Ψ : W) (s : St Ψ) (E) (hE : HI (fun X => Ψ X * Ψ X * UG (fun r => cK mu (‖r‖ ^ 2)) ZN Rn Hv Hn X) E) : Up Ψ qG (E + constG) := by
  obtain ⟨b, lo⟩ := gu_bes F
  --> b : Bes ns gu;  lo : ∀ (c : ℕ → ℝ), slo * ∑ i ∈ range ns, c i ^ 2 ≤ ⟪lin ns c gu, lin ns c gu⟫
  have a (l) : 0 < 1 / (4 * KGa l) := by have := KGa_pos l; /-> this : 0 < KGa l -/ positivity
  have q (l) : 0 < KGq l := by simp only [KGq, nvol, KGc, KGa]; /-> ⊢ 0 < rexp (dKG l 1) * √(π / rexp (dKG l 0)) ^ 3 -/ positivity
  have K : Ker (fun q => ES 3 (fun l => 1 / (4 * KGa l)) KGq (‖q‖ ^ 2) * c0) γ := by unfold KGq; simp only [nvol]; /-> ⊢ Ker (fun q => ES 3 (fun l => 1 / (4 * KGa l)) (fun l => KGc l * √(π / KGa l) ^ 3) (‖q‖ ^ 2) * c0) ⇑γ -/ exact ks_ker KGa_pos 3 KGc
  rw [show Hn = Hnorm aw nH fun t => oF (HB t) by simp only [Hn, Numerics.hnm, ndsq, nvol]; rfl] at hE
  --> hE : HI (fun X => Ψ X * Ψ X * UG (fun r => cK mu (‖r‖ ^ 2)) ZN Rn Hv (Hnorm aw nH fun t => oF (HB t)) X) E
  have h := gmain ns gu gt pp s b (aw := aw) (A := AA) (exp_pos _) (exp_pos _) ZN Rn (H := fun t => oF (HB t)) (fun _ => exp_pos _) (F.2.2.2.2.2.2.2.1).2.2.2.1 K.hi.1
    (fun s => sum_pos (fun l _ => mul_pos (q l) (exp_pos _)) (by simp)) (chkG (g := grd 3) a (fun l => (q l).le) (by simp [grd]) (exp_pos _) (F.2.2.2.2.1)) _
    (gone ns gu gt pp b lo (gh := gamh) K (fun _ => mul_nonneg (ES_nn (fun l => (q l).le) _) c0_pos.le)
      (fun _ => mul_le_mul_of_nonneg_right ((ES_anti a (fun l => (q l).le) (sq_nonneg _)).trans (by simp [ES, gamh])) c0_pos.le) (sum_nonneg fun l _ => (q l).le) (F.2.2.2.2.2.2.2.1).2.2.1) hE
  --> h : Up Ψ (fun ψ => ∑ a ∈ range ns, ∑ b ∈ range ns, RG ns gu gt pp γ a b * (⟪gu a, ψ⟫ * ⟪gu b, ψ⟫) - ∑ i ∈ range ns, (gamh * (2 * pp i - slo * pp i ^ 2) * ⟪gu i * (eta ns gu gt) ψ, gu i * (eta ns gu gt) ψ⟫ + 2 * ⟪gu i * (eta ns gu gt) ψ, lin ns (fun x => ⟪gu x, ψ⟫) fun j => pp i • (cv γ) (gt j * gu i) + pp j • (cv γ) (gt i * gu j)⟫) - 2 * AA * ⟪(rho ns gu fun x => pp x ^ 2) * (eta ns gu gt) ψ, (eta ns gu gt) ψ⟫) E
  refine (gfit ns gu gt pp s b _ _ (fun i => exp (dlam i)) (fun i j => pp i • cv γ (gt j * gu i)) (fun i j => lin nf (PH i j) fa) (l0 := lam0) (exp_pos _) (fun _ _ => exp_pos _) h).mono
    (fun ψ => ?_) (add_le_add le_rfl (constG_le F))
  --> ψ : V
  --> ⊢ qG ψ ≤ ∑ a ∈ range ns, ∑ b ∈ range ns, RG ns gu gt pp γ a b * (⟪gu a, ψ⟫ * ⟪gu b, ψ⟫) - ⟪(rho ns gu fun i => gamh * (2 * pp i - slo * pp i ^ 2) + 2 * AA * pp i ^ 2 + rexp (dlam i) + lam0) * (eta ns gu gt) ψ, (eta ns gu gt) ψ⟫ - 2 * ⟪lin ns (fun x => ⟪gu x, ψ⟫) fun j => ∑ i ∈ range ns, (lin nf (PH i j) fa + lin nf (PH j i) fa) * gu i, (eta ns gu gt) ψ⟫
  simp only [Zx_eq, qG]; refine sub_le_sub_right (sub_le_sub (le_of_eq (by unfold bf; sring)) ((hin _ _).le (hin _ _) fun x => ?_)) _
  --> x : Space
  --> ⊢ (… * (eta ns gu gt) ψ) x * ((eta ns gu gt) ψ) x ≤ ((bm Ωb) ((eta ns gu gt) ψ)) x * ((eta ns gu gt) ψ) x
  simp only [NS.mul_apply, bm_apply, mul_assoc _ (eta ns gu gt ψ x)]; /-> ⊢ … x * (((eta ns gu gt) ψ) x * ((eta ns gu gt) ψ) x) ≤ Ωb x * (((eta ns gu gt) ψ) x * ((eta ns gu gt) ψ) x) -/ exact mul_le_mul_of_nonneg_right (rho_le F x) (mul_self_nonneg _)
lemma GZ_le (z) : Dc (lin ns z Zx) (lin ns z Zx) ≤ bf ns ns GZ z z := by
  have A (i) (_ : i < ns) (j) (hj : j < ns) : |∑ f ∈ range nf, ∑ a ∈ range ns, LZ i f a * PZ f j a -
      √π / 2 * ∑ f ∈ range nf, ∑ g ∈ range (f + 1), (if g = f then 1 else 2) * Dc (Zy f i) (Zy g j)| ≤ EZ i j := by
    have h := ap_rng fun f (hf : f < nf) => ap_rng fun a (ha : a < ns) => ap_mul (ap_rng fun g (hg : g < f + 1) => ap_mul
      (ipO_ok (tf F) (f := FX f a) (g := FX g) (σ := fun b => tFX (cFX g b)) (c := LZ j g) ((F.2.2.2.2.2.2.2.2.2.2.2.2.1).1 f hf a ha) ((F.2.2.2.2.2.2.2.2.2.2.2.2.1).1 g (by omega)) ((F.2.2.2.2.2.2.2.2.2.2.2.2.1).2 j hj g (by omega))) (if g = f then 1 else 2)) (LZ i f a)
    refine le_of_eq_of_le ?_ (h.trans ?_)
    --> ⊢ … = |∑ i_1 ∈ range nf, ∑ i_2 ∈ range ns, LZ i i_1 i_2 * ∑ i ∈ range (i_1 + 1), (if i = i_1 then 1 else 2) * (fq (FX i_1 i_2) * ipO ns (fun u => LZ j i u * fq (FX i u)) fun u => kC (FX i_1 i_2) (FX i u) (tFX (cFX i_1 i_2)) (tFX (cFX i u))) - ∑ i_1 ∈ range nf, ∑ i_2 ∈ range ns, LZ i i_1 i_2 * ∑ i ∈ range (i_1 + 1), (if i = i_1 then 1 else 2) * (√π / 2 * (Dc (fv (FX i_1 i_2))) (∑ u ∈ range ns, LZ j i u • fv (FX i u)))|
    · congr 2
      --> ⊢ ∑ f ∈ range nf, ∑ a ∈ range ns, LZ i f a * PZ f j a = ∑ i_1 ∈ range nf, ∑ i_2 ∈ range ns, LZ i i_1 i_2 * ∑ i ∈ range (i_1 + 1), (if i = i_1 then 1 else 2) * (fq (FX i_1 i_2) * ipO ns (fun u => LZ j i u * fq (FX i u)) fun u => kC (FX i_1 i_2) (FX i u) (tFX (cFX i_1 i_2)) (tFX (cFX i u)))
      · refine sum_congr rfl fun f _ => sum_congr rfl fun a _ => congrArg _ (sum_congr rfl fun g l => ?_)
        --> f : ℕ;  x✝¹ : f ∈ range nf;  a : ℕ;  x✝ : a ∈ range ns;  g : ℕ;  l : g ∈ range (f + 1)
        --> ⊢ (if g = f then 1 else 2) * (qFX f a * ((↑(∑ b ∈ range ns, fm (WZ j g b) (KZ f a g b)) - ↑(SKZ f a g)) / 17592186044416)) = (if g = f then 1 else 2) * (fq (FX f a) * ipO ns (fun u => LZ j g u * fq (FX g u)) fun u => kC (FX f a) (FX g u) (tFX (cFX f a)) (tFX (cFX g u)))
        simp only [SKZ, KZ, if_pos (mem_range.1 l)]; /-> ⊢ (if g = f then 1 else 2) * (qFX f a * ((↑(∑ x ∈ range ns, fm (WZ j g x) (kv 0 (PFX (cFX f a) (cFX g x)) (PFX (cFX f a) (cFX g x)) (sqd (xFX f a 0) (xFX g x 0) + sqd (xFX f a 1) (xFX g x 1) + sqd (xFX f a 2) (xFX g x 2)))) - ↑(∑ b ∈ range ns, kv 0 (PFX (cFX f a) (cFX g b)) (PFX (cFX f a) (cFX g b)) (sqd (xFX f a 0) (xFX g b 0) + sqd (xFX f a 1) (xFX g b 1) + sqd (xFX f a 2) (xFX g b 2)))) / 17592186044416)) = … -/ rfl
      --> ⊢ √π / 2 * ∑ f ∈ range nf, ∑ g ∈ range (f + 1), (if g = f then 1 else 2) * (Dc (Zy f i)) (Zy g j) = ∑ i_1 ∈ range nf, ∑ i_2 ∈ range ns, LZ i i_1 i_2 * ∑ i ∈ range (i_1 + 1), (if i = i_1 then 1 else 2) * (√π / 2 * (Dc (fv (FX i_1 i_2))) (∑ u ∈ range ns, LZ j i u • fv (FX i u)))
      · rw [mul_sum]; refine sum_congr rfl fun f _ => ?_
        --> f : ℕ;  x✝ : f ∈ range nf
        --> ⊢ √π / 2 * … = ∑ i_1 ∈ range ns, LZ i f i_1 * ∑ i ∈ range (f + 1), (if i = f then 1 else 2) * (√π / 2 * (Dc (fv (FX f i_1))) …)
        simp only [(rFX _ _).e, show ∀ g, ∑ u ∈ range ns, LZ j g u • (fa g * χ u) = Zy g j from fun _ => rfl, mul_sum]; rw [sum_comm]
        --> ⊢ ∑ i_1 ∈ range (f + 1), √π / 2 * ((if i_1 = f then 1 else 2) * (Dc (Zy f i)) (Zy i_1 j)) = ∑ y ∈ range (f + 1), ∑ x ∈ range ns, LZ i f x * ((if y = f then 1 else 2) * (√π / 2 * (Dc (fa f * χ x)) (Zy y j)))
        isimp [show Zy f i = ∑ u ∈ range ns, LZ i f u • (fa f * χ u) from rfl, mul_sum]; /-> ⊢ ∑ x ∈ range (f + 1), ∑ i_1 ∈ range ns, √π / 2 * ((if x = f then 1 else 2) * (LZ i f i_1 * (Dc (fa f * χ i_1)) (Zy x j))) = … -/ sring
    --> ⊢ ∑ i_1 ∈ range nf, ∑ i_2 ∈ range ns, |LZ i i_1 i_2| * ∑ i ∈ range (i_1 + 1), |if i = i_1 then 1 else 2| * (|fq (FX i_1 i_2)| * sC (FX i_1 i_2) * ∑ u ∈ range ns, |LZ j i u * fq (FX i u)| * sC (FX i u) + |fq (FX i_1 i_2)| * tC (FX i_1 i_2) * (2e-13 * ∑ u ∈ range ns, tC (FX i u))) ≤ EZ i j
    simp only [EZ, SZ.eq_1 i, TZ, sum_mul, ← sum_add_distrib]; refine sum_le_sum fun f hf => sum_le_sum fun a _ => ?_
    --> f : ℕ;  hf : f ∈ range nf;  a : ℕ;  x✝ : a ∈ range ns
    --> ⊢ |LZ i f a| * ∑ i ∈ range (f + 1), |if i = f then 1 else 2| * (|fq (FX f a)| * sC (FX f a) * … + |fq (FX f a)| * tC (FX f a) * …) ≤ |LZ i f a * qFX f a| * sFX f a * (2 * SZ j) + |LZ i f a * qFX f a| * uFX f a * (2 * TZ0)
    have s0 (f) : 0 ≤ sC f := errS_nn ..
    have t0 (f) : 0 ≤ tC f := errT_nn ..
    have tr {e : ℕ → ℝ} (p : ∀ g, 0 ≤ e g) : ∑ g ∈ range (f + 1), |if g = f then 1 else 2| * e g ≤ 2 * ∑ g ∈ range nf, e g := by
      rw [mul_sum]; exact (sum_le_sum fun g _ => mul_le_mul_of_nonneg_right (by split_ifs <;> norm_num) (p g)).trans
        (sum_le_sum_of_subset_of_nonneg (range_mono (mem_range.1 hf)) fun g _ _ => mul_nonneg zero_le_two (p g))
    refine (mul_le_mul_of_nonneg_left (tr fun g => add_nonneg (mul_nonneg (mul_nonneg (abs_nonneg _) (s0 _)) (sum_nonneg fun _ _ => mul_nonneg (abs_nonneg _) (s0 _)))
      (mul_nonneg (mul_nonneg (abs_nonneg _) (t0 _)) (mul_nonneg (by norm_num) (sum_nonneg fun _ _ => t0 _)))) (abs_nonneg _)).trans_eq ?_
    --> ⊢ |LZ i f a| * (2 * ∑ g ∈ range nf, (|fq (FX f a)| * sC (FX f a) * ∑ i ∈ range ns, |LZ j g i * fq (FX g i)| * sC (FX g i) + |fq (FX f a)| * tC (FX f a) * (2e-13 * ∑ i ∈ range ns, tC (FX g i)))) = …
    rw [sum_add_distrib, ← mul_sum, ← mul_sum, abs_mul]
    --> ⊢ |LZ i f a| * (2 * (|fq (FX f a)| * sC (FX f a) * ∑ i ∈ range nf, ∑ i_1 ∈ range ns, |LZ j i i_1 * fq (FX i i_1)| * sC (FX i i_1) + |fq (FX f a)| * tC (FX f a) * ∑ i ∈ range nf, 2e-13 * ∑ i_1 ∈ range ns, tC (FX i i_1))) = |LZ i f a| * |qFX f a| * sFX f a * (2 * SZ j) + |LZ i f a| * |qFX f a| * uFX f a * (2 * TZ0)
    show _ * (2 * (|qFX f a| * sFX f a * SZ j + |qFX f a| * uFX f a * TZ0)) = _; /-> ⊢ |LZ i f a| * (2 * (|qFX f a| * sFX f a * SZ j + |qFX f a| * uFX f a * TZ0)) = … -/ ring
  have B := bf_dom (z := z) (fun _ => 1) (fun _ => one_pos) A
  --> B : bf ns ns (fun i j => √π / 2 * ∑ f ∈ range nf, ∑ g ∈ range (f + 1), (if g = f then 1 else 2) * (Dc (Zy f i)) (Zy g j)) z z ≤ bf ns ns (fun i j => ∑ f ∈ range nf, ∑ a ∈ range ns, LZ i f a * PZ f j a) z z + bf ns ns (fun i j => if i = j then 1 * ∑ c ∈ range ns, (EZ i c + EZ c i) / (2 * 1) else 0) z z
  have e : bf ns ns (fun i j => ∑ f ∈ range nf, ∑ g ∈ range (f + 1), (if g = f then 1 else 2) * Dc (Zy f i) (Zy g j)) z z = Dc (lin ns z Zx) (lin ns z Zx) := by
    rw [show lin ns z Zx = ∑ f ∈ range nf, lin ns z (Zy f) by simp only [lin, Zx, smul_sum]; exact sum_comm, map_sum Dc, LinearMap.sum_apply]; simp only [map_sum]
    --> ⊢ … = ∑ x ∈ range nf, ∑ x_1 ∈ range nf, (Dc (lin ns z (Zy x))) (lin ns z (Zy x_1))
    rw [← sum_tri fun _ _ => Dc_sym ..]; simp only [← bf_bil Dc, bf, mul_sum, sum_mul]; rw [sum_comm_cycle]; refine sum_congr rfl fun f _ => ?_
    --> f : ℕ;  x✝ : f ∈ range nf
    --> ⊢ ∑ x ∈ range ns, ∑ y ∈ range ns, ∑ i ∈ range (f + 1), z x * ((if i = f then 1 else 2) * (Dc (Zy f x)) (Zy i y)) * z y = ∑ x ∈ range (f + 1), ∑ x_1 ∈ range ns, ∑ i ∈ range ns, (if x = f then 1 else 2) * (z x_1 * (Dc (Zy f x_1)) (Zy x i) * z i)
    rw [sum_comm_cycle]; /-> ⊢ ∑ z_1 ∈ range (f + 1), ∑ x ∈ range ns, ∑ y ∈ range ns, z x * ((if z_1 = f then 1 else 2) * (Dc (Zy f x)) (Zy z_1 y)) * z y = … -/ sring
  rw [bf_mul, e, ← bf_add] at B; unfold GZ; rw [bf_mul]
  --> B : √π / 2 * (Dc (lin ns z Zx)) (lin ns z Zx) ≤ bf ns ns (fun i j => … + …) z z
  --> ⊢ (Dc (lin ns z Zx)) (lin ns z Zx) ≤ 2 / √PI * bf ns ns (fun i j => ∑ f ∈ range nf, ∑ a ∈ range ns, LZ i f a * PZ f j a + if i = j then 1 * ∑ c ∈ range ns, (EZ i c + EZ c i) / (2 * 1) else 0) z z
  refine le_of_eq_of_le ?_ (mul_le_mul_of_nonneg_left B (by positivity)); rw [PI]; /-> ⊢ (Dc (lin ns z Zx)) (lin ns z Zx) = 2 / √π * (√π / 2 * (Dc (lin ns z Zx)) (lin ns z Zx)) -/ field_simp
end
end Q
end
end

section
open MeasureTheory Real Finset Filter Topology Function
open scoped RealInnerProductSpace BoundedContinuousFunction
open Numerics hiding hm cK FI UG hnm
noncomputable section
namespace Q
set_option maxRecDepth 4000
def cx (A n : ℕ) : V := fv (CX A n)
lemma rC (A n) : R1 (CX A n) (cx A n) := ⟨exp_pos _, rfl⟩
def cu (A a : ℕ) : V := lin 18 (CU A a) (cx A)
def cz (A a : ℕ) : V := lin 13 (dCZ A a) (cx A)
def kS : V := ks 3 KSa KSc
lemma KSa_pos (l) : 0 < KSa l := exp_pos _
lemma rk : RL 3 KS kS := ⟨fun _ _ => exp_pos _, rfl⟩
lemma cu0 (A) : cu A 0 = lin 4 (fun _ => 1 / √(cn2 A)) (cx A) := lin_pad (y := fun _ => 1 / √(cn2 A)) (by norm_num) _
lemma rc (A) : RL 4 (CL A) (cu A 0) := ⟨fun _ _ => exp_pos _, by rw [cu0]; /-> ⊢ fs 4 (CL A) = lin 4 (fun x => 1 / √(cn2 A)) (cx A) -/ exact sum_congr rfl fun t _ => fv_sc (1 / √(cn2 A)) (CX A t)⟩
def cΩ (A : ℕ) : Space →ᵇ ℝ := fb 6 (CO A)
def Lf (A f : ℕ) : V →ₗ[ℝ] V := if f = 0 then bm (cΩ A) else if f = 1 then LinearMap.mul ℝ V (cu A 0) ∘ₗ cv kS ∘ₗ LinearMap.mul ℝ V (cu A 0)
  else if f = 2 then LinearMap.mul ℝ V (cv kS (cu A 0 * cu A 0)) else LinearMap.id
def dd (A : ℕ) : DP := ⟨cu A, cz A, kS, cq A 0, cq A 1, cq A 2, cq A 3, cgg A A, cxx A A, cp A 0, cp A 1, cp A 2, cp A 3, cI A, kh,
  cm0 A • (bg (oF (CGA A)) * bg (oF (CGA A))), cΩ A⟩
lemma rCXX (B A m n) : R1 (CXX B A m n) (cx B m * cx A n) := (rC B m).mul (rC A n)
lemma rCKC (A) : RL 12 (CKC A) (cv kS (cu A 0)) := rk.cv (rc A)
def VarB (k c : V) (I : ℝ) : BF := LinearMap.mk₂ ℝ (Var k c I) (by intros; isimp [Var, mul_add]; ring) (by intros; isimp [Var, mul_smul_comm]; /-> ⊢ c✝ * ⟪c * (cv k) m✝, (cv k) n✝⟫ - c✝ * ⟪c, (cv k) m✝⟫ * ⟪c, (cv k) n✝⟫ / I = c✝ * (⟪c * (cv k) m✝, (cv k) n✝⟫ - ⟪c, (cv k) m✝⟫ * ⟪c, (cv k) n✝⟫ / I) -/ ring)
  (by intros; isimp [Var]; ring) (by intros; isimp [Var]; /-> ⊢ c✝ * ⟪c * (cv k) m✝, (cv k) n✝⟫ - ⟪c, (cv k) m✝⟫ * (c✝ * ⟪c, (cv k) n✝⟫) / I = c✝ * (⟪c * (cv k) m✝, (cv k) n✝⟫ - ⟪c, (cv k) m✝⟫ * ⟪c, (cv k) n✝⟫ / I) -/ ring)
lemma con2 (A a b) (l : V →ₗ[ℝ] ℝ) (T : ℕ → ℕ → ℝ) (h : ∀ m n, T m n = l (cx A m * cx A n)) : bf 18 18 T (CU A a) (CU A b) = l (cu A a * cu A b) :=
  (bf_cg fun m _ n _ => h m n).trans (bf_bil ((LinearMap.mul ℝ V).compr₂ l) (cx A) (cx A))
lemma CV_eq (A a b c d) : Numerics.CV A a b c d = Var kS (cu A 0) (cI A) (cu A a * cu A b) (cu A c * cu A d) := by
  have k (m n) : RL 3 (CKP A m n) _ := rk.cv1 (rCXX A A m n)
  --> k : ∀ (m n : ℕ), RL 3 (CKP A m n) ((cv kS) (cx A m * cx A n))
  have l (m n) : RL 12 (CCKP A m n) _ := (rc A).mul (k m n)
  --> l : ∀ (m n : ℕ), RL 12 (CCKP A m n) (cu A 0 * (cv kS) (cx A m * cx A n))
  refine con2 A a b ((VarB kS (cu A 0) (cI A)).flip (cu A c * cu A d)) _ fun m n => con2 A c d (VarB kS (cu A 0) (cI A) (cx A m * cx A n)) _ fun p q => ?_
  --> m n p q : ℕ  ⊢ CV0 A m n p q = ((VarB kS (cu A 0) (cI A)) (cx A m * cx A n)) (cx A p * cx A q)
  exact congrArg₂ (· - ·) ((l m n).ov (k p q)) (congrArg₂ (· * · / cI A) ((rc A).ov (k m n)) ((rc A).ov (k p q)))
lemma CZ_eq (A a b) : CZ A a b = VZ kS (cu A 0) (cI A) (cu A a) (cu A b) := by
  have k : RL 36 (CKK A) _ := RL.cv (n := 9) (g := KSS) (rk.mul rk) (rc A)
  --> k : RL 36 (CKK A) ((cv (kS * kS)) (cu A 0))
  have l : RL 144 (CKC2 A) _ := (rCKC A).mul (rCKC A)
  --> l : RL 144 (CKC2 A) ((cv kS) (cu A 0) * (cv kS) (cu A 0))
  rw [CZ, CV_eq, VZ]; congr 1
  --> ⊢ ∑ m ∈ range 18, ∑ n ∈ range 18, CU A a m * CZ0 A m n * CU A b n = ⟪(cv (kS * kS)) (cu A 0), cu A a * cu A b⟫ - ⟪(cv kS) (cu A 0) * (cv kS) (cu A 0), cu A a * cu A b⟫ / cI A
  refine (con2 A a b (innerₗ V (cv (kS * kS) (cu A 0)) - (cI A)⁻¹ • innerₗ V (cv kS (cu A 0) * cv kS (cu A 0))) _ fun m n => ?_).trans (by rw [div_eq_inv_mul]; /-> ⊢ ((innerₗ V) ((cv (kS * kS)) (cu A 0)) - (cI A)⁻¹ • (innerₗ V) ((cv kS) (cu A 0) * (cv kS) (cu A 0))) (cu A a * cu A b) = … - (cI A)⁻¹ * … -/ rfl)
  --> m n : ℕ
  --> ⊢ CZ0 A m n = ((innerₗ V) ((cv (kS * kS)) (cu A 0)) - (cI A)⁻¹ • (innerₗ V) ((cv kS) (cu A 0) * (cv kS) (cu A 0))) (cx A m * cx A n)
  exact (congrArg₂ (· - · / cI A) (k.ov1 (rCXX A A m n)) (l.ov1 (rCXX A A m n))).trans (by simp only [div_eq_inv_mul]; /-> ⊢ ⟪(cv (kS * kS)) (cu A 0), cx A m * cx A n⟫ - (cI A)⁻¹ * ⟪(cv kS) (cu A 0) * (cv kS) (cu A 0), cx A m * cx A n⟫ = … -/ rfl)
lemma Zf_eq (A a) : ∑ f ∈ range 4, Lf A f (lin 18 (cZC A a f) (cx A)) = lin 5 (cwf A a) (cu A) + (if a = 0 then 2 else 4 : ℝ) • cz A a +
    (4 * cq A 0 a) • (dd A).J0 a + (dd A).cy a • (dd A).y a + (2 : ℝ) • bm (cΩ A) (cu A a) := by
  have h0 : Lf A 0 (lin 18 (cZC A a 0) (cx A)) = (2 : ℝ) • bm (cΩ A) (cu A a) := (congrArg _ (lin_mul 18 2 (CU A a) _)).trans (map_smul ..)
  have h1 : Lf A 1 (lin 18 (cZC A a 1) (cx A)) = (dd A).cy a • (dd A).y a := (congrArg _ (lin_mul 18 ((dd A).cy a) (CU A a) _)).trans (map_smul ..)
  have h2 : Lf A 2 (lin 18 (cZC A a 2) (cx A)) = (4 * cq A 0 a) • (dd A).J0 a := (congrArg _ (lin_mul 18 (4 * cq A 0 a) (CU A a) _)).trans (map_smul ..)
  have h3 : Lf A 3 (lin 18 (cZC A a 3) (cx A)) = lin 5 (cwf A a) (cu A) + (if a = 0 then 2 else 4 : ℝ) • cz A a := by
    show lin 18 (fun n => ∑ b ∈ range 5, cwf A a b * CU A b n + (if a = 0 then 2 else 4 : ℝ) * if n < 13 then dCZ A a n else 0) (cx A) = _
    --> ⊢ lin 18 (fun n => ∑ b ∈ range 5, cwf A a b * CU A b n + (if a = 0 then 2 else 4) * if n < 13 then dCZ A a n else 0) (cx A) = …
    rw [lin_add, lin_lin, lin_mul, lin_pad (by norm_num)]; /-> ⊢ (lin 5 (cwf A a) fun i => lin 18 (CU A i) (cx A)) + (if a = 0 then 2 else 4) • lin 13 (dCZ A a) (cx A) = … -/ rfl
  simp only [sum_range_succ, sum_range_zero, h0, h1, h2, h3]; /-> ⊢ 0 + 2 • (bm (cΩ A)) (cu A a) + (dd A).cy a • (dd A).y a + (4 * cq A 0 a) • (dd A).J0 a + (lin 5 (cwf A a) (cu A) + (if a = 0 then 2 else 4) • cz A a) = … -/ abel
section
variable (F : Facts) {A : ℕ} (hA : A < 6)
include F hA
lemma rCR (f n) : RL (cln f) (CR f A n) (Lf A f (cx A n)) := by
  match f with
  --> ⊢ RL (cln 0) (CR 0 A n) ((Lf A 0) (cx A n))
  | 0 => exact (rC A n).bm ((F.2.2.2.2.2.1) A hA).2.2.2.2.2.1
  --> ⊢ RL (cln 1) (CR 1 A n) ((Lf A 1) (cx A n))
  | 1 => exact (rc A).mul (show RL 12 (CKX A n) _ from rk.cv (show RL 4 (CCX A A n) _ from (rc A).mul1 (rC A n)))
  --> ⊢ RL (cln 2) (CR 2 A n) ((Lf A 2) (cx A n))
  | 2 => exact RL.mul1 (n := 48) (g := CJ A) (rk.cv (show RL 16 (CC A A) _ from (rc A).mul (rc A))) (rC A n)
  --> ⊢ RL (cln (f + 3)) (CR (f + 3) A n) ((Lf A (f + 3)) (cx A n))
  | f + 3 => exact (rC A n).rl
lemma CPG_bf (f d n m y z) : bf n m (CPG A f d) y z = ⟪Lf A f (lin n y (cx A)), Lf A (if d = 0 then 3 else f) (lin m z (cx A))⟫ := by
  rw [← map_lin, ← map_lin, ← bf_in]; /-> ⊢ bf n m (CPG A f d) y z = bf n m (fun i j => ⟪(Lf A f) (cx A i), (Lf A (if d = 0 then 3 else f)) (cx A j)⟫) y z -/ exact bf_cg fun i _ j _ => (rCR F hA f i).ov (rCR F hA _ j)
lemma CG_eq (f d a b) : CG A f d a b = ⟪Lf A f (cu A a), Lf A (if d = 0 then 3 else f) (cu A b)⟫ := CPG_bf F hA ..
lemma cuu (a b) : CG A 3 0 a b = ⟪cu A a, cu A b⟫ := CG_eq F hA ..
lemma cyu (a b) : CG A 1 0 a b = ⟪(dd A).y a, cu A b⟫ := CG_eq F hA ..
lemma cJu_eq (a b) : cJu A a b = ⟪(dd A).J a, cu A b⟫ := by
  rw [DP.J, inner_add_left, real_inner_smul_left]; /-> ⊢ cJu A a b = (if a = 0 then 2 * (dd A).κ a else (dd A).κ a) * ⟪(dd A).J0 a, cu A b⟫ + ⟪(dd A).z a, cu A b⟫ -/ exact congrArg₂ (ckj A a * · + ·) (CG_eq F hA 2 0 a b) (CPG_bf F hA 3 0 13 18 (dCZ A a) (CU A b))
lemma cEh_eq : cEh A = (dd A).Eh := by
  have h1 (a) : cJJ A a = ⟪(dd A).J a, (dd A).J a⟫ := by
    have x : CG A 2 1 a a = ⟪(dd A).J0 a, (dd A).J0 a⟫ := CG_eq F hA ..
    have y : bf 18 13 (CPG A 2 0) (CU A a) (dCZ A a) = ⟪(dd A).J0 a, cz A a⟫ := CPG_bf F hA ..
    have z : bf 13 13 (CPG A 3 0) (dCZ A a) (dCZ A a) = ⟪cz A a, cz A a⟫ := CPG_bf F hA ..
    unfold bf at y z; rw [cJJ, x, y, z, show (dd A).J a = ckj A a • (dd A).J0 a + cz A a from rfl, real_inner_add_add_self]; isimp []; /-> y : ∑ i ∈ range 18, ∑ j ∈ range 13, CU A a i * CPG A 2 0 i j * dCZ A a j = ⟪(dd A).J0 a, cz A a⟫;  z : ∑ i ∈ range 13, ∑ j ∈ range 13, dCZ A a i * CPG A 3 0 i j * dCZ A a j = ⟪cz A a, cz A a⟫  ⊢ ckj A a ^ 2 * ⟪(dd A).J0 a, (dd A).J0 a⟫ + 2 * ckj A a * ⟪(dd A).J0 a, cz A a⟫ + ⟪cz A a, cz A a⟫ = ckj A a * (ckj A a * ⟪(dd A).J0 a, (dd A).J0 a⟫) + 2 * (ckj A a * ⟪(dd A).J0 a, cz A a⟫) + ⟪cz A a, cz A a⟫ -/ ring
  have h2 (a) : CG A 1 1 a a = ⟪(dd A).y a, (dd A).y a⟫ := CG_eq F hA ..
  have h3 (a) : _ = ⟪cu A 0, cu A a * cu A a⟫ := con2 A a a (innerₗ V (cu A 0)) _ fun m n => (rc A).ov1 (rCXX A A m n)
  --> h3 : ∀ (a : ℕ), bf 18 18 (fun m n => ∑ t ∈ range 4, fov (CL A t) (CXX A A m n)) (CU A a) (CU A a) = ⟪cu A 0, cu A a * cu A a⟫
  simp only [bf, fov] at h3
  --> h3 : ∀ (a : ℕ), ∑ i ∈ range 18, ∑ j ∈ range 18, (CU A a i * ∑ t ∈ range 4, gov (CL A t 0) (CL A t 1) (CL A t 2) (CL A t 3) (CL A t 4) (CXX A A i j 0) (CXX A A i j 1) (CXX A A i j 2) (CXX A A i j 3) (CXX A A i j 4)) * CU A a j = ⟪cu A 0, cu A a * cu A a⟫
  simp only [cEh, cw2, h1, h2, h3, cJu_eq F hA, cyu F hA, cuu F hA, CZ_eq]; rfl
lemma cwf_eq (a) : cwf A a = (dd A).wf a := by
  have h (a b) : CG A 0 0 a b = ⟪bm (cΩ A) (cu A a), cu A b⟫ := CG_eq F hA ..
  funext b; simp only [cwf, cwv, cRF, h, cEh_eq F hA, cJu_eq F hA, cw2, cyu F hA, CZ_eq, CV_eq]; /-> b : ℕ  ⊢ (long) -/ rfl
lemma cΩ_apply (x) : cΩ A x = fp 6 (CO A) x := fb_apply ((F.2.2.2.2.2.1) A hA).2.2.2.2.2.1 x
lemma dd_good : (dd A).Good := by
  obtain ⟨n0, I0, w0, hs, hc, -, hp, -⟩ := (F.2.2.2.2.2.1) A hA
  --> n0 : 0 < cn2 A;  I0 : 0 < cI A;  w0 : 0 ≤ 4 * com A * cp A 3 * kh * cm0 A
  --> hs : 1 / cp A 2 + 1 / cp A 3 + ∑ a ∈ range 4, 1 / cq A 1 a ≤ 1
  --> hc : ∀ t < 12, 0 ≤ CKC A t 4 ∧ 2 * cp A 4 ≤ CKC A t 3
  --> hp : psd 4 fun a b => (if a = b then 1 else 0) - CG A 3 0 (a + 1) (b + 1)
  have n : ⟪cu A 0, cu A 0⟫ = 1 := by
    have r : RL 4 (CX A) (∑ t ∈ range 4, cx A t) := ⟨fun _ _ => exp_pos _, rfl⟩
    rw [cu0, lin, ← smul_sum, real_inner_smul_left, real_inner_smul_right, ← show cn2 A = _ from r.ov r, ← mul_assoc, div_mul_div_comm, mul_self_sqrt n0.le]; /-> ⊢ 1 * 1 / cn2 A * cn2 A = 1 -/ field_simp
  have p (x) : 0 ≤ cu A 0 x := by
    rw [cu0, lin, NS.sum_apply]; refine sum_nonneg fun t _ => mul_nonneg (by positivity) ?_
    --> t : ℕ;  x✝ : t ∈ range 4  ⊢ 0 ≤ ↑(cx A t) x
    show 0 ≤ fv _ x; rw [fv_apply (rC A t).p]; /-> ⊢ 0 ≤ (oF (CX A t)).f x -/ exact mul_nonneg (exp_pos _).le (exp_pos _).le
  have m (x) : (dd A).m x = cm0 A * ((oF (CGA A)).f x * (oF (CGA A)).f x) := by rw [← bg_apply (g := oF (CGA A)) (exp_pos _).le]; /-> ⊢ (dd A).m x = cm0 A * ((bg (oF (CGA A))) x * (bg (oF (CGA A))) x) -/ rfl
  refine ⟨⟨n, fun a => ?_, fun c => ?_, p⟩, ⟨exp_pos _, exp_pos _, exp_pos _, exp_pos _, fun _ => exp_pos _, hs⟩, ks_ev KSa_pos _ _, (rc A).hi, I0,
    fun x => (ES_nn (fun _ => (exp_pos _).le) _).trans_eq (ks_apply KSa_pos 3 KSc x).symm, rk.hi, fun _ => exp_pos _, fun _ => exp_pos _, fun x => ?_, fun x => ?_⟩
  --> a : ℕ  ⊢ ⟪(dd A).u (a + 1), (dd A).u 0⟫ = 0
  · have e : cs A (a + 1) = ⟪lin 18 (dCU A (a + 1)) (cx A), cu A 0⟫ := (bf_cg fun m _ n _ => (rC A m).ov (rC A n)).trans (bf_in _ _)
    show ⟪lin 18 (fun n => dCU A (a + 1) n - cs A (a + 1) * CU A 0 n) (cx A), cu A 0⟫ = 0
    rw [lin_sub, lin_mul, inner_sub_left, real_inner_smul_left, ← e, ← cu, n]; /-> ⊢ cs A (a + 1) - cs A (a + 1) * 1 = 0 -/ ring
  --> c : ℕ → ℝ
  --> ⊢ ⟪∑ i ∈ range 4, c i • (fun a => (dd A).u (a + 1)) i, ∑ i ∈ range 4, c i • (fun a => (dd A).u (a + 1)) i⟫ ≤ ∑ i ∈ range 4, c i ^ 2
  · have : 0 ≤ bf _ _ _ _ _ := hp c
    --> this : 0 ≤ bf 4 4 (fun a b => (if a = b then 1 else 0) - CG A 3 0 (a + 1) (b + 1)) c c
    simp only [cuu F hA] at this; rw [bf_sub, bf_diag, bf_in] at this; simp only [one_mul, sub_nonneg] at this; /-> this : ⟪lin 4 c fun a => cu A (a + 1), lin 4 c fun a => cu A (a + 1)⟫ ≤ ∑ x ∈ range 4, c x ^ 2 -/ exact this
  --> x : Space  ⊢ ((cv (dd A).k) ((dd A).u 0)) x ≤ (dd A).m x
  · rw [m, cm0, sum_mul]; refine ((rCKC A).apply x).trans_le (sum_le_sum fun t l => ?_)
    --> t : ℕ;  l : t ∈ range 12  ⊢ (oF (CKC A t)).f x ≤ CKC A t 4 * ((oF (CGA A)).f x * (oF (CGA A)).f x)
    obtain ⟨a, b⟩ := hc t (mem_range.1 l)
    --> a : 0 ≤ CKC A t 4;  b : 2 * cp A 4 ≤ CKC A t 3
    rw [oF_f, oF_f, show (oF (CKC A t)).p = (oF (CGA A)).p by simp [oF, G.p, CKC, gconv, KS, CL, CX, CGA, Nat.mod_lt]]
    --> ⊢ CKC A t 4 * rexp (-(CKC A t 3 * ‖x - (oF (CGA A)).p‖ ^ 2)) ≤ CKC A t 4 * (CGA A 4 * rexp (-(CGA A 3 * ‖x - (oF (CGA A)).p‖ ^ 2)) * (CGA A 4 * rexp (-(CGA A 3 * ‖x - (oF (CGA A)).p‖ ^ 2))))
    refine mul_le_mul_of_nonneg_left ?_ a
    --> ⊢ rexp (-(CKC A t 3 * ‖x - (oF (CGA A)).p‖ ^ 2)) ≤ CGA A 4 * rexp (-(CGA A 3 * ‖x - (oF (CGA A)).p‖ ^ 2)) * (CGA A 4 * rexp (-(CGA A 3 * ‖x - (oF (CGA A)).p‖ ^ 2)))
    rw [show CGA A 4 = 1 from rfl, show CGA A 3 = cp A 4 from rfl, one_mul, ← exp_add, exp_le_exp]; /-> ⊢ -… ≤ -(cp A 4 * ‖x - (oF (CGA A)).p‖ ^ 2) + -(cp A 4 * ‖x - (oF (CGA A)).p‖ ^ 2) -/ nlinarith [sq_nonneg ‖x - (oF (CGA A)).p‖]
  --> x : Space
  --> ⊢ (dd A).e1 * ((dd A).u 0) x + 4 * (1 / (dd A).e1 + 1 / (dd A).e2) * (dd A).rc * (dd A).kh * (dd A).m x * (rho 5 (dd A).u fun x => nu (dd A).κ x ^ 2) x ≤ (dd A).Ω x
  have T : Tree 6 18 4 18 (COE A) (CVX A) (CVU A) (tcN A 0) (tclo A) (tchi A) (tcnn A) (tcix A) LL := (F.2.2.2.2.2.2.1) A hA
  have e : cΩ A x = cp A 0 * cu A 0 x + fp 6 (COE A) x := by
    rw [cΩ_apply F hA, (rc A).apply, fp_cat 4 2 (fun t => sc (cco A t + cp A 0) (CL A t)) (dCE A) (CO A) (fun _ _ => rfl),
      fp_cat 4 2 (fun t => sc (cco A t) (CL A t)) (dCE A) (COE A) (fun _ _ => rfl)]
    --> ⊢ fp 4 (fun t => sc (cco A t + cp A 0) (CL A t)) x + fp 2 (dCE A) x = cp A 0 * fp 4 (CL A) x + (fp 4 (fun t => sc (cco A t) (CL A t)) x + fp 2 (dCE A) x)
    simp only [fp.eq_1 4, sc_f, add_mul, sum_add_distrib, mul_sum]; /-> ⊢ ∑ x_1 ∈ range 4, cco A x_1 * (oF (CL A x_1)).f x + ∑ x_1 ∈ range 4, cp A 0 * (oF (CL A x_1)).f x + fp 2 (dCE A) x = ∑ i ∈ range 4, cp A 0 * (oF (CL A i)).f x + (∑ x_1 ∈ range 4, cco A x_1 * (oF (CL A x_1)).f x + fp 2 (dCE A) x) -/ ring
  refine le_of_le_of_eq (add_le_add le_rfl (le_of_eq_of_le ?_ (tree_ok T x))) e.symm
  --> ⊢ … = sqs 18 4 18 (CVX A) (CVU A) x
  rw [m, rho, NS.sum_apply, sum_range_succ', sqs]; simp only [nu, if_true, Nat.add_one_ne_zero, if_false, zero_pow two_ne_zero, zero_smul, NS.zero_apply, add_zero]
  --> ⊢ … * (cm0 A * ((oF (CGA A)).f x * (oF (CGA A)).f x)) * ∑ x_1 ∈ range 4, ((dd A).κ (x_1 + 1) ^ 2 • ((dd A).u (x_1 + 1) * (dd A).u (x_1 + 1))) x = ∑ i ∈ range 4, (∑ a ∈ range (min 18 (i + 18)), CVU A i a * (oF (CVX A a)).f x) ^ 2
  rw [mul_sum]; refine sum_congr rfl fun a _ => ?_
  --> a : ℕ;  x✝ : a ∈ range 4
  --> ⊢ … * ((dd A).κ (a + 1) ^ 2 • ((dd A).u (a + 1) * (dd A).u (a + 1))) x = (∑ a_1 ∈ range (min 18 (a + 18)), CVU A a a_1 * (oF (CVX A a_1)).f x) ^ 2
  rw [show ∑ n ∈ range (min 18 (a + 18)), CVU A a n * (oF (CVX A n)).f x = √(4 * com A * cp A 3 * kh * cm0 A) * (cq A 0 (a + 1) * (oF (CGA A)).f x * cu A (a + 1) x) by
    rw [min_eq_left (by omega), cu, lin, NS.sum_apply, mul_sum, mul_sum]; refine sum_congr rfl fun n _ => ?_
    --> n : ℕ;  x✝ : n ∈ range 18
    --> ⊢ CVU A a n * (oF (CVX A n)).f x = √(4 * com A * cp A 3 * kh * cm0 A) * (cq A 0 (a + 1) * (oF (CGA A)).f x * (CU A (a + 1) n • cx A n) x)
    rw [show CVX A n = fmul (CGA A) (CX A n) from rfl, fmul_eq, gm_f (add_pos (exp_pos _) (exp_pos _)), NS.smul_apply, cx, fv_apply (rC A n).p, CVU]; ring, mul_pow √_, sq_sqrt w0]
  --> ⊢ … = 4 * com A * cp A 3 * kh * cm0 A * (cq A 0 (a + 1) * (oF (CGA A)).f x * (cu A (a + 1)) x) ^ 2
  simp only [dd, com, NS.smul_apply, NS.mul_apply]; /-> ⊢ 4 * (1 / cp A 0 + 1 / cp A 1) * cp A 3 * kh * … * (cq A 0 (a + 1) ^ 2 * ((cu A (a + 1)) x * (cu A (a + 1)) x)) = 4 * (1 / cp A 0 + 1 / cp A 1) * cp A 3 * kh * cm0 A * … -/ ring
end
lemma qD_up (F : Facts) (Ψ : W) (s : St Ψ) (E) (hE : HI (fun X => Ψ X * Ψ X * ∑ i, ∑ j ∈ Iio i, (cK pS (‖X i - X j‖ ^ 2) - cK mu (‖X i - X j‖ ^ 2) + eps)) E) :
    Up Ψ (fun ψ => ∑ A ∈ range 6, (dd A).q ψ) (E + constD) := by
  rw [show constD = cD dd cgg cxx from sum_congr rfl fun A h => by rw [cEh_eq F (mem_range.1 h)]]
  --> ⊢ Up Ψ (fun ψ => ∑ A ∈ range 6, (dd A).q ψ) (E + cD dd cgg cxx)
  refine dmain s dd (fun A h => dd_good F h) (fun s r => ES (kcn s) (kca s) (kcc s) (‖r‖ ^ 2)) (fun r => ES (nk2 + 1) KTa KTc (‖r‖ ^ 2))
    (fun A a s => lin (npr s) (CLC A a s) (cx A)) cg4 cx4 cgg cxx (fun A r => (ks_apply KSa_pos 3 KSc r).symm) (fun r => by simp [ES, kcn, kca, kcc])
    (fun s x y => by rw [norm_sub_rev]) (fun x y => by rw [norm_sub_rev]) (fun A a => lin_mul 18 (cq A 0 a) (CU A a) _) (fun _ _ => rfl) (fun _ => rfl) (fun _ => rfl)
    (fun _ _ _ _ => rfl) (fun _ _ _ _ => rfl) (fun A hA B hB a b s _ t _ => ?_) (fun r => cK pS (‖r‖ ^ 2) - cK mu (‖r‖ ^ 2) + eps)
    (fun r => chkK (g := grd 2) (by simp [grd]) (sqrt_nonneg _) (exp_pos _) (F.2.2.2.1) (sq_nonneg _)) hE
  --> A : ℕ;  hA : A < 6;  B : ℕ;  hB : B < 6;  a b s : ℕ;  x✝¹ : s < 2;  t : ℕ;  x✝ : t < 2  ⊢ (long)
  let ok (f : ℕ → ℝ) := 0 < f 3 ∧ (s ≠ 0 → t ≠ 0 → -KTa 0 < f 3)
  have K {f g h l : ℕ → ℝ} (pf : ok f) (pg : ok g) (ph : ok h) (pl : ok l) :
      Q4 (fun r => ES (kcn s) (kca s) (kcc s) (‖r‖ ^ 2) * (ES (kcn t) (kca t) (kcc t) (‖r‖ ^ 2) * ES (nk2 + 1) KTa KTc (‖r‖ ^ 2))) (fv f) (fv g) (fv h) (fv l)
      (eris s t (fmul f h 0) (fmul f h 1) (fmul f h 2) (fmul f h 3) (fmul f h 4) (fmul g l 0) (fmul g l 1) (fmul g l 2) (fmul g l 3) (fmul g l 4)) := by
    have o {f} (k : ok f) {p q l} (hp : p < kcn s) (hq : q < kcn t) (hl : l < nk2 + 1) : max 0 (-(kca s p + kca t q + KTa l)) < (oF f).a := by
      have x := (F.2.2.2.1).2.2.1 l hl; have y := ((F.2.2.2.2.2.1) A hA).2.2.2.2.2.2.2.2; have := KSa_pos q; have := k.1
      --> x : KTa 0 ≤ KTa l;  y : ∀ p < 3, -KTa 0 ≤ KSa p;  this✝ : 0 < KSa q;  this : 0 < f 3
      refine max_lt k.1 (show _ < f 3 from ?_); unfold kca; unfold kcn at hp hq
      --> hp : p < if s = 0 then 3 else 1;  hq : q < if t = 0 then 3 else 1
      --> ⊢ -(((if s = 0 then KSa p else 0) + if t = 0 then KSa q else 0) + KTa l) < f 3
      split_ifs at hp hq ⊢ with i j j
      --> i : s = 0;  hp : p < 3;  j : t = 0;  hq : q < 3  ⊢ -(KSa p + KSa q + KTa l) < f 3
      exacts [by linarith [y p hp], by linarith [y p hp], by linarith [y q hq], by linarith [k.2 i j]]
    convert Q4.s0 (kcc s) fun p hp => Q4.s0 (kcc t) fun q hq => Q4.s0 KTc fun l hl => Q4.g (o pf hp hq hl) (o pg hp hq hl) (o ph hp hq hl) (o pl hp hq hl) using 1
    --> ⊢ … = fun r => ∑ t_1 ∈ range (kcn s), kcc s t_1 * ∑ t_2 ∈ range (kcn t), kcc t t_2 * ∑ t_3 ∈ range (nk2 + 1), KTc t_3 * rexp (-((kca s t_1 + kca t t_2 + KTa t_3) * ‖r‖ ^ 2))
    · ext r; rw [ES, sum_mul]; refine sum_congr rfl fun p _ => ?_
      --> r : Space;  p : ℕ;  x✝ : p ∈ range (kcn s)
      --> ⊢ kcc s p * rexp (-(kca s p * ‖r‖ ^ 2)) * … = kcc s p * ∑ t_1 ∈ range (kcn t), kcc t t_1 * ∑ t_2 ∈ range (nk2 + 1), KTc t_2 * rexp (-((kca s p + kca t t_1 + KTa t_2) * ‖r‖ ^ 2))
      rw [ES, sum_mul]; simp only [ES, mul_sum, add_mul, neg_add, exp_add]; /-> ⊢ ∑ x ∈ range (kcn t), ∑ i ∈ range (nk2 + 1), … * (kcc t x * rexp (-(kca t x * ‖r‖ ^ 2)) * (KTc i * rexp (-(KTa i * ‖r‖ ^ 2)))) = ∑ x ∈ range (kcn t), ∑ i ∈ range (nk2 + 1), kcc s p * (kcc t x * (KTc i * (rexp (-(kca s p * ‖r‖ ^ 2)) * rexp (-(kca t x * ‖r‖ ^ 2)) * rexp (-(KTa i * ‖r‖ ^ 2))))) -/ sring
    --> ⊢ fv f = gv (oF f)
    · rfl
    --> ⊢ fv g = gv (oF g)
    · rfl
    --> ⊢ fv h = gv (oF h)
    · rfl
    --> ⊢ fv l = gv (oF l)
    · rfl
    --> ⊢ eris s t (fmul f h 0) (fmul f h 1) (fmul f h 2) (fmul f h 3) (fmul f h 4) (fmul g l 0) (fmul g l 1) (fmul g l 2) (fmul g l 3) (fmul g l 4) = ∑ t_1 ∈ range (kcn s), kcc s t_1 * ∑ t_2 ∈ range (kcn t), kcc t t_2 * ∑ t_3 ∈ range (nk2 + 1), KTc t_3 * eri (kca s t_1 + kca t t_2 + KTa t_3) (gm (oF f) (oF h)) (gm (oF g) (oF l))
    simp only [← fmul_eq]; generalize fmul f h = u; generalize fmul g l = v
    --> u v : ℕ → ℝ
    --> ⊢ eris s t (u 0) (u 1) (u 2) (u 3) (u 4) (v 0) (v 1) (v 2) (v 3) (v 4) = ∑ x ∈ range (kcn s), kcc s x * ∑ x_1 ∈ range (kcn t), kcc t x_1 * ∑ x_2 ∈ range (nk2 + 1), KTc x_2 * eri (kca s x + kca t x_1 + KTa x_2) (oF u) (oF v)
    simp only [eris, ndsq, nvol, eri, ov, G.q, gm, gc, kg, d2, zero_add, one_mul]; rfl
  have oc {A} (hA : A < 6) {i} (h : i < 4) : ok (CL A i) := ⟨exp_pos _, fun _ _ => ((F.2.2.2.2.2.1) A hA).2.2.2.2.2.2.2.1 i (by omega)⟩
  have oa {n} (h : n < npr s) : ok (CX A n) := ⟨exp_pos _, fun k _ => ((F.2.2.2.2.2.1) A hA).2.2.2.2.2.2.2.1 n (by rwa [npr, if_neg k] at h)⟩
  have ob {n} (h : n < npr t) : ok (CX B n) := ⟨exp_pos _, fun _ k => ((F.2.2.2.2.2.1) B hB).2.2.2.2.2.2.2.1 n (by rwa [npr, if_neg k] at h)⟩
  have c (A) : (dd A).u 0 = lin 4 (fun _ => 1) fun i => fv (CL A i) := by simp only [lin, one_smul]; /-> ⊢ (dd A).u 0 = ∑ x ∈ range 4, fv (CL A x) -/ exact (rc A).e.symm
  --> c : ∀ (A : ℕ), (dd A).u 0 = lin 4 (fun x => 1) fun i => fv (CL A i)  ⊢ (long)
  rw [c, c]; constructor
  --> ⊢ Q4 (fun r => ES (kcn s) (kca s) (kcc s) (‖r‖ ^ 2) * (ES (kcn t) (kca t) (kcc t) (‖r‖ ^ 2) * ES (nk2 + 1) KTa KTc (‖r‖ ^ 2))) (lin 4 (fun x => 1) fun i => fv (CL B i)) (lin (npr t) (CLC B b t) (cx B)) (lin 4 (fun x => 1) fun i => fv (CL A i)) (lin (npr s) (CLC A a s) (cx A)) (cg4 A B a b s t)
  · refine Q4.s2 _ fun m hm => Q4.s4 _ fun n hn => ?_
    --> m : ℕ;  hm : m < npr t;  n : ℕ;  hn : n < npr s  ⊢ Q4 … … (cx B m) … (cx A n) (cg0 A B s t m n)
    rw [cg0, if_pos ⟨hm, hn⟩]; refine Q4.s1 _ fun i hi => Q4.s3 _ fun j hj => ?_
    --> i : ℕ;  hi : i < 4;  j : ℕ;  hj : j < 4
    --> ⊢ Q4 … (fv (CL B i)) (cx B m) (fv (CL A j)) (cx A n) (eris s t (CC B A (4 * i + j) 0) (CC B A (4 * i + j) 1) (CC B A (4 * i + j) 2) (CC B A (4 * i + j) 3) (CC B A (4 * i + j) 4) (CXX B A m n 0) (CXX B A m n 1) (CXX B A m n 2) (CXX B A m n 3) (CXX B A m n 4))
    rw [show CC B A (4 * i + j) = fmul (CL B ((4 * i + j) / 4)) (CL A ((4 * i + j) % 4)) from rfl, show (4 * i + j) / 4 = i by omega, show (4 * i + j) % 4 = j by omega]
    --> ⊢ Q4 … (fv (CL B i)) (cx B m) (fv (CL A j)) (cx A n) (eris s t (fmul (CL B i) (CL A j) 0) (fmul (CL B i) (CL A j) 1) (fmul (CL B i) (CL A j) 2) (fmul (CL B i) (CL A j) 3) (fmul (CL B i) (CL A j) 4) (CXX B A m n 0) (CXX B A m n 1) (CXX B A m n 2) (CXX B A m n 3) (CXX B A m n 4))
    exact K (oc hB hi) (ob hm) (oc hA hj) (oa hn)
  --> ⊢ Q4 (fun r => ES (kcn s) (kca s) (kcc s) (‖r‖ ^ 2) * (ES (kcn t) (kca t) (kcc t) (‖r‖ ^ 2) * ES (nk2 + 1) KTa KTc (‖r‖ ^ 2))) (lin (npr t) (CLC B b t) (cx B)) (lin 4 (fun x => 1) fun i => fv (CL B i)) (lin 4 (fun x => 1) fun i => fv (CL A i)) (lin (npr s) (CLC A a s) (cx A)) (cx4 A B a b s t)
  · refine Q4.s1 _ fun m hm => Q4.s4 _ fun n hn => ?_
    --> m : ℕ;  hm : m < npr t;  n : ℕ;  hn : n < npr s  ⊢ Q4 … (cx B m) … … (cx A n) (cx0 A B s t m n)
    rw [cx0, if_pos ⟨hm, hn⟩]; /-> ⊢ Q4 … (cx B m) … … (cx A n) (∑ i ∈ range 4, 1 * ∑ j ∈ range 4, 1 * eris s t (CXC B A m j 0) (CXC B A m j 1) (CXC B A m j 2) (CXC B A m j 3) (CXC B A m j 4) (CCX B A n i 0) (CCX B A n i 1) (CCX B A n i 2) (CCX B A n i 3) (CCX B A n i 4)) -/ exact Q4.s2 _ fun i hi => Q4.s3 _ fun j hj => K (ob hm) (oc hB hi) (oc hA hj) (oa hn)
end Q
end
end

section
open MeasureTheory Real Finset Filter Topology Function
open scoped RealInnerProductSpace BoundedContinuousFunction
open Numerics hiding hm cK FI UG hnm
noncomputable section
namespace Q
set_option maxRecDepth 4000
def Ub : Space →ᵇ ℝ := fb nV VV
def row1 : ℕ → V := c3 432 NX (fun r => Lf (r % 108 / 18) (r / 108) (cx (r % 108 / 18) (r % 108 % 18))) χ fun m => bm Ωb (χ m)
def row : ℕ → V := c3 n1 NX row1 (fun m => bm Ub (χ m)) fun k => fv (LA k)
def ee (k : ℕ) : V := if k < ns then gu k else cu ((k - ns) / 5) ((k - ns) % 5)
def ZZ (k : ℕ) : V := if k < ns then (-1 : ℝ) • lin nt (ZF k) χ + bm Ωb (gt k) else (dd ((k - ns) / 5)).Zf ((k - ns) % 5)
def Zr (j : ℕ) : V := Zx j - lin nt (ZF j) χ
lemma Zr_lin (b) : lin ns b Zr = lin ns b Zx - lin ns b fun j => lin nt (ZF j) χ := by simp only [lin.eq_1 ns, Zr, smul_sub, sum_sub_distrib]
lemma R1.dc {f h v w} (a : R1 f v) (b : R1 h w) : coul (f 0) (f 1) (f 2) (f 3) (f 4) (h 0) (h 1) (h 2) (h 3) (h 4) = Dc v w := by
  rw [← a.e, ← b.e, fv, fv, Dc_gv a.p b.p, coul, ncK, ndsq, nvol, nvol]; /-> ⊢ f 4 * √(π / f 3) ^ 3 * (h 4 * √(π / h 3) ^ 3) * cK (√(Numerics.hm (f 3) (h 3))) (d2 (oF f) (oF h)) = (oF f).q * (oF h).q * cK (√(hm (oF f).a (oF h).a)) (d2 (oF f) (oF h)) -/ rfl
lemma GY_le (F : Facts) (z) : Dc (lin ns z Zr) (lin ns z Zr) ≤ bf ns ns GY z z := by
  have e (i j) : ∑ m ∈ range nt, ZF j m * DY i m = Dc (lin nt (ZF i) χ) (lin nt (ZF j) χ) - 2 * Dc (Zx i) (lin nt (ZF j) χ) := by
    rw [lin.eq_1 nt (ZF j), map_sum, map_sum, mul_sum, ← sum_sub_distrib]; refine sum_congr rfl fun m _ => ?_
    --> m : ℕ;  x✝ : m ∈ range nt
    --> ⊢ ZF j m * DY i m = (Dc (lin nt (ZF i) χ)) (ZF j m • χ m) - 2 * (Dc (Zx i)) (ZF j m • χ m)
    rw [map_smul, map_smul]
    --> ⊢ ZF j m * DY i m = ZF j m • (Dc (lin nt (ZF i) χ)) (χ m) - 2 * ZF j m • (Dc (Zx i)) (χ m)
    isimp [DY, show ∀ n, DX n m = _ from fun n => (rX n).dc (rX m), show ∀ f a, DF m f a = _ from fun f a => (rFX f a).dc (rX m), Zx, Zy, lin]; /-> ⊢ ZF j m * (∑ x ∈ range nt, ZF i x * (Dc (χ x)) (χ m) - 2 * ∑ x ∈ range nf, ∑ x_1 ∈ range ns, LZ i x x_1 * (Dc (fa x * χ x_1)) (χ m)) = ZF j m * ∑ x ∈ range nt, ZF i x * (Dc (χ x)) (χ m) - 2 * (ZF j m * ∑ x ∈ range nf, ∑ x_1 ∈ range ns, LZ i x x_1 * (Dc (fa x * χ x_1)) (χ m)) -/ ring
  unfold GY; simp only [e]; rw [bf_add, bf_sub, bf_mul, bf_bil Dc, bf_bil Dc, Zr_lin]
  --> ⊢ (Dc (lin ns z Zx - lin ns z fun j => lin nt (ZF j) χ)) (lin ns z Zx - lin ns z fun j => lin nt (ZF j) χ) ≤ bf ns ns GZ z z + ((Dc (lin ns z fun i => lin nt (ZF i) χ)) (lin ns z fun j => lin nt (ZF j) χ) - 2 * (Dc (lin ns z Zx)) (lin ns z fun j => lin nt (ZF j) χ))
  isimp []; /-> ⊢ (Dc (lin ns z Zx)) (lin ns z Zx) - (Dc (lin ns z fun j => lin nt (ZF j) χ)) (lin ns z Zx) - (… - (Dc (lin ns z fun j => lin nt (ZF j) χ)) (lin ns z fun j => lin nt (ZF j) χ)) ≤ bf ns ns GZ z z + ((Dc (lin ns z fun j => lin nt (ZF j) χ)) (lin ns z fun j => lin nt (ZF j) χ) - 2 * (Dc (lin ns z Zx)) (lin ns z fun j => lin nt (ZF j) χ)) -/ linarith [GZ_le F z, Dc_sym (lin ns z Zx) (lin ns z fun j => lin nt (ZF j) χ)]
def ww (i : ℕ) : V := lin NX (WC i) χ
def Lfull (n r : ℕ) : ℝ := (if r < n1 then LP n r else 0) + if r = ix n then cf n else 0
def Rem (A : ℕ) : BF := (LinearMap.mul ℝ V).compr₂ (Vnl (Rn A) - Vkl (Numerics.nup (ety A)) (Rn A))
lemma Rem_def (A f g) : Rem A f g = Vn (Rn A) (f * g) - Vk √(Numerics.nup (ety A)) (Rn A) (f * g) := rfl
attribute [irreducible] Rem
lemma Rem_le (A) (φ : V) {r : V} (hr : r ∈ C1) : Rem A (φ + r) (φ + r) ≤ 6 * Rem A φ φ + 2.52 / √(Numerics.nup (ety A)) * Kin r r := by
  have nn (f) : 0 ≤ Rem A f f := by
    rw [Rem_def, sub_nonneg]; exact integral_mono_ae (cK_int (sqrt_nonneg _) ..) (sing_int ..)
      ((ae_pos (Rn A)).mono fun y h => mul_le_mul_of_nonneg_left (cK_le (sqrt_nonneg _) h) (mul_self_nonneg _))
  have h : Rem A r r ≤ 2.1 / √(Numerics.nup (ety A)) * Kin r r := by rw [Rem_def, sub_le_iff_le_add']; /-> ⊢ Vn (Rn A) (r * r) ≤ Vk (√(Numerics.nup (ety A))) (Rn A) (r * r) + 2.1 / √(Numerics.nup (ety A)) * (Kin r) r -/ exact hardy (sqrt_pos.2 (exp_pos _)) _ hr
  have := nn ((5 : ℝ) • φ - r); isimp [div_eq_mul_inv] at this h ⊢; /-> this : 0 ≤ 5 * (5 * ((Rem A) φ) φ - ((Rem A) r) φ) - (5 * ((Rem A) φ) r - ((Rem A) r) r);  h : ((Rem A) r) r ≤ 2.1 * (√(Numerics.nup (ety A)))⁻¹ * (Kin r) r  ⊢ ((Rem A) φ) φ + ((Rem A) r) φ + (((Rem A) φ) r + ((Rem A) r) r) ≤ 6 * ((Rem A) φ) φ + 2.52 * (√(Numerics.nup (ety A)))⁻¹ * (Kin r) r -/ linarith
lemma lin_cg {n y} {f g : ℕ → V} (h : ∀ i < n, f i = g i) : lin n y f = lin n y g := sum_congr rfl fun i l => by rw [h i (mem_range.1 l)]
lemma lin_row1 (x y z) : lin n1 (c3 432 NX x y z) row1 = lin 432 x (fun r => Lf (r % 108 / 18) (r / 108) (cx (r % 108 / 18) (r % 108 % 18))) + lin NX y χ + bm Ωb (lin nt z χ) := by
  rw [← map_lin]; /-> ⊢ lin n1 (c3 432 NX x y z) row1 = … + lin nt z fun i => (bm Ωb) (χ i) -/ exact lin_c3 ..
lemma lin_core {A} (h : A < 6) (c : ℕ → ℕ → ℝ) : lin n1 (c3 432 NX (fun r => if r % 108 / 18 = A then c (r / 108) (r % 108 % 18) else 0) (fun _ => 0) fun _ => 0) row1 =
    ∑ f ∈ range 4, Lf A f (lin 18 (c f) (cx A)) := by
  rw [lin_row1, lin_zero, lin_zero, map_zero, add_zero, add_zero]
  --> ⊢ (lin 432 … fun r => (Lf (r % 108 / 18) (r / 108)) (cx (r % 108 / 18) (r % 108 % 18))) = …
  refine (sum_flat 4 108 fun f t => (if t / 18 = A then c f (t % 18) else 0) • Lf (t / 18) f (cx (t / 18) (t % 18))).trans (sum_congr rfl fun f _ => ?_)
  --> f : ℕ;  x✝ : f ∈ range 4
  --> ⊢ ∑ j ∈ range 108, (if j / 18 = A then c f (j % 18) else 0) • (Lf (j / 18) f) (cx (j / 18) (j % 18)) = (Lf A f) (lin 18 (c f) (cx A))
  refine (sum_flat 6 18 fun B n => (if B = A then c f n else 0) • Lf B f (cx B n)).trans ?_
  --> ⊢ ∑ i ∈ range 6, ∑ j ∈ range 18, (if i = A then c f j else 0) • (Lf i f) (cx i j) = (Lf A f) (lin 18 (c f) (cx A))
  rw [← map_lin]; /-> ⊢ … = lin 18 (c f) fun i => (Lf A f) (cx A i) -/ simp only [ite_smul, zero_smul, sum_ite_irrel, sum_const_zero, sum_ite_eq', mem_range, h, if_true, lin]
lemma bf_pad {n m N M : ℕ} (a : n ≤ N) (b : m ≤ M) (A : ℕ → ℕ → ℝ) (y z) : bf N M (fun i j => if i < n ∧ j < m then A i j else 0) y z = bf n m A y z := by
  simp only [bf, ite_and, mul_ite, ite_mul, mul_zero, zero_mul, sum_ite_irrel, sum_const_zero, sum_pad a, sum_pad b]
section
variable (F : Facts)
include F
lemma rRW {r} (h : r < nR) : RL (ln r) (RW r) (row r) := by
  unfold ln RW row c3; split_ifs with a b
  --> a : r < n1  ⊢ RL (ln1 r) (fun t k => RW1 r t k) (row1 r)
  · unfold ln1 RW1 row1 c3; split_ifs
    --> h✝ : r < 432
    --> ⊢ RL (cln (r / 108)) (fun t k => CR (r / 108) (r % 108 / 18) (r % 108 % 18) t k) ((fun r => (Lf (r % 108 / 18) (r / 108)) (cx (r % 108 / 18) (r % 108 % 18))) r)
    exacts [rCR F (by omega) _ _, (rX _).rl, (rX _).bm fun t h => ((F.2.2.2.2.2.2.2.2.1).2.2.2.1 t h).1]
  --> a : ¬r < n1;  b : r < n1 + NX
  --> ⊢ RL nV (fun t k => RV (r - n1) t k) ((fun m => (bm Ub) (χ m)) (r - n1))
  · exact (rX _).bm (F.2.2.2.2.2.2.2.2.2.2.2.2.2.1).1
  --> a : ¬r < n1;  b : ¬r < n1 + NX
  --> ⊢ RL 1 (fun t k => LA (r - (n1 + NX)) k) ((fun k => fv (LA k)) (r - (n1 + NX)))
  · exact R1.rl ⟨((F.2.2.2.2.2.2.2.2.2.2.2.2.2.1).2.2.1 _ (by unfold nR at h; omega)).1, rfl⟩
lemma OR_eq {r} (h : r < nR) (m) : OR m r = ⟪row r, χ m⟫ := (rRW F h).ov1 (rX m)
lemma GR_le (y) : Dc (lin nR y row) (lin nR y row) ≤ bf nR nR GR y y := by
  have g {r s} (a : r < nR) (b : s < nR) (k : key r ≤ key s) : |GH r s - √π / 2 * Dc (row r) (row s)| ≤ eR r * eR s := by
    rw [GH, if_pos k, ← (rRW F a).e, ← (rRW F b).e, fs, map_sum, LinearMap.sum_apply, mul_sum, eR, sum_mul]
    --> ⊢ |∑ t ∈ range (ln r), ipR r t s - ∑ i ∈ range (ln r), √π / 2 * (Dc (fv (RW r i))) (fs (ln s) (RW s))| ≤ ∑ i ∈ range (ln r), errE (errS √(RW r i 3) √(RW r i 3)) (errT √(RW r i 3) √(RW r i 3)) (RW r i 4 * vol (RW r i 3)) * eR s
    refine ap_rng fun t l => le_of_eq_of_le ?_ (ipC (tf F) (f := RW r t) (g := RW s) (σ := fun u => tRW (cRW s u)) ((F.2.2.2.2.2.2.2.2.2.2.2.2.2.2.2.2.1) r a t l) ((F.2.2.2.2.2.2.2.2.2.2.2.2.2.2.2.2.1) s b))
    --> t : ℕ;  l : t < ln r
    --> ⊢ |ipR r t s - √π / 2 * (Dc (fv (RW r t))) (fs (ln s) (RW s))| = |(ipN (RW r t) (ln s) (RW s) fun u => kC (RW r t) (RW s u) (tRW (cRW r t)) (tRW (cRW s u))) - √π / 2 * (Dc (fv (RW r t))) (fs (ln s) (RW s))|
    have p (c j) : PR c j = toN √(1 / (tRW c + tRW j)) := by
      rw [PR, PR0, if_pos min_le_max]; rcases le_total c j with h | h
      --> h : c ≤ j  ⊢ toN √(1 / (tRW (max c j) + tRW (min c j))) = toN √(1 / (tRW c + tRW j))
      · rw [max_eq_right h, min_eq_left h, add_comm]
      --> h : j ≤ c  ⊢ toN √(1 / (tRW (max c j) + tRW (min c j))) = toN √(1 / (tRW c + tRW j))
      · rw [max_eq_left h, min_eq_right h]
    congr 2; simp only [ipR, p]; simp +contextual only [wPR, wMR, x0R, x1R, x2R, mem_range.2 l, ← mem_range, if_true]; rfl
  have B := bf_dom (n := nR) (z := y) (A := fun r s => if key r ≤ key s then GH r s else GH s r) (B := fun r s => √π / 2 * Dc (row r) (row s)) (E := fun r s => eR r * eR s)
    piR (fun _ => exp_pos _) fun r a s b => by
      --> r : ℕ;  a : r < nR;  s : ℕ;  b : s < nR
      --> ⊢ |(if key r ≤ key s then GH r s else GH s r) - √π / 2 * (Dc (row r)) (row s)| ≤ eR r * eR s
      split_ifs with k
      --> k : key r ≤ key s  ⊢ |GH r s - √π / 2 * (Dc (row r)) (row s)| ≤ eR r * eR s
      exacts [g a b k, by rw [Dc_sym, mul_comm (eR r)]; /-> k : ¬key r ≤ key s  ⊢ |GH s r - √π / 2 * (Dc (row s)) (row r)| ≤ eR s * eR r -/ exact g b a (by omega)]
  --> B : bf nR nR (fun r s => √π / 2 * (Dc (row r)) (row s)) y y ≤ bf nR nR (fun r s => if key r ≤ key s then GH r s else GH s r) y y + bf nR nR (fun i j => if i = j then piR i * ∑ c ∈ range nR, (eR i * eR c + eR c * eR i) / (2 * piR c) else 0) y y
  rw [bf_mul, bf_bil Dc, ← bf_add] at B; unfold GR; rw [bf_mul, show tosq = 2 / √π from rfl]
  --> B : √π / 2 * (Dc (lin nR y row)) (lin nR y row) ≤ bf nR nR (fun i j => (if key i ≤ key j then GH i j else GH j i) + …) y y
  --> ⊢ (Dc (lin nR y row)) (lin nR y row) ≤ 2 / √π * bf nR nR (fun r s => (if key r ≤ key s then GH r s else GH s r) + if r = s then piR r * ∑ c ∈ range nR, (eR r * eR c + eR c * eR r) / (2 * piR c) else 0) y y
  refine le_of_eq_of_le ?_ (mul_le_mul_of_nonneg_left B (by positivity)); /-> ⊢ (Dc (lin nR y row)) (lin nR y row) = 2 / √π * (√π / 2 * (Dc (lin nR y row)) (lin nR y row)) -/ field_simp
lemma zeta_eq (n) : lin n1 (LP n) row = zeta NX nb nw χ ee ZZ ww LM n := by
  have e (k) (h : k < nb) : lin n1 (EC · k) row1 = ee k := by
    unfold nb at h; unfold EC ee; by_cases a : k < ns <;> simp only [a, if_true, if_false]
    --> h : k < ns + 30;  a : k < ns
    --> ⊢ lin n1 (fun x => if x < 432 then 0 else if x < 432 + NX then if x - 432 < ns then VC k (x - 432) else 0 else 0) row1 = gu k
    · refine (lin_row1 (fun _ => 0) (fun m => if m < ns then VC k m else 0) fun _ => 0).trans ?_
      --> ⊢ (lin 432 (fun x => 0) fun r => (Lf (r % 108 / 18) (r / 108)) (cx (r % 108 / 18) (r % 108 % 18))) + lin NX (fun m => if m < ns then VC k m else 0) χ + (bm Ωb) (lin nt (fun x => 0) χ) = gu k
      rw [lin_zero, lin_zero, lin_pad ((F.1).1.trans (F.1).2)]; /-> ⊢ 0 + lin ns (VC k) χ + (bm Ωb) 0 = gu k -/ simp [gu]
    --> h : k < ns + 30;  a : ¬k < ns
    --> ⊢ lin n1 (fun x => if x < 432 then if x % 108 / 18 = (k - ns) / 5 then if x / 108 = 3 then CU ((k - ns) / 5) ((k - ns) % 5) (x % 108 % 18) else 0 else 0 else if x < 432 + NX then 0 else 0) row1 = cu ((k - ns) / 5) ((k - ns) % 5)
    · refine (lin_core (A := (k - ns) / 5) (by omega) fun f n => if f = 3 then CU ((k - ns) / 5) ((k - ns) % 5) n else 0).trans ?_
      --> ⊢ ∑ f ∈ range 4, (Lf ((k - ns) / 5) f) (lin 18 (fun n => if f = 3 then CU ((k - ns) / 5) ((k - ns) % 5) n else 0) (cx ((k - ns) / 5))) = cu ((k - ns) / 5) ((k - ns) % 5)
      simp [sum_range_succ, lin_zero]; /-> ⊢ (Lf ((k - ns) / 5) 3) (lin 18 (fun n => CU ((k - ns) / 5) ((k - ns) % 5) n) (cx ((k - ns) / 5))) = cu ((k - ns) / 5) ((k - ns) % 5) -/ rfl
  have z (k) (h : k < nb) : lin n1 (ZC k) row1 = ZZ k := by
    unfold nb at h; unfold ZC ZZ; by_cases a : k < ns <;> simp only [a, if_true, if_false]
    --> h : k < ns + 30;  a : k < ns
    --> ⊢ lin n1 (fun r => if r < 432 then 0 else if r < 432 + NX then if r - 432 < nt then -1 * ZF k (r - 432) else 0 else TC k (r - (432 + NX))) row1 = -1 • lin nt (ZF k) χ + (bm Ωb) (gt k)
    · refine (lin_row1 (fun _ => 0) (fun m => if m < nt then -1 * ZF k m else 0) (TC k)).trans ?_
      --> ⊢ (lin 432 (fun x => 0) fun r => (Lf (r % 108 / 18) (r / 108)) (cx (r % 108 / 18) (r % 108 % 18))) + lin NX (fun m => if m < nt then -1 * ZF k m else 0) χ + (bm Ωb) (lin nt (TC k) χ) = …
      rw [lin_zero, lin_pad (F.1).2, lin_mul, zero_add, gt]
    --> h : k < ns + 30;  a : ¬k < ns
    --> ⊢ lin n1 (fun r => if r < 432 then if r % 108 / 18 = (k - ns) / 5 then cZC ((k - ns) / 5) ((k - ns) % 5) (r / 108) (r % 108 % 18) else 0 else if r < 432 + NX then 0 else 0) row1 = (dd ((k - ns) / 5)).Zf ((k - ns) % 5)
    · refine (lin_core (A := (k - ns) / 5) (by omega) (cZC ((k - ns) / 5) ((k - ns) % 5))).trans ?_
      --> ⊢ ∑ f ∈ range 4, (Lf ((k - ns) / 5) f) (lin 18 (cZC ((k - ns) / 5) ((k - ns) % 5) f) (cx ((k - ns) / 5))) = …
      rw [Zf_eq, cwf_eq F (by omega)]; /-> ⊢ lin 5 ((dd ((k - ns) / 5)).wf ((k - ns) % 5)) (cu ((k - ns) / 5)) + (if (k - ns) % 5 = 0 then 2 else 4) • cz ((k - ns) / 5) ((k - ns) % 5) + (4 * cq ((k - ns) / 5) 0 ((k - ns) % 5)) • (dd ((k - ns) / 5)).J0 ((k - ns) % 5) + (dd ((k - ns) / 5)).cy ((k - ns) % 5) • (dd ((k - ns) / 5)).y ((k - ns) % 5) + 2 • (bm (cΩ ((k - ns) / 5))) (cu ((k - ns) / 5) ((k - ns) % 5)) = … -/ rfl
  rw [lin_cg (f := row) (g := row1) fun i l => if_pos l]; unfold LP zeta; rw [lin_add, lin_lin (A := fun k r => EC r k), lin_cg e]; congr 1
  --> ⊢ lin n1 (fun r => if n < NX then LW n r else if n < NX + nb then ZC (n - NX) r else 0) row1 = c3 NX nb (fun m => lin nw (fun i => 2 * ⟪ww i, χ m⟫) ww) ZZ (fun x => 0) n
  unfold c3; split_ifs with a b
  --> a : n < NX  ⊢ lin n1 (fun r => LW n r) row1 = (fun m => lin nw (fun i => 2 * ⟪ww i, χ m⟫) ww) n
  · refine (lin_row1 (fun _ => 0) (fun m => ∑ i ∈ range nw, 2 * WS i n * WC i m) fun _ => 0).trans ?_
    --> ⊢ (lin 432 (fun x => 0) fun r => (Lf (r % 108 / 18) (r / 108)) (cx (r % 108 / 18) (r % 108 % 18))) + lin NX (fun m => ∑ i ∈ range nw, 2 * WS i n * WC i m) χ + (bm Ωb) (lin nt (fun x => 0) χ) = …
    rw [lin_zero, lin_zero, lin_lin]; simp only [WS, SX_eq, lin_in, map_zero, add_zero, zero_add]; /-> ⊢ (lin nw (fun i => 2 * ⟪lin NX (WC i) χ, χ n⟫) fun i => lin NX (WC i) χ) = lin nw (fun i => 2 * ⟪ww i, χ n⟫) ww -/ rfl
  --> a : ¬n < NX;  b : n < NX + nb  ⊢ lin n1 (fun r => ZC (n - NX) r) row1 = ZZ (n - NX)
  · exact z _ (by omega)
  --> a : ¬n < NX;  b : ¬n < NX + nb  ⊢ lin n1 (fun r => 0) row1 = (fun x => 0) (n - (NX + nb))
  · exact lin_zero _
lemma xi_eq {n} (h : n < nz) : lin nR (Lfull n) row = xi NX nb nw χ ee ZZ (fun k => fv (LA k)) ww LM Ub n ∧
    lin nR (Lfull n) row = zeta NX nb nw χ ee ZZ ww LM n + cf n • row (ix n) := by
  unfold Lfull; rw [lin_add, lin_one ((F.2.2.2.2.2.2.2.2.2.2.2.2.2.2.2.2.2.1) n h).1, lin_pad (by unfold nR; omega), zeta_eq F, xi]; refine ⟨congrArg _ ?_, rfl⟩
  --> ⊢ cf n • row (ix n) = c3 NX nb (fun m => 2 • (bm Ub) (χ m)) (fun x => 0) (fun k => -2 • fv (LA k)) n
  unfold cf ix; rw [c3]; split_ifs with a b
  --> a : n < NX  ⊢ 2 • row (n1 + n) = 2 • (bm Ub) (χ n)
  · rw [row, c3_2 _ _ _ (mem_range.2 a)]
  --> a : ¬n < NX;  b : n < NX + nb  ⊢ 0 • row 0 = 0
  · exact zero_smul _ _
  --> a : ¬n < NX;  b : ¬n < NX + nb  ⊢ -2 • row (n1 + NX + (n - (NX + nb))) = -2 • fv (LA (n - (NX + nb)))
  · rw [row, c3_3]
lemma span_eq {n} (h : n < nz) (f : ℕ → ℝ) : ∑ r ∈ range (span n 1), LP n (span n 0 + r) * f (span n 0 + r) + cf n * f (ix n) = ∑ r ∈ range nR, Lfull n r * f r := by
  obtain ⟨a, b, c⟩ := (F.2.2.2.2.2.2.2.2.2.2.2.2.2.2.2.2.2.1) n h
  --> a : ix n < nR;  b : span n 0 + span n 1 ≤ n1
  --> c : ∀ r < n1, span n 0 ≤ r ∧ r < span n 0 + span n 1 ∨ LP n r = 0
  simp only [Lfull, add_mul, sum_add_distrib, ite_mul, zero_mul, sum_pad (show n1 ≤ nR by unfold nR; omega), sum_ite_eq', mem_range, a, if_true]; congr 1
  --> ⊢ ∑ r ∈ range (span n 1), LP n (span n 0 + r) * f (span n 0 + r) = ∑ i ∈ range n1, LP n i * f i
  obtain ⟨d, e⟩ := Nat.exists_eq_add_of_le b
  --> d : ℕ;  e : n1 = span n 0 + span n 1 + d
  rw [e, sum_c3, sum_eq_zero (s := range (span n 0)), sum_eq_zero (s := range d), zero_add, add_zero] <;>
  · intro r l; rw [mem_range] at l; rw [(c _ (by omega)).resolve_left (by omega), zero_mul]
lemma XO_eq {n} (h : n < nz) (m) : XO n m = ⟪lin nR (Lfull n) row, χ m⟫ :=
  (span_eq F h (OR m)).trans (by rw [← lin_in]; /-> ⊢ ∑ r ∈ range nR, Lfull n r * OR m r = ∑ i ∈ range nR, Lfull n i * ⟪row i, χ m⟫ -/ exact sum_congr rfl fun r l => by rw [OR_eq F (mem_range.1 l)])
lemma G2_le (z) : Dc (lin nz z fun n => lin nR (Lfull n) row) (lin nz z fun n => lin nR (Lfull n) row) ≤ bf nz nz G2 z z := by
  rw [← lin_lin]; refine (GR_le F _).trans_eq ?_
  --> ⊢ (bf nR nR GR (fun j => ∑ i ∈ range nz, z i * Lfull i j) fun j => ∑ i ∈ range nz, z i * Lfull i j) = bf nz nz G2 z z
  rw [bf_cg (A := G2) (B := fun n j => if j < n + 1 then (if j = n then 1 else 2) * bf nR nR GR (Lfull n) (Lfull j) else 0) fun n a j b => ?_, bf_tri fun n j => ?_]
  --> ⊢ … = bf nz nz (fun n j => bf nR nR GR (Lfull n) (Lfull j)) z z
  · simp only [bf, mul_sum, sum_mul]; rw [sum_comm_cycle (s := range nz)]; refine sum_congr rfl fun r _ => ?_
    --> r : ℕ;  x✝ : r ∈ range nR
    --> ⊢ ∑ x ∈ range nR, ∑ x_1 ∈ range nz, ∑ i ∈ range nz, z i * Lfull i r * GR r x * (z x_1 * Lfull x_1 x) = ∑ x ∈ range nz, ∑ y ∈ range nz, ∑ i ∈ range nR, z x * (Lfull x r * GR r i * Lfull y i) * z y
    rw [sum_comm_cycle (s := range nz)]; refine sum_congr rfl fun s _ => ?_
    --> s : ℕ;  x✝ : s ∈ range nR
    --> ⊢ ∑ x ∈ range nz, ∑ i ∈ range nz, z i * Lfull i r * GR r s * (z x * Lfull x s) = ∑ x ∈ range nz, ∑ y ∈ range nz, z x * (Lfull x r * GR r s * Lfull y s) * z y
    rw [sum_comm]; /-> ⊢ ∑ y ∈ range nz, ∑ x ∈ range nz, z y * Lfull y r * GR r s * (z x * Lfull x s) = … -/ sring
  --> n j : ℕ  ⊢ bf nR nR GR (Lfull n) (Lfull j) = bf nR nR GR (Lfull j) (Lfull n)
  · rw [bf, sum_comm]; refine sum_congr rfl fun r a => sum_congr rfl fun s b => ?_
    --> r : ℕ;  a : r ∈ range nR;  s : ℕ;  b : s ∈ range nR
    --> ⊢ Lfull n s * GR s r * Lfull j r = Lfull j r * GR r s * Lfull n s
    suffices GR s r = GR r s by rw [this]; /-> this : GR s r = GR r s  ⊢ Lfull n s * GR r s * Lfull j r = Lfull j r * GR r s * Lfull n s -/ ring
    by_cases e : r = s
    --> e : r = s
    · rw [e]
    --> e : ¬r = s
    have : key r ≠ key s := fun k => e (by simpa [key, Nat.mod_eq_of_lt (mem_range.1 a), Nat.mod_eq_of_lt (mem_range.1 b)] using congrArg (· % nR) k)
    simp only [GR, if_neg e, if_neg (Ne.symm e)]; /-> ⊢ tosq * ((if key s ≤ key r then GH s r else GH r s) + 0) = tosq * ((if key r ≤ key s then GH r s else GH s r) + 0) -/ split_ifs <;> first | rfl | omega
  --> n : ℕ;  a : n < nz;  j : ℕ;  b : j < nz
  --> ⊢ G2 n j = if j < n + 1 then (if j = n then 1 else 2) * bf nR nR GR (Lfull n) (Lfull j) else 0
  · simp only [G2]; rw [span_eq F a (G1 j)]; congr 2; refine sum_congr rfl fun s _ => ?_
    --> s : ℕ;  x✝ : s ∈ range nR
    --> ⊢ Lfull n s * G1 j s = ∑ j_1 ∈ range nR, Lfull n s * GR s j_1 * Lfull j j_1
    rw [show G1 j s = G1f j s by unfold G1 G1t; split_ifs <;> rfl, show G1f j s = _ from span_eq F b (GR s), mul_sum]; /-> ⊢ ∑ i ∈ range nR, Lfull n s * (Lfull j i * GR s i) = ∑ j_1 ∈ range nR, Lfull n s * GR s j_1 * Lfull j j_1 -/ sring
lemma HM_eq {n} (h : n < nz) (j) : HM n j = Hm NX nb nw χ ee ZZ ww LM (fun i m => -6 * HN i m) Hbc Hbb (fun k => fq (LA k)) Ub n j := by
  by_cases a : j < NX
  swap; rw [HM, Hm, c3, if_neg a, if_neg a]; /-> a : ¬j < NX  ⊢ (long) -/ rfl
  --> a : j < NX
  rw [HM, Hm, c3, if_pos a, if_pos a]; congr 1
  --> ⊢ XO n j - cf n * OR j (ix n) = ⟪zeta NX nb nw χ ee ZZ ww LM n, χ j⟫
  · rw [XO_eq F h, (xi_eq F h).2, OR_eq F ((F.2.2.2.2.2.2.2.2.2.2.2.2.2.2.2.2.2.1) n h).1]; isimp []; /-> ⊢ … + cf n * ⟪row (ix n), χ j⟫ - cf n * ⟪row (ix n), χ j⟫ = ⟪zeta NX nb nw χ ee ZZ ww LM n, χ j⟫ -/ ring
  --> ⊢ (if n < NX then TX n j + OR j (n1 + n) - ∑ i ∈ range nw, WS i n * WS i j + -6 * HN n j else if n < NX + nb then Hbc (n - NX) j else 0) = c3 NX nb (fun i => (Kin (χ i)) (χ j) + ⟪(bm Ub) (χ i), χ j⟫ - ∑ k ∈ range nw, ⟪ww k, χ i⟫ * ⟪ww k, χ j⟫ + -6 * HN i j) (fun x => Hbc x j) (fun x => 0) n
  by_cases b : n < NX
  swap; /-> b : ¬n < NX -/ rw [c3, if_neg b, if_neg b]
  --> b : n < NX
  rw [c3, if_pos b, if_pos b, TX_eq, OR_eq F (by unfold nR; omega), row, c3_2 _ _ _ (mem_range.2 b)]; /-> ⊢ (Kin (χ n)) (χ j) + ⟪(bm Ub) (χ n), χ j⟫ - ∑ i ∈ range nw, WS i n * WS i j + -6 * HN n j = (Kin (χ n)) (χ j) + ⟪(bm Ub) (χ n), χ j⟫ - ∑ k ∈ range nw, ⟪ww k, χ n⟫ * ⟪ww k, χ j⟫ + -6 * HN n j -/ simp only [WS, SX_eq, lin_in, ww]
lemma Ub_apply (x) : Ub x = -∑ A ∈ range 16, ZN A * (ES nN (nua (ety A)) (nuc (ety A)) (‖Rn A - x‖ ^ 2) + eps) + Hv x - 1 / 2 * Ωb x - ∑ A ∈ range 6, cΩ A x + kap := by
  have a : Ub x = ∑ t ∈ range (16 * nN), (oF (VN (t / nN) (t % nN))).f x + fp (nH + nE) VS x + fp (36 + 1) VK x := by
    rw [Ub, fb_apply (F.2.2.2.2.2.2.2.2.2.2.2.2.2.1).1, show VV = c3 (16 * nN) (nH + nE) (fun t => VN (t / nN) (t % nN)) VS VK by funext t k; simp only [VV, c3, ite_apply], fp, nV, sum_c3]
    --> ⊢ ∑ i ∈ range (16 * nN), (oF (c3 (16 * nN) (nH + nE) (fun t => VN (t / nN) (t % nN)) VS VK i)).f x + ∑ i ∈ range (nH + nE), (oF (c3 (16 * nN) (nH + nE) (fun t => VN (t / nN) (t % nN)) VS VK (16 * nN + i))).f x + ∑ i ∈ range 37, (oF (c3 (16 * nN) (nH + nE) (fun t => VN (t / nN) (t % nN)) VS VK (16 * nN + (nH + nE) + i))).f x = …
    simp +contextual only [c3_1, c3_2, c3_3]; /-> ⊢ ∑ x_1 ∈ range (16 * nN), (oF (VN (x_1 / nN) (x_1 % nN))).f x + ∑ x_1 ∈ range (nH + nE), (oF (VS x_1)).f x + ∑ x_1 ∈ range 37, (oF (VK x_1)).f x = ∑ x_1 ∈ range (16 * nN), (oF (VN (x_1 / nN) (x_1 % nN))).f x + fp (nH + nE) VS x + fp (36 + 1) VK x -/ rfl
  rw [a, sum_flat 16 nN fun A l => (oF (VN A l)).f x, fp_cat nH nE (fun t => wc (HB t 4 - OH t / 2) (HB t)) (fun t => sc (-1 / 2) (OE t)) VS fun _ _ => rfl,
    fp_cat 36 1 (fun t => sc (-1) (CO (t / 6) (t % 6))) (fun _ => wc (kap - ∑ A ∈ range 16, ZN A * eps) fun _ => 0) VK fun _ _ => rfl, Ωb_apply F,
    fp_cat nH nE (fun t => wc (OH t) (HB t)) OE OM fun _ _ => rfl, fp_sc, fp_sc, RL.apply (n := nH) (g := HB) (v := Hv) ⟨fun _ _ => exp_pos _, rfl⟩,
    show fp 36 (fun t => CO (t / 6) (t % 6)) x = ∑ A ∈ range 6, cΩ A x from (sum_flat 6 6 fun A t => (oF (CO A t)).f x).trans (sum_congr rfl fun A h => (cΩ_apply F (mem_range.1 h) x).symm)]
  --> ⊢ ∑ i ∈ range 16, ∑ j ∈ range nN, (oF (VN i j)).f x + (fp nH (fun t => wc (HB t 4 - OH t / 2) (HB t)) x + -1 / 2 * fp nE OE x) + (-1 * ∑ A ∈ range 6, (cΩ A) x + fp 1 (fun x => wc (kap - ∑ A ∈ range 16, ZN A * eps) fun x => 0) x) = … + fp nH HB x - 1 / 2 * (fp nH (fun t => wc (OH t) (HB t)) x + fp nE OE x) - ∑ A ∈ range 6, (cΩ A) x + kap
  have n (A l) : (oF (VN A l)).f x = -(ZN A * (nuc (ety A) l * exp (-(nua (ety A) l * ‖Rn A - x‖ ^ 2)))) := by rw [← mul_assoc, ← neg_mul, ← neg_mul, norm_sub_rev]; /-> ⊢ (oF (VN A l)).f x = -ZN A * nuc (ety A) l * rexp (-(nua (ety A) l * ‖x - Rn A‖ ^ 2)) -/ rfl
  simp only [n, fp.eq_1 nH, fp.eq_1 1, wc_f, oF_f (HB _), sub_mul, sum_sub_distrib, sum_neg_distrib, ← mul_sum, ES, mul_add, sum_add_distrib, sum_range_one, zero_mul, neg_zero, exp_zero,
    div_mul_eq_mul_div (OH _), ← sum_div]; ring
lemma ap_ok {r : V} (hr : r ∈ C1) : 0 ≤ ⟪bm Ub r, r⟫ + ∑ k ∈ range nl, ⟪fv (LA k), r⟫ ^ 2 / fq (LA k) + theta * Kin r r := by
  have t1 : Tree (nV + nl2) 0 0 0 T1 XB U1 (tuN 0) tulo tuhi tunn tuix LL := (F.2.2.2.2.2.2.2.2.2.2.2.2.2.2.1)
  have t2 : Tree (nl + 1) 0 0 0 T2 XB U1 (tvN 0) tvlo tvhi tvnn tvix LL := (F.2.2.2.2.2.2.2.2.2.2.2.2.2.2.2.1)
  refine apriori (F.2.2.2.2.2.2.2.2.2.2.2.2.2.1).2.2.1 Ub (fun x => le_of_le_of_eq (show (0 : ℝ) ≤ _ from tree_ok t1 x) ?_) (fun x => ?_) hr
  --> x : Space  ⊢ fp (nV + nl2) T1 x = Ub x + fp nl LA x
  · rw [fp_cat nV nl2 (fun t => wc (VV t 4 + ∑ i ∈ range nl1, if sel i = t then dLS i else 0) (VV t)) LG T1 fun _ _ => rfl, nl,
      fp_cat nl1 nl2 (fun i => wc (dLS i) (VV (sel i))) LG LA fun _ _ => rfl, Ub, fb_apply (F.2.2.2.2.2.2.2.2.2.2.2.2.2.1).1, ← add_assoc]; congr 1
    --> ⊢ fp nV (fun t => wc (VV t 4 + ∑ i ∈ range nl1, if sel i = t then dLS i else 0) (VV t)) x = fp nV VV x + fp nl1 (fun i => wc (dLS i) (VV (sel i))) x
    simp only [fp, wc_f, add_mul, sum_add_distrib, sum_mul]; rw [sum_comm]; congr 1
    --> ⊢ ∑ y ∈ range nl1, ∑ x_1 ∈ range nV, (if sel y = x_1 then dLS y else 0) * rexp (-(VV x_1 3 * ‖x - (oF (VV x_1)).p‖ ^ 2)) = ∑ t ∈ range nl1, dLS t * rexp (-(VV (sel t) 3 * ‖x - (oF (VV (sel t))).p‖ ^ 2))
    exact sum_congr rfl fun i l => by simp only [ite_mul, zero_mul, sum_ite_eq, mem_range, (F.2.2.2.2.2.2.2.2.2.2.2.2.2.1).2.1 i (mem_range.1 l), if_true]
  --> x : Space  ⊢ ∑ k ∈ range nl, 1 / LA k 3 * (oF (LA k)).f x ≤ theta
  · have : (0 : ℝ) ≤ _ := tree_ok t2 x
    --> this : 0 ≤ fp (nl + 1) T2 x
    rw [fp_cat nl 1 (fun t => sc (-1 / LA t 3) (LA t)) (fun _ => wc theta fun _ => 0) T2 fun _ _ => rfl] at this
    --> this : 0 ≤ fp nl (fun t => sc (-1 / LA t 3) (LA t)) x + fp 1 (fun x => wc theta fun x => 0) x
    simp only [fp, sc_f, wc_f, neg_div, neg_mul, sum_neg_distrib, sum_range_one, zero_mul, neg_zero, exp_zero] at this; /-> this : 0 ≤ -∑ x_1 ∈ range nl, 1 / LA x_1 3 * (oF (LA x_1)).f x + theta * 1 -/ linarith
lemma one_ok (ψ : V) (hψ : ψ ∈ C1) : 0 ≤ Kin ψ ψ + ⟪ψ * ψ, Hv⟫ - ∑ A ∈ range 16, ZN A * (Vn (Rn A) (ψ * ψ) - Vk mu (Rn A) (ψ * ψ)) + 1 / 2 * qG ψ +
    ∑ A ∈ range 6, (dd A).q ψ + kap * ⟪ψ, ψ⟫ + ∑ i ∈ range nw, ⟪ww i, ψ⟫ * ⟪ww i, ψ⟫ := by
  obtain ⟨c, o⟩ := ex_proj NX χ ψ
  --> c : ℕ → ℝ;  o : ∀ (d : ℕ → ℝ), (Kin (lin NX d χ)) (ψ - lin NX c χ) = 0
  have hr : ψ - lin NX c χ ∈ C1 := C1.sub_mem hψ (lin_mem _ fun _ => fv_c1 _)
  have e : ψ = lin NX c χ + (ψ - lin NX c χ) := by abel
  generalize ψ - lin NX c χ = r at *
  --> r : V;  o : ∀ (d : ℕ → ℝ), (Kin (lin NX d χ)) r = 0;  hr : r ∈ C1;  e : ψ = lin NX c χ + r
  obtain ⟨z, h1⟩ := onebody NX nb nl nw χ ee ZZ (fun k => fv (LA k)) ww LM (fun i m => -6 * HN i m) Hbc Hbb (fun k => fq (LA k)) Ub c r ψ e
  --> z : ℕ → ℝ
  rw [← nz, ← lin_cg fun n h => (xi_eq F h).1, ← bf_cg fun n h j _ => HM_eq F h j, bf_mul] at h1
  --> h1 : bf nz nz HM z z + ⟪lin nz z fun n => lin nR (Lfull n) row, r⟫ ≤ ((Kin (lin NX c χ)) (lin NX c χ) + ⟪(bm Ub) ψ, ψ⟫ - ⟪(bm Ub) r, r⟫ + ⟪lin nb (fun x => ⟪ee x, ψ⟫) ZZ, ψ⟫ + bf nb nb Hbb (fun x => ⟪ee x, ψ⟫) fun x => ⟪ee x, ψ⟫) + bf nb NX Hbc (fun x => ⟪ee x, ψ⟫) c + -6 * bf NX NX HN c c + ∑ i ∈ range nw, ⟪ww i, ψ⟫ * ⟪ww i, ψ⟫ - ∑ k ∈ range nl, ⟪fv (LA k), r⟫ ^ 2 / fq (LA k)
  have h2 := dualM (ξ := fun n => lin nR (Lfull n) row) (χ := χ) (fun n => GS.sum_mem fun r l => GS.smul_mem _ ((rRW F (mem_range.1 l)).e ▸ fs_gs _ _)) (fun _ => fv_c1 _) hr o (β := beta1) (exp_pos _) DD (G2_le F z)
  --> h2 : 0 ≤ ⟪lin nz z fun n => lin nR (Lfull n) row, r⟫ + beta1 * (Kin r) r + bf nz nz (fun i j => G2 i j / (8 * π * beta1) + ∑ m ∈ range NX, (⟪lin nR (Lfull i) row, χ m⟫ + beta1 * ∑ k ∈ range NX, DD i k * (Kin (χ m)) (χ k)) * DD j m) z z
  have h3 : 0 ≤ bf _ _ _ _ _ := (F.2.2.2.2.2.2.2.2.2.2.2.2.2.2.2.2.2.2.1) z
  --> h3 : 0 ≤ bf nz nz (fun n j => HM n j - (G2 n j / (8 * PI * beta1) + if j < n + 1 then (if j = n then 1 else 2) * ∑ m ∈ range NX, YY n m * DD j m else 0)) z z
  rw [bf_cg (B := fun n j => G2 n j / (8 * PI * beta1) + ∑ m ∈ range NX, YY n m * DD j m) fun n h j _ => by simp only [YY, XO_eq F h, TX_eq, PI]] at h2
  --> h2 : 0 ≤ … + bf nz nz (fun n j => G2 n j / (8 * PI * beta1) + ∑ m ∈ range NX, YY n m * DD j m) z z
  have sy (n j) : ∑ m ∈ range NX, YY n m * DD j m = ∑ m ∈ range NX, YY j m * DD n m := by
    simp only [YY, add_mul, sum_add_distrib]; congr 1
    --> ⊢ ∑ x ∈ range NX, XO n x * DD j x = ∑ x ∈ range NX, XO j x * DD n x
    · simp only [DD, KK, mul_sum]; rw [sum_comm]; /-> ⊢ ∑ y ∈ range NX, ∑ x ∈ range NX, XO n x * (XO j y * (dK x y + dK y x)) = ∑ x ∈ range NX, ∑ i ∈ range NX, XO j x * (XO n i * (dK x i + dK i x)) -/ sring
    --> ⊢ ∑ x ∈ range NX, (beta1 * ∑ n_1 ∈ range NX, DD n n_1 * TX x n_1) * DD j x = ∑ x ∈ range NX, (beta1 * ∑ n ∈ range NX, DD j n * TX x n) * DD n x
    · simp only [TX_eq, mul_sum, sum_mul]; rw [sum_comm]; /-> ⊢ ∑ y ∈ range NX, ∑ x ∈ range NX, beta1 * (DD n y * (Kin (χ x)) (χ y)) * DD j x = ∑ x ∈ range NX, ∑ i ∈ range NX, beta1 * (DD j i * (Kin (χ x)) (χ i)) * DD n x -/ exact sum_congr rfl fun a _ => sum_congr rfl fun b _ => by rw [Kin_sym (χ a)]; /-> a : ℕ;  x✝¹ : a ∈ range NX;  b : ℕ;  x✝ : b ∈ range NX  ⊢ beta1 * (DD n a * (Kin (χ b)) (χ a)) * DD j b = beta1 * (DD j b * (Kin (χ b)) (χ a)) * DD n a -/ ring
  rw [bf_sub, bf_add, bf_tri sy] at h3; rw [bf_add] at h2
  --> h2 : 0 ≤ … + (bf nz nz (fun n j => G2 n j / (8 * PI * beta1)) z z + bf nz nz (fun n j => ∑ m ∈ range NX, YY n m * DD j m) z z)
  --> h3 : 0 ≤ bf nz nz HM z z - (bf nz nz (fun n j => G2 n j / (8 * PI * beta1)) z z + bf nz nz (fun i j => ∑ m ∈ range NX, YY i m * DD j m) z z)
  have h4 := ap_ok F hr
  --> h4 : 0 ≤ ⟪(bm Ub) r, r⟫ + ∑ k ∈ range nl, ⟪fv (LA k), r⟫ ^ 2 / fq (LA k) + theta * (Kin r) r
  have h5 : Kin ψ ψ = Kin (lin NX c χ) (lin NX c χ) + Kin r r := by rw [e]; isimp [Kin_sym r (lin ..), o]; /-> ⊢ (Kin (lin NX c χ)) (lin NX c χ) + 0 + (0 + (Kin r) r) = (Kin (lin NX c χ)) (lin NX c χ) + (Kin r) r -/ ring
  have Z0 := fun A (h : A ∈ range 16) => (F.2.2.2.2.2.2.2.2.2.2.2.2.2.1).2.2.2.1 A (mem_range.1 h)
  --> Z0 : ∀ A ∈ range 16, 0 ≤ ZN A
  have h6 := (hin (bm Ub ψ) ψ).le (((((hin (ψ * ψ) Hv).sub (HI.sum (range 16) fun A _ => (HI.sub (a := Vk √(Numerics.nup (ety A)) (Rn A) (ψ * ψ)) (b := Vk mu (Rn A) (ψ * ψ))
      (hi (cK_int (sqrt_nonneg _) (ψ * ψ) (Rn A))) (hi (cK_int (p := mu) (sqrt_nonneg _) (ψ * ψ) (Rn A)))).cm (ZN A))).sub ((hin (bm Ωb ψ) ψ).cm (1 / 2))).sub
      (HI.sum (range 6) fun A _ => hin (bm (cΩ A) ψ) ψ)).add ((hin ψ ψ).cm kap)) fun x => by
    --> x : Space
    --> ⊢ ((bm Ub) ψ) x * ψ x ≤ (ψ * ψ) x * Hv x - ∑ i ∈ range 16, ZN i * ((ψ * ψ) x * cK (√(Numerics.nup (ety i))) (‖Rn i - x‖ ^ 2) - (ψ * ψ) x * cK mu (‖Rn i - x‖ ^ 2)) - 1 / 2 * (((bm Ωb) ψ) x * ψ x) - ∑ i ∈ range 6, ((bm (cΩ i)) ψ) x * ψ x + kap * (ψ x * ψ x)
    have := mul_le_mul_of_nonneg_left (sum_le_sum fun A h => mul_le_mul_of_nonneg_left (chkN (a := nua (ety A)) (c := nuc (ety A)) (g := grd (ety A)) (fun _ => exp_pos _) (fun _ => abs_nonneg _) (by simp [grd])
      ((F.2.2.1) (ety A) (by unfold ety; split_ifs <;> omega)) (sq_nonneg ‖Rn A - x‖)) (Z0 A h)) (mul_self_nonneg (ψ x))
    --> this : ψ x * ψ x * ∑ i ∈ range 16, ZN i * (cK (√(Numerics.nup (ety i))) (‖Rn i - x‖ ^ 2) - cK mu (‖Rn i - x‖ ^ 2)) ≤ ψ x * ψ x * ∑ i ∈ range 16, ZN i * (ES nN (nua (ety i)) (nuc (ety i)) (‖Rn i - x‖ ^ 2) + eps)
    simp only [bm_apply, NS.mul_apply, Ub_apply F, ← sum_mul, ← mul_sub (ψ x * ψ x), mul_left_comm (ZN _) (ψ x * ψ x), ← mul_sum]; /-> ⊢ (-∑ A ∈ range 16, ZN A * (ES nN (nua (ety A)) (nuc (ety A)) (‖Rn A - x‖ ^ 2) + eps) + Hv x - 1 / 2 * Ωb x - ∑ A ∈ range 6, (cΩ A) x + kap) * ψ x * ψ x ≤ ψ x * ψ x * (Hv x - ∑ i ∈ range 16, ZN i * (… - cK mu (‖Rn i - x‖ ^ 2))) - 1 / 2 * (Ωb x * ψ x * ψ x) - (∑ i ∈ range 6, (cΩ i) x) * ψ x * ψ x + kap * (ψ x * ψ x) -/ linarith
  --> h6 : ⟪(bm Ub) ψ, ψ⟫ ≤ ⟪ψ * ψ, Hv⟫ - ∑ i ∈ range 16, ZN i * (Vk (√(Numerics.nup (ety i))) (Rn i) (ψ * ψ) - Vk mu (Rn i) (ψ * ψ)) - 1 / 2 * ⟪(bm Ωb) ψ, ψ⟫ - ∑ i ∈ range 6, ⟪(bm (cΩ i)) ψ, ψ⟫ + kap * ⟪ψ, ψ⟫
  have h7 : ∑ A ∈ range 16, ZN A * (Vn (Rn A) (ψ * ψ) - Vk mu (Rn A) (ψ * ψ)) ≤ ∑ A ∈ range 16, ZN A * (Vk √(Numerics.nup (ety A)) (Rn A) (ψ * ψ) - Vk mu (Rn A) (ψ * ψ)) +
      6 * bf NX NX HN c c + (∑ A ∈ range 16, ZN A * (2.52 / √(Numerics.nup (ety A)))) * Kin r r := by
    rw [bf_cg (B := fun m n => (∑ A ∈ range 16, ZN A • Rem A) (χ m) (χ n)) fun m _ n _ => by
      --> m : ℕ;  x✝¹ : m < NX;  n : ℕ;  x✝ : n < NX  ⊢ HN m n = ((∑ A ∈ range 16, ZN A • Rem A) (χ m)) (χ n)
      isimp [Rem_def]; exact sum_congr rfl fun A _ => congrArg₂ (fun x y => ZN A * (x - y)) (((rX m).mul (rX n)).vn (RN A)) (((rX m).mul (rX n)).vk (RN A) (exp_pos _)), bf_bil]
    --> ⊢ … ≤ … + 6 * ((∑ A ∈ range 16, ZN A • Rem A) (lin NX c χ)) (lin NX c χ) + …
    isimp [mul_sum, sum_mul, ← sum_add_distrib]; refine sum_le_sum fun A h => ?_
    --> A : ℕ;  h : A ∈ range 16  ⊢ … ≤ … + 6 * (ZN A * ((Rem A) (lin NX c χ)) (lin NX c χ)) + … * (Kin r) r
    have := mul_le_mul_of_nonneg_left (Rem_le A (lin NX c χ) hr) (Z0 A h); rw [← e, Rem_def A ψ] at this; /-> this : ZN A * (Vn (Rn A) (ψ * ψ) - Vk (√(Numerics.nup (ety A))) (Rn A) (ψ * ψ)) ≤ ZN A * (6 * ((Rem A) (lin NX c χ)) (lin NX c χ) + 2.52 / √(Numerics.nup (ety A)) * (Kin r) r) -/ linarith
  have h8 := mul_le_mul_of_nonneg_right (F.2.2.2.2.2.2.2.2.2.2.2.2.2.1).2.2.2.2 (Kin_nn r)
  --> h8 : (beta1 + (beta2 + ∑ A ∈ range 16, ZN A * (2.52 / √(Numerics.nup (ety A)))) + theta) * (Kin r) r ≤ 1 * (Kin r) r
  have oz (j m) : OZ j m = ⟪Zx j, χ m⟫ := by simp only [OZ, show ∀ f a, OF m f a = _ from fun f a => (rFX f a).ov (rX m), lin_in, Zx, sum_inner, Zy]
  have oy (j m) : OY j m = ⟪Zr j, χ m⟫ := by simp only [OY, oz, SX_eq, lin_in, Zr, inner_sub_left]
  have le : ns ≤ nb := by unfold nb; /-> ⊢ ns ≤ ns + 30 -/ omega
  have eb (k) (h : k ∈ range ns) : ee k = gu k := if_pos (mem_range.1 h)
  have h9 : ⟪lin nb (⟪ee ·, ψ⟫) ZZ, ψ⟫ = ⟪bm Ωb (lin ns (⟪gu ·, ψ⟫) gt), ψ⟫ - ⟪lin ns (⟪gu ·, ψ⟫) fun j => lin nt (ZF j) χ, ψ⟫ + ∑ A ∈ range 6, ((dd A).q ψ + ⟪bm (cΩ A) ψ, ψ⟫) := by
    rw [← map_lin, ← lin_in, ← lin_in, ← lin_in, ← sum_sub_distrib, nb, sum_range_add]; congr 1
    --> ⊢ ∑ x ∈ range ns, ⟪ee x, ψ⟫ * ⟪ZZ x, ψ⟫ = ∑ x ∈ range ns, (⟪gu x, ψ⟫ * ⟪(bm Ωb) (gt x), ψ⟫ - ⟪gu x, ψ⟫ * ⟪lin nt (ZF x) χ, ψ⟫)
    · exact sum_congr rfl fun k h => by rw [eb k h, ZZ, if_pos (mem_range.1 h)]; isimp []; /-> k : ℕ;  h : k ∈ range ns  ⊢ ⟪gu k, ψ⟫ * (-1 * ⟪lin nt (ZF k) χ, ψ⟫ + ⟪(bm Ωb) (gt k), ψ⟫) = ⟪gu k, ψ⟫ * ⟪(bm Ωb) (gt k), ψ⟫ - ⟪gu k, ψ⟫ * ⟪lin nt (ZF k) χ, ψ⟫ -/ ring
    --> ⊢ ∑ x ∈ range 30, ⟪ee (ns + x), ψ⟫ * ⟪ZZ (ns + x), ψ⟫ = ∑ A ∈ range 6, ((dd A).q ψ + ⟪(bm (cΩ A)) ψ, ψ⟫)
    simp only [ee, ZZ, show ∀ x, ¬ns + x < ns from fun _ => by omega, if_false, Nat.add_sub_cancel_left]
    --> ⊢ ∑ x ∈ range 30, ⟪cu (x / 5) (x % 5), ψ⟫ * ⟪(dd (x / 5)).Zf (x % 5), ψ⟫ = …
    exact (sum_flat 6 5 fun A a => ⟪cu A a, ψ⟫ * ⟪(dd A).Zf a, ψ⟫).trans (sum_congr rfl fun A _ => (sub_add_cancel _ _).symm)
  have ha : bf nb nb Hbb (⟪ee ·, ψ⟫) (⟪ee ·, ψ⟫) = bf ns ns Hbb0 (⟪gu ·, ψ⟫) (⟪gu ·, ψ⟫) := (bf_pad le le Hbb0 _ _).trans (by simp +contextual only [bf, eb])
  have hb : bf nb NX Hbc (⟪ee ·, ψ⟫) c = bf ns NX (fun i m => -1 * ⟪Zr i, χ m⟫) (⟪gu ·, ψ⟫) c := (bf_pad le le_rfl (fun i m => -1 * OY i m) _ _).trans (by simp +contextual only [bf, eb, oy])
  rw [h9, ha, hb, bf_mul, bf_in, sum_add_distrib] at h1
  --> h1 : … ≤ (… + (⟪(bm Ωb) (lin ns (fun x => ⟪gu x, ψ⟫) gt), ψ⟫ - ⟪lin ns (fun x => ⟪gu x, ψ⟫) fun j => lin nt (ZF j) χ, ψ⟫ + (∑ x ∈ range 6, (dd x).q ψ + ∑ x ∈ range 6, ⟪(bm (cΩ x)) ψ, ψ⟫)) + bf ns ns Hbb0 (fun x => ⟪gu x, ψ⟫) fun x => ⟪gu x, ψ⟫) + -1 * ⟪lin ns (fun x => ⟪gu x, ψ⟫) Zr, lin NX c χ⟫ + -6 * bf NX NX HN c c + … - …
  rw [qG, show eta ns gu gt ψ = ψ - lin ns (⟪gu ·, ψ⟫) gt from rfl]; generalize (⟪gu ·, ψ⟫) = b at h1 ⊢
  --> b : ℕ → ℝ
  --> h1 : … ≤ … + (⟪(bm Ωb) (lin ns b gt), ψ⟫ - ⟪lin ns b fun j => lin nt (ZF j) χ, ψ⟫ + …) + bf ns ns Hbb0 b b + -1 * ⟪lin ns b Zr, lin NX c χ⟫ + -6 * bf NX NX HN c c + … - …
  --> ⊢ 0 ≤ … + 1 / 2 * (bf ns ns (RG ns gu gt pp γ) b b - ⟪(bm Ωb) (ψ - lin ns b gt), ψ - lin ns b gt⟫ - 2 * ⟪lin ns b Zx, ψ - lin ns b gt⟫) + ∑ A ∈ range 6, (dd A).q ψ + kap * ⟪ψ, ψ⟫ + …
  have hc := dualM (ξ := Zr) (χ := χ) (fun j => GS.sub_mem (GS.sum_mem fun f _ => lin_mem _ fun a => (rFX f a).e ▸ fv_gs _) (lin_mem _ fun _ => fv_gs _)) (fun _ => fv_c1 _) (C1.neg_mem hr) (fun c => by rw [map_neg, o, neg_zero]) (β := beta2) (exp_pos _) DZ (GY_le F b)
  --> hc : 0 ≤ ⟪lin ns b Zr, -r⟫ + beta2 * (Kin (-r)) (-r) + bf ns ns (fun i j => GY i j / (8 * π * beta2) + ∑ m ∈ range NX, (⟪Zr i, χ m⟫ + beta2 * ∑ k ∈ range NX, DZ i k * (Kin (χ m)) (χ k)) * DZ j m) b b
  rw [bf_cg (B := penZ) fun n h j _ => by simp only [penZ, YZ, oy, TX_eq, PI]] at hc
  --> hc : 0 ≤ ⟪lin ns b Zr, -r⟫ + beta2 * (Kin (-r)) (-r) + bf ns ns penZ b b
  have hd := bf_dom (n := ns) (z := b) (fun _ => 1) (fun _ => one_pos) fun a _ b _ => (abs_sub_comm _ _).trans_le (RG_ap F a b)
  --> hd : bf ns ns RGa b b ≤ bf ns ns (RG ns gu gt pp γ) b b + bf ns ns (fun i j => if i = j then 1 * ∑ c ∈ range ns, (RGe i c + RGe c i) / (2 * 1) else 0) b b
  have ot (i j) : ∑ m ∈ range nt, TC i m * OT j m = ⟪bm Ωb (gt i), gt j⟫ := by
    rw [gt, ← map_lin, ← lin_in]; refine sum_congr rfl fun m h => ?_
    --> m : ℕ;  h : m ∈ range nt  ⊢ TC i m * OT j m = TC i m * ⟪(bm Ωb) (χ m), gt j⟫
    have l : 432 + NX + m < n1 := by rw [mem_range] at h; unfold n1; /-> h : m < nt  ⊢ 432 + NX + m < 432 + NX + nt -/ omega
    simp only [OT, OR_eq F (show 432 + NX + m < nR by unfold nR; omega), in_lin]; /-> ⊢ TC i m * ⟪row (432 + NX + m), lin nt (TC j) χ⟫ = TC i m * ⟪(bm Ωb) (χ m), gt j⟫ -/ rw [row, c3_1 _ _ _ (mem_range.2 l), row1, c3_3, gt]
  unfold Hbb0 at h1; simp only [ot, oz, in_lin, ← gt.eq_1] at h1
  --> h1 : … ≤ … + bf ns ns (fun i j => 1 / 2 * ((RGa i j - if i = j then 1 * ∑ c ∈ range ns, (RGe i c + RGe c i) / (2 * 1) else 0) - ⟪(bm Ωb) (gt i), gt j⟫) + ⟪Zx i, gt j⟫ - penZ i j) b b + -1 * ⟪lin ns b Zr, lin NX c χ⟫ + -6 * bf NX NX HN c c + … - …
  rw [bf_sub, bf_add, bf_mul, bf_sub, bf_sub, bf_in, bf_in, map_lin (bm Ωb)] at h1
  --> h1 : … ≤ … + (1 / 2 * (bf ns ns RGa b b - bf ns ns (fun i j => …) b b - ⟪(bm Ωb) (lin ns b gt), lin ns b gt⟫) + ⟪lin ns b Zx, lin ns b gt⟫ - bf ns ns penZ b b) + -1 * ⟪lin ns b Zr, lin NX c χ⟫ + -6 * bf NX NX HN c c + … - …
  have he : ⟪lin ns b Zx, ψ⟫ - ⟪lin ns b fun j => lin nt (ZF j) χ, ψ⟫ = ⟪lin ns b Zr, lin NX c χ⟫ + ⟪lin ns b Zr, r⟫ := by rw [← inner_add_right, ← e, Zr_lin, inner_sub_left]
  have hf : ⟪bm Ωb ψ, lin ns b gt⟫ = ⟪bm Ωb (lin ns b gt), ψ⟫ := by rw [bm_adj, real_inner_comm]
  isimp [] at hc ⊢; /-> hc : 0 ≤ -⟪lin ns b Zr, r⟫ + beta2 * - -(Kin r) r + bf ns ns penZ b b  ⊢ 0 ≤ … + 1 / 2 * (bf ns ns (RG ns gu gt pp γ) b b - (⟪(bm Ωb) ψ, ψ⟫ - ⟪(bm Ωb) (lin ns b gt), ψ⟫ - (⟪(bm Ωb) ψ, lin ns b gt⟫ - ⟪(bm Ωb) (lin ns b gt), lin ns b gt⟫)) - 2 * (⟪lin ns b Zx, ψ⟫ - ⟪lin ns b Zx, lin ns b gt⟫)) + ∑ A ∈ range 6, (dd A).q ψ + kap * ⟪ψ, ψ⟫ + … -/ linarith
lemma lower_ok {f : Cf → ℝ} (hf : mol.IsState f) : Numerics.lower ≤ mol.energy f := by
  refine le_of_eq_of_le ?_ (many ZN Rn Enn pot_eq (μ := mu) (p := pS) (sqrt_nonneg _) (exp_pos _).le (qG_up F) (qD_up F) nw ww (one_ok F) hf)
  --> ⊢ Numerics.lower = Enn - 1035 * eps - 23 * cK mu 0 - (∑ A ∈ range 16, ∑ B ∈ range 16, ZN A * ZN B * cK mu (‖Rn A - Rn B‖ ^ 2) + Hn + constG) / 2 - ∑ A ∈ range 16, ZN A * Hv (Rn A) - constD - 46 * kap - ∑ i ∈ range nw, 2 * ⟪ww i, ww i⟫
  simp only [Numerics.lower, ncK, ndsq, ← d2_eq, WS, SX_eq, lin_in, in_lin, RL.apply (n := nH) (g := HB) (v := Hv) ⟨fun _ _ => exp_pos _, rfl⟩]; rfl
lemma both {L U : ℝ} (a : L ≤ Numerics.lower) (b : 2 * ET + (tosq * (2 * EJ - EK) - EV + Enn) < U) : Claim L ∧ ¬Claim U := by
  obtain ⟨f, s, l⟩ := upper F b
  --> f : (Fin 46 → Space) → ℝ;  s : mol.IsState f;  l : mol.energy f < U
  have lb : L ∈ lowerBounds (mol.energy '' {ψ | mol.IsState ψ}) := by rintro _ ⟨g, h, rfl⟩; /-> g : (Fin 46 → Space) → ℝ;  h : g ∈ {ψ | mol.IsState ψ}  ⊢ L ≤ mol.energy g -/ exact a.trans (lower_ok F h)
  exact ⟨le_csInf ⟨_, f, s, rfl⟩ lb, not_le.2 ((csInf_le ⟨L, lb⟩ ⟨f, s, rfl⟩).trans_lt l)⟩
end
end Q
end
end

theorem main : Facts → Claim (-251.3951) ∧ ¬Claim (-236.3485) :=
  fun F => Q.both F F.2.2.2.2.2.2.2.2.2.2.2.2.2.2.2.2.2.2.2.1 F.2.2.2.2.2.2.2.2.2.2.2.2.2.2.2.2.2.2.2.2.2.2.2.1
```
